# Carbon with bosonic electrons, by Hall–Post inequalities: bounds proved in Lean

## Problem

I want a rigorous lower bound on the ground-state energy that the carbon atom would have if its six electrons were bosons. It is also the lowest eigenvalue of carbon's Hamiltonian when no symmetry is imposed. The real atom has -37.845 hartree, so the difference is what the Pauli principle costs. The Hamiltonian is the nonrelativistic Coulomb one, with a fixed point nucleus. The known value, from my own diffusion Monte Carlo calculation, is -60.822 hartree.

Please use inequalities of the Hall–Post kind: write H as an average of Hamiltonians for clusters of two or three particles, with rescaled couplings, and bound each by its ground-state energy. You may bound the clusters' energies in any way. I want the tightest bound that this approach can give.

## Result

The exact value is between -60.82170205 and -60.82107718. The bounds differ by 0.001% of the size of the lower one. The known value quoted above is only approximate. The proof may go beyond the method asked for, which alone could give a much weaker bound.

## The claim in Lean 4

```lean
import Mathlib

open MeasureTheory

abbrev Space := EuclideanSpace ℝ (Fin 3)

/-- The Coulomb energy of electrons at `x`, among nuclei given as (charge, position). -/
noncomputable def potential {N : ℕ} (nuclei : List (ℝ × Space)) (x : Fin N → Space) : ℝ :=
  ∑ i, ((∑ j ∈ Finset.Iio i, 1 / ‖x i - x j‖) - (nuclei.map fun n => n.1 / ‖x i - n.2‖).sum)

noncomputable def kinetic {N : ℕ} (ψ : (Fin N → Space) → ℝ) (x : Fin N → Space) : ℝ :=
  ∑ i, ∑ k, fderiv ℝ ψ x (Pi.single i (EuclideanSpace.single k 1)) ^ 2 / 2

/-- `ψ` is a normalised state of `N` bosons. -/
def IsState (N : ℕ) (ψ : (Fin N → Space) → ℝ) : Prop :=
  ContDiff ℝ (⊤ : ℕ∞) ψ ∧ HasCompactSupport ψ ∧
    (∀ i j : Fin N, ∀ x, ψ (x ∘ Equiv.swap i j) = ψ x) ∧ ∫ x, ψ x ^ 2 = 1

noncomputable def energy {N : ℕ} (nuclei : List (ℝ × Space)) (ψ : (Fin N → Space) → ℝ) : ℝ :=
  ∫ x, (kinetic ψ x + potential nuclei x * ψ x ^ 2)

/-- The charge of the nucleus. -/
noncomputable def Z : ℝ := 6

/-- The number of bosons. -/
abbrev bosons : ℕ := 6

/-- Every state has energy at least `bound`. -/
def Claim (bound : ℝ) : Prop :=
  ∀ ψ, IsState bosons ψ → bound ≤ energy [(Z, !₂[0, 0, 0])] ψ
```

## Numerical facts

These assertions were checked in ball arithmetic. The proof assumes them, as the proposition `Facts` about exact real numbers, with their definitions in the namespace `Numerics`. A body of `...` stands for an array in the certificate.

```python
# The finite facts behind Solution.lean. See solver/README.md for the argument.
# Lengths are in units of the radius of the ball that holds the orbitals. Family 0 is for the lower bound, and 1 for the upper.
bits = 1920
charge = real(6)
N = 6
lower = -60.82170205
upper = -60.82107718

def size(i: Nat) -> Nat: ...
def param(i: Nat) -> Real: ...
def radius(f: Nat) -> Real: ...
def shells(f: Nat) -> Nat: ...
def degree(f: Nat) -> Nat: ...
def poles(f: Nat) -> Nat: ...
def ell(f: Nat, s: Nat) -> Nat: ...
def raw(f: Nat, s: Nat, j: Nat) -> Real: ...

S = shells(0)
D = degree(0)
K = poles(0)
cutoff = size(0)
dense = size(1)
# The next five only size tables.
LA = size(2)
LQ = size(3)
JE = size(4)
SM = size(5)
DM = size(6)
zr = charge * radius(0)
eps = param(0)
split = param(1)
level = param(2)
zero = param(3)
eta = 1 / real(10) ** 15
assert 0 < radius(0) and 0 < radius(1) and 0 < split and 4 <= N
assert S <= 100 and K <= 50 and K <= dense and dense <= D and D < cutoff

# These are the identity. In ball arithmetic they shorten the mantissa, which saves time.
bigA = real(2) ** (1920 - 190)
bigB = real(2) ** (1920 - 110)
bigC = real(2) ** (1920 - 58)
def short(x: Real, big: Real) -> Real:
    return x + big - big
def kd(i: Nat, j: Nat) -> Real:
    return real(1) if i == j else 0
def pm(i: Nat) -> Real:
    return 1 if i % 2 == 0 else -1
def sel(a: Nat, c: Nat, k: Nat) -> Nat:
    return 1 if k <= a + c and a <= c + k and c <= a + k and (a + c + k) % 2 == 0 else 0

# ---- Spherical harmonics and Gaunt's coefficients
@table(LQ, LQ + 2 * LA)
def Pc(l: Nat, j: Nat) -> Real:
    return kd(j, l) if l < 2 else ((2 * real(l) - 1) * (0 if j == 0 else Pc(l - 1, j - 1)) - (real(l) - 1) * Pc(l - 2, j)) / l
@table(LQ, 2 * LA, LQ)
def Qc(l: Nat, m: Nat, j: Nat) -> Real:
    return factorial(m) * choose(j + m, m) * Pc(l, j + m)
@table(2 * LA, 2 * LQ)
def Bm(p: Nat, n: Nat) -> Real:
    return sum(choose(p, i) * (-1) ** i * ((1 + (-1) ** (n + 2 * i)) / (2 * (n + 2 * i + 1))) for i in range(p + 1))
@table(LQ, 2 * LA, 2 * LA, LQ)
def Qm(k: Nat, m: Nat, p: Nat, n: Nat) -> Real:
    return sum(Qc(k, m, h) * Bm(p, n + h) for h in range(k + 1))
def Zint(a: Nat, u: Nat, b: Nat, v: Nat, k: Nat, m: Nat, p: Nat) -> Real:
    return sum(Qc(a, u, i) * sum(Qc(b, v, j) * Qm(k, m, p, i + j) for j in range(b + 1)) for i in range(a + 1))
def mm(u: Nat) -> Nat:
    return (u + 1) // 2
@table(2 * LA, 2 * LA, 2)
def idx(u: Nat, v: Nat, e: Nat) -> Nat:
    return 2 * (mm(u) + mm(v) if e == 0 else (mm(u) - mm(v)) + (mm(v) - mm(u))) - (u + v) % 2
def sgn(u: Nat, v: Nat, e: Nat) -> Real:
    return (-1 if u % 2 + v % 2 == 2 else 1) if e == 0 else 1 if (u + v) % 2 == 0 else 0 if mm(u) == mm(v) else 1 if max(u, v) % 2 == 1 else -1
def cw(u: Nat) -> Real:
    return 1 if u == 0 else 1 / 2
@table(2 * LA - 1, 4 * LA - 3)
def nrm(l: Nat, u: Nat) -> Real:
    return 0 if l < mm(u) else 1 / sqrt(cw(u) * Zint(l, mm(u), l, mm(u), 0, 0, mm(u)))
@table(LA, 2 * LA - 1, LA, 2 * LA - 1, 2, 2 * LA - 1)
def ga(a: Nat, u: Nat, b: Nat, v: Nat, e: Nat, k: Nat) -> Real:
    return short(sgn(u, v, e) / 2 * cw(idx(u, v, e)) * (nrm(a, u) * nrm(b, v) * nrm(k, idx(u, v, e)))
                 * Zint(a, mm(u), b, mm(v), k, mm(idx(u, v, e)), e * min(mm(u), mm(v)) + mm(idx(u, v, e))), bigA)
@table(LQ // 2 + 1, LQ // 2 + 1, LQ)
def gam(q: Nat, r: Nat, k: Nat) -> Real:
    return (2 * q + 1) * (2 * k + 1) * Zint(q, 0, r, 0, k, 0, 0) if sel(q, r, k) == 1 else 0

# ---- Clebsch-Gordan and recoupling coefficients. The proof uses only what is asserted about them.
L0 = (K + 1) // 2
def val(a: Nat, c: Nat, b: Nat) -> Nat:
    return 1 if b // 2 <= a + c and a <= c + b // 2 and c <= a + b // 2 and (a + c + b) % 2 == 0 else 0
def clebsch(a: Nat, p: Nat, b: Nat, q: Nat, L: Nat) -> Real:
    return sqrt(choose(2 * a, a + b - L) * choose(2 * b, a + b - L) / (choose(a + b + L + 1, a + b - L) * choose(2 * a, p) * choose(2 * b, q) * choose(2 * L, L + a + q - p - b))) * sum(
        pm(k) * choose(a + b - L, k) * choose(a + L - b, p - k) * choose(b + L - a, q - k) for k in range(min(p, q) + 1))
def realcg(a: Nat, u: Nat, b: Nat, v: Nat, L: Nat, e: Nat) -> Real:
    m = mm(u)
    n = mm(v)
    return 0 if a < m or b < n else pm(u * v) * (clebsch(a, a - m, b, b + n, L) / sqrt(1 if m * n == 0 else 2) if e == 0 else 0 if m * n == 0 else (
        (pm(n + v) * clebsch(a, a - m, b, b - n, L) if n <= m else 0) + (pm(m + u) * clebsch(a, a + m, b, b + n, L) if m <= n else 0)) / sqrt(4 if m == n else 2))
@table(L0, K, L0, K, 2, 2 * K)
def Ue(a: Nat, u: Nat, c: Nat, v: Nat, e: Nat, b: Nat) -> Real:
    return short((realcg(a, u, c, v, b // 2, e) + pm(a + c + b // 2) * realcg(c, v, a, u, b // 2, e)) / 2, bigA) if val(a, c, b) == 1 and idx(u, v, e) < 2 * (b // 2) + 1 else 0
def triangle(a: Nat, b: Nat, c: Nat) -> Real:
    return factorial(a + b - c) * factorial(a + c - b) * factorial(b + c - a) / factorial(a + b + c + 1)
def sixj(a: Nat, b: Nat, c: Nat, d: Nat, e: Nat, g: Nat) -> Real:
    return sqrt(triangle(a, b, c) * triangle(a, e, g) * triangle(d, b, g) * triangle(d, e, c)) * sum(
        0 if k < max(max(a + b + c, a + e + g), max(d + b + g, d + e + c)) else pm(k) * factorial(k + 1) / (factorial(k - a - b - c) * factorial(k - a - e - g) * factorial(k - d - b - g)
        * factorial(k - d - e - c) * factorial(a + b + d + e - k) * factorial(a + c + d + g - k) * factorial(b + c + e + g - k)) for k in range(min(a + b + d + e, min(a + c + d + g, b + c + e + g)) + 1))
@table(K, 2 * K, L0, L0, L0, L0)
def xx(k: Nat, L: Nat, a: Nat, b: Nat, c: Nat, d: Nat) -> Real:
    return short((2 * k + 1) * pm(b + c + L // 2) * sixj(L // 2, b, a, k, c, d) * sqrt((2 * c + 1) * (2 * d + 1)) * clebsch(c, c, k, k, a) * clebsch(d, d, k, k, b), bigA) if (
        sel(a, c, k) * sel(b, d, k) * val(a, b, L) * val(c, d, L) == 1) else 0
tiny = 1 / real(10) ** 50
def defect(k: Nat, a: Nat, u: Nat, b: Nat, v: Nat, c: Nat, p: Nat, d: Nat, q: Nat) -> Real:
    return sum((ga(a, u, c, p, e, k) * ga(b, v, d, q, f, k) if idx(u, p, e) == idx(v, q, f) else 0) - (
        sum(xx(k, L, a, b, c, d) * (Ue(a, u, b, v, e, L) * Ue(c, p, d, q, f, L)) if val(a, b, L) == 1 and val(c, d, L) == 1 else 0 for L in range(2 * K))
        if idx(u, v, e) == idx(p, q, f) else 0) for e in range(2) for f in range(2))
assert all(not (sel(a, c, k) == 1 and sel(b, d, k) == 1) or all(abs(xx(k, L, a, b, c, d)) <= 100 for L in range(2 * K)) and all(
    abs(defect(k, a, u, b, v, c, p, d, q)) <= tiny for u in range(2 * a + 1) for v in range(2 * b + 1) for p in range(2 * c + 1) for q in range(2 * d + 1))
    for a in range(L0) for b in range(L0) for c in range(L0) for d in range(L0) for k in range(K))
def overlap(a: Nat, c: Nat, b: Nat, M: Nat, h: Nat, J: Nat) -> Real:
    return sum(sum(Ue(a, u, c, v, e, b) if idx(u, v, e) == M else 0 for e in range(2)) * sum(Ue(a, u, c, v, e, h) if idx(u, v, e) == J else 0 for e in range(2))
               if idx(u, v, 0) == M or idx(u, v, 1) == M else 0 for u in range(2 * a + 1) for v in range(2 * c + 1))
assert all(not (val(a, c, b) == 1 and val(a, c, h) == 1) or all(abs(overlap(a, c, b, M, h, J) - (real(1) if M == J and b == h else 0)) <= tiny
    for M in range(2 * (b // 2) + 1) for J in range(2 * (h // 2) + 1)) for a in range(L0) for c in range(L0) for b in range(2 * K) for h in range(2 * K))

# ---- Radial polynomials, and orthonormal orbitals
def lam(j: Nat) -> Real:
    return j * (j + 2)
@table(cutoff, JE, JE + dense)
def ec0(l: Nat, j: Nat, i: Nat) -> Real:
    return 0 if i < l or l + j < i else 1 if i == 0 or l == i else ec0(l, j, i - 1) * (lam(i - 1) - lam(l + j)) / ((real(i) - l) * (i + 1 + l))
@table(cutoff, JE)
def en(l: Nat, j: Nat) -> Real:
    return 1 / sqrt(ec0(l, j, l + j) * sum(ec0(l, j, i) / (i + l + j + 2) for i in range(l + j + 1))) if l < dense or l + j < cutoff else 0
def ec(l: Nat, j: Nat, i: Nat) -> Real:
    return ec0(l, j, i) * en(l, j)
@table(dense, 3 * D + 3, 3 * D + 6)
def mom(l: Nat, j: Nat, a: Nat) -> Real:
    return sum(ec0(l, j, i) / (i + a + 1) for i in range(l + j + 1)) * en(l, j)
@table(cutoff, DM)
def jacobi(l: Nat, j: Nat) -> Real:
    return sqrt(2 * (l + j + 1)) * choose(j + 2 * l + 1, j)
@table(2, SM, DM)
def pre(f: Nat, s: Nat, i: Nat) -> Real:
    return sum(raw(f, s, j) * jacobi(ell(f, s), j) * ec0(ell(f, s), j, i) for j in range(degree(f) - 1 - ell(f, s))) if ell(f, s) <= i and i + 1 < degree(f) else 0
@table(2, SM, DM)
def rc(f: Nat, s: Nat, i: Nat) -> Real:
    return pre(f, s, i) - (0 if i == 0 else pre(f, s, i - 1))
@table(2, SM, DM)
def rmom(f: Nat, s: Nat, i: Nat) -> Real:
    return sum(rc(f, s, j) / (i + j + 3) for j in range(degree(f)))
@table(SM, 2, SM)
def Lt(t: Nat, f: Nat, s: Nat) -> Real:
    return sum(rc(f, s, i) * rmom(f, t, i) for i in range(degree(f))) - sum(
        Lt(u, f, t) / Lt(u, f, u) * Lt(u, f, s) for u in range(t)) if t <= s and s < shells(f) and ell(f, s) == ell(f, t) else 0
def Lc(f: Nat, s: Nat, t: Nat) -> Real:
    return Lt(t, f, s)
@table(2, SM, DM)
def gs(f: Nat, s: Nat, i: Nat) -> Real:
    return rc(f, s, i) - sum(Lc(f, s, t) / Lc(f, t, t) * gs(f, t, i) if ell(f, s) == ell(f, t) else 0 for t in range(s))
@table(2, SM, DM)
def co(f: Nat, s: Nat, i: Nat) -> Real:
    return gs(f, s, i) / sqrt(Lc(f, s, s))
assert all(0 < shells(f) and ell(f, 0) == 0 and all(2 * ell(f, s) < poles(f) and 0 < Lc(f, s, s) for s in range(shells(f))) for f in range(2))
@table(2, SM, size(7), 2 * DM)
def dens(f: Nat, s: Nat, t: Nat, k: Nat) -> Real:
    return sum(co(f, s, i) * co(f, t, k - i) if i <= k and k < i + degree(f) else 0 for i in range(degree(f)))
def coulomb(x: Real, k: Nat, p: Nat, q: Nat) -> Real:
    return x * (p + q + 2 * k + 6) / ((p + k + 3) * (q + k + 3) * (2 * k + 1) * (p + q + 5))

# ---- One particle in the continuum
def test(w: Nat, l: Nat, j: Nat, i: Nat) -> Real: ...
def Gd(l: Nat, j: Nat, i: Nat) -> Real: ...
def Phi(s: Nat, j: Nat) -> Real: ...
def Hone(s: Nat, u: Nat) -> Real: ...
def theta(s: Nat) -> Real: ...
def weight(s: Nat) -> Real: ...

def Lam(j: Nat) -> Real:
    return lam(j) / 2 - zr
assert 0 <= zr and zr <= eps and 0 < Lam(dense)
assert all(theta(s) == 0 or ell(0, s) == 0 for s in range(S))
@table(2, dense, D, D + 1)
def TT(w: Nat, l: Nat, a: Nat, i: Nat) -> Real:
    return sum(ec(l, j, l + a) * test(w, l, j, i) for j in range(D - 1 - l))
@table(dense, D, D + 1)
def TA(l: Nat, a: Nat, j: Nat) -> Real:
    return 2 * ((l + a + 4) * mom(l, j, l + a + 3) - (l + a + 3) * mom(l, j, l + a + 2)) - sum(
        2 / ((2 * l + a + b + 4) * (2 * l + a + b + 5) * (2 * l + a + b + 6)) * TT(0, l, b, j) for b in range(D + 1 - l - 2))
@table(dense, D, D + 1)
def TB(l: Nat, a: Nat, j: Nat) -> Real:
    return 2 * mom(l, j, l + a + 2) - sum(1 / (2 * l + a + b + 3) * TT(1, l, b, j) for b in range(D + 1 - l - 2))
def Km(l: Nat, i: Nat, j: Nat) -> Real:
    return (Lam(l + i) if i == j else 0) + 1 / 2 * sum(TT(0, l, a, i) * TA(l, a, j) for a in range(D + 1 - l - 2)) + eps * sum(TT(1, l, a, i) * TB(l, a, j) for a in range(D + 1 - l - 2))
@table(dense, S, D + 1)
def Cl(l: Nat, s: Nat, j: Nat) -> Real:
    return sum(co(0, s, i) * mom(l, j, i + 2) for i in range(D)) if ell(0, s) == l else 0
def CAC(l: Nat, i: Nat, j: Nat) -> Real:
    return sum(Cl(l, s, i) * sum(Hone(s, u) * Cl(l, u, j) for u in range(S)) for s in range(S))
def rest(l: Nat, j: Nat, i: Nat) -> Real:
    return kd(j, i) - sum(Phi(s, j) * Cl(l, s, i) for s in range(S))
def single(l: Nat, m: Nat, i: Nat, j: Nat) -> Real:
    return (Km(l, i, j) - CAC(l, i, j) if j < m else 0) if i < m else 2 * rest(l, i - m, j) if j < m else Gd(l, i - m, j - m)
assert all(psd((D + 1 - l) + (D + 1 - l), lambda i, j: single(l, D + 1 - l, i, j)) for l in range(dense))

# ---- The part of the repulsion that leaves the orbitals
def dd(l: Nat) -> Nat:
    return D + 1 - l if l < dense else 0
def kappa(r: Nat) -> Real:
    return radius(0) / 2 * weight(r)
@table(D)
def thc(i: Nat) -> Real:
    return sum(theta(s) * co(0, s, i) for s in range(S))
def va(l: Nat, i: Nat) -> Real:
    return 1 / ((2 * l + 1) * (i + 2 - l)) if l < i + 2 else 0
def vb(l: Nat, i: Nat) -> Real:
    return -1 / ((i + l + 3) * (i + 2 - l)) if l < i + 2 else 0
NU = D + cutoff + 2
@table(cutoff, cutoff, NU)
def te(l: Nat, j: Nat, k: Nat) -> Real:
    return sum(thc(i) * ec0(l, j, k - i) if i <= k and k < i + (l + j + 1) else 0 for i in range(D)) * en(l, j) if l + j < cutoff else 0
@table(cutoff, cutoff, NU)
def Uc(l: Nat, j: Nat, a: Nat) -> Real:
    return (sum(te(l, j, i) * va(l, i) for i in range(D + (l + j + 1))) if l == a else 0) + (
        te(l, j, a - 2) * vb(l, a - 2) if 2 <= a and a < 2 + (D + (l + j + 1)) else 0) if l + j < cutoff else 0
@table(cutoff, cutoff, NU)
def GU(l: Nat, j: Nat, a: Nat) -> Real:
    return (sum(Gd(l, j, i) * Uc(l, i, a) for i in range(dd(l))) if j < dd(l) else Uc(l, j, a) / Lam(min(l + j, cutoff))) - Uc(l, j, a) / Lam(cutoff)
@table(NU + NU)
def omega(k: Nat) -> Real:
    return sum((2 * l + 1) * sum(Uc(l, j, i) * GU(l, j, k - i) if i <= k and k < i + NU else 0 for j in range(cutoff - l) for i in range(NU)) for l in range(cutoff))
@table(2 * D + 3)
def Lg(a: Nat) -> Real:
    return 2 * log(2) if a == 0 else ((real(a) - 1) * Lg(a - 2) + 2 / a) / (a + 1)
@table(D + D)
def thth(k: Nat) -> Real:
    return sum(thc(i) * thc(k - i) if i <= k and k < i + D else 0 for i in range(D))
@table(D + D)
def local(j: Nat) -> Real:
    return sum(thth(i) * (Lg(i + 2) + Lg(j + 1)) / (2 * (i + j + 5)) for i in range(D + D)) / Lam(cutoff) + sum(omega(i) / (j + i + 3) for i in range(NU + NU))
top = 3 * D + 3
@table(K, top, 2 * D + 2)
def mth(k: Nat, j: Nat, a: Nat) -> Real:
    return sum(thc(i) * mom(k, j, i + a + 2) for i in range(D))
@table(K, top, D + D)
def mv(k: Nat, j: Nat, i: Nat) -> Real:
    return va(k, i) * mth(k, j, k) + vb(k, i) * mth(k, j, i + 2)
@table(S, 2 * D + 3)
def Ut(q: Nat, a: Nat) -> Real:
    return sum(Phi(q, j) * Uc(ell(0, q), j, a) for j in range(D + 1 - ell(0, q)))
@table(S, S, top)
def sec(q: Nat, r: Nat, k: Nat) -> Real:
    return sum(Ut(q, i) * co(0, r, k - i) if i <= k and k < i + D else 0 for i in range(2 * D + 3))
@table(2, K, S, S, top)
def Fp(w: Nat, k: Nat, q: Nat, r: Nat, j: Nat) -> Real:
    return short(kappa(r) * (sum(dens(0, q, r, i) * mv(k, j, i) for i in range(D + D)) if w == 0 else sum(
        sec(q, r, i) * mom(k, j, i + 2) for i in range(2 * D + 3 + D))), bigB) if sel(ell(0, q), ell(0, r), k) == 1 else 0
@table(2, K, S, S, top)
def Ft(w: Nat, k: Nat, q: Nat, r: Nat, j: Nat) -> Real:
    return Fp(0, k, q, r, j) if w == 0 else Fp(0, k, q, r, j) + Fp(1, k, q, r, j)
@table(2, K, S, S, top)
def Gt(w: Nat, k: Nat, q: Nat, r: Nat, j: Nat) -> Real:
    return short(sum(Gd(k, j, i) * Ft(w, k, q, r, i) for i in range(dd(k))) if j < dd(k) else Ft(w, k, q, r, j) / Lam(min(k + j, cutoff)), bigB)
def GF(w: Nat, k: Nat, q: Nat, r: Nat, u: Nat, v: Nat) -> Real:
    return sum(Ft(w, k, q, r, j) * Gt(w, k, u, v, j) for j in range(top - k))
@table(2, S, S)
def OP(w: Nat, r: Nat, v: Nat) -> Real:
    return sum(gam(ell(0, q), ell(0, r), k) * GF(w, k, q, r, q, v) if sel(ell(0, q), ell(0, r), k) == 1 else 0 for k in range(K) for q in range(S))
@table(S, S)
def OQ(r: Nat, v: Nat) -> Real:
    return kappa(r) * kappa(v) * sum(dens(0, r, v, j) * local(j) for j in range(D + D)) - OP(0, r, v)
def PP(s: Nat, t: Nat, u: Nat, v: Nat) -> Real:
    return sum(Phi(s, j) * Fp(1, ell(0, s), t, v, j) for j in range(D + 1 - ell(0, s))) if u == 0 else 0

# ---- Bazley's bound on the repulsion, in blocks of total angular momentum and parity
def nb(b: Nat) -> Nat: ...
def first(b: Nat, i: Nat) -> Nat: ...
def second(b: Nat, i: Nat) -> Nat: ...
def offset(b: Nat) -> Nat: ...
def Yflat(i: Nat) -> Real: ...

assert all(first(b, i) < S and second(b, i) < S and val(ell(0, first(b, i)), ell(0, second(b, i)), b) == 1 for b in range(2 * K) for i in range(nb(b)))
assert all(not val(ell(0, s), ell(0, t), b) == 1 or (s == t and b // 2 % 2 == 1) or sum(
    1 if (first(b, i) == s and second(b, i) == t) or (second(b, i) == s and first(b, i) == t) else 0 for i in range(nb(b))) == 1
    for b in range(2 * K) for s in range(S) for t in range(S))
@table(S, D + D)
def thd(s: Nat, k: Nat) -> Real:
    return sum(thc(i) * co(0, s, k - i) if i <= k and k < i + D else 0 for i in range(D))
@table(K, D + D, D + D)
def vmom(k: Nat, p: Nat, q: Nat) -> Real:
    return va(k, p) / (q + k + 3) + vb(k, p) / (q + p + 5)
@table(K, D + D)
def direct(k: Nat, q: Nat) -> Real:
    return sum(thth(p) * vmom(k, p, q) for p in range(D + D))
@table(K, S, D + D)
def exchange(k: Nat, u: Nat, q: Nat) -> Real:
    return sum(thd(u, p) * vmom(k, p, q) for p in range(D + D))
def VX(k: Nat, s: Nat, t: Nat, u: Nat, v: Nat) -> Real:
    return (weight(t) * weight(v) / 2 * sum(dens(0, t, v, q) * direct(k, q) for q in range(D + D)) if s == 0 and u == 0 else 0) + (
        weight(t) * weight(u) / 2 * sum(thd(t, q) * exchange(k, u, q) for q in range(D + D)) if s == 0 and v == 0 else 0)
@table(K, D + D + 1, D + D)
def momR(k: Nat, j: Nat, i: Nat) -> Real:
    return 0 if i < k else (1 / ((2 * k + 1) * (2 * k + 3) * (i + 2 - k)) * mom(k, j, k + 2 + 1) + -1 / ((2 * k + 1) * (2 * real(k) - 1) * (i + 4 - k)) * mom(k, j, k + 1)
        + -2 / ((i + k + 3) * (i + k + 5) * (i + 2 - k) * (i + 4 - k)) * mom(k, j, i + 4 + 1))
@table(2, K, S, S, D + D + 1)
def dr(w: Nat, k: Nat, s: Nat, u: Nat, j: Nat) -> Real:
    return short(sum(dens(0, s, u, i) * (mom(k, j, i + 2) if w == 0 else momR(k, j, i)) for i in range(D + D)), bigB) if sel(ell(0, s), ell(0, u), k) == 1 else 0
def unit(k: Nat, s: Nat, t: Nat, u: Nat, v: Nat) -> Real:
    return kd(s, u) if t == v and k == 0 else 0
def TR(k: Nat, s: Nat, t: Nat, u: Nat, v: Nat) -> Real:
    return sum(dr(0, k, t, v, j) * dr(1, k, s, u, j) for j in range(D + D + 1 - k)) + eta * unit(k, s, t, u, v)

# ---- The collective squares, and the cluster Hamiltonian. In it, i is 1 if the third particle is in orbital 0, and otherwise 0.
def gn(w: Nat, k: Nat) -> Nat: ...
def gp(w: Nat, k: Nat, q: Nat, r: Nat) -> Nat: ...
def gsize(i: Nat) -> Nat: ...
def square(w: Nat, k: Nat, i: Nat, a: Nat) -> Real: ...
def link(s: Nat, u: Nat) -> Real: ...

@table(2, K, gsize(0), gsize(0))
def GM(w: Nat, k: Nat, i: Nat, j: Nat) -> Real:
    return sum(square(w, k, i, a) * square(w, k, j, a) for a in range(gsize(1))) + kd(i, j) / 2 ** 60 if i < gn(w, k) and j < gn(w, k) else 0
assert all(psd(gn(w, k), lambda i, j: GM(w, k, i, j)) for w in range(2) for k in range(K))
def Gp(w: Nat, k: Nat, q: Nat, r: Nat, u: Nat, v: Nat) -> Real:
    return GM(w, k, gp(w, k, q, r), gp(w, k, u, v)) if gp(w, k, q, r) < gn(w, k) and gp(w, k, u, v) < gn(w, k) else 0
def G(w: Nat, k: Nat, q: Nat, r: Nat, u: Nat, v: Nat) -> Real:
    return Gp(0, k, q, r, u, v) if w == 0 else Gp(1, k, q, r, u, v) - Gp(0, k, q if r < S else 0, r if r < S else q, u if v < S else 0, v if v < S else u)
@table(2, S, S)
def Gone(w: Nat, r: Nat, v: Nat) -> Real:
    return sum(gam(ell(0, q), ell(0, r), k) * G(w, k, q, r, q, v) for k in range(K) for q in range(S))
n3 = real(N - 3)
def O2(r: Nat, v: Nat) -> Real:
    return OP(1, r, v) + 1 / 4 * OQ(r, v)
@table(2, S, S)
def Hc(i: Nat, s: Nat, u: Nat) -> Real:
    return Hone(s, u) - (n3 + 3) * Gone(0, s, u) - G(1, ell(0, s), s, S, u, S) + zero * (kd(s, 0) * kd(u, 0)) - i * (
        (n3 + 2) * (OP(1, s, u) + (1 + (n3 + 1) * split) * OQ(s, u) + (n3 + 1) / split * O2(s, u) + Gone(1, s, u)) + link(s, u))
def Tc(i: Nat, k: Nat, s: Nat, t: Nat, u: Nat, v: Nat) -> Real:
    return (2 * (n3 + 2) * PP(s, t, u, v) - radius(0) * (n3 + 2) / 2 * VX(k, s, t, u, v) - (n3 + 3) * (n3 + 2) * G(0, k, u, s, t, v)
        - (n3 + 2) * (G(1, k, s, S, t, v) + G(1, k, t, v, s, S) if u == 0 else 0) + (link(t, v) if u == 0 and s == 0 and k == 0 else 0)
        - (0 if i == 0 else i * ((n3 + 2) * (n3 + 1) * (GF(1, k, u, s, t, v) + G(1, k, u, s, t, v) - 1 / split * (O2(s, u) if t == v and k == 0 else 0)))))
# The radial multipoles of the cluster Hamiltonian less its bound (i = 0, 1), and of r12 (i = 2).
def Tall(i: Nat, k: Nat, s: Nat, t: Nat, u: Nat, v: Nat) -> Real:
    return TR(k, s, t, u, v) if i == 2 else Tc(i, k, s, t, u, v) + (Hc(i, s, u) + -(i * zero + level) * kd(s, u) if t == v and k == 0 else 0) - eta * unit(k, s, t, u, v)
huge = real(10) ** 12
assert all(not (sel(ell(0, s), ell(0, u), k) == 1 and sel(ell(0, t), ell(0, v), k) == 1) or abs(Tall(i, k, s, t, u, v)) <= huge
    for i in range(3) for s in range(S) for t in range(S) for u in range(S) for v in range(S) for k in range(K))
def Tk(i: Nat, b: Nat, s: Nat, t: Nat, u: Nat, v: Nat) -> Real:
    return sum(xx(k, b, ell(0, s), ell(0, t), ell(0, u), ell(0, v)) * Tall(i, k, s, t, u, v) if sel(ell(0, s), ell(0, u), k) == 1 and sel(ell(0, t), ell(0, v), k) == 1 else 0
               for k in range(K)) + (eta if i == 2 and t == v and s == u else 0)
def wg(b: Nat, p: Nat) -> Real:
    return 0 if first(b, p) == second(b, p) else pm(ell(0, second(b, p)) + ell(0, first(b, p)) + b // 2)
def half(i: Nat, b: Nat, s: Nat, t: Nat, q: Nat) -> Real:
    return Tk(i, b, s, t, first(b, q), second(b, q)) + wg(b, q) * Tk(i, b, s, t, second(b, q), first(b, q))
def blk(i: Nat, b: Nat, p: Nat, q: Nat) -> Real:
    return short(half(i, b, first(b, p), second(b, p), q) + wg(b, p) * half(i, b, second(b, p), first(b, p), q), bigB)
def emb(b: Nat, p: Nat, s: Nat, t: Nat) -> Real:
    return (real(1) if second(b, p) == t and first(b, p) == s else 0) + (wg(b, p) if first(b, p) == t and second(b, p) == s else 0)
def far(b: Nat, q: Nat, s: Nat, t: Nat) -> Real:
    return emb(b, q, s, t) - (theta(s) * weight(t) * emb(b, q, 0, t) + theta(t) * weight(s) * emb(b, q, s, 0)) / 2
def Yb(b: Nat, p: Nat, q: Nat) -> Real:
    return Yflat(offset(b) + q * nb(b) + p)
NP = size(8)
@table(2 * K, NP, NP)
def Rb(b: Nat, p: Nat, q: Nat) -> Real:
    return blk(2, b, p, q) if p < nb(b) and q < nb(b) else 0
@table(2 * K, NP, NP)
def RY(b: Nat, q: Nat, p: Nat) -> Real:
    return short(2 * (far(b, q, first(b, p), second(b, p)) + wg(b, p) * far(b, q, second(b, p), first(b, p))) - sum(
        Rb(b, p, a) * Yb(b, a, q) for a in range(nb(b))), bigB) if p < nb(b) and q < nb(b) else 0
@table(2 * K, NP, NP)
def Wb(b: Nat, p: Nat, q: Nat) -> Real:
    return sum(Yb(b, a, p) * RY(b, q, a) for a in range(nb(b))) if p < nb(b) and q < nb(b) else 0

# The cluster's ground-state energy is at least `level`: with none, one or both of the first two particles in the orbitals.
assert all(0 <= -(i * zero + level) for i in range(2))
assert all(psd(S, lambda s, u: Hc(i, s, u) + 2 * -(i * zero + level) * kd(s, u) if ell(0, s) == ell(0, u) else 0) for i in range(2))
assert all(psd(nb(b), lambda p, q: radius(0) * (n3 + 2) / 2 * Wb(b, p, q) + blk(i, b, p, q)) for i in range(2) for b in range(2 * K))
assert lower <= show((n3 + 3) * (level - eps) / radius(0) ** 2)

# ---- The upper bound. Orbital number a is component a % 64 of shell a // 64.
def conf(p: Nat, t: Nat) -> Nat: ...
def amp(t: Nat) -> Real: ...
def tau(s: Nat) -> Real: ...
def code(a: Nat) -> Nat: ...
def entry(e: Nat) -> Nat: ...
def cut(w: Nat, e: Nat) -> Nat: ...
def count(g: Nat) -> Nat: ...

NT = size(9)
NG = size(10)
SI = size(11)
NL = size(12)
SU = shells(1)
DU = degree(1)
bigD = bigC / real(2) ** (26 * DU // 5)
bigE = bigC / real(2) ** (13 * DU // 5)
zu = charge * radius(1)
ku = radius(1) * (real(N) - 1) / 2
eu = upper * radius(1) ** 2 / N
@table(NG)
def start(g: Nat) -> Nat:
    return 0 if g == 0 else start(g - 1) + count(g - 1)
def skip(j: Nat, p: Nat) -> Nat:
    return p if p < j else p + 1
def pa(e: Nat) -> Nat:
    return conf(cut(0, e), entry(e))
def pb(e: Nat) -> Nat:
    return conf(skip(cut(0, e), cut(1, e)), entry(e))
def left(e: Nat, p: Nat) -> Nat:
    return conf(skip(cut(0, e), skip(cut(1, e), p)), entry(e))
@table(NT)
def keyT(t: Nat) -> Nat:
    return sum(code(conf(p, t)) for p in range(N))
@table(NG)
def keyG(g: Nat) -> Nat:
    return sum(code(left(start(g), p)) for p in range(N - 2))
def keyP(a: Nat, b: Nat) -> Nat:
    return 65536 * min(a, b) + max(a, b)
def findG(key: Nat, lo: Nat, n: Nat) -> Nat:
    return lo if n < 2 else findG(key, lo + n // 2, n - n // 2) if keyG(lo + n // 2) <= key else findG(key, lo, n // 2)
def findP(key: Nat, lo: Nat, n: Nat) -> Nat:
    return lo if n < 2 else findP(key, lo + n // 2, n - n // 2) if keyP(pa(lo + n // 2), pb(lo + n // 2)) <= key else findP(key, lo, n // 2)
def listed(t: Nat, a: Nat, b: Nat) -> Nat:
    g = findG(keyT(t) - code(a) - code(b), 0, NG)
    i = findP(keyP(a, b), start(g), count(g)) - start(g)
    return 1 if g < NG and i < count(g) and entry(start(g) + i) == t and (pa(start(g) + i) == a and pb(start(g) + i) == b or pa(start(g) + i) == b and pb(start(g) + i) == a) else 0
assert all(keyT(t) < keyT(t + 1) for t in range(NT - 1)) and all(keyG(g) < keyG(g + 1) for g in range(NG - 1))
assert all(0 < count(g) and all(keyP(pa(start(g) + i), pb(start(g) + i)) < keyP(pa(start(g) + (i + 1)), pb(start(g) + (i + 1))) for i in range(count(g) - 1)) for g in range(NG))
assert all(entry(start(g) + i) < NT and cut(0, start(g) + i) < N and cut(1, start(g) + i) < N - 1 and all(left(start(g) + i, p) == left(start(g), p) for p in range(N - 2))
    for g in range(NG) for i in range(count(g)))
assert all(listed(t, conf(i, t), conf(skip(i, j), t)) == 1 for t in range(NT) for i in range(N) for j in range(N - 1))
assert all(conf(p, t) // 64 < SU and conf(p, t) % 64 < 2 * ell(1, conf(p, t) // 64) + 1 and tau(conf(p, t) // 64) == 0 for t in range(NT) for p in range(N))
assert 0 < NG and tau(0) == 0 and all(left(start(0), p) == 0 for p in range(N - 2)) and all(ell(1, s) < NL for s in range(SU))

def h1(s: Nat, t: Nat) -> Real:
    return sum(co(1, s, i) * sum(co(1, t, j) * ((i * j + ell(1, t) * (ell(1, t) + 1)) / (2 * (i + j + 1)) - zu / (i + j + 2)) for j in range(DU)) for i in range(DU))
@table(SI, SI)
def hI(s: Nat, t: Nat) -> Real:
    return h1(s, t) if ell(1, s) == ell(1, t) else 0
def potential(k: Nat, s: Nat, u: Nat, q: Nat) -> Real:
    return sum(coulomb(dens(1, s, u, p), k, p, q) for p in range(DU + DU))
def pole(s: Nat, u: Nat, j: Nat) -> Nat:
    return 2 * j + (ell(1, s) + ell(1, u)) % 2
@table(SI, SI, LA, DU + DU)
def potI(s: Nat, u: Nat, j: Nat, q: Nat) -> Real:
    return short(potential(pole(s, u, j), s, u, q), bigD) if s <= u and sel(ell(1, s), ell(1, u), pole(s, u, j)) == 1 else 0
def radD(s: Nat, u: Nat, t: Nat, v: Nat, j: Nat) -> Real:
    return short(sum(dens(1, t, v, q) * potI(s, u, j, q) for q in range(DU + DU)), bigC) if (
        s <= u and t <= v and sel(ell(1, s), ell(1, u), pole(s, u, j)) == 1 and sel(ell(1, t), ell(1, v), pole(s, u, j)) == 1) else 0
def tri(s: Nat, u: Nat) -> Nat:
    return u * (u + 1) // 2 + s
@table(tri(0, SI), 2)
def untri(p: Nat, w: Nat) -> Nat:
    return sum((s if w == 0 else u) if tri(s, u) == p else 0 for u in range(SI) for s in range(u + 1))
@table(tri(0, SI), tri(0, SI), LA)
def radP(p: Nat, q: Nat, j: Nat) -> Real:
    return radD(untri(p, 0), untri(p, 1), untri(q, 0), untri(q, 1), j)
def radI(s: Nat, u: Nat, t: Nat, v: Nat, j: Nat) -> Real:
    return radP(tri(s, u), tri(t, v), j) if untri(tri(s, u), 0) == s and untri(tri(s, u), 1) == u and untri(tri(t, v), 0) == t and untri(tri(t, v), 1) == v else radD(s, u, t, v, j)
@table(LA, 2 * LA - 1, LA, 2 * LA - 1, 2, 2 * LA - 1)
def gaI(a: Nat, u: Nat, b: Nat, v: Nat, e: Nat, k: Nat) -> Real:
    return short(ga(a, u, b, v, e, k), bigC)
def multipoles(s: Nat, a: Nat, t: Nat, b: Nat, u: Nat, c: Nat, v: Nat, d: Nat, e: Nat, f: Nat) -> Real:
    A = ell(1, s)
    B = ell(1, t)
    C = ell(1, u)
    E = ell(1, v)
    lo = max((A - C) + (C - A), (B - E) + (E - B))
    return sum(gaI(A, a, C, c, e, lo + 2 * j) * gaI(B, b, E, d, f, lo + 2 * j) * radI(min(s, u), max(s, u), min(t, v), max(t, v), (lo + 2 * j) // 2)
               for j in range((min(A + C, B + E) + 2 - lo) // 2 if (A + B + C + E) % 2 == 0 else 0))
def VI(a: Nat, b: Nat, c: Nat, d: Nat) -> Real:
    return sum(multipoles(a // 64, a % 64, b // 64, b % 64, c // 64, c % 64, d // 64, d % 64, e, f) if idx(a % 64, c % 64, e) == idx(b % 64, d % 64, f) else 0
               for e in range(2) for f in range(2))
def oneI(a: Nat, b: Nat, c: Nat, d: Nat) -> Real:
    return (hI(a // 64, c // 64) if a % 64 == c % 64 else 0) - (eu if a == c else 0) if b == d else 0
ku2 = 2 * ku
def HI(a: Nat, b: Nat, c: Nat, d: Nat) -> Real:
    return ku2 * (VI(a, b, c, d) + VI(b, a, c, d)) + (oneI(a, b, c, d) + oneI(b, a, c, d) + (oneI(a, b, d, c) + oneI(b, a, d, c)) if a == c or a == d or b == c or b == d else 0)
@table(size(13))
def uu(e: Nat) -> Real:
    return amp(entry(e)) / 2 if pa(e) == pb(e) else amp(entry(e))
def row(o: Nat, i: Nat) -> Real:
    a = pa(o + i)
    b = pb(o + i)
    return uu(o + i) * (2 * sum(uu(o + j) * HI(a, b, pa(o + j), pb(o + j)) for j in range(i)) + uu(o + i) * HI(a, b, a, b))
@table(NG)
def group(g: Nat) -> Real:
    return sum(row(start(g), i) for i in range(count(g))) * prod((p + 1) / (sum(1 if left(start(g), p) == left(start(g), q) else 0 for q in range(p)) + 1) for p in range(N - 2))
def cc(s: Nat, t: Nat, i: Nat, j: Nat) -> Real:
    return co(1, s, i) * co(1, t, j) + co(1, t, i) * co(1, s, j)
@table(NL, DU, DU)
def gT(l: Nat, i: Nat, j: Nat) -> Real:
    return short(sum(tau(s) * (co(1, s, i) * co(1, s, j)) if ell(1, s) == l else 0 for s in range(SU)), bigE)
def inner(l: Nat, i: Nat, j: Nat, e: Nat) -> Real:
    return (4 * uu(e) * cc(pa(e) // 64, pb(e) // 64, i, j) if ell(1, pa(e) // 64) == ell(1, pb(e) // 64) and pa(e) % 64 == pb(e) % 64 else 0) if ell(1, pa(e) // 64) == l else 0
@table(NL, DU, DU)
def gS(l: Nat, i: Nat, j: Nat) -> Real:
    return sum((2 * ell(1, s) + 1) * tau(s) * cc(s, s, i, j) if ell(1, s) == l else 0 for s in range(SU)) + sum(inner(l, i, j, start(0) + e) for e in range(count(0)))
@table(NL, DU, DU + DU)
def hS(l: Nat, i: Nat, m: Nat) -> Real:
    return short(sum(gS(l, i, j) / (m + i + j + 5) for j in range(DU)), bigD)
@table(NL, NL, DU + DU)
def Wk(l: Nat, m: Nat, p: Nat) -> Real:
    return sum(gam(l, m, k) / ((2 * k + 1) * (p + k + 3)) for k in range(poles(1)))
@table(NL, NL)
def BF(l: Nat, m: Nat) -> Real:
    return sum(Wk(l, m, i + p) * sum(gT(l, i, j) * hS(m, p, i + j) for j in range(DU)) for i in range(DU) for p in range(DU))
def radU(k: Nat, s: Nat, t: Nat, u: Nat, v: Nat) -> Real:
    return sum(sum(co(1, t, i) * co(1, v, q - i) if i <= q and q < i + DU else 0 for i in range(DU)) * potential(k, s, u, q) for q in range(DU + DU))
n4 = real(N - 4)
self0 = radU(0, 0, 0, 0, 0)
def diag(s: Nat) -> Real:
    return (2 * ell(1, s) + 1) * ((n4 + 3) * (h1(s, s) - eu) + (n4 + 2) * (n4 + 3) / 2 * (hI(0, 0) - eu) + (n4 + 2) * (n4 + 1) / 2 * ku * self0
                                  + 2 * (n4 + 2) * ku * (radU(0, 0, s, 0, s) + radU(ell(1, s), s, s, 0, 0)))
assert show(sum(group(g) for g in range(NG)) + (ku * sum(BF(l, m) for l in range(NL) for m in range(NL)) + sum(tau(s) ** 2 * diag(s) for s in range(SU)))) < 0
```

The certificate's arrays, by value or by size: param = [31.81110356246134, 0.00647878198898607, -91.26028400315087, 9.532831608890335]; test: 2 × 19 × 57 × 57; Gd: 19 × 57 × 57; Phi: 55 × 57; Hone: 55 × 55; theta: 55; weight: 55; nb: 38; first: 38 × 491; second: 38 × 491; offset: 39; Yflat: 2045977; gn: 2 × 19; gp: 2 × 19 × 55 × 56; square: 2 × 19 × 288 × 108; gsize = [288, 108]; link: 55 × 55; conf: 6 × 110000; amp: 110000; tau: 651; code: 4161; entry: 876302; cut: 2 × 876302; count: 227617; size = [140, 19, 11, 61, 171, 651, 96, 66, 491, 110000, 227617, 66, 31, 876302]; radius = [3.484375, 3.484375]; shells = [55, 651]; degree = [56, 96]; poles = [19, 61]; ell: 2 × 651; raw: 2 × 651 × 96.

The calls to `show` printed:

```text
[-60.82170204131363469180433 +/- 7.80e-25]
[-4.150334666302496784758280e-8 +/- 1.30e-16]
```

## Proof

Comments that start with `-->` or `/->` are Lean's own output: what is new in the first goal and its hypotheses before the next tactic, apart from very long entries. In them, … is a subterm that hasn't changed since that goal or hypothesis was last shown.

```lean
/-! # The sphere: polar coordinates, and integration by parts along rotations -/
noncomputable section
namespace HP
open Finset

abbrev Sph := Metric.sphere (0 : Space) 1

/-- Lebesgue measure divided by `4π`. -/
def ν : Measure Space := ((volume : Measure Space).toSphere Set.univ)⁻¹ • volume

instance : ν.IsAddHaarMeasure :=
  Measure.IsAddHaarMeasure.smul _ (ENNReal.inv_ne_zero.2 (measure_ne_top _ _))
    (ENNReal.inv_ne_top.2 (Measure.measure_univ_ne_zero.2 (Measure.toSphere_ne_zero _)))

def σ : Measure Sph := ν.toSphere

instance : σ.IsOpenPosMeasure := by unfold σ; /-> ⊢ ν.toSphere.IsOpenPosMeasure -/ infer_instance

instance : IsProbabilityMeasure σ := by
  constructor
  --> ⊢ σ Set.univ = 1
  rw [σ, Measure.toSphere_apply_univ, ν, Measure.smul_apply, smul_eq_mul, mul_left_comm,
    ← Measure.toSphere_apply_univ]
  --> ⊢ (volume.toSphere Set.univ)⁻¹ * volume.toSphere Set.univ = 1
  exact ENNReal.inv_mul_cancel (Measure.measure_univ_ne_zero.2 (Measure.toSphere_ne_zero _)) (measure_ne_top _ _)

lemma sint {f : Sph → ℝ} (h : Continuous f) : Integrable f σ :=
  h.integrable_of_hasCompactSupport (.of_compactSpace f)

lemma polar {f : Space → ℝ} (hf : Integrable f ν) :
    ∫ x, f x ∂ν = ∫ r in Set.Ioi (0 : ℝ), r ^ 2 * ∫ w : Sph, f (r • (w : Space)) ∂σ := by
  have mp := ν.measurePreserving_homeomorphUnitSphereProd
  --> mp : MeasurePreserving (⇑(homeomorphUnitSphereProd Space)) (Measure.comap Subtype.val ν) (ν.toSphere.prod (Measure.volumeIoiPow (Module.finrank ℝ Space - 1)))
  set F : Sph × Set.Ioi (0 : ℝ) → ℝ := fun p => f ((p.2 : ℝ) • (p.1 : Space))
  have e : ∀ x, F (homeomorphUnitSphereProd Space x) = f x := fun x => by
    --> x : ↑{0}ᶜ  ⊢ F ((homeomorphUnitSphereProd Space) x) = f ↑x
    have : ‖(x : Space)‖ ≠ 0 := norm_ne_zero_iff.2 x.2
    simp [F, smul_smul, this]
  have hi : Integrable F (ν.toSphere.prod (Measure.volumeIoiPow (Module.finrank ℝ Space - 1))) := by
    rw [← mp.integrable_comp_emb (Homeomorph.measurableEmbedding _)]
    --> ⊢ Integrable (F ∘ ⇑(homeomorphUnitSphereProd Space)) (Measure.comap Subtype.val ν)
    simp only [Function.comp_def, e]
    --> ⊢ Integrable (fun x => f ↑x) (Measure.comap Subtype.val ν)
    exact (integrableOn_iff_comap_subtypeVal (measurableSet_singleton 0).compl).1 hf.integrableOn
  have h1 := mp.integral_comp (Homeomorph.measurableEmbedding _) F
  --> h1 : ∫ (x : ↑{0}ᶜ), F ((homeomorphUnitSphereProd Space) x) ∂Measure.comap Subtype.val ν = ∫ (y : ↑(Metric.sphere 0 1) × ↑(Set.Ioi 0)), F y ∂ν.toSphere.prod (Measure.volumeIoiPow (Module.finrank ℝ Space - 1))
  simp only [e] at h1
  --> h1 : ∫ (x : ↑{0}ᶜ), f ↑x ∂Measure.comap Subtype.val ν = …
  rw [integral_subtype_comap (measurableSet_singleton _).compl f, restrict_compl_singleton,
    integral_prod_symm _ hi] at h1
  --> h1 : ∫ (x : Space), f x ∂ν = ∫ (y : ↑(Set.Ioi 0)), ∫ (x : ↑Sph), F (x, y) ∂ν.toSphere ∂Measure.volumeIoiPow (Module.finrank ℝ Space - 1)
  rw [h1]
  --> ⊢ ∫ (y : ↑(Set.Ioi 0)), ∫ (x : ↑Sph), F (x, y) ∂ν.toSphere ∂Measure.volumeIoiPow (Module.finrank ℝ Space - 1) = …
  simp only [Measure.volumeIoiPow, ENNReal.ofReal]
  --> ⊢ (∫ (y : ↑(Set.Ioi 0)), ∫ (x : ↑Sph), F (x, y) ∂ν.toSphere ∂(Measure.comap Subtype.val volume).withDensity fun r => ↑(↑r ^ (Module.finrank ℝ Space - 1)).toNNReal) = …
  rw [integral_withDensity_eq_integral_smul (by fun_prop), ← integral_subtype_comap measurableSet_Ioi]
  --> ⊢ ∫ (x : ↑(Set.Ioi 0)), (↑x ^ (Module.finrank ℝ Space - 1)).toNNReal • ∫ (x_1 : ↑Sph), F (x_1, x) ∂ν.toSphere ∂Measure.comap Subtype.val volume = ∫ (x : ↑(Set.Ioi 0)), ↑x ^ 2 * ∫ (w : ↑Sph), f (↑x • ↑w) ∂σ ∂Measure.comap Subtype.val volume
  congr 1; ext r
  --> r : ↑(Set.Ioi 0)
  --> ⊢ (↑r ^ (Module.finrank ℝ Space - 1)).toNNReal • ∫ (x : ↑Sph), F (x, r) ∂ν.toSphere = ↑r ^ 2 * ∫ (w : ↑Sph), f (↑r • ↑w) ∂σ
  simp [F, σ, NNReal.smul_def, sq_nonneg]

lemma polar_ball {f : Space → ℝ} (hf : IntegrableOn f (Metric.ball 0 1) ν) :
    ∫ x in Metric.ball 0 1, f x ∂ν = ∫ r in (0 : ℝ)..1, r ^ 2 * ∫ w : Sph, f (r • (w : Space)) ∂σ := by
  rw [← integral_indicator measurableSet_ball, polar (hf.integrable_indicator measurableSet_ball),
    intervalIntegral.integral_of_le zero_le_one, integral_Ioc_eq_integral_Ioo, ← Set.Ioi_inter_Iio,
    ← setIntegral_indicator measurableSet_Iio]
  --> ⊢ ∫ (r : ℝ) in Set.Ioi 0, r ^ 2 * ∫ (w : ↑Sph), (Metric.ball 0 1).indicator f (r • ↑w) ∂σ = ∫ (x : ℝ) in Set.Ioi 0, (Set.Iio 1).indicator (fun t => t ^ 2 * ∫ (w : ↑Sph), f (t • ↑w) ∂σ) x ∂volume
  refine setIntegral_congr_fun measurableSet_Ioi fun r (hr : 0 < r) => ?_
  --> r : ℝ;  hr : 0 < r  ⊢ … = (Set.Iio 1).indicator … r
  by_cases h : r < 1 <;> simp [Set.indicator, norm_smul, abs_of_pos hr, h]

open Pointwise in
lemma rot_inv (R : Space ≃ₗᵢ[ℝ] Space) {f : Space → ℝ} (hf : Continuous f) :
    ∫ w : Sph, f (R w) ∂σ = ∫ w : Sph, f w ∂σ := by
  let T : Sph → Sph := fun w => ⟨R w, by simp⟩
  have hT : Continuous T := by fun_prop
  have : σ.map T = σ := by
    ext s hs
    --> s : Set ↑Sph;  hs : MeasurableSet s  ⊢ (Measure.map T σ) s = σ s
    rw [Measure.map_apply hT.measurable hs, σ, Measure.toSphere_apply' _ hs,
      Measure.toSphere_apply' _ (hT.measurable hs), ν, Measure.smul_apply, Measure.smul_apply]
    --> ⊢ ↑(Module.finrank ℝ Space) * (volume.toSphere Set.univ)⁻¹ • volume (Set.Ioo 0 1 • Subtype.val '' T ⁻¹' s) = ↑(Module.finrank ℝ Space) * (volume.toSphere Set.univ)⁻¹ • volume (Set.Ioo 0 1 • Subtype.val '' s)
    congr 2
    --> ⊢ volume (Set.Ioo 0 1 • Subtype.val '' T ⁻¹' s) = volume (Set.Ioo 0 1 • Subtype.val '' s)
    rw [← R.measurePreserving.measure_preimage_emb R.toHomeomorph.measurableEmbedding (_ • (_ '' s))]
    --> ⊢ volume (Set.Ioo 0 1 • Subtype.val '' T ⁻¹' s) = volume (⇑R ⁻¹' (Set.Ioo 0 1 • Subtype.val '' s))
    congr 1; ext x; constructor
    --> x : Space  ⊢ x ∈ Set.Ioo 0 1 • Subtype.val '' T ⁻¹' s → x ∈ ⇑R ⁻¹' (Set.Ioo 0 1 • Subtype.val '' s)
    · rintro ⟨r, hr, _, ⟨w, hw, rfl⟩, rfl⟩
      --> r : ℝ;  hr : r ∈ Set.Ioo 0 1;  w : ↑(Metric.sphere 0 1);  hw : w ∈ T ⁻¹' s
      --> ⊢ (fun x1 x2 => x1 • x2) r ↑w ∈ ⇑R ⁻¹' (Set.Ioo 0 1 • Subtype.val '' s)
      exact ⟨r, hr, _, ⟨T w, hw, rfl⟩, by simp [T]⟩
    --> x : Space  ⊢ x ∈ ⇑R ⁻¹' (Set.Ioo 0 1 • Subtype.val '' s) → x ∈ Set.Ioo 0 1 • Subtype.val '' T ⁻¹' s
    · rintro ⟨r, hr, _, ⟨w, hw, rfl⟩, h⟩
      --> r : ℝ;  hr : r ∈ Set.Ioo 0 1;  w : ↑Sph;  hw : w ∈ s;  h : (fun x1 x2 => x1 • x2) r ↑w = R x
      exact ⟨r, hr, _, ⟨⟨R.symm w, by simp⟩, by simpa [T] using hw, rfl⟩, R.injective (by simpa using h)⟩
  conv_rhs => rw [← this]
  --> ⊢ ∫ (w : ↑Sph), f (R ↑w) ∂σ = ∫ (w : ↑Sph), f ↑w ∂Measure.map T σ
  rw [integral_map hT.aemeasurable (Continuous.aestronglyMeasurable (by fun_prop))]

lemma sph_deriv {F G : ℝ → Sph → ℝ} (hF : ∀ t, Continuous (F t)) (hG : Continuous fun p : ℝ × Sph => G p.1 p.2)
    (h : ∀ t w, HasDerivAt (F · w) (G t w) t) (t : ℝ) :
    HasDerivAt (fun t => ∫ w, F t w ∂σ) (∫ w, G t w ∂σ) t := by
  obtain ⟨C, hC⟩ := ((isCompact_closedBall t 1).prod isCompact_univ).exists_bound_of_continuousOn hG.continuousOn
  --> C : ℝ;  hC : ∀ x ∈ Metric.closedBall t 1 ×ˢ Set.univ, ‖G x.1 x.2‖ ≤ C
  exact (hasDerivAt_integral_of_dominated_loc_of_deriv_le (bound := fun _ => C) (F' := G)
    (Metric.closedBall_mem_nhds t one_pos) (.of_forall fun t => (hF t).aestronglyMeasurable) (sint (hF t))
    (hG.comp (Continuous.prodMk_right t)).aestronglyMeasurable (.of_forall fun w s hs => hC (s, w) ⟨hs, trivial⟩)
    (integrable_const C) (.of_forall fun w s _ => h s w)).2

def ee (k : Fin 3) : Space := EuclideanSpace.single k 1
/-- The generator of rotations about axis `k`. -/
def gen (k : Fin 3) (x : Space) : Space := x (k + 1) • ee (k + 2) - x (k + 2) • ee (k + 1)

@[fun_prop] lemma gen_cont (k) : Continuous (gen k) := by unfold gen; fun_prop

lemma nsq (x : Space) : ‖x‖ ^ 2 = x 0 ^ 2 + x 1 ^ 2 + x 2 ^ 2 := by
  simp [EuclideanSpace.norm_sq_eq, Fin.sum_univ_three]

lemma sph_eq (w : Sph) : w.1 0 ^ 2 + w.1 1 ^ 2 + w.1 2 ^ 2 = 1 := by rw [← nsq]; simp

lemma int_gen {f : Space → ℝ} (hf : ContDiff ℝ 1 f) (k : Fin 3) :
    ∫ w : Sph, fderiv ℝ f w (gen k w) ∂σ = 0 := by
  let R (t : ℝ) (x : Space) : Space := x + Real.sin t • gen k x + (1 - Real.cos t) • gen k (gen k x)
  have hc := hf.continuous
  --> hc : Continuous f
  have hd := hf.continuous_fderiv one_ne_zero
  --> hd : Continuous (fderiv ℝ f)
  have h1 (t) : ∫ w : Sph, f (R t w) ∂σ = ∫ w : Sph, f w ∂σ := by
    let L : Space →ₗᵢ[ℝ] Space :=
      { toFun := R t
        map_add' := fun x y => by simp [R, gen]; /-> x y : Space  ⊢ (long) -/ module
        map_smul' := fun x y => by simp [R, gen]; /-> x : ℝ;  y : Space  ⊢ (long) -/ module
        norm_map' := fun x => by
          --> x : Space  ⊢ ‖{ toFun := R t, map_add' := ⋯, map_smul' := ⋯ } x‖ = ‖x‖
          rw [← sq_eq_sq₀ (norm_nonneg _) (norm_nonneg _), nsq, nsq]
          --> ⊢ (… x).ofLp 0 ^ 2 + ({ toFun := R t, map_add' := ⋯, map_smul' := ⋯ } x).ofLp 1 ^ 2 + ({ toFun := R t, map_add' := ⋯, map_smul' := ⋯ } x).ofLp 2 ^ 2 = x.ofLp 0 ^ 2 + x.ofLp 1 ^ 2 + x.ofLp 2 ^ 2
          have := congrArg (· * (x (k + 1) ^ 2 + x (k + 2) ^ 2)) (Real.sin_sq_add_cos_sq t)
          --> this : (Real.sin t ^ 2 + Real.cos t ^ 2) * (x.ofLp (k + 1) ^ 2 + x.ofLp (k + 2) ^ 2) = 1 * (x.ofLp (k + 1) ^ 2 + x.ofLp (k + 2) ^ 2)
          fin_cases k <;> simp [R, gen, ee, -Real.sin_sq_add_cos_sq] at this ⊢ <;> linear_combination this }
    exact rot_inv (L.toLinearIsometryEquiv rfl) hc
  have h2 := sph_deriv (F := fun t w => f (R t w))
    (G := fun t w => fderiv ℝ f (R t w) (Real.cos t • gen k w + Real.sin t • gen k (gen k w)))
    (fun t => by fun_prop) (by fun_prop) (fun t w => by
      --> t : ℝ;  w : ↑Sph
      --> ⊢ HasDerivAt (fun x => f (R x ↑w)) ((fderiv ℝ f (R t ↑w)) (Real.cos t • gen k ↑w + Real.sin t • gen k (gen k ↑w))) t
      refine (hf.differentiable one_ne_zero _).hasFDerivAt.comp_hasDerivAt t ?_
      --> ⊢ HasDerivAt (fun x => R x ↑w) (Real.cos t • gen k ↑w + Real.sin t • gen k (gen k ↑w)) t
      have := (((Real.hasDerivAt_sin t).smul_const (gen k w)).const_add w.1).fun_add
        (((Real.hasDerivAt_cos t).const_sub 1).smul_const (gen k (gen k w)))
      --> this : HasDerivAt (fun i => ↑w + Real.sin i • gen k ↑w + (1 - Real.cos i) • gen k (gen k ↑w)) (Real.cos t • gen k ↑w + - -Real.sin t • gen k (gen k ↑w)) t
      simpa using this) 0
  --> h2 : HasDerivAt (fun t => ∫ (w : ↑Sph), f (R t ↑w) ∂σ) (∫ (w : ↑Sph), (fderiv ℝ f (R 0 ↑w)) (Real.cos 0 • gen k ↑w + Real.sin 0 • gen k (gen k ↑w)) ∂σ) 0
  simp only [h1] at h2
  --> h2 : HasDerivAt (fun t => ∫ (w : ↑Sph), f ↑w ∂σ) … 0
  simpa [R] using h2.unique (hasDerivAt_const _ _)

abbrev MP := MvPolynomial (Fin 3) ℝ
def ev (x : Space) : MP →ₐ[ℝ] ℝ := MvPolynomial.aeval fun i => x i
@[simp] lemma ev_X (x i) : ev x (.X i) = x i := by simp [ev]
@[simp] lemma ev_C (x a) : ev x (.C a) = a := by simp [ev]
@[simp] lemma ev_aeval (x p) (q : Polynomial ℝ) : ev x (q.aeval p) = q.eval (ev x p) := by
  rw [← Polynomial.aeval_algHom_apply]; /-> ⊢ (Polynomial.aeval ((ev x) p)) q = Polynomial.eval ((ev x) p) q -/ simp

open MvPolynomial in
def rot (k : Fin 3) : Derivation ℝ MP MP := (X (k + 1) : MP) • pderiv (k + 2) - (X (k + 2) : MP) • pderiv (k + 1)
def lap (p : MP) : MP := -∑ k, rot k (rot k p)

@[fun_prop] lemma ev_smooth (p : MP) {n} : ContDiff ℝ n fun x => ev x p := by
  induction p using MvPolynomial.induction_on <;> simp <;> fun_prop
@[fun_prop] lemma ev_cont {α} [TopologicalSpace α] {f : α → Space} (h : Continuous f) (p : MP) :
    Continuous fun x => ev (f x) p := (ev_smooth p (n := 0)).continuous.comp h
lemma ev_diff (p : MP) : Differentiable ℝ fun x => ev x p := (ev_smooth p (n := 1)).differentiable one_ne_zero

lemma ev_rot (p : MP) (k x) : fderiv ℝ (fun x => ev x p) x (gen k x) = ev x (rot k p) := by
  induction p using MvPolynomial.induction_on with
  --> a : ℝ
  --> ⊢ (fderiv ℝ (fun x => (ev x) (MvPolynomial.C a)) x) (gen k x) = (ev x) ((rot k) (MvPolynomial.C a))
  | C a => simp
  --> p q : MvPolynomial (Fin 3) ℝ;  hp : (fderiv ℝ (fun x => (ev x) p) x) (gen k x) = (ev x) ((rot k) p)
  --> hq : (fderiv ℝ (fun x => (ev x) q) x) (gen k x) = (ev x) ((rot k) q)
  --> ⊢ (fderiv ℝ (fun x => (ev x) (p + q)) x) (gen k x) = (ev x) ((rot k) (p + q))
  | add p q hp hq => simp [fderiv_fun_add (ev_diff p x) (ev_diff q x), hp, hq]
  | mul_X p i hp =>
    --> p : MvPolynomial (Fin 3) ℝ;  i : Fin 3
    --> hp : (fderiv ℝ (fun x => (ev x) p) x) (gen k x) = (ev x) ((rot k) p)
    --> ⊢ (fderiv ℝ (fun x => (ev x) (p * MvPolynomial.X i)) x) (gen k x) = (ev x) ((rot k) (p * MvPolynomial.X i))
    have h : HasFDerivAt (fun x : Space => x i) (EuclideanSpace.proj i : Space →L[ℝ] ℝ) x :=
      (EuclideanSpace.proj i : Space →L[ℝ] ℝ).hasFDerivAt
    have : ev x (rot k (.X i)) = gen k x i := by fin_cases k <;> fin_cases i <;> simp [rot, gen, ee]
    simp [fderiv_fun_mul (ev_diff p x) h.differentiableAt, hp, h.fderiv, this]

lemma sph_parts {u : Space → ℝ} (hu : ContDiff ℝ 1 u) (p : MP) :
    ∑ k, ∫ w : Sph, fderiv ℝ u w (gen k w) * ev w (rot k p) ∂σ = ∫ w : Sph, u w * ev w (lap p) ∂σ := by
  have hc := hu.continuous
  --> hc : Continuous u
  have hd := hu.continuous_fderiv one_ne_zero
  --> hd : Continuous (fderiv ℝ u)
  simp only [lap, map_neg, map_sum, mul_neg, mul_sum, integral_neg]
  --> ⊢ … = -∫ (a : ↑Sph), ∑ i, u ↑a * (ev ↑a) ((rot i) ((rot i) p)) ∂σ
  rw [integral_finsetSum _ fun k _ => sint (by fun_prop), ← sum_neg_distrib]
  --> ⊢ … = ∑ x, -∫ (a : ↑Sph), u ↑a * (ev ↑a) ((rot x) ((rot x) p)) ∂σ
  refine sum_congr rfl fun k _ => ?_
  --> k : Fin 3;  x✝ : k ∈ univ  ⊢ … = -∫ (a : ↑Sph), u ↑a * (ev ↑a) ((rot k) ((rot k) p)) ∂σ
  have := int_gen (hu.mul (ev_smooth (rot k p))) k
  --> this : ∫ (w : ↑Sph), (fderiv ℝ (fun x => u x * (ev x) ((rot k) p)) ↑w) (gen k ↑w) ∂σ = 0
  simp only [fderiv_fun_mul (hu.differentiable one_ne_zero _) (ev_diff _ _), ContinuousLinearMap.add_apply,
    ContinuousLinearMap.smul_apply, ev_rot, smul_eq_mul] at this
  --> this : ∫ (w : ↑Sph), u ↑w * (ev ↑w) ((rot k) ((rot k) p)) + (ev ↑w) ((rot k) p) * (fderiv ℝ u ↑w) (gen k ↑w) ∂σ = 0
  rw [integral_add (sint (by fun_prop)) (sint (by fun_prop))] at this
  --> this : ∫ (a : ↑Sph), u ↑a * (ev ↑a) ((rot k) ((rot k) p)) ∂σ + ∫ (a : ↑Sph), (ev ↑a) ((rot k) p) * (fderiv ℝ u ↑a) (gen k ↑a) ∂σ = 0
  simp only [mul_comm (ev _ _)] at this
  --> this : … + ∫ (a : ↑Sph), (fderiv ℝ u ↑a) (gen k ↑a) * (ev ↑a) ((rot k) p) ∂σ = 0
  linarith

lemma lap_symm (p q : MP) : ∫ w : Sph, ev w p * ev w (lap q) ∂σ = ∫ w : Sph, ev w q * ev w (lap p) ∂σ := by
  rw [← sph_parts (ev_smooth p), ← sph_parts (ev_smooth q)]
  --> ⊢ ∑ k, ∫ (w : ↑Sph), (fderiv ℝ (fun x => (ev x) p) ↑w) (gen k ↑w) * (ev ↑w) ((rot k) q) ∂σ = ∑ k, ∫ (w : ↑Sph), (fderiv ℝ (fun x => (ev x) q) ↑w) (gen k ↑w) * (ev ↑w) ((rot k) p) ∂σ
  simp only [ev_rot, mul_comm]

lemma int_rot (p : MP) (k) : ∫ w : Sph, ev w (rot k p) ∂σ = 0 := by
  simpa only [ev_rot] using int_gen (ev_smooth p) k

/-- The squared length of a gradient. -/
def gsq (D : Space →L[ℝ] ℝ) : ℝ := ∑ k, D (ee k) ^ 2

lemma grad_split (D E : Space →L[ℝ] ℝ) (w : Sph) :
    ∑ k, D (ee k) * E (ee k) = D w * E w + ∑ k, D (gen k w) * E (gen k w) := by
  have h : w.1 = w.1 0 • ee 0 + w.1 1 • ee 1 + w.1 2 • ee 2 := by ext i; /-> i : Fin 3  ⊢ (↑w).ofLp i = ((↑w).ofLp 0 • ee 0 + (↑w).ofLp 1 • ee 1 + (↑w).ofLp 2 • ee 2).ofLp i -/ fin_cases i <;> simp [ee]
  rw [congrArg D h, congrArg E h]
  --> ⊢ ∑ k, D (ee k) * E (ee k) = D ((↑w).ofLp 0 • ee 0 + (↑w).ofLp 1 • ee 1 + (↑w).ofLp 2 • ee 2) * E ((↑w).ofLp 0 • ee 0 + (↑w).ofLp 1 • ee 1 + (↑w).ofLp 2 • ee 2) + ∑ k, D (gen k ↑w) * E (gen k ↑w)
  simp [Fin.sum_univ_three, gen]
  linear_combination -(D (ee 0) * E (ee 0) + D (ee 1) * E (ee 1) + D (ee 2) * E (ee 2)) * sph_eq w

end HP
end

/-! # Legendre polynomials, the Funk-Hecke formula, and real spherical harmonics -/
noncomputable section
namespace HP
open Finset Polynomial
scoped notation "𝕏" => (Polynomial.X : Polynomial ℝ)

def P : ℕ → ℝ[X]
  | 0 => 1
  | l + 1 => 𝕏 * P l + C (1 / (l + 1 : ℝ)) * ((𝕏 ^ 2 - 1) * derivative (P l))

lemma P_succ (l : ℕ) : (l + 1 : ℝ[X]) * P (l + 1) = (l + 1) * 𝕏 * P l + (𝕏 ^ 2 - 1) * derivative (P l) := by
  have : (l + 1 : ℝ[X]) * C (1 / (l + 1 : ℝ)) = 1 := Polynomial.funext fun x => by simp; field_simp
  rw [P]; linear_combination ((𝕏 ^ 2 - 1) * derivative (P l)) * this

lemma P_der_of (l : ℕ) (h : (𝕏 ^ 2 - 1) * derivative (derivative (P l)) + 2 * 𝕏 * derivative (P l) = l * (l + 1) * P l) :
    derivative (P (l + 1)) = 𝕏 * derivative (P l) + (l + 1) * P l := by
  have := congrArg derivative (P_succ l)
  --> this : derivative ((↑l + 1) * P (l + 1)) = derivative ((↑l + 1) * X * P l + (X ^ 2 - 1) * derivative (P l))
  simp [sq] at this
  --> this : (↑l + 1) * derivative (P (l + 1)) = (↑l + 1) * P l + (↑l + 1) * X * derivative (P l) + ((X + X) * derivative (P l) + (X * X - 1) * derivative (derivative (P l)))
  apply mul_left_cancel₀ (Nat.cast_add_one_ne_zero l)
  --> ⊢ (↑l + 1) * derivative (P (l + 1)) = (↑l + 1) * (X * derivative (P l) + (↑l + 1) * P l)
  linear_combination this + h

lemma P_ode (l : ℕ) : (𝕏 ^ 2 - 1) * derivative (derivative (P l)) + 2 * 𝕏 * derivative (P l) = l * (l + 1) * P l := by
  induction l with
  --> ⊢ (X ^ 2 - 1) * derivative (derivative (P 0)) + 2 * X * derivative (P 0) = ↑0 * (↑0 + 1) * P 0
  | zero => simp [P]
  --> h : (X ^ 2 - 1) * derivative (derivative (P l)) + 2 * X * derivative (P l) = ↑l * (↑l + 1) * P l
  --> ⊢ (X ^ 2 - 1) * derivative (derivative (P (l + 1))) + 2 * X * derivative (P (l + 1)) = ↑(l + 1) * (↑(l + 1) + 1) * P (l + 1)
  | succ l h => rw [P_der_of l h]; simp; /-> ⊢ (X ^ 2 - 1) * (derivative (P l) + X * derivative (derivative (P l)) + (↑l + 1) * derivative (P l)) + 2 * X * (X * derivative (P l) + (↑l + 1) * P l) = (↑l + 1) * (↑l + 1 + 1) * P (l + 1) -/ linear_combination 𝕏 * h - (l + 2 : ℝ[X]) * P_succ l

lemma P_der (l : ℕ) : derivative (P (l + 1)) = 𝕏 * derivative (P l) + (l + 1) * P l := P_der_of l (P_ode l)

lemma P_rec (l : ℕ) : (l + 2 : ℝ[X]) * P (l + 2) = (2 * l + 3) * (𝕏 * P (l + 1)) - (l + 1) * P l := by
  have := P_succ (l + 1); push_cast at this
  --> this : (↑l + 1 + 1) * P (l + 1 + 1) = (↑l + 1 + 1) * X * P (l + 1) + (X ^ 2 - 1) * derivative (P (l + 1))
  linear_combination this + (𝕏 ^ 2 - 1) * P_der l - 𝕏 * P_succ l

lemma P_der2 (l : ℕ) : derivative (P (l + 2) - P l) = (2 * l + 3) * P (l + 1) := by
  have := P_der (l + 1); push_cast at this; rw [derivative_sub]
  --> this : derivative (P (l + 1 + 1)) = X * derivative (P (l + 1)) + (↑l + 1 + 1) * P (l + 1)
  --> ⊢ derivative (P (l + 2)) - derivative (P l) = (2 * ↑l + 3) * P (l + 1)
  linear_combination this + 𝕏 * P_der l - P_succ l

@[simp] lemma P_one (l) : (P l).eval 1 = 1 := by induction l <;> simp [P, *]
lemma P_neg_one (l) : (P l).eval (-1) = (-1) ^ l := by induction l <;> simp [P, *, pow_succ]

lemma P_coeff (l : ℕ) : 0 < (P l).coeff l ∧ ∀ j, l < j → (P l).coeff j = 0 := by
  induction l with
  --> ⊢ 0 < (P 0).coeff 0 ∧ ∀ (j : ℕ), 0 < j → (P 0).coeff j = 0
  | zero => simp [P, coeff_one]; /-> ⊢ ∀ (j : ℕ), 0 < j → ¬j = 0 -/ omega
  | succ l h =>
    --> h : 0 < (P l).coeff l ∧ ∀ (j : ℕ), l < j → (P l).coeff j = 0
    --> ⊢ 0 < (P (l + 1)).coeff (l + 1) ∧ ∀ (j : ℕ), l + 1 < j → (P (l + 1)).coeff j = 0
    have e (j : ℕ) : (P (l + 1)).coeff (j + 1) = (j + l + 1) / (j + 1) * (P l).coeff j := by
      have := congrArg (coeff · j) (P_der l)
      --> this : (derivative (P (l + 1))).coeff j = (X * derivative (P l) + (↑l + 1) * P l).coeff j
      field_simp
      --> ⊢ (P (l + 1)).coeff (j + 1) * (↑j + 1) = (↑j + ↑l + 1) * (P l).coeff j
      cases j <;> simp [coeff_derivative, add_mul] at this ⊢ <;> linarith
    refine ⟨by have := h.1; rw [e]; positivity, ?_⟩
    --> ⊢ ∀ (j : ℕ), l + 1 < j → (P (l + 1)).coeff j = 0
    rintro (_ | j) hj
    --> hj : l + 1 < 0  ⊢ (P (l + 1)).coeff 0 = 0
    · omega
    --> j : ℕ;  hj : l + 1 < j + 1  ⊢ (P (l + 1)).coeff (j + 1) = 0
    · rw [e, h.2 j (by omega), mul_zero]

def Q (l m : ℕ) : ℝ[X] := derivative^[m] (P l)
lemma Q_succ (l m) : Q l (m + 1) = derivative (Q l m) := Function.iterate_succ_apply' ..
lemma Q_coeff {l m j : ℕ} (h : l < j + m) : (Q l m).coeff j = 0 := by
  simp [Q, coeff_iterate_derivative, (P_coeff l).2 _ h]
lemma Q_zero {l m : ℕ} (h : l < m) : Q l m = 0 := by ext j; /-> j : ℕ  ⊢ (Q l m).coeff j = coeff 0 j -/ exact Q_coeff (by omega)
lemma Q_natDegree (l m : ℕ) : (Q l m).natDegree ≤ l - m :=
  natDegree_le_iff_coeff_eq_zero.2 fun j h => Q_coeff (by omega)
lemma Q_degree (j m : ℕ) : (Q (j + m) m).degree = j := by
  refine degree_eq_of_le_of_coeff_ne_zero (degree_le_of_natDegree_le (by simpa using Q_natDegree (j + m) m)) ?_
  --> ⊢ (Q (j + m) m).coeff j ≠ 0
  simp [Q, coeff_iterate_derivative, (P_coeff _).1.ne']

lemma Q_ode (l m : ℕ) : (𝕏 ^ 2 - 1) * derivative (derivative (Q l m)) + 2 * (m + 1 : ℝ[X]) * 𝕏 * derivative (Q l m)
    + m * (m + 1) * Q l m = l * (l + 1) * Q l m := by
  induction m with
  --> ⊢ (X ^ 2 - 1) * derivative (derivative (Q l 0)) + 2 * (↑0 + 1) * X * derivative (Q l 0) + ↑0 * (↑0 + 1) * Q l 0 = ↑l * (↑l + 1) * Q l 0
  | zero => simpa [Q] using P_ode l
  --> h : (X ^ 2 - 1) * derivative (derivative (Q l m)) + 2 * (↑m + 1) * X * derivative (Q l m) + ↑m * (↑m + 1) * Q l m = ↑l * (↑l + 1) * Q l m
  --> ⊢ (X ^ 2 - 1) * derivative (derivative (Q l (m + 1))) + 2 * (↑(m + 1) + 1) * X * derivative (Q l (m + 1)) + ↑(m + 1) * (↑(m + 1) + 1) * Q l (m + 1) = ↑l * (↑l + 1) * Q l (m + 1)
  | succ m h => have := congrArg derivative h; simp [sq] at this; simp [Q_succ]; linear_combination this

/-- Induction over polynomials, from one polynomial of each degree. -/
lemma tri_ind (e : ℕ → ℝ[X]) (he : ∀ j, (e j).degree = j) (n : ℕ) {M : ℝ[X] → Prop} (h1 : ∀ j ≤ n, M (e j))
    (h2 : ∀ p q, M p → M q → M (p + q)) (h3 : ∀ (a : ℝ) p, M p → M (a • p)) (q : ℝ[X]) (hq : q.natDegree ≤ n) : M q := by
  let S : Polynomial.Sequence ℝ := ⟨e, he⟩
  have : q ∈ Submodule.span ℝ (S '' Set.Iic n) := by
    rw [S.span_degreeLE fun i _ => by simp [S.ne_zero i]]
    --> ⊢ q ∈ degreeLE ℝ ↑n
    exact mem_degreeLE.2 (degree_le_of_natDegree_le hq)
  clear hq
  induction this using Submodule.span_induction with
  --> x : ℝ[X];  h : x ∈ ↑S '' Set.Iic n  ⊢ M x
  | mem x h => obtain ⟨j, hj, rfl⟩ := h; /-> j : ℕ;  hj : j ∈ Set.Iic n  ⊢ M (↑S j) -/ exact h1 j hj
  --> ⊢ M 0
  | zero => simpa using h3 0 _ (h1 0 n.zero_le)
  --> x y : ℝ[X];  hx✝ : x ∈ Submodule.span ℝ (↑S '' Set.Iic n)
  --> hy✝ : y ∈ Submodule.span ℝ (↑S '' Set.Iic n);  a : M x;  b : M y  ⊢ M (x + y)
  | add x y _ _ a b => exact h2 _ _ a b
  --> a : ℝ;  x : ℝ[X];  hx✝ : x ∈ Submodule.span ℝ (↑S '' Set.Iic n);  b : M x  ⊢ M (a • x)
  | smul a x _ b => exact h3 _ _ b

def mean (f : ℝ → ℝ) : ℝ := (∫ t in (-1 : ℝ)..1, f t) / 2
def dot (y w : Sph) : ℝ := y.1 0 * w.1 0 + y.1 1 * w.1 1 + y.1 2 * w.1 2
def dotp (y : Sph) : MP := .C (y.1 0) * .X 0 + .C (y.1 1) * .X 1 + .C (y.1 2) * .X 2
@[simp] lemma ev_dotp (y w : Sph) : ev w (dotp y) = dot y w := by simp [dotp, dot]
@[fun_prop] lemma dot_cont (y) : Continuous (dot y) := by unfold dot; /-> ⊢ Continuous fun w => (↑y).ofLp 0 * (↑w).ofLp 0 + (↑y).ofLp 1 * (↑w).ofLp 1 + (↑y).ofLp 2 * (↑w).ofLp 2 -/ fun_prop
@[simp] lemma dot_self (y) : dot y y = 1 := by rw [← sph_eq y, dot]; ring
lemma dist_sq (a b : ℝ) (y w : Sph) : ‖a • w.1 - b • y.1‖ ^ 2 = a ^ 2 + b ^ 2 - 2 * a * b * dot y w := by
  rw [nsq]; simp [dot]; /-> ⊢ (a * (↑w).ofLp 0 - b * (↑y).ofLp 0) ^ 2 + (a * (↑w).ofLp 1 - b * (↑y).ofLp 1) ^ 2 + (a * (↑w).ofLp 2 - b * (↑y).ofLp 2) ^ 2 = a ^ 2 + b ^ 2 - 2 * a * b * ((↑y).ofLp 0 * (↑w).ofLp 0 + (↑y).ofLp 1 * (↑w).ofLp 1 + (↑y).ofLp 2 * (↑w).ofLp 2) -/ linear_combination a ^ 2 * sph_eq w + b ^ 2 * sph_eq y
lemma dot_mem (y w) : dot y w ∈ Set.Icc (-1 : ℝ) 1 := by
  have := dist_sq 1 1 y w ▸ sq_nonneg _
  --> this : 0 ≤ 1 ^ 2 + 1 ^ 2 - 2 * 1 * 1 * dot y w
  have := dist_sq 1 (-1) y w ▸ sq_nonneg _
  --> this : 0 ≤ 1 ^ 2 + (-1) ^ 2 - 2 * 1 * -1 * dot y w
  constructor <;> linarith

def Eig (p : MP) (l : ℕ) : Prop := ∀ w : Sph, ev w (lap p) = l * (l + 1) * ev w p

lemma Eig.orth {p q l k} (hp : Eig p l) (hq : Eig q k) (h : l ≠ k) : ∫ w : Sph, ev w p * ev w q ∂σ = 0 := by
  have := lap_symm p q
  --> this : ∫ (w : ↑Sph), (ev ↑w) p * (ev ↑w) (lap q) ∂σ = ∫ (w : ↑Sph), (ev ↑w) q * (ev ↑w) (lap p) ∂σ
  simp only [hp _, hq _, mul_left_comm (ev _ _) (_ * _), integral_const_mul, mul_comm (ev _ q) (ev _ p)] at this
  --> this : ↑k * (↑k + 1) * ∫ (a : ↑Sph), (ev ↑a) p * (ev ↑a) q ∂σ = ↑l * (↑l + 1) * ∫ (a : ↑Sph), (ev ↑a) p * (ev ↑a) q ∂σ
  have h1 : ((l : ℝ) - k) * (l + k + 1) ≠ 0 := mul_ne_zero (sub_ne_zero.2 (by exact_mod_cast h)) (by positivity)
  apply mul_left_cancel₀ h1; /-> ⊢ (↑l - ↑k) * (↑l + ↑k + 1) * ∫ (w : ↑Sph), (ev ↑w) p * (ev ↑w) q ∂σ = (↑l - ↑k) * (↑l + ↑k + 1) * 0 -/ linear_combination -this

lemma zonal_eig (y l) : Eig ((P l).aeval (dotp y)) l := fun w => by
  --> ⊢ (ev ↑w) (lap ((aeval (dotp y)) (P l))) = ↑l * (↑l + 1) * (ev ↑w) ((aeval (dotp y)) (P l))
  have h := congrArg (eval (dot y w)) (P_ode l)
  --> h : eval (dot y w) ((X ^ 2 - 1) * derivative (derivative (P l)) + 2 * X * derivative (P l)) = eval (dot y w) (↑l * (↑l + 1) * P l)
  have h1 : ∑ k, ev w (rot k (dotp y)) ^ 2 = 1 * 1 - dot y w ^ 2 := by
    nth_rw 1 [← sph_eq y]; rw [← sph_eq w]; simp [Fin.sum_univ_three, rot, dotp, dot]; /-> ⊢ ((↑w).ofLp 1 * (↑y).ofLp 2 - (↑w).ofLp 2 * (↑y).ofLp 1) ^ 2 + ((↑w).ofLp 2 * (↑y).ofLp 0 - (↑w).ofLp 0 * (↑y).ofLp 2) ^ 2 + ((↑w).ofLp 0 * (↑y).ofLp 1 - (↑w).ofLp 1 * (↑y).ofLp 0) ^ 2 = ((↑y).ofLp 0 ^ 2 + (↑y).ofLp 1 ^ 2 + (↑y).ofLp 2 ^ 2) * ((↑w).ofLp 0 ^ 2 + (↑w).ofLp 1 ^ 2 + (↑w).ofLp 2 ^ 2) - ((↑y).ofLp 0 * (↑w).ofLp 0 + (↑y).ofLp 1 * (↑w).ofLp 1 + (↑y).ofLp 2 * (↑w).ofLp 2) ^ 2 -/ ring
  have h2 : ∑ k, ev w (rot k (rot k (dotp y))) = -2 * dot y w := by simp [Fin.sum_univ_three, rot, dotp, dot]; /-> ⊢ -((↑w).ofLp 1 * (↑y).ofLp 1) + -((↑w).ofLp 2 * (↑y).ofLp 2) + -((↑w).ofLp 0 * (↑y).ofLp 0) - ((↑w).ofLp 2 * (↑y).ofLp 2 + (↑w).ofLp 0 * (↑y).ofLp 0 + (↑w).ofLp 1 * (↑y).ofLp 1) = -(2 * ((↑y).ofLp 0 * (↑w).ofLp 0 + (↑y).ofLp 1 * (↑w).ofLp 1 + (↑y).ofLp 2 * (↑w).ofLp 2)) -/ ring
  simp [lap, Fin.sum_univ_three] at h h1 h2 ⊢
  --> h : (dot y w ^ 2 - 1) * eval (dot y w) (derivative (derivative (P l))) + 2 * dot y w * eval (dot y w) (derivative (P l)) = ↑l * (↑l + 1) * eval (dot y w) (P l)
  --> h1 : (ev ↑w) ((rot 0) (dotp y)) ^ 2 + (ev ↑w) ((rot 1) (dotp y)) ^ 2 + (ev ↑w) ((rot 2) (dotp y)) ^ 2 = 1 - dot y w ^ 2
  --> h2 : (ev ↑w) ((rot 0) ((rot 0) (dotp y))) + (ev ↑w) ((rot 1) ((rot 1) (dotp y))) + (ev ↑w) ((rot 2) ((rot 2) (dotp y))) = -(2 * dot y w)
  --> ⊢ (long)
  linear_combination h - (derivative (derivative (P l))).eval (dot y w) * h1 - (derivative (P l)).eval (dot y w) * h2

lemma weier (y : Sph) {h : Sph → ℝ} (hh : Continuous h) (c : ℝ)
    (H : ∀ k, ∫ w, (P k).eval (dot y w) * h w ∂σ = c * mean (P k).eval) {f : ℝ → ℝ} (hf : ContinuousOn f (Set.Icc (-1) 1)) :
    ∫ w, f (dot y w) * h w ∂σ = c * mean f := by
  have H2 (q : ℝ[X]) : ∫ w, q.eval (dot y w) * h w ∂σ = c * mean q.eval := by
    refine tri_ind P (Q_degree · 0) _ (M := fun q => ∫ w, q.eval (dot y w) * h w ∂σ = c * mean q.eval)
      (fun j _ => H j) (fun p q a b => ?_) (fun a p b => ?_) q le_rfl
    --> p : ℝ[X];  a : ∫ (w : ↑Sph), eval (dot y w) p * h w ∂σ = c * mean fun x => eval x p
    --> b : ∫ (w : ↑Sph), eval (dot y w) q * h w ∂σ = c * mean fun x => eval x q
    --> ⊢ ∫ (w : ↑Sph), eval (dot y w) (p + q) * h w ∂σ = c * mean fun x => eval x (p + q)
    · simp only [eval_add, add_mul, mean] at *
      --> H : ∀ (k : ℕ), ∫ (w : ↑Sph), eval (dot y w) (P k) * h w ∂σ = c * ((∫ (t : ℝ) in -1..1, eval t (P k)) / 2)
      --> a : ∫ (w : ↑Sph), eval (dot y w) p * h w ∂σ = c * ((∫ (t : ℝ) in -1..1, eval t p) / 2)
      --> b : ∫ (w : ↑Sph), eval (dot y w) q * h w ∂σ = c * ((∫ (t : ℝ) in -1..1, eval t q) / 2)
      --> ⊢ ∫ (w : ↑Sph), eval (dot y w) p * h w + eval (dot y w) q * h w ∂σ = c * ((∫ (t : ℝ) in -1..1, eval t p + eval t q) / 2)
      rw [integral_add (sint (by fun_prop)) (sint (by fun_prop)), a, b,
        intervalIntegral.integral_add (p.continuous.intervalIntegrable _ _) (q.continuous.intervalIntegrable _ _)]; /-> ⊢ c * ((∫ (t : ℝ) in -1..1, eval t p) / 2) + c * ((∫ (t : ℝ) in -1..1, eval t q) / 2) = c * (((∫ (x : ℝ) in -1..1, eval x p) + ∫ (x : ℝ) in -1..1, eval x q) / 2) -/ ring
    --> a : ℝ;  p : ℝ[X];  b : ∫ (w : ↑Sph), eval (dot y w) p * h w ∂σ = c * mean fun x => eval x p
    --> ⊢ ∫ (w : ↑Sph), eval (dot y w) (a • p) * h w ∂σ = c * mean fun x => eval x (a • p)
    · simp [mul_assoc, integral_const_mul, b, mean]; /-> ⊢ a * (c * ((∫ (t : ℝ) in -1..1, eval t p) / 2)) = c * ((a * ∫ (t : ℝ) in -1..1, eval t p) / 2) -/ ring
  obtain ⟨C, hC⟩ := isCompact_univ.exists_bound_of_continuousOn hh.continuousOn
  --> C : ℝ;  hC : ∀ x ∈ Set.univ, ‖h x‖ ≤ C
  have hC0 : 0 ≤ C := (norm_nonneg _).trans (hC y trivial)
  refine eq_of_forall_dist_le fun ε hε => ?_
  --> ε : ℝ;  hε : ε > 0  ⊢ dist (∫ (w : ↑Sph), f (dot y w) * h w ∂σ) (c * mean f) ≤ ε
  obtain ⟨δ, hδ, hδε⟩ := exists_pos_mul_lt hε (C + |c|)
  --> δ : ℝ;  hδ : 0 < δ;  hδε : (C + |c|) * δ < ε
  obtain ⟨q, hq⟩ := exists_polynomial_near_of_continuousOn _ _ f hf δ hδ
  --> q : ℝ[X];  hq : ∀ x ∈ Set.Icc (-1) 1, |eval x q - f x| < δ
  have a := norm_integral_le_of_norm_le_const (μ := σ) (f := fun w => q.eval (dot y w) * h w - f (dot y w) * h w) (C := δ * C)
    (.of_forall fun w => by rw [← sub_mul, norm_mul]; /-> w : ↑Sph  ⊢ ‖eval (dot y w) q - f (dot y w)‖ * ‖h w‖ ≤ δ * C -/ exact mul_le_mul (hq _ (dot_mem y w)).le (hC w trivial) (norm_nonneg _) hδ.le)
  --> a : ‖∫ (x : ↑Sph), eval (dot y x) q * h x - f (dot y x) * h x ∂σ‖ ≤ δ * C * σ.real Set.univ
  have b := intervalIntegral.norm_integral_le_of_norm_le_const (a := -1) (b := 1) (f := fun t => q.eval t - f t) (C := δ)
    fun t ht => (hq t (by simpa using Set.uIoc_subset_uIcc ht)).le
  --> b : ‖∫ (x : ℝ) in -1..1, eval x q - f x‖ ≤ δ * |1 - -1|
  have hfd : Continuous fun w => f (dot y w) := hf.comp_continuous (dot_cont y) (dot_mem y)
  rw [integral_sub (sint (by fun_prop)) (sint (hfd.fun_mul hh)), H2] at a
  --> a : ‖(c * mean fun x => eval x q) - ∫ (a : ↑Sph), f (dot y a) * h a ∂σ‖ ≤ δ * C * σ.real Set.univ
  rw [intervalIntegral.integral_sub (q.continuous.intervalIntegrable _ _) (hf.intervalIntegrable_of_Icc (by norm_num))] at b
  --> b : ‖(∫ (x : ℝ) in -1..1, eval x q) - ∫ (x : ℝ) in -1..1, f x‖ ≤ δ * |1 - -1|
  have b := mul_le_mul_of_nonneg_left b (abs_nonneg c)
  --> b : |c| * ‖(∫ (x : ℝ) in -1..1, eval x q) - ∫ (x : ℝ) in -1..1, f x‖ ≤ |c| * (δ * |1 - -1|)
  rw [Real.norm_eq_abs, ← abs_mul, abs_le] at b
  --> b : -(|c| * (δ * |1 - -1|)) ≤ c * ((∫ (x : ℝ) in -1..1, eval x q) - ∫ (x : ℝ) in -1..1, f x) ∧ c * ((∫ (x : ℝ) in -1..1, eval x q) - ∫ (x : ℝ) in -1..1, f x) ≤ |c| * (δ * |1 - -1|)
  norm_num [abs_le, Real.dist_eq, mean] at a b ⊢
  --> a : ∫ (a : ↑Sph), f (dot y a) * h a ∂σ ≤ c * ((∫ (t : ℝ) in -1..1, eval t q) / 2) + δ * C ∧ c * ((∫ (t : ℝ) in -1..1, eval t q) / 2) ≤ δ * C + ∫ (a : ↑Sph), f (dot y a) * h a ∂σ
  --> b : -(|c| * (δ * 2)) ≤ … ∧ … ≤ |c| * (δ * 2)
  --> ⊢ c * ((∫ (t : ℝ) in -1..1, f t) / 2) ≤ ∫ (w : ↑Sph), f (dot y w) * h w ∂σ + ε ∧ ∫ (w : ↑Sph), f (dot y w) * h w ∂σ ≤ ε + c * ((∫ (t : ℝ) in -1..1, f t) / 2)
  constructor <;> linarith

lemma pint (q : ℝ[X]) (a b : ℝ) : ∫ t in a..b, (derivative q).eval t = q.eval b - q.eval a :=
  intervalIntegral.integral_eq_sub_of_hasDerivAt (fun x _ => q.hasDerivAt x) ((Polynomial.continuous _).intervalIntegrable _ _)

lemma archimedes (y : Sph) {f : ℝ → ℝ} (hf : ContinuousOn f (Set.Icc (-1) 1)) : ∫ w, f (dot y w) ∂σ = mean f := by
  have := weier y (h := fun _ => 1) continuous_const 1 (fun k => ?_) hf
  --> this : ∫ (w : ↑Sph), f (dot y w) * 1 ∂σ = 1 * mean f
  · simpa using this
  --> k : ℕ  ⊢ ∫ (w : ↑Sph), eval (dot y w) (P k) * 1 ∂σ = 1 * mean fun x => eval x (P k)
  by_cases h : k = 0
  --> h : k = 0
  · simp [h, P, mean]
  --> h : ¬k = 0
  have a := (zonal_eig y k).orth (zonal_eig y 0) h
  --> a : ∫ (w : ↑Sph), (ev ↑w) ((aeval (dotp y)) (P k)) * (ev ↑w) ((aeval (dotp y)) (P 0)) ∂σ = 0
  have b := pint ((𝕏 ^ 2 - 1) * derivative (P k)) (-1) 1
  --> b : ∫ (t : ℝ) in -1..1, eval t (derivative ((X ^ 2 - 1) * derivative (P k))) = eval 1 ((X ^ 2 - 1) * derivative (P k)) - eval (-1) ((X ^ 2 - 1) * derivative (P k))
  rw [show derivative (R := ℝ) ((𝕏 ^ 2 - 1) * derivative (P k)) = (k * (k + 1) : ℝ[X]) * P k by rw [← P_ode]; simp [sq]; ring] at b
  --> b : ∫ (t : ℝ) in -1..1, eval t (↑k * (↑k + 1) * P k) = …
  simp [P, h, Nat.cast_add_one_ne_zero] at a b
  --> a : ∫ (w : ↑Sph), eval (dot y w) (P k) ∂σ = 0;  b : ∫ (x : ℝ) in -1..1, eval x (P k) = 0
  simp [mean, a, b]

lemma sph_pos {f : Sph → ℝ} (hf : Continuous f) (h : ∀ w, 0 ≤ f w) (y) (hy : f y ≠ 0) : 0 < ∫ w, f w ∂σ :=
  hf.integral_pos_of_hasCompactSupport_nonneg_nonzero (.of_compactSpace f) h hy

lemma Eig.funk {p l} (hp : Eig p l) (y : Sph) {f : ℝ → ℝ} (hf : ContinuousOn f (Set.Icc (-1) 1)) :
    ∫ w, f (dot y w) * ev w p ∂σ = ev y p * mean fun t => f t * (P l).eval t := by
  have hpos := sph_pos (f := fun w => (P l).eval (dot y w) * (P l).eval (dot y w)) (by fun_prop) (fun _ => mul_self_nonneg _) y (by simp)
  --> hpos : 0 < ∫ (w : ↑Sph), eval (dot y w) (P l) * eval (dot y w) (P l) ∂σ
  set C := (∫ w, (P l).eval (dot y w) * ev w p ∂σ) / ∫ w, (P l).eval (dot y w) * (P l).eval (dot y w) ∂σ with hC
  set h : Sph → ℝ := fun w => ev w p - C * (P l).eval (dot y w) with hh
  have hc : Continuous h := by fun_prop
  have split {f : ℝ → ℝ} (hf : ContinuousOn f (Set.Icc (-1) 1)) : ∫ w, f (dot y w) * h w ∂σ =
      ∫ w, f (dot y w) * ev w p ∂σ - C * ∫ w, f (dot y w) * (P l).eval (dot y w) ∂σ := by
    have hfd : Continuous fun w => f (dot y w) := hf.comp_continuous (dot_cont y) (dot_mem y)
    simp only [hh, mul_sub]
    --> ⊢ ∫ (w : ↑Sph), f (dot y w) * (ev ↑w) p - f (dot y w) * (C * eval (dot y w) (P l)) ∂σ = …
    rw [integral_sub (sint (hfd.fun_mul (by fun_prop))) (sint (hfd.fun_mul (by fun_prop)))]
    --> ⊢ ∫ (a : ↑Sph), f (dot y a) * (ev ↑a) p ∂σ - ∫ (a : ↑Sph), f (dot y a) * (C * eval (dot y a) (P l)) ∂σ = …
    simp only [mul_left_comm _ C, integral_const_mul]
  have H := @weier y h hc 0 fun k => by
    --> k : ℕ  ⊢ ∫ (w : ↑Sph), eval (dot y w) (P k) * h w ∂σ = 0 * mean fun x => eval x (P k)
    rw [split (P k).continuousOn]
    --> ⊢ ∫ (w : ↑Sph), eval (dot y w) (P k) * (ev ↑w) p ∂σ - C * ∫ (w : ↑Sph), eval (dot y w) (P k) * eval (dot y w) (P l) ∂σ = 0 * mean fun x => eval x (P k)
    by_cases e : k = l
    --> e : k = l
    · rw [e, hC, div_mul_cancel₀ _ hpos.ne']; /-> ⊢ ∫ (w : ↑Sph), eval (dot y w) (P l) * (ev ↑w) p ∂σ - ∫ (w : ↑Sph), eval (dot y w) (P l) * (ev ↑w) p ∂σ = 0 * mean fun x => eval x (P l) -/ simp
    --> e : ¬k = l
    · have a := (zonal_eig y k).orth hp e
      --> a : ∫ (w : ↑Sph), (ev ↑w) ((aeval (dotp y)) (P k)) * (ev ↑w) p ∂σ = 0
      have b := (zonal_eig y k).orth (zonal_eig y l) e
      --> b : ∫ (w : ↑Sph), (ev ↑w) ((aeval (dotp y)) (P k)) * (ev ↑w) ((aeval (dotp y)) (P l)) ∂σ = 0
      simp at a b; /-> a : ∫ (w : ↑Sph), eval (dot y w) (P k) * (ev ↑w) p ∂σ = 0;  b : ∫ (w : ↑Sph), eval (dot y w) (P k) * eval (dot y w) (P l) ∂σ = 0 -/ simp [a, b]
  --> H : ∀ {f : ℝ → ℝ}, ContinuousOn f (Set.Icc (-1) 1) → ∫ (w : ↑Sph), f (dot y w) * h w ∂σ = 0 * mean f
  have hy : h y = 0 := by
    by_contra hn
    --> hn : ¬h y = 0  ⊢ False
    obtain ⟨δ, hδ, H2⟩ := Metric.eventually_nhds_iff.1 (((hc.mul_const (h y)).tendsto y).eventually (lt_mem_nhds (mul_self_pos.2 hn)))
    --> δ : ℝ;  hδ : δ > 0;  H2 : ∀ ⦃y_1 : ↑Sph⦄, dist y_1 y < δ → 0 < h y_1 * h y
    have := sph_pos (f := fun w => max 0 (δ ^ 2 - 2 + 2 * dot y w) * h w * h y) (by fun_prop) (fun w => ?_) y
      (by simp [hn, hδ.ne'])
    --> this : 0 < ∫ (w : ↑Sph), max 0 (δ ^ 2 - 2 + 2 * dot y w) * h w * h y ∂σ
    · rw [integral_mul_const, H (f := fun t => max 0 (δ ^ 2 - 2 + 2 * t)) (by fun_prop)] at this; /-> this : 0 < (0 * mean fun t => max 0 (δ ^ 2 - 2 + 2 * t)) * h y -/ simp at this
    --> w : ↑Sph  ⊢ 0 ≤ max 0 (δ ^ 2 - 2 + 2 * dot y w) * h w * h y
    rcases lt_or_ge (dist w y) δ with e | e
    --> e : dist w y < δ
    · rw [mul_assoc]; /-> ⊢ 0 ≤ max 0 (δ ^ 2 - 2 + 2 * dot y w) * (h w * h y) -/ exact mul_nonneg (le_max_left _ _) (H2 e).le
    --> e : δ ≤ dist w y
    · have := dist_sq 1 1 y w
      --> this : ‖1 • ↑w - 1 • ↑y‖ ^ 2 = 1 ^ 2 + 1 ^ 2 - 2 * 1 * 1 * dot y w
      rw [Subtype.dist_eq, dist_eq_norm] at e; simp only [one_smul] at this
      --> e : δ ≤ ‖↑w - ↑y‖;  this : ‖↑w - ↑y‖ ^ 2 = 1 ^ 2 + 1 ^ 2 - 2 * 1 * 1 * dot y w
      rw [max_eq_left (by nlinarith)]; /-> ⊢ 0 ≤ 0 * h w * h y -/ simp
  have := H hf
  --> this : ∫ (w : ↑Sph), f (dot y w) * h w ∂σ = 0 * mean f
  rw [split hf, archimedes y (f := fun t => f t * (P l).eval t) (hf.mul (P l).continuousOn)] at this
  --> this : (∫ (w : ↑Sph), f (dot y w) * (ev ↑w) p ∂σ - C * mean fun t => f t * eval t (P l)) = 0 * mean f
  simp only [hh, dot_self, P_one] at hy
  --> hy : (ev ↑y) p - C * 1 = 0
  rw [show ev y p = C by linarith]; /-> ⊢ ∫ (w : ↑Sph), f (dot y w) * (ev ↑w) p ∂σ = C * mean fun t => f t * eval t (P l) -/ linarith

/-- Real and imaginary parts of `(x + i y) ^ m`. -/
def cs : ℕ → MP × MP
  | 0 => (1, 0)
  | m + 1 => (.X 0 * (cs m).1 - .X 1 * (cs m).2, .X 0 * (cs m).2 + .X 1 * (cs m).1)
def mm (u : ℕ) : ℕ := (u + 1) / 2
def CS (u : ℕ) : MP := if u % 2 = 0 then (cs (mm u)).1 else (cs (mm u)).2

lemma pd_nat (i : Fin 3) (m : ℕ) : MvPolynomial.pderiv i (m : MP) = 0 := Derivation.map_natCast _ _

open MvPolynomial in
lemma cs_der (m : ℕ) : pderiv 0 (cs m).1 = m * (cs (m - 1)).1 ∧ pderiv 0 (cs m).2 = m * (cs (m - 1)).2 ∧
    pderiv 1 (cs m).1 = -m * (cs (m - 1)).2 ∧ pderiv 1 (cs m).2 = m * (cs (m - 1)).1 ∧
    pderiv 2 (cs m).1 = 0 ∧ pderiv 2 (cs m).2 = 0 := by
  induction m with
  --> ⊢ (pderiv 0) (cs 0).1 = ↑0 * (cs (0 - 1)).1 ∧ (pderiv 0) (cs 0).2 = ↑0 * (cs (0 - 1)).2 ∧ (pderiv 1) (cs 0).1 = -↑0 * (cs (0 - 1)).2 ∧ (pderiv 1) (cs 0).2 = ↑0 * (cs (0 - 1)).1 ∧ (pderiv 2) (cs 0).1 = 0 ∧ (pderiv 2) (cs 0).2 = 0
  | zero => simp [cs]
  | succ m h =>
    --> h : (pderiv 0) (cs m).1 = ↑m * (cs (m - 1)).1 ∧ (pderiv 0) (cs m).2 = ↑m * (cs (m - 1)).2 ∧ (pderiv 1) (cs m).1 = -↑m * (cs (m - 1)).2 ∧ (pderiv 1) (cs m).2 = ↑m * (cs (m - 1)).1 ∧ (pderiv 2) (cs m).1 = 0 ∧ (pderiv 2) (cs m).2 = 0
    --> ⊢ (pderiv 0) (cs (m + 1)).1 = ↑(m + 1) * (cs (m + 1 - 1)).1 ∧ (pderiv 0) (cs (m + 1)).2 = ↑(m + 1) * (cs (m + 1 - 1)).2 ∧ (pderiv 1) (cs (m + 1)).1 = -↑(m + 1) * (cs (m + 1 - 1)).2 ∧ (pderiv 1) (cs (m + 1)).2 = ↑(m + 1) * (cs (m + 1 - 1)).1 ∧ (pderiv 2) (cs (m + 1)).1 = 0 ∧ (pderiv 2) (cs (m + 1)).2 = 0
    simp [cs, h]
    cases m <;> simp [cs]
    --> h : (pderiv 0) (cs (n✝ + 1)).1 = ↑(n✝ + 1) * (cs (n✝ + 1 - 1)).1 ∧ (pderiv 0) (cs (n✝ + 1)).2 = ↑(n✝ + 1) * (cs (n✝ + 1 - 1)).2 ∧ (pderiv 1) (cs (n✝ + 1)).1 = -↑(n✝ + 1) * (cs (n✝ + 1 - 1)).2 ∧ (pderiv 1) (cs (n✝ + 1)).2 = ↑(n✝ + 1) * (cs (n✝ + 1 - 1)).1 ∧ (pderiv 2) (cs (n✝ + 1)).1 = 0 ∧ (pderiv 2) (cs (n✝ + 1)).2 = 0
    --> ⊢ (long)
    refine ⟨?_, ?_, ?_, ?_⟩ <;> ring

lemma lap_CS (q : ℝ[X]) (u : ℕ) (x : Space) : ev x (lap (q.aeval (.X 2 : MP) * CS u)) =
    (-(x 0 ^ 2 + x 1 ^ 2) * (derivative (derivative q)).eval (x 2) + 2 * (mm u + 1) * x 2 * (derivative q).eval (x 2)
      + mm u * (mm u + 1) * q.eval (x 2)) * ev x (CS u) := by
  unfold CS; generalize mm u = m
  --> m : ℕ
  --> ⊢ (ev x) (lap ((aeval (MvPolynomial.X 2)) q * if u % 2 = 0 then (cs m).1 else (cs m).2)) = (… + 2 * (↑m + 1) * x.ofLp 2 * eval (x.ofLp 2) (derivative q) + ↑m * (↑m + 1) * eval (x.ofLp 2) q) * (ev x) (if u % 2 = 0 then (cs m).1 else (cs m).2)
  split_ifs <;> simp [lap, Fin.sum_univ_three, rot, cs_der, pd_nat] <;> rcases m with _ | _ | m <;> simp [cs] <;> ring

def idx (u v e : ℕ) : ℕ := 2 * (if e = 0 then mm u + mm v else (mm u - mm v) + (mm v - mm u)) - (u + v) % 2
def sgn (u v e : ℕ) : ℝ :=
  if e = 0 then (if u % 2 + v % 2 = 2 then -1 else 1) else
  if (u + v) % 2 = 0 then 1 else if mm u = mm v then 0 else if max u v % 2 = 1 then 1 else -1

lemma cs_ev (x : Space) (m) : ev x (cs m).1 = ((⟨x 0, x 1⟩ : ℂ) ^ m).re ∧ ev x (cs m).2 = ((⟨x 0, x 1⟩ : ℂ) ^ m).im := by
  induction m with
  --> ⊢ (ev x) (cs 0).1 = ({ re := x.ofLp 0, im := x.ofLp 1 } ^ 0).re ∧ (ev x) (cs 0).2 = ({ re := x.ofLp 0, im := x.ofLp 1 } ^ 0).im
  | zero => simp [cs]
  --> h : (ev x) (cs m).1 = ({ re := x.ofLp 0, im := x.ofLp 1 } ^ m).re ∧ (ev x) (cs m).2 = ({ re := x.ofLp 0, im := x.ofLp 1 } ^ m).im
  --> ⊢ (ev x) (cs (m + 1)).1 = ({ re := x.ofLp 0, im := x.ofLp 1 } ^ (m + 1)).re ∧ (ev x) (cs (m + 1)).2 = ({ re := x.ofLp 0, im := x.ofLp 1 } ^ (m + 1)).im
  | succ m h => simp [cs, h, pow_succ']

lemma CS_mul (u v : ℕ) (w : Sph) : ev w (CS u) * ev w (CS v) =
    ∑ e ∈ range 2, sgn u v e / 2 * (1 - w.1 2 ^ 2) ^ (e * min (mm u) (mm v)) * ev w (CS (idx u v e)) := by
  wlog h : v ≤ u generalizing u v
  --> this : ∀ (u v : ℕ), v ≤ u → (ev ↑w) (CS u) * (ev ↑w) (CS v) = ∑ e ∈ range 2, sgn u v e / 2 * (1 - (↑w).ofLp 2 ^ 2) ^ (e * min (mm u) (mm v)) * (ev ↑w) (CS (idx u v e))
  --> h : ¬v ≤ u
  · rw [mul_comm, this v u (by omega)]
    --> ⊢ ∑ e ∈ range 2, sgn v u e / 2 * (1 - (↑w).ofLp 2 ^ 2) ^ (e * min (mm v) (mm u)) * (ev ↑w) (CS (idx v u e)) = …
    simp only [sgn, idx, add_comm, min_comm, max_comm, eq_comm (a := mm u)]
  --> h : v ≤ u
  obtain ⟨d, hd⟩ : ∃ d, mm u = mm v + d := ⟨mm u - mm v, by unfold mm; /-> ⊢ (u + 1) / 2 = (v + 1) / 2 + ((u + 1) / 2 - (v + 1) / 2) -/ omega⟩
  set z : ℂ := ⟨w.1 0, w.1 1⟩ with hz
  have hn : (1 - w.1 2 ^ 2) ^ mm v = Complex.normSq (z ^ mm v) := by
    rw [map_pow]; congr 1; simp [hz]; /-> ⊢ 1 - (↑w).ofLp 2 ^ 2 = (↑w).ofLp 0 * (↑w).ofLp 0 + (↑w).ofLp 1 * (↑w).ofLp 1 -/ linarith [sph_eq w]
  have c0 (m) : ev w (CS (2 * m)) = (z ^ m).re := by simp [CS, show mm (2 * m) = m by unfold mm; omega, cs_ev, hz]
  have c1 (m) (h : m ≠ 0) : ev w (CS (2 * m - 1)) = (z ^ m).im := by
    simp [CS, show mm (2 * m - 1) = m by unfold mm; omega, show (2 * m - 1) % 2 = 1 by omega, cs_ev, hz]
  have c (u) : ev w (CS u) = if u % 2 = 0 then (z ^ mm u).re else (z ^ mm u).im := by
    unfold CS; /-> ⊢ (ev ↑w) (if u % 2 = 0 then (cs (mm u)).1 else (cs (mm u)).2) = … -/ split_ifs <;> simp [cs_ev, hz]
  have p : (u + v) % 2 = 1 → mm v + d + mm v ≠ 0 := by unfold mm at *; /-> hd : (u + 1) / 2 = (v + 1) / 2 + d;  hn : (1 - (↑w).ofLp 2 ^ 2) ^ ((v + 1) / 2) = Complex.normSq (z ^ ((v + 1) / 2));  c : ∀ (u : ℕ), (ev ↑w) (CS u) = if u % 2 = 0 then (z ^ ((u + 1) / 2)).re else (z ^ ((u + 1) / 2)).im  ⊢ (u + v) % 2 = 1 → (v + 1) / 2 + d + (v + 1) / 2 ≠ 0 -/ omega
  rw [c u, c v]
  --> ⊢ ((if u % 2 = 0 then (z ^ mm u).re else (z ^ mm u).im) * if v % 2 = 0 then (z ^ mm v).re else (z ^ mm v).im) = …
  simp only [sum_range_succ, sgn, idx, hd, max_eq_left h]
  rw [Nat.add_mod u v] at p ⊢
  --> p : (u % 2 + v % 2) % 2 = 1 → mm v + d + mm v ≠ 0  ⊢ (long)
  rcases Nat.mod_two_eq_zero_or_one u with a | a <;> rcases Nat.mod_two_eq_zero_or_one v with b | b <;> rw [a, b] at p ⊢
  --> p : (0 + 0) % 2 = 1 → mm v + d + mm v ≠ 0;  a : u % 2 = 0;  b : v % 2 = 0  ⊢ (long)
  · simp [c0, hn, pow_add, -map_pow, Complex.normSq_apply]; /-> ⊢ ((z ^ mm v).re * (z ^ d).re - (z ^ mm v).im * (z ^ d).im) * (z ^ mm v).re = 2⁻¹ * (((z ^ mm v).re * (z ^ d).re - (z ^ mm v).im * (z ^ d).im) * (z ^ mm v).re - ((z ^ mm v).re * (z ^ d).im + (z ^ mm v).im * (z ^ d).re) * (z ^ mm v).im) + 2⁻¹ * ((z ^ mm v).re * (z ^ mm v).re + (z ^ mm v).im * (z ^ mm v).im) * (z ^ d).re -/ ring
  --> p : (0 + 1) % 2 = 1 → mm v + d + mm v ≠ 0;  a : u % 2 = 0;  b : v % 2 = 1  ⊢ (long)
  · have := c1 _ (p rfl)
    --> this : (ev ↑w) (CS (2 * (mm v + d + mm v) - 1)) = (z ^ (mm v + d + mm v)).im  ⊢ (long)
    by_cases e : d = 0
    --> e : d = 0  ⊢ (long)
    · simp [e] at this; simp [e, this, pow_add]; /-> this : (ev ↑w) (CS (2 * (mm v + mm v) - 1)) = (z ^ (mm v + mm v)).im  ⊢ (z ^ mm v).re * (z ^ mm v).im = 2⁻¹ * ((z ^ mm v).re * (z ^ mm v).im + (z ^ mm v).im * (z ^ mm v).re) -/ ring
    --> e : ¬d = 0  ⊢ (long)
    · simp [e, this, c1 d e, hn, pow_add, -map_pow, Complex.normSq_apply]; /-> ⊢ ((z ^ mm v).re * (z ^ d).re - (z ^ mm v).im * (z ^ d).im) * (z ^ mm v).im = 2⁻¹ * (((z ^ mm v).re * (z ^ d).re - (z ^ mm v).im * (z ^ d).im) * (z ^ mm v).im + ((z ^ mm v).re * (z ^ d).im + (z ^ mm v).im * (z ^ d).re) * (z ^ mm v).re) + -1 / 2 * ((z ^ mm v).re * (z ^ mm v).re + (z ^ mm v).im * (z ^ mm v).im) * (z ^ d).im -/ ring
  --> p : (1 + 0) % 2 = 1 → mm v + d + mm v ≠ 0;  a : u % 2 = 1;  b : v % 2 = 0  ⊢ (long)
  · have := c1 _ (p rfl)
    --> this : (ev ↑w) (CS (2 * (mm v + d + mm v) - 1)) = (z ^ (mm v + d + mm v)).im  ⊢ (long)
    by_cases e : d = 0
    --> e : d = 0  ⊢ (long)
    · simp [e] at this; simp [e, this, pow_add]; /-> this : (ev ↑w) (CS (2 * (mm v + mm v) - 1)) = (z ^ (mm v + mm v)).im  ⊢ (z ^ mm v).im * (z ^ mm v).re = 2⁻¹ * ((z ^ mm v).re * (z ^ mm v).im + (z ^ mm v).im * (z ^ mm v).re) -/ ring
    --> e : ¬d = 0  ⊢ (long)
    · simp [e, this, c1 d e, hn, pow_add, -map_pow, Complex.normSq_apply]; /-> ⊢ ((z ^ mm v).re * (z ^ d).im + (z ^ mm v).im * (z ^ d).re) * (z ^ mm v).re = 2⁻¹ * (((z ^ mm v).re * (z ^ d).re - (z ^ mm v).im * (z ^ d).im) * (z ^ mm v).im + ((z ^ mm v).re * (z ^ d).im + (z ^ mm v).im * (z ^ d).re) * (z ^ mm v).re) + 2⁻¹ * ((z ^ mm v).re * (z ^ mm v).re + (z ^ mm v).im * (z ^ mm v).im) * (z ^ d).im -/ ring
  --> p : (1 + 1) % 2 = 1 → mm v + d + mm v ≠ 0;  a : u % 2 = 1;  b : v % 2 = 1  ⊢ (long)
  · simp [c0, hn, pow_add, -map_pow, Complex.normSq_apply]; /-> ⊢ ((z ^ mm v).re * (z ^ d).im + (z ^ mm v).im * (z ^ d).re) * (z ^ mm v).im = -1 / 2 * (((z ^ mm v).re * (z ^ d).re - (z ^ mm v).im * (z ^ d).im) * (z ^ mm v).re - ((z ^ mm v).re * (z ^ d).im + (z ^ mm v).im * (z ^ d).re) * (z ^ mm v).im) + 2⁻¹ * ((z ^ mm v).re * (z ^ mm v).re + (z ^ mm v).im * (z ^ mm v).im) * (z ^ d).re -/ ring

lemma int_CS (q : ℝ[X]) (u) : ∫ w : Sph, q.eval (w.1 2) * ev w (CS u) ∂σ = if u = 0 then mean q.eval else 0 := by
  split_ifs with h
  --> h : u = 0  ⊢ ∫ (w : ↑Sph), eval ((↑w).ofLp 2) q * (ev ↑w) (CS u) ∂σ = mean fun x => eval x q
  · simpa [h, CS, mm, cs, dot, ee] using archimedes ⟨ee 2, by simp [ee]⟩ q.continuousOn
  --> h : ¬u = 0  ⊢ ∫ (w : ↑Sph), eval ((↑w).ofLp 2) q * (ev ↑w) (CS u) ∂σ = 0
  obtain ⟨m, hm⟩ : ∃ m, mm u = m + 1 := ⟨mm u - 1, by unfold mm; /-> ⊢ (u + 1) / 2 = (u + 1) / 2 - 1 + 1 -/ omega⟩
  apply mul_left_cancel₀ (Nat.cast_add_one_ne_zero m)
  --> ⊢ (↑m + 1) * ∫ (w : ↑Sph), eval ((↑w).ofLp 2) q * (ev ↑w) (CS u) ∂σ = (↑m + 1) * 0
  rw [← integral_const_mul, mul_zero, CS, hm]
  --> ⊢ ∫ (a : ↑Sph), (↑m + 1) * (eval ((↑a).ofLp 2) q * (ev ↑a) (if u % 2 = 0 then (cs (m + 1)).1 else (cs (m + 1)).2)) ∂σ = 0
  split_ifs
  --> h✝ : u % 2 = 0  ⊢ ∫ (a : ↑Sph), (↑m + 1) * (eval ((↑a).ofLp 2) q * (ev ↑a) (cs (m + 1)).1) ∂σ = 0
  · rw [← int_rot (q.aeval (.X 2 : MP) * (cs (m + 1)).2) 2]
    --> ⊢ … = ∫ (w : ↑Sph), (ev ↑w) ((rot 2) ((aeval (MvPolynomial.X 2)) q * (cs (m + 1)).2)) ∂σ
    congr 1; ext w; simp [rot, cs_der]; simp [cs]; /-> w : ↑Sph  ⊢ (↑m + 1) * (eval ((↑w).ofLp 2) q * ((↑w).ofLp 0 * (ev ↑w) (cs m).1 - (↑w).ofLp 1 * (ev ↑w) (cs m).2)) = eval ((↑w).ofLp 2) q * ((↑w).ofLp 0 * ((↑m + 1) * (ev ↑w) (cs m).1) - (↑w).ofLp 1 * ((↑m + 1) * (ev ↑w) (cs m).2)) -/ ring
  --> h✝ : ¬u % 2 = 0  ⊢ ∫ (a : ↑Sph), (↑m + 1) * (eval ((↑a).ofLp 2) q * (ev ↑a) (cs (m + 1)).2) ∂σ = 0
  · rw [← int_rot (q.aeval (.X 2 : MP) * -(cs (m + 1)).1) 2]
    --> ⊢ … = ∫ (w : ↑Sph), (ev ↑w) ((rot 2) ((aeval (MvPolynomial.X 2)) q * -(cs (m + 1)).1)) ∂σ
    congr 1; ext w; simp [rot, cs_der]; simp [cs]; /-> w : ↑Sph  ⊢ (↑m + 1) * (eval ((↑w).ofLp 2) q * ((↑w).ofLp 0 * (ev ↑w) (cs m).2 + (↑w).ofLp 1 * (ev ↑w) (cs m).1)) = -((↑w).ofLp 0 * (eval ((↑w).ofLp 2) q * ((-1 + -↑m) * (ev ↑w) (cs m).2))) + (↑w).ofLp 1 * (eval ((↑w).ofLp 2) q * ((↑m + 1) * (ev ↑w) (cs m).1)) -/ ring

def cw (u : ℕ) : ℝ := if u = 0 then 1 else 1 / 2

lemma int_CS2 (q : ℝ[X]) (u v) : ∫ w : Sph, q.eval (w.1 2) * (ev w (CS u) * ev w (CS v)) ∂σ =
    if u = v then cw u * mean (q * (1 - 𝕏 ^ 2) ^ mm u).eval else 0 := by
  have (w : Sph) : q.eval (w.1 2) * (ev w (CS u) * ev w (CS v)) = ∑ e ∈ range 2,
      sgn u v e / 2 * ((q * (1 - 𝕏 ^ 2) ^ (e * min (mm u) (mm v))).eval (w.1 2) * ev w (CS (idx u v e))) := by
    rw [CS_mul, mul_sum]; refine sum_congr rfl fun e _ => ?_; simp; /-> e : ℕ;  x✝ : e ∈ range 2  ⊢ eval ((↑w).ofLp 2) q * (sgn u v e / 2 * (1 - (↑w).ofLp 2 ^ 2) ^ (e * min (mm u) (mm v)) * (ev ↑w) (CS (idx u v e))) = sgn u v e / 2 * (eval ((↑w).ofLp 2) q * (1 - (↑w).ofLp 2 ^ 2) ^ (e * min (mm u) (mm v)) * (ev ↑w) (CS (idx u v e))) -/ ring
  simp only [this]
  --> ⊢ ∫ (w : ↑Sph), ∑ x ∈ range 2, sgn u v x / 2 * (eval ((↑w).ofLp 2) (q * (1 - X ^ 2) ^ (x * min (mm u) (mm v))) * (ev ↑w) (CS (idx u v x))) ∂σ = …
  rw [integral_finsetSum _ fun _ _ => sint (by fun_prop)]
  --> ⊢ ∑ i ∈ range 2, ∫ (a : ↑Sph), sgn u v i / 2 * (eval ((↑a).ofLp 2) (q * (1 - X ^ 2) ^ (i * min (mm u) (mm v))) * (ev ↑a) (CS (idx u v i))) ∂σ = …
  simp only [integral_const_mul, int_CS, sum_range_succ]
  --> ⊢ (((∑ x ∈ range 0, sgn u v x / 2 * if idx u v x = 0 then mean fun x_1 => eval x_1 (q * (1 - X ^ 2) ^ (x * min (mm u) (mm v))) else 0) + sgn u v 0 / 2 * if idx u v 0 = 0 then mean fun x => eval x (q * (1 - X ^ 2) ^ (0 * min (mm u) (mm v))) else 0) + sgn u v 1 / 2 * if idx u v 1 = 0 then mean fun x => eval x (q * (1 - X ^ 2) ^ (1 * min (mm u) (mm v))) else 0) = …
  by_cases h : u = v
  --> h : u = v
  · subst h
    --> this : ∀ (w : ↑Sph), eval ((↑w).ofLp 2) q * ((ev ↑w) (CS u) * (ev ↑w) (CS u)) = ∑ e ∈ range 2, sgn u u e / 2 * (eval ((↑w).ofLp 2) (q * (1 - X ^ 2) ^ (e * min (mm u) (mm u))) * (ev ↑w) (CS (idx u u e)))
    --> ⊢ (((∑ x ∈ range 0, sgn u u x / 2 * if idx u u x = 0 then mean fun x_1 => eval x_1 (q * (1 - X ^ 2) ^ (x * min (mm u) (mm u))) else 0) + sgn u u 0 / 2 * if idx u u 0 = 0 then mean fun x => eval x (q * (1 - X ^ 2) ^ (0 * min (mm u) (mm u))) else 0) + sgn u u 1 / 2 * if idx u u 1 = 0 then mean fun x => eval x (q * (1 - X ^ 2) ^ (1 * min (mm u) (mm u))) else 0) = if u = u then … else 0
    by_cases h : u = 0
    --> h : u = 0
    · simp [h, idx, mm, sgn, cw]; /-> ⊢ ((2⁻¹ * mean fun x => eval x q) + 2⁻¹ * mean fun x => eval x q) = mean fun x => eval x q -/ ring
    --> h : ¬u = 0
    · have a : idx u u 0 ≠ 0 := by simp [idx, mm]; /-> ⊢ ¬2 * ((u + 1) / 2 + (u + 1) / 2) - (u + u) % 2 = 0 -/ omega
      have b : idx u u 1 = 0 := by simp [idx]
      simp [a, b, sgn, cw, h, show (u + u) % 2 = 0 by omega]
  --> h : ¬u = v
  · have a : idx u v 0 ≠ 0 := by simp [idx, mm]; /-> ⊢ ¬2 * ((u + 1) / 2 + (v + 1) / 2) - (u + v) % 2 = 0 -/ omega
    by_cases b : idx u v 1 = 0
    --> b : idx u v 1 = 0
    · have : (u + v) % 2 = 1 ∧ mm u = mm v := by simp [idx, mm] at b ⊢; /-> b : 2 * ((u + 1) / 2 - (v + 1) / 2 + ((v + 1) / 2 - (u + 1) / 2)) - (u + v) % 2 = 0  ⊢ (u + v) % 2 = 1 ∧ (u + 1) / 2 = (v + 1) / 2 -/ omega
      simp [a, h, sgn, this]
    --> b : ¬idx u v 1 = 0
    · simp [a, b, h]

def nrm (l u : ℕ) : ℝ := (√(cw u * mean (Q l (mm u) * Q l (mm u) * (1 - 𝕏 ^ 2) ^ mm u).eval))⁻¹
def Yp (l u : ℕ) : MP := (C (nrm l u) * Q l (mm u)).aeval (.X 2 : MP) * CS u
/-- The real spherical harmonics. They vanish unless `u ≤ 2 l`. -/
def Y (l u : ℕ) (w : Sph) : ℝ := ev w (Yp l u)
@[fun_prop] lemma Y_cont (l u) : Continuous (Y l u) := by unfold Y; /-> ⊢ Continuous fun w => (ev ↑w) (Yp l u) -/ fun_prop
lemma Y_eq (l u w) : Y l u w = nrm l u * (Q l (mm u)).eval (w.1 2) * ev w (CS u) := by simp [Y, Yp]
lemma Y_zero {l u} (h : ¬u < 2 * l + 1) : Y l u = 0 := by
  ext w; /-> w : ↑Sph  ⊢ Y l u w = 0 w -/ simp [Y_eq, Q_zero (show l < mm u by unfold mm; /-> ⊢ l < (u + 1) / 2 -/ omega)]

lemma Y_eig (l u) : Eig (Yp l u) l := fun w => by
  --> ⊢ (ev ↑w) (lap (Yp l u)) = ↑l * (↑l + 1) * (ev ↑w) (Yp l u)
  have := congrArg (eval (w.1 2)) (Q_ode l (mm u))
  --> this : eval ((↑w).ofLp 2) ((X ^ 2 - 1) * derivative (derivative (Q l (mm u))) + 2 * (↑(mm u) + 1) * X * derivative (Q l (mm u)) + ↑(mm u) * (↑(mm u) + 1) * Q l (mm u)) = eval ((↑w).ofLp 2) (↑l * (↑l + 1) * Q l (mm u))
  rw [Yp, lap_CS, show w.1 0 ^ 2 + w.1 1 ^ 2 = 1 - w.1 2 ^ 2 by linarith [sph_eq w]]
  --> ⊢ (-(1 - (↑w).ofLp 2 ^ 2) * eval ((↑w).ofLp 2) (derivative (derivative (C (nrm l u) * Q l (mm u)))) + 2 * (↑(mm u) + 1) * (↑w).ofLp 2 * eval ((↑w).ofLp 2) (derivative (C (nrm l u) * Q l (mm u))) + ↑(mm u) * (↑(mm u) + 1) * eval ((↑w).ofLp 2) (C (nrm l u) * Q l (mm u))) * (ev ↑w) (CS u) = ↑l * (↑l + 1) * (ev ↑w) ((aeval (MvPolynomial.X 2)) (C (nrm l u) * Q l (mm u)) * CS u)
  simp at this ⊢
  --> this : ((↑w).ofLp 2 ^ 2 - 1) * eval ((↑w).ofLp 2) (derivative (derivative (Q l (mm u)))) + 2 * (↑(mm u) + 1) * (↑w).ofLp 2 * eval ((↑w).ofLp 2) (derivative (Q l (mm u))) + ↑(mm u) * (↑(mm u) + 1) * eval ((↑w).ofLp 2) (Q l (mm u)) = ↑l * (↑l + 1) * eval ((↑w).ofLp 2) (Q l (mm u))
  --> ⊢ (((↑w).ofLp 2 ^ 2 - 1) * (nrm l u * eval ((↑w).ofLp 2) (derivative (derivative (Q l (mm u))))) + 2 * (↑(mm u) + 1) * (↑w).ofLp 2 * (nrm l u * eval ((↑w).ofLp 2) (derivative (Q l (mm u)))) + ↑(mm u) * (↑(mm u) + 1) * (nrm l u * eval ((↑w).ofLp 2) (Q l (mm u)))) * (ev ↑w) (CS u) = ↑l * (↑l + 1) * (nrm l u * eval ((↑w).ofLp 2) (Q l (mm u)) * (ev ↑w) (CS u))
  linear_combination nrm l u * ev w (CS u) * this

lemma nrm_pos {l u} (h : u < 2 * l + 1) : 0 < cw u * mean (Q l (mm u) * Q l (mm u) * (1 - 𝕏 ^ 2) ^ mm u).eval := by
  refine mul_pos (by unfold cw; positivity) (half_pos ?_)
  --> ⊢ 0 < ∫ (t : ℝ) in -1..1, (fun x => eval x (Q l (mm u) * Q l (mm u) * (1 - X ^ 2) ^ mm u)) t
  have : Q l (mm u) ≠ 0 := fun e => by
    --> e : Q l (mm u) = 0  ⊢ False
    have := Q_degree (l - mm u) (mm u)
    --> this : (Q (l - mm u + mm u) (mm u)).degree = ↑(l - mm u)
    rw [Nat.sub_add_cancel (by unfold mm; omega), e] at this; /-> this : degree 0 = ↑(l - mm u) -/ simp at this
  obtain ⟨t, ht, h0⟩ := (Set.Ioo_infinite (show (-1 : ℝ) < 1 by norm_num)).exists_notMem_finite (finite_setOf_isRoot this)
  --> t : ℝ;  ht : t ∈ Set.Ioo (-1) 1;  h0 : t ∉ {x | (Q l (mm u)).IsRoot x}
  refine intervalIntegral.integral_pos (by norm_num) (Polynomial.continuousOn _) (fun x hx => ?_) ⟨t, Set.Ioo_subset_Icc_self ht, ?_⟩
  --> x : ℝ;  hx : x ∈ Set.Ioc (-1) 1  ⊢ 0 ≤ eval x (Q l (mm u) * Q l (mm u) * (1 - X ^ 2) ^ mm u)
  · simp only [eval_mul, eval_pow, eval_sub, eval_one, eval_X]
    --> ⊢ 0 ≤ eval x (Q l (mm u)) * eval x (Q l (mm u)) * (1 - x ^ 2) ^ mm u
    exact mul_nonneg (mul_self_nonneg _) (pow_nonneg (by nlinarith [hx.1, hx.2]) _)
  --> ⊢ 0 < eval t (Q l (mm u) * Q l (mm u) * (1 - X ^ 2) ^ mm u)
  · simp only [eval_mul, eval_pow, eval_sub, eval_one, eval_X]
    --> ⊢ 0 < eval t (Q l (mm u)) * eval t (Q l (mm u)) * (1 - t ^ 2) ^ mm u
    exact mul_pos (mul_self_pos.2 h0) (pow_pos (by nlinarith [ht.1, ht.2]) _)

lemma Y_orth (l u k v) : ∫ w, Y l u w * Y k v w ∂σ = if l = k ∧ u = v ∧ u < 2 * l + 1 then 1 else 0 := by
  by_cases h : l = k
  swap; /-> h : ¬l = k -/ · simpa [h, Y] using (Y_eig l u).orth (Y_eig k v) h
  --> h : l = k
  by_cases hu : u < 2 * l + 1
  swap; /-> hu : ¬u < 2 * l + 1 -/ · rw [if_neg (by tauto)]; /-> ⊢ ∫ (w : ↑Sph), Y l u w * Y k v w ∂σ = 0 -/ simp [Y_zero hu]
  --> hu : u < 2 * l + 1
  subst h
  --> ⊢ ∫ (w : ↑Sph), Y l u w * Y l v w ∂σ = if l = l ∧ u = v ∧ u < 2 * l + 1 then 1 else 0
  have (w : Sph) : Y l u w * Y l v w = nrm l u * nrm l v * ((Q l (mm u) * Q l (mm v)).eval (w.1 2) * (ev w (CS u) * ev w (CS v))) := by
    simp [Y_eq]; /-> ⊢ nrm l u * eval ((↑w).ofLp 2) (Q l (mm u)) * (ev ↑w) (CS u) * (nrm l v * eval ((↑w).ofLp 2) (Q l (mm v)) * (ev ↑w) (CS v)) = nrm l u * nrm l v * (eval ((↑w).ofLp 2) (Q l (mm u)) * eval ((↑w).ofLp 2) (Q l (mm v)) * ((ev ↑w) (CS u) * (ev ↑w) (CS v))) -/ ring
  simp only [this, integral_const_mul, int_CS2, hu, true_and, and_true]
  --> ⊢ (nrm l u * nrm l v * if u = v then cw u * mean fun x => eval x (Q l (mm u) * Q l (mm v) * (1 - X ^ 2) ^ mm u) else 0) = if u = v then 1 else 0
  split_ifs with e
  --> e : u = v
  --> ⊢ nrm l u * nrm l v * (cw u * mean fun x => eval x (Q l (mm u) * Q l (mm v) * (1 - X ^ 2) ^ mm u)) = 1
  · subst e; /-> this : ∀ (w : ↑Sph), Y l u w * Y l u w = nrm l u * nrm l u * (eval ((↑w).ofLp 2) (Q l (mm u) * Q l (mm u)) * ((ev ↑w) (CS u) * (ev ↑w) (CS u)))  ⊢ nrm l u * nrm l u * (cw u * mean fun x => eval x (Q l (mm u) * Q l (mm u) * (1 - X ^ 2) ^ mm u)) = 1 -/ rw [nrm, ← mul_inv, Real.mul_self_sqrt (nrm_pos hu).le, inv_mul_cancel₀ (nrm_pos hu).ne']
  --> e : ¬u = v  ⊢ nrm l u * nrm l v * 0 = 0
  · simp

lemma Y_funk (l u) (y : Sph) {f : ℝ → ℝ} (hf : ContinuousOn f (Set.Icc (-1) 1)) :
    ∫ w, f (dot y w) * Y l u w ∂σ = Y l u y * mean fun t => f t * (P l).eval t := (Y_eig l u).funk y hf

/-- Combinations of the harmonics of degree below `K`. -/
inductive SY (K : ℕ) : (Sph → ℝ) → Prop
  | mem (k M) : k < K → SY K (Y k M)
  | add {f g} : SY K f → SY K g → SY K fun w => f w + g w
  | smul (a : ℝ) {f} : SY K f → SY K fun w => a * f w

lemma SY.of {K f g} (h : SY K f) (e : ∀ w, g w = f w) : SY K g := funext e ▸ h
lemma SY.cont {K f} (h : SY K f) : Continuous f := by induction h <;> fun_prop
lemma SY.mono {K L f} (h : SY K f) (e : K ≤ L) : SY L f := by
  induction h with
  --> k M : ℕ;  h : k < K  ⊢ SY L (Y k M)
  | mem k M h => exact .mem k M (by omega)
  --> a✝¹ : SY K f✝;  a✝ : SY K g✝;  a : SY L f✝;  b : SY L g✝  ⊢ SY L fun w => f✝ w + g✝ w
  | add _ _ a b => exact a.add b
  --> c : ℝ;  a✝ : SY K f✝;  a : SY L f✝  ⊢ SY L fun w => c * f✝ w
  | smul c _ a => exact a.smul c

lemma SY.int_add {K f g} (hf : SY K f) (hg : SY K g) (k M) :
    ∫ x, (f x + g x) * Y k M x ∂σ = ∫ x, f x * Y k M x ∂σ + ∫ x, g x * Y k M x ∂σ := by
  simp only [add_mul]; /-> ⊢ ∫ (x : ↑Sph), f x * Y k M x + g x * Y k M x ∂σ = … -/ exact integral_add (sint (hf.cont.mul (Y_cont _ _))) (sint (hg.cont.mul (Y_cont _ _)))

lemma SY.expand {K f} (h : SY K f) (w) : f w = ∑ k ∈ range K, ∑ M ∈ range (2 * k + 1), (∫ x, f x * Y k M x ∂σ) * Y k M w := by
  induction h with
  | mem k M h =>
    --> k M : ℕ;  h : k < K
    --> ⊢ Y k M w = ∑ k_1 ∈ range K, ∑ M_1 ∈ range (2 * k_1 + 1), (∫ (x : ↑Sph), Y k M x * Y k_1 M_1 x ∂σ) * Y k_1 M_1 w
    by_cases e : M < 2 * k + 1
    --> e : M < 2 * k + 1
    · simp only [Y_orth, e]; simp [ite_and, h]; /-> ⊢ 2 * k < M → Y k M w = 0 -/ omega
    --> e : ¬M < 2 * k + 1
    · simp [Y_zero e]
  --> hf : SY K f✝;  hg : SY K g✝
  --> a : f✝ w = ∑ k ∈ range K, ∑ M ∈ range (2 * k + 1), (∫ (x : ↑Sph), f✝ x * Y k M x ∂σ) * Y k M w
  --> b : g✝ w = ∑ k ∈ range K, ∑ M ∈ range (2 * k + 1), (∫ (x : ↑Sph), g✝ x * Y k M x ∂σ) * Y k M w
  --> ⊢ (fun w => f✝ w + g✝ w) w = ∑ k ∈ range K, ∑ M ∈ range (2 * k + 1), (∫ (x : ↑Sph), (fun w => f✝ w + g✝ w) x * Y k M x ∂σ) * Y k M w
  | add hf hg a b => simp only [hf.int_add hg]; /-> ⊢ f✝ w + g✝ w = ∑ x ∈ range K, ∑ x_1 ∈ range (2 * x + 1), (∫ (x_2 : ↑Sph), f✝ x_2 * Y x x_1 x_2 ∂σ + ∫ (x_2 : ↑Sph), g✝ x_2 * Y x x_1 x_2 ∂σ) * Y x x_1 w -/ simp only [add_mul, sum_add_distrib, ← a, ← b]
  --> c : ℝ;  a✝ : SY K f✝
  --> a : f✝ w = ∑ k ∈ range K, ∑ M ∈ range (2 * k + 1), (∫ (x : ↑Sph), f✝ x * Y k M x ∂σ) * Y k M w
  --> ⊢ (fun w => c * f✝ w) w = ∑ k ∈ range K, ∑ M ∈ range (2 * k + 1), (∫ (x : ↑Sph), (fun w => c * f✝ w) x * Y k M x ∂σ) * Y k M w
  | smul c _ a => simp only [mul_assoc, integral_const_mul, ← mul_sum, ← a]

lemma SY.orth {K f} (h : SY K f) {k} (hk : K ≤ k) (M) : ∫ x, f x * Y k M x ∂σ = 0 := by
  induction h with
  --> l u : ℕ;  h : l < K  ⊢ ∫ (x : ↑Sph), Y l u x * Y k M x ∂σ = 0
  | mem l u h => rw [Y_orth, if_neg (by omega)]
  --> hf : SY K f✝;  hg : SY K g✝;  a : ∫ (x : ↑Sph), f✝ x * Y k M x ∂σ = 0
  --> b : ∫ (x : ↑Sph), g✝ x * Y k M x ∂σ = 0  ⊢ ∫ (x : ↑Sph), (fun w => f✝ w + g✝ w) x * Y k M x ∂σ = 0
  | add hf hg a b => simp [hf.int_add hg, a, b]
  --> c : ℝ;  a✝ : SY K f✝;  a : ∫ (x : ↑Sph), f✝ x * Y k M x ∂σ = 0
  --> ⊢ ∫ (x : ↑Sph), (fun w => c * f✝ w) x * Y k M x ∂σ = 0
  | smul c _ a => simp [mul_assoc, integral_const_mul, a]

lemma SY_poly (q : ℝ[X]) (u K) (h : q.natDegree + mm u < K) : SY K fun w => q.eval (w.1 2) * ev w (CS u) := by
  refine tri_ind _ (Q_degree · (mm u)) _ (M := fun q => SY K fun w => q.eval (w.1 2) * ev w (CS u)) (fun j hj => ?_)
    (fun p q a b => (a.add b).of (by simp [add_mul])) (fun c p a => (a.smul c).of (by simp [mul_assoc])) q le_rfl
  --> j : ℕ;  hj : j ≤ q.natDegree
  --> ⊢ SY K fun w => eval ((↑w).ofLp 2) (Q (j + mm u) (mm u)) * (ev ↑w) (CS u)
  have : nrm (j + mm u) u ≠ 0 := inv_ne_zero (Real.sqrt_pos.2 (nrm_pos (by unfold mm; omega))).ne'
  exact ((SY.mem (j + mm u) u (by omega)).smul (nrm (j + mm u) u)⁻¹).of fun w => by rw [Y_eq]; /-> w : ↑Sph  ⊢ … = (nrm (j + mm u) u)⁻¹ * (nrm (j + mm u) u * eval ((↑w).ofLp 2) (Q (j + mm u) (mm u)) * (ev ↑w) (CS u)) -/ field_simp

lemma SY_prod (l u k v) : SY (l + k + 1) fun w => Y l u w * Y k v w := by
  by_cases hu : u < 2 * l + 1
  swap; · exact (SY.mem l u (by omega)).of (by simp [Y_zero hu])
  --> hu : u < 2 * l + 1
  by_cases hv : v < 2 * k + 1
  swap; /-> hv : ¬v < 2 * k + 1 -/ · exact (SY.mem k v (by omega)).of (by simp [Y_zero hv])
  --> hv : v < 2 * k + 1
  have H (e) (he : e < 2) := (SY_poly (Q l (mm u) * Q k (mm v) * (1 - 𝕏 ^ 2) ^ (e * min (mm u) (mm v))) (idx u v e) (l + k + 1) (by
    --> e : ℕ;  he : e < 2
    --> ⊢ (Q l (mm u) * Q k (mm v) * (1 - X ^ 2) ^ (e * min (mm u) (mm v))).natDegree + mm (idx u v e) < l + k + 1
    have := natDegree_mul_le_of_le (natDegree_mul_le_of_le (Q_natDegree l (mm u)) (Q_natDegree k (mm v)))
      (natDegree_pow_le_of_le (e * min (mm u) (mm v)) (show (1 - 𝕏 ^ 2 : ℝ[X]).natDegree ≤ 2 by compute_degree))
    --> this : (Q l (mm u) * Q k (mm v) * (1 - X ^ 2) ^ (e * min (mm u) (mm v))).natDegree ≤ l - mm u + (k - mm v) + e * min (mm u) (mm v) * 2
    refine lt_of_le_of_lt (Nat.add_le_add_right this _) ?_
    --> ⊢ l - mm u + (k - mm v) + e * min (mm u) (mm v) * 2 + mm (idx u v e) < l + k + 1
    interval_cases e <;> simp [idx, mm] <;> omega)).smul (nrm l u * nrm k v * sgn u v e / 2)
  --> H : ∀ e < 2, SY (l + k + 1) fun w => nrm l u * nrm k v * sgn u v e / 2 * (eval ((↑w).ofLp 2) (Q l (mm u) * Q k (mm v) * (1 - X ^ 2) ^ (e * min (mm u) (mm v))) * (ev ↑w) (CS (idx u v e)))
  refine ((H 0 (by omega)).add (H 1 (by omega))).of fun w => ?_
  --> w : ↑Sph
  --> ⊢ Y l u w * Y k v w = nrm l u * nrm k v * sgn u v 0 / 2 * (eval ((↑w).ofLp 2) (Q l (mm u) * Q k (mm v) * (1 - X ^ 2) ^ (0 * min (mm u) (mm v))) * (ev ↑w) (CS (idx u v 0))) + nrm l u * nrm k v * sgn u v 1 / 2 * (eval ((↑w).ofLp 2) (Q l (mm u) * Q k (mm v) * (1 - X ^ 2) ^ (1 * min (mm u) (mm v))) * (ev ↑w) (CS (idx u v 1)))
  have := CS_mul u v w
  --> this : (ev ↑w) (CS u) * (ev ↑w) (CS v) = ∑ e ∈ range 2, sgn u v e / 2 * (1 - (↑w).ofLp 2 ^ 2) ^ (e * min (mm u) (mm v)) * (ev ↑w) (CS (idx u v e))
  simp [Y_eq, sum_range_succ] at this ⊢
  --> this : (ev ↑w) (CS u) * (ev ↑w) (CS v) = sgn u v 0 / 2 * (ev ↑w) (CS (idx u v 0)) + sgn u v 1 / 2 * (1 - (↑w).ofLp 2 ^ 2) ^ min (mm u) (mm v) * (ev ↑w) (CS (idx u v 1))
  --> ⊢ (long)
  linear_combination nrm l u * nrm k v * (Q l (mm u)).eval (w.1 2) * (Q k (mm v)).eval (w.1 2) * this

lemma SY.mul {K L f g} (hf : SY (K + 1) f) (hg : SY (L + 1) g) : SY (K + L + 1) fun w => f w * g w := by
  induction hf with
  | mem l u h =>
    --> l u : ℕ;  h : l < K + 1  ⊢ SY (K + L + 1) fun w => Y l u w * g w
    induction hg with
    --> k v : ℕ;  h' : k < L + 1  ⊢ SY (K + L + 1) fun w => Y l u w * Y k v w
    | mem k v h' => exact (SY_prod l u k v).mono (by omega)
    --> a✝¹ : SY (L + 1) f✝;  a✝ : SY (L + 1) g✝;  a : SY (K + L + 1) fun w => Y l u w * f✝ w
    --> b : SY (K + L + 1) fun w => Y l u w * g✝ w
    --> ⊢ SY (K + L + 1) fun w => Y l u w * (fun w => f✝ w + g✝ w) w
    | add _ _ a b => exact (a.add b).of fun w => by ring
    --> c : ℝ;  a✝ : SY (L + 1) f✝;  a : SY (K + L + 1) fun w => Y l u w * f✝ w
    --> ⊢ SY (K + L + 1) fun w => Y l u w * (fun w => c * f✝ w) w
    | smul c _ a => exact (a.smul c).of fun w => by ring
  --> a✝¹ : SY (K + 1) f✝;  a✝ : SY (K + 1) g✝;  a : SY (K + L + 1) fun w => f✝ w * g w
  --> b : SY (K + L + 1) fun w => g✝ w * g w  ⊢ SY (K + L + 1) fun w => (fun w => f✝ w + g✝ w) w * g w
  | add _ _ a b => exact (a.add b).of fun w => by ring
  --> c : ℝ;  a✝ : SY (K + 1) f✝;  a : SY (K + L + 1) fun w => f✝ w * g w
  --> ⊢ SY (K + L + 1) fun w => (fun w => c * f✝ w) w * g w
  | smul c _ a => exact (a.smul c).of fun w => by ring

@[simp] lemma Y00 (w) : Y 0 0 w = 1 := by simp [Y_eq, nrm, Q, mm, P, CS, cs, cw, mean]
lemma SY_const (c : ℝ) : SY 1 fun _ => c := ((SY.mem 0 0 one_pos).smul c).of (by simp)
lemma SY_coord (i : Fin 3) : SY 2 fun w => w.1 i := by
  fin_cases i
  --> ⊢ SY 2 fun w => (↑w).ofLp ((fun i => i) ⟨0, ⋯⟩)
  · exact (SY_poly 1 2 2 (by simp [mm])).of (by simp [CS, mm, cs])
  --> ⊢ SY 2 fun w => (↑w).ofLp ((fun i => i) ⟨1, ⋯⟩)
  · exact (SY_poly 1 1 2 (by simp [mm])).of (by simp [CS, mm, cs])
  --> ⊢ SY 2 fun w => (↑w).ofLp ((fun i => i) ⟨2, ⋯⟩)
  · exact (SY_poly 𝕏 0 2 (by simp [mm])).of (by simp [CS, mm, cs])

lemma SY_ev (p : MP) : ∃ K, SY (K + 1) fun w => ev w p := by
  induction p using MvPolynomial.induction_on with
  --> a : ℝ  ⊢ ∃ K, SY (K + 1) fun w => (ev ↑w) (MvPolynomial.C a)
  | C a => exact ⟨0, (SY_const a).of (by simp)⟩
  | add p q a b =>
    --> p q : MvPolynomial (Fin 3) ℝ;  a : ∃ K, SY (K + 1) fun w => (ev ↑w) p
    --> b : ∃ K, SY (K + 1) fun w => (ev ↑w) q  ⊢ ∃ K, SY (K + 1) fun w => (ev ↑w) (p + q)
    obtain ⟨K, a⟩ := a; obtain ⟨L, b⟩ := b
    --> K : ℕ;  a : SY (K + 1) fun w => (ev ↑w) p;  L : ℕ;  b : SY (L + 1) fun w => (ev ↑w) q
    exact ⟨K + L, ((a.mono (by omega)).add (b.mono (by omega))).of (by simp)⟩
  --> p : MvPolynomial (Fin 3) ℝ;  i : Fin 3;  a : ∃ K, SY (K + 1) fun w => (ev ↑w) p
  --> ⊢ ∃ K, SY (K + 1) fun w => (ev ↑w) (p * MvPolynomial.X i)
  | mul_X p i a => obtain ⟨K, a⟩ := a; /-> K : ℕ;  a : SY (K + 1) fun w => (ev ↑w) p -/ exact ⟨K + 1, (a.mul (SY_coord i)).of (by simp)⟩

lemma addition (l) (y w : Sph) : ∑ u ∈ range (2 * l + 1), Y l u y * Y l u w = (2 * l + 1) * (P l).eval (dot y w) := by
  set c := mean fun t => (P l).eval t * (P l).eval t
  have H (y w : Sph) : (P l).eval (dot y w) = c * ∑ u ∈ range (2 * l + 1), Y l u y * Y l u w := by
    obtain ⟨K, h⟩ := SY_ev ((P l).aeval (dotp y))
    --> K : ℕ;  h : SY (K + 1) fun w => (ev ↑w) ((aeval (dotp y)) (P l))
    have := (h.mono (show K + 1 ≤ K + l + 1 by omega)).expand w
    --> this : (ev ↑w) ((aeval (dotp y)) (P l)) = ∑ k ∈ range (K + l + 1), ∑ M ∈ range (2 * k + 1), (∫ (x : ↑Sph), (ev ↑x) ((aeval (dotp y)) (P l)) * Y k M x ∂σ) * Y k M w
    rw [sum_eq_single_of_mem l (by simp) fun k _ hk => sum_eq_zero fun M _ =>
      by exact mul_eq_zero_of_left ((zonal_eig y l).orth (Y_eig k M) hk.symm) _] at this
    --> this : (ev ↑w) ((aeval (dotp y)) (P l)) = ∑ x ∈ range (2 * l + 1), (∫ (x_1 : ↑Sph), (ev ↑x_1) ((aeval (dotp y)) (P l)) * Y l x x_1 ∂σ) * Y l x w
    simp only [ev_aeval, ev_dotp, Y_funk _ _ y (P l).continuousOn] at this
    --> this : eval (dot y w) (P l) = ∑ x ∈ range (2 * l + 1), (Y l x y * mean fun t => eval t (P l) * eval t (P l)) * Y l x w
    rw [this, mul_sum]; /-> ⊢ ∑ x ∈ range (2 * l + 1), (Y l x y * mean fun t => eval t (P l) * eval t (P l)) * Y l x w = ∑ i ∈ range (2 * l + 1), c * (Y l i y * Y l i w) -/ exact sum_congr rfl fun _ _ => by ring
  have := congrArg (fun f => ∫ w, f w ∂σ) (funext fun w => H w w)
  --> this : ∫ (w : ↑Sph), (fun w => eval (dot w w) (P l)) w ∂σ = ∫ (w : ↑Sph), (fun w => c * ∑ u ∈ range (2 * l + 1), Y l u w * Y l u w) w ∂σ
  simp only [integral_const_mul] at this
  --> this : ∫ (w : ↑Sph), eval (dot w w) (P l) ∂σ = c * ∫ (a : ↑Sph), ∑ u ∈ range (2 * l + 1), Y l u a * Y l u a ∂σ
  rw [integral_finsetSum _ fun _ _ => sint (by fun_prop),
    sum_congr rfl fun u hu => (Y_orth l u l u).trans (if_pos ⟨rfl, rfl, mem_range.1 hu⟩)] at this
  --> this : ∫ (w : ↑Sph), eval (dot w w) (P l) ∂σ = c * ∑ u ∈ range (2 * l + 1), 1
  simp at this
  --> this : 1 = c * (2 * ↑l + 1)
  rw [H, ← mul_assoc, mul_comm _ c, ← this, one_mul]

/-- Gaunt's coefficient. -/
def Ga (l u l' v k M : ℕ) : ℝ := ∫ w, Y l u w * Y l' v w * Y k M w ∂σ

lemma Ga_comm (l u l' v k M) : Ga l u l' v k M = Ga l' v l u k M := by simp only [Ga, mul_comm (Y l u _)]
lemma Ga_zero {l l' k} (h : l + l' < k) (u v M) : Ga l u l' v k M = 0 := (SY_prod l u l' v).orth h M
lemma Ga_swap (l u l' v k M) : Ga l u l' v k M = Ga l u k M l' v := by simp only [Ga, mul_right_comm (Y l u _)]
lemma Y_mul {l l' K} (h : l + l' < K) (u v w) :
    Y l u w * Y l' v w = ∑ k ∈ range K, ∑ M ∈ range (2 * k + 1), Ga l u l' v k M * Y k M w :=
  ((SY_prod l u l' v).mono h).expand w

def ga (l u l' v k e : ℕ) : ℝ := sgn u v e / 2 * cw (idx u v e) * (nrm l u * nrm l' v * nrm k (idx u v e)) *
  mean (Q l (mm u) * Q l' (mm v) * Q k (mm (idx u v e)) * (1 - 𝕏 ^ 2) ^ (e * min (mm u) (mm v) + mm (idx u v e))).eval

lemma Ga_eq (l u l' v k M) : Ga l u l' v k M = ∑ e ∈ range 2, if idx u v e = M then ga l u l' v k e else 0 := by
  have (w : Sph) : Y l u w * Y l' v w * Y k M w = ∑ e ∈ range 2, sgn u v e / 2 * (nrm l u * nrm l' v * nrm k M) *
      ((Q l (mm u) * Q l' (mm v) * Q k (mm M) * (1 - 𝕏 ^ 2) ^ (e * min (mm u) (mm v))).eval (w.1 2) *
        (ev w (CS (idx u v e)) * ev w (CS M))) := by
    have := CS_mul u v w
    --> this : (ev ↑w) (CS u) * (ev ↑w) (CS v) = ∑ e ∈ range 2, sgn u v e / 2 * (1 - (↑w).ofLp 2 ^ 2) ^ (e * min (mm u) (mm v)) * (ev ↑w) (CS (idx u v e))
    simp [Y_eq, sum_range_succ] at this ⊢
    --> this : (ev ↑w) (CS u) * (ev ↑w) (CS v) = sgn u v 0 / 2 * (ev ↑w) (CS (idx u v 0)) + sgn u v 1 / 2 * (1 - (↑w).ofLp 2 ^ 2) ^ min (mm u) (mm v) * (ev ↑w) (CS (idx u v 1))
    --> ⊢ (long)
    linear_combination nrm l u * nrm l' v * (Q l (mm u)).eval (w.1 2) * (Q l' (mm v)).eval (w.1 2) *
      (nrm k M * (Q k (mm M)).eval (w.1 2) * ev w (CS M)) * this
  simp only [Ga, this]
  --> ⊢ ∫ (w : ↑Sph), ∑ x ∈ range 2, sgn u v x / 2 * (nrm l u * nrm l' v * nrm k M) * (eval ((↑w).ofLp 2) (Q l (mm u) * Q l' (mm v) * Q k (mm M) * (1 - X ^ 2) ^ (x * min (mm u) (mm v))) * ((ev ↑w) (CS (idx u v x)) * (ev ↑w) (CS M))) ∂σ = …
  rw [integral_finsetSum _ fun _ _ => sint (by fun_prop)]
  --> ⊢ ∑ i ∈ range 2, ∫ (a : ↑Sph), sgn u v i / 2 * (nrm l u * nrm l' v * nrm k M) * (eval ((↑a).ofLp 2) (… * (1 - X ^ 2) ^ (i * min (mm u) (mm v))) * ((ev ↑a) (CS (idx u v i)) * (ev ↑a) (CS M))) ∂σ = …
  refine sum_congr rfl fun e _ => ?_
  --> e : ℕ;  x✝ : e ∈ range 2
  --> ⊢ ∫ (a : ↑Sph), sgn u v e / 2 * (nrm l u * nrm l' v * nrm k M) * (eval ((↑a).ofLp 2) (… * (1 - X ^ 2) ^ (e * min (mm u) (mm v))) * ((ev ↑a) (CS (idx u v e)) * (ev ↑a) (CS M))) ∂σ = …
  rw [integral_const_mul, int_CS2]
  --> ⊢ (… * if idx u v e = M then cw (idx u v e) * mean fun x => eval x (… * … * (1 - X ^ 2) ^ mm (idx u v e)) else 0) = …
  split_ifs with h
  --> h : idx u v e = M  ⊢ … * (cw (idx u v e) * …) = ga l u l' v k e
  · subst h; rw [ga, pow_add, ← mul_assoc _ ((1 - 𝕏 ^ 2) ^ _)]; ring
  --> h : ¬idx u v e = M  ⊢ sgn u v e / 2 * (nrm l u * nrm l' v * nrm k M) * 0 = 0
  · simp

def gam (q r k : ℕ) : ℝ := ∑ u ∈ range (2 * q + 1), ∑ M ∈ range (2 * k + 1), Ga q u r 0 k M * Ga q u r 0 k M

lemma Ga_sum' (q k r v r' v' : ℕ) : ∑ u ∈ range (2 * q + 1), ∑ M ∈ range (2 * k + 1), Ga q u r v k M * Ga q u r' v' k M =
      (mean fun t => (2 * q + 1) * (P q).eval t * ((2 * k + 1) * (P k).eval t) * (P r).eval t) * ∫ w, Y r v w * Y r' v' w ∂σ := by
    set f : ℝ → ℝ := fun t => (2 * q + 1) * (P q).eval t * ((2 * k + 1) * (P k).eval t) with hf
    change _ = (mean fun t => f t * (P r).eval t) * _
    --> ⊢ … = (mean fun t => f t * eval t (P r)) * …
    have (y : Sph) : (mean fun t => f t * (P r).eval t) * (Y r v y * Y r' v' y) =
        ∑ p ∈ range (2 * q + 1) ×ˢ range (2 * k + 1), Ga q p.1 r v k p.2 * (Y q p.1 y * Y r' v' y * Y k p.2 y) := by
      rw [← mul_assoc, mul_comm (mean _), ← Y_funk r v y (f := f) (by fun_prop)]
      --> ⊢ (∫ (w : ↑Sph), f (dot y w) * Y r v w ∂σ) * Y r' v' y = …
      simp only [Ga, ← integral_mul_const]
      --> ⊢ ∫ (a : ↑Sph), f (dot y a) * Y r v a * Y r' v' y ∂σ = ∑ p ∈ …, ∫ (a : ↑Sph), Y q p.1 a * Y r v a * Y k p.2 a * (Y q p.1 y * Y r' v' y * Y k p.2 y) ∂σ
      rw [← integral_finsetSum _ fun _ _ => sint (by fun_prop)]
      --> ⊢ … = ∫ (a : ↑Sph), ∑ i ∈ …, Y q i.1 a * Y r v a * Y k i.2 a * (Y q i.1 y * Y r' v' y * Y k i.2 y) ∂σ
      congr 1; ext w
      --> w : ↑Sph
      --> ⊢ f (dot y w) * Y r v w * Y r' v' y = ∑ i ∈ …, Y q i.1 w * Y r v w * Y k i.2 w * (Y q i.1 y * Y r' v' y * Y k i.2 y)
      simp only [hf, ← addition]
      --> ⊢ ((∑ u ∈ range (2 * q + 1), Y q u y * Y q u w) * ∑ u ∈ range (2 * k + 1), Y k u y * Y k u w) * Y r v w * Y r' v' y = …
      rw [sum_mul_sum, ← sum_product', sum_mul, sum_mul]
      --> ⊢ ∑ i ∈ …, Y q i.1 y * Y q i.1 w * (Y k i.2 y * Y k i.2 w) * Y r v w * Y r' v' y = ∑ i ∈ range (2 * q + 1) ×ˢ range (2 * k + 1), …
      exact sum_congr rfl fun _ _ => by ring
    rw [← integral_const_mul]; simp only [this]
    --> ⊢ … = ∫ (a : ↑Sph), ∑ p ∈ range (2 * q + 1) ×ˢ range (2 * k + 1), Ga q p.1 r v k p.2 * (Y q p.1 a * Y r' v' a * Y k p.2 a) ∂σ
    rw [integral_finsetSum _ fun _ _ => sint (by fun_prop), sum_product]
    --> ⊢ … = ∑ x ∈ range (2 * q + 1), ∑ y ∈ range (2 * k + 1), ∫ (a : ↑Sph), Ga q (x, y).1 r v k (x, y).2 * (Y q (x, y).1 a * Y r' v' a * Y k (x, y).2 a) ∂σ
    simp only [integral_const_mul, Ga]

lemma Ga_sum (q k r v r' v') (h : v < 2 * r + 1) :
    ∑ u ∈ range (2 * q + 1), ∑ M ∈ range (2 * k + 1), Ga q u r v k M * Ga q u r' v' k M =
      if r = r' ∧ v = v' then gam q r k else 0 := by
  simp only [gam, Ga_sum', Y_orth, h]; /-> ⊢ ((mean fun t => (2 * ↑q + 1) * eval t (P q) * ((2 * ↑k + 1) * eval t (P k)) * eval t (P r)) * if r = r' ∧ v = v' ∧ True then 1 else 0) = if r = r' ∧ v = v' then (mean fun t => (2 * ↑q + 1) * eval t (P q) * ((2 * ↑k + 1) * eval t (P k)) * eval t (P r)) * if True ∧ True ∧ 0 < 2 * r + 1 then 1 else 0 else 0 -/ simp

end HP
end

/-! # Orbitals in the unit ball, and their two-particle integrals -/
noncomputable section
namespace HP
open Finset

/-- Bounded and measurable. -/
@[fun_prop] def Bdd {α} [MeasurableSpace α] (f : α → ℝ) : Prop := Measurable f ∧ ∃ C, ∀ x, |f x| ≤ C

section
variable {α β : Type*} [MeasurableSpace α] [MeasurableSpace β] {f g : α → ℝ}
@[fun_prop] lemma Bdd.const (c : ℝ) : Bdd fun _ : α => c := ⟨measurable_const, _, fun _ => le_rfl⟩
@[fun_prop] lemma Bdd.comp {h : β → α} (hf : Bdd f) (hh : Measurable h) : Bdd fun x => f (h x) :=
  ⟨hf.1.comp hh, hf.2.imp fun _ H _ => H _⟩
@[fun_prop] lemma Bdd.add (hf : Bdd f) (hg : Bdd g) : Bdd fun x => f x + g x :=
  let ⟨a, _, b⟩ := hf; let ⟨c, _, d⟩ := hg; ⟨a.add c, _, fun x => (abs_add_le _ _).trans (add_le_add (b x) (d x))⟩
@[fun_prop] lemma Bdd.mul (hf : Bdd f) (hg : Bdd g) : Bdd fun x => f x * g x :=
  let ⟨a, _, b⟩ := hf; let ⟨c, _, d⟩ := hg
  ⟨a.mul c, _, fun x => (abs_mul _ _).trans_le (mul_le_mul (b x) (d x) (abs_nonneg _) ((abs_nonneg _).trans (b x)))⟩
@[fun_prop] lemma Bdd.neg (hf : Bdd f) : Bdd fun x => -f x := by simpa using (Bdd.const (-1)).mul hf
@[fun_prop] lemma Bdd.sub (hf : Bdd f) (hg : Bdd g) : Bdd fun x => f x - g x := hf.add hg.neg
@[fun_prop] lemma Bdd.pow (hf : Bdd f) (n : ℕ) : Bdd fun x => f x ^ n := by
  induction n with
  | zero => simpa using Bdd.const 1
  | succ n h => simpa [pow_succ] using h.mul hf
@[fun_prop] lemma Bdd.sum {ι} (s : Finset ι) {f : ι → α → ℝ} (h : ∀ i, Bdd (f i)) : Bdd fun x => ∑ i ∈ s, f i x := by
  classical
  induction s using Finset.induction with
  | empty => simpa using Bdd.const 0
  | insert a s n H => simpa [n] using (h a).add H
lemma Bdd.int_mul {μ : Measure α} (hf : Bdd f) (hg : Integrable g μ) : Integrable (fun x => g x * f x) μ :=
  let ⟨a, _, b⟩ := hf; hg.mul_bdd a.aestronglyMeasurable (.of_forall b)
lemma Bdd.int {μ : Measure α} [IsFiniteMeasure μ] (hf : Bdd f) : Integrable f μ := by
  simpa using hf.int_mul (integrable_const (μ := μ) 1)

variable {μ : Measure α} [IsFiniteMeasure μ]
lemma badd (hf : Bdd f) (hg : Bdd g) : ∫ x, f x + g x ∂μ = ∫ x, f x ∂μ + ∫ x, g x ∂μ := integral_add hf.int hg.int
lemma bsub (hf : Bdd f) (hg : Bdd g) : ∫ x, f x - g x ∂μ = ∫ x, f x ∂μ - ∫ x, g x ∂μ := integral_sub hf.int hg.int
lemma bsum {ι} (s : Finset ι) {f : ι → α → ℝ} (h : ∀ i, Bdd (f i)) : ∫ x, ∑ i ∈ s, f i x ∂μ = ∑ i ∈ s, ∫ x, f i x ∂μ :=
  integral_finsetSum _ fun i _ => (h i).int
lemma bmono (hf : Bdd f) (hg : Bdd g) (h : ∀ x, f x ≤ g x) : ∫ x, f x ∂μ ≤ ∫ x, g x ∂μ := integral_mono hf.int hg.int h

lemma Bdd.kernel {W F : β → α → ℝ} (hW : Measurable fun p : β × α => W p.1 p.2) (C : ℝ)
    (hC : ∀ y, Integrable (W y) μ ∧ ∫ x, |W y x| ∂μ ≤ C) (hF : Bdd fun p : β × α => F p.1 p.2) :
    Bdd fun y => ∫ x, W y x * F y x ∂μ := by
  obtain ⟨m, D, hD⟩ := hF
  --> m : Measurable fun p => F p.1 p.2;  D : ℝ;  hD : ∀ (x : β × α), |(fun p => F p.1 p.2) x| ≤ D
  refine ⟨(hW.mul m).stronglyMeasurable.integral_prod_right'.measurable, C * |D|, fun y => ?_⟩
  --> y : β  ⊢ |(fun y => ∫ (x : α), W y x * F y x ∂μ) y| ≤ C * |D|
  refine (norm_integral_le_of_norm_le (f := fun x => W y x * F y x) ((hC y).1.abs.mul_const |D|) (.of_forall fun x => ?_)).trans ?_
  --> x : α  ⊢ ‖W y x * F y x‖ ≤ |W y x| * |D|
  · rw [Real.norm_eq_abs, abs_mul]; /-> ⊢ |W y x| * |F y x| ≤ |W y x| * |D| -/ exact mul_le_mul_of_nonneg_left ((hD (y, x)).trans (le_abs_self _)) (abs_nonneg _)
  --> ⊢ ∫ (x : α), |W y x| * |D| ∂μ ≤ C * |D|
  · rw [integral_mul_const]; gcongr; /-> ⊢ ∫ (a : α), |W y a| ∂μ ≤ C -/ exact (hC y).2
end

macro "bdd" : tactic => `(tactic| (intros; fun_prop))
/-- Linearity of integrals of bounded functions. -/
macro "lin" loc:(Lean.Parser.Tactic.location)? : tactic =>
  `(tactic| simp (disch := bdd) only [badd, bsub, bsum, integral_const_mul] $[$loc]?)

lemma Bdd.of_cont {α} [MeasurableSpace α] [TopologicalSpace α] [OpensMeasurableSpace α] {f : α → ℝ} (h : Continuous f)
    (c : HasCompactSupport f) : Bdd f := ⟨h.measurable, c.exists_bound_of_continuous h⟩

/-- The measure on a ball large enough to hold the state. -/
def mu (R : ℝ) : Measure Space := ν.restrict (Metric.ball 0 (1 + |R|))
instance (R) : IsFiniteMeasure (mu R) := isFiniteMeasure_restrict.2 measure_ball_lt_top.ne

variable {R : ℝ}

def dir (x : Space) : Sph := ⟨if x = 0 then ee 2 else ‖x‖⁻¹ • x, by split_ifs with h <;> simp [ee, norm_smul, h]⟩
@[fun_prop] lemma dir_meas : Measurable dir :=
  (Measurable.ite (measurableSet_singleton 0) measurable_const (by fun_prop)).subtype_mk
lemma norm_sph {r : ℝ} (h : 0 < r) (w : Sph) : ‖r • w.1‖ = r := by simp [norm_smul, h.le]
lemma dir_smul {r : ℝ} (h : 0 < r) (w : Sph) : dir (r • w.1) = w := by
  apply Subtype.ext
  --> ⊢ ↑(dir (r • ↑w)) = ↑w
  simp only [dir, norm_sph h, if_neg (norm_pos_iff.1 ((norm_sph h w).symm ▸ h)), inv_smul_smul₀ h.ne']
lemma smul_dir (x : Space) : ‖x‖ • (dir x).1 = x := by by_cases h : x = 0 <;> simp [dir, h]

def In (x : Space) : Prop := 0 < ‖x‖ ∧ ‖x‖ < 1
open Classical in
def orb (ρ : ℝ → ℝ) (A : Sph → ℝ) (x : Space) : ℝ := if In x then ρ ‖x‖ * A (dir x) else 0

lemma orb_mul (ρ τ A B x) : orb ρ A x * orb τ B x = orb (fun r => ρ r * τ r) (fun w => A w * B w) x := by
  unfold orb; /-> ⊢ ((if In x then ρ ‖x‖ * A (dir x) else 0) * if In x then τ ‖x‖ * B (dir x) else 0) = if In x then (fun r => ρ r * τ r) ‖x‖ * (fun w => A w * B w) (dir x) else 0 -/ split_ifs <;> ring
lemma orb_smul {r : ℝ} (h : r ∈ Set.Ioo 0 1) (ρ A) (w : Sph) : orb ρ A (r • w.1) = ρ r * A w := by
  simp [orb, In, norm_sph h.1, dir_smul h.1, h.1, h.2]
lemma orb_meas {ρ A} (hρ : Measurable ρ) (hA : Continuous A) : Measurable (orb ρ A) :=
  Measurable.ite (measurable_norm (measurableSet_Ioo (a := 0) (b := 1))) (by fun_prop) measurable_const
@[fun_prop] lemma orb_bdd {ρ A} (hρ : Continuous ρ) (hA : Continuous A) : Bdd (orb ρ A) := by
  obtain ⟨C, h⟩ := ((isCompact_Icc (a := (0 : ℝ)) (b := 1)).prod isCompact_univ).exists_bound_of_continuousOn
    (f := fun p : ℝ × Sph => ρ p.1 * A p.2) (by fun_prop)
  --> C : ℝ;  h : ∀ x ∈ Set.Icc 0 1 ×ˢ Set.univ, ‖ρ x.1 * A x.2‖ ≤ C
  refine ⟨orb_meas hρ.measurable hA, |C|, fun x => ?_⟩
  --> x : Space  ⊢ |orb ρ A x| ≤ |C|
  unfold orb; split_ifs with e
  --> e : In x  ⊢ |ρ ‖x‖ * A (dir x)| ≤ |C|
  · exact (h (‖x‖, dir x) ⟨⟨e.1.le, e.2.le⟩, trivial⟩).trans (le_abs_self _)
  --> e : ¬In x  ⊢ |0| ≤ |C|
  · simp

lemma mu_ball {f : Space → ℝ} (h : ∀ x, ¬‖x‖ < 1 → f x = 0) : ∫ x, f x ∂mu R = ∫ x in Metric.ball 0 1, f x ∂ν :=
  setIntegral_eq_of_subset_of_forall_diff_eq_zero measurableSet_ball (Metric.ball_subset_ball (by simp))
    fun x hx => h x (by simpa using hx.2)

lemma int_congr {f g : ℝ → ℝ} {a b : ℝ} (hab : a ≤ b) (h : ∀ r ∈ Set.Ioo a b, f r = g r) : ∫ r in a..b, f r = ∫ r in a..b, g r := by
  simp only [intervalIntegral.integral_of_le hab, integral_Ioc_eq_integral_Ioo]
  exact setIntegral_congr_fun measurableSet_Ioo h

lemma polar_orb {ρ A} {f : Space → ℝ} (h : Integrable (fun x => orb ρ A x * f x) (mu R)) :
    ∫ x, orb ρ A x * f x ∂mu R = ∫ r in (0 : ℝ)..1, r ^ 2 * ρ r * ∫ w : Sph, f (r • w.1) * A w ∂σ := by
  rw [mu_ball fun x hx => by simp [orb, In, hx], polar_ball (IntegrableOn.mono_set h (Metric.ball_subset_ball (by simp)))]
  --> ⊢ ∫ (r : ℝ) in 0..1, r ^ 2 * ∫ (w : ↑Sph), orb ρ A (r • ↑w) * f (r • ↑w) ∂σ = …
  refine int_congr zero_le_one fun r hr => ?_
  --> r : ℝ;  hr : r ∈ Set.Ioo 0 1
  --> ⊢ r ^ 2 * ∫ (w : ↑Sph), orb ρ A (r • ↑w) * f (r • ↑w) ∂σ = r ^ 2 * ρ r * ∫ (w : ↑Sph), f (r • ↑w) * A w ∂σ
  simp only [orb_smul hr, mul_assoc, integral_const_mul, mul_comm (A _)]

def rint (ρ : ℝ → ℝ) : ℝ := ∫ r in (0 : ℝ)..1, r ^ 2 * ρ r

lemma int_orb' {ρ A} (h : Integrable (orb ρ A) (mu R)) : ∫ x, orb ρ A x ∂mu R = rint ρ * ∫ w, A w ∂σ := by
  simpa [rint] using polar_orb (f := fun _ => 1) (R := R) (ρ := ρ) (A := A) (by simpa using h)

lemma orb_ip {ρ τ} (hρ : Continuous ρ) (hτ : Continuous τ) (l u k v) : ∫ x, orb ρ (Y l u) x * orb τ (Y k v) x ∂mu R =
    if l = k ∧ u = v ∧ u < 2 * l + 1 then rint fun r => ρ r * τ r else 0 := by
  simp only [orb_mul]; rw [int_orb' (Bdd.int (by bdd)), Y_orth]; /-> ⊢ ((rint fun r => ρ r * τ r) * if l = k ∧ u = v ∧ u < 2 * l + 1 then 1 else 0) = … -/ simp

lemma orb_ip3 {ρ τ η} (hρ : Continuous ρ) (hτ : Continuous τ) (hη : Continuous η) (l u l' v k M) :
    ∫ x, orb ρ (Y l u) x * orb τ (Y l' v) x * orb η (Y k M) x ∂mu R = (rint fun r => ρ r * τ r * η r) * Ga l u l' v k M := by
  simp only [orb_mul]; /-> ⊢ ∫ (x : Space), orb (fun r => ρ r * τ r * η r) (fun w => Y l u w * Y l' v w * Y k M w) x ∂mu R = … -/ rw [int_orb' (Bdd.int (by bdd)), Ga]

/-- The functions of the distance that we integrate. -/
structure Ker (W : ℝ → ℝ) : Prop where
  meas : Measurable W
  cont : ContinuousOn W {0}ᶜ
  le : ∀ r, 0 ≤ r → |W r| ≤ 1 + r + r⁻¹ ^ 2

lemma kerV : Ker (·⁻¹) := ⟨by fun_prop, continuousOn_inv₀, fun r h => by
  --> ⊢ |r⁻¹| ≤ 1 + r + r⁻¹ ^ 2
  rw [abs_of_nonneg (by positivity)]; /-> ⊢ r⁻¹ ≤ 1 + r + r⁻¹ ^ 2 -/ nlinarith [sq_nonneg (r⁻¹ - 1), sq_nonneg r⁻¹]⟩
lemma kerR : Ker fun r => r := ⟨by fun_prop, by fun_prop, fun r h => by rw [abs_of_nonneg h]; /-> ⊢ r ≤ 1 + r + r⁻¹ ^ 2 -/ nlinarith [sq_nonneg r⁻¹]⟩
lemma ker2 : Ker (·⁻¹ ^ 2) := ⟨by fun_prop, continuousOn_inv₀.pow 2, fun r h => by rw [abs_of_nonneg (by positivity)]; /-> ⊢ r⁻¹ ^ 2 ≤ 1 + r + r⁻¹ ^ 2 -/ linarith⟩
lemma ker1 : Ker fun _ => 1 := ⟨by fun_prop, by fun_prop, fun r h => by rw [abs_one]; /-> ⊢ 1 ≤ 1 + r + r⁻¹ ^ 2 -/ nlinarith [sq_nonneg r⁻¹]⟩

lemma Ker.bound {W} (h : Ker W) (R) : ∃ C D, 0 ≤ D ∧ ∀ y : Space, Integrable (fun x => W ‖x - y‖) (mu R) ∧ ∫ x, |W ‖x - y‖| ∂mu R ≤ C + D * ‖y‖ := by
  set g : ℝ → ℝ := (Set.Iio 1).indicator (·⁻¹ ^ 2) with hg
  have g0 (r) : 0 ≤ g r := Set.indicator_nonneg (fun _ _ => sq_nonneg _) _
  have hi : Integrable (fun x : Space => g ‖x‖) ν := by
    rw [integrable_fun_norm_addHaar]
    --> ⊢ IntegrableOn (fun y => y ^ (Module.finrank ℝ Space - 1) • g y) (Set.Ioi 0) volume
    refine IntegrableOn.congr_fun (f := (Set.Icc (0 : ℝ) 1 ∩ Set.Iio 1).indicator fun _ => (1 : ℝ)) ?_ (fun r (hr : 0 < r) => ?_) measurableSet_Ioi
    --> ⊢ IntegrableOn ((Set.Icc 0 1 ∩ Set.Iio 1).indicator fun x => 1) (Set.Ioi 0) volume
    · exact ((continuous_const.integrableOn_Icc.mono_set Set.inter_subset_left).integrable_indicator (by measurability)).integrableOn
    --> r : ℝ;  hr : 0 < r
    --> ⊢ (Set.Icc 0 1 ∩ Set.Iio 1).indicator (fun x => 1) r = r ^ (Module.finrank ℝ Space - 1) • g r
    · by_cases e : r < 1
      --> e : r < 1
      · simp [hg, e, e.le, hr.le, hr.ne']
      --> e : ¬r < 1
      · simp [hg, e]
  refine ⟨∫ x : Space, g ‖x‖ ∂ν + (mu R).real Set.univ * (3 + |R|), (mu R).real Set.univ, by positivity, fun y => ?_⟩
  --> y : Space
  --> ⊢ … ∧ ∫ (x : Space), |W ‖x - y‖| ∂mu R ≤ ∫ (x : Space), g ‖x‖ ∂ν + (mu R).real Set.univ * (3 + |R|) + (mu R).real Set.univ * ‖y‖
  have h1 : Integrable (fun x => g ‖x - y‖) (mu R) := (hi.comp_sub_right y).restrict
  have h2 := h1.fun_add (integrable_const (3 + |R| + ‖y‖))
  --> h2 : Integrable (fun i => g ‖i - y‖ + (3 + |R| + ‖y‖)) (mu R)
  have le : ∀ᵐ x ∂mu R, ‖W ‖x - y‖‖ ≤ g ‖x - y‖ + (3 + |R| + ‖y‖) := by
    refine (ae_restrict_mem measurableSet_ball).mono fun x hx => (h.le _ (norm_nonneg _)).trans ?_
    --> x : Space;  hx : x ∈ Metric.ball 0 (1 + |R|)
    --> ⊢ 1 + ‖x - y‖ + ‖x - y‖⁻¹ ^ 2 ≤ g ‖x - y‖ + (3 + |R| + ‖y‖)
    have := norm_sub_le x y
    --> this : ‖x - y‖ ≤ ‖x‖ + ‖y‖
    rw [mem_ball_zero_iff] at hx
    --> hx : ‖x‖ < 1 + |R|
    have : ‖x - y‖⁻¹ ^ 2 ≤ g ‖x - y‖ + 1 := by
      by_cases e : ‖x - y‖ < 1
      --> e : ‖x - y‖ < 1
      · simp [hg, e]
      --> e : ¬‖x - y‖ < 1
      · exact le_add_of_nonneg_of_le (g0 _) (pow_le_one₀ (by positivity) (inv_le_one_of_one_le₀ (not_lt.1 e)))
    linarith
  have h3 : Integrable (fun x => W ‖x - y‖) (mu R) := h2.mono' (h.meas.comp (by fun_prop)).aestronglyMeasurable le
  refine ⟨h3, (integral_mono_ae h3.abs h2 le).trans ?_⟩
  --> ⊢ ∫ (x : Space), g ‖x - y‖ + (3 + |R| + ‖y‖) ∂mu R ≤ …
  have : ∫ x, g ‖x - y‖ ∂mu R ≤ _ := setIntegral_le_integral (hi.comp_sub_right y) (.of_forall fun _ => g0 _)
  --> this : ∫ (x : Space), g ‖x - y‖ ∂mu R ≤ ∫ (x : Space), g ‖x - y‖ ∂ν
  rw [integral_sub_right_eq_self (μ := ν) (fun x : Space => g ‖x‖)] at this
  --> this : ∫ (x : Space), g ‖x - y‖ ∂mu R ≤ ∫ (x : Space), g ‖x‖ ∂ν
  rw [integral_add h1 (integrable_const _), integral_const, smul_eq_mul]; /-> ⊢ ∫ (a : Space), g ‖a - y‖ ∂mu R + (mu R).real Set.univ * (3 + |R| + ‖y‖) ≤ … -/ linarith

lemma Ker.int {W} (h : Ker W) (y : Space) {f : Space → ℝ} (hf : Bdd f) : Integrable (fun x => W ‖x - y‖ * f x) (mu R) :=
  let ⟨_, _, _, H⟩ := h.bound R; hf.int_mul (H y).1

lemma Ker.int2 {W} (h : Ker W) {f : Space × Space → ℝ} (hf : Bdd f) :
    Integrable (fun p => W ‖p.1 - p.2‖ * f p) ((mu R).prod (mu R)) := by
  obtain ⟨C, D, hD, H⟩ := h.bound R
  --> C D : ℝ;  hD : 0 ≤ D
  --> H : ∀ (y : Space), Integrable (fun x => W ‖x - y‖) (mu R) ∧ ∫ (x : Space), |W ‖x - y‖| ∂mu R ≤ C + D * ‖y‖
  have m : Measurable fun p : Space × Space => W ‖p.1 - p.2‖ := h.meas.comp (by fun_prop)
  refine hf.int_mul ((integrable_prod_iff' m.aestronglyMeasurable).2 ⟨.of_forall fun y => (H y).1, ?_⟩)
  --> ⊢ Integrable (fun y => ∫ (x : Space), ‖W ‖(x, y).1 - (x, y).2‖‖ ∂mu R) (mu R)
  refine Integrable.of_bound m.norm.stronglyMeasurable.integral_prod_left'.aestronglyMeasurable (C + D * (1 + |R|)) ?_
  --> ⊢ ∀ᵐ (x : Space) ∂mu R, ‖∫ (x_1 : Space), ‖W ‖(x_1, x).1 - (x_1, x).2‖‖ ∂mu R‖ ≤ C + D * (1 + |R|)
  refine (ae_restrict_mem measurableSet_ball).mono fun y hy => ?_
  --> y : Space;  hy : y ∈ Metric.ball 0 (1 + |R|)
  --> ⊢ ‖∫ (x : Space), ‖W ‖(x, y).1 - (x, y).2‖‖ ∂mu R‖ ≤ C + D * (1 + |R|)
  rw [Real.norm_of_nonneg (by positivity)]
  --> ⊢ ∫ (x : Space), ‖W ‖(x, y).1 - (x, y).2‖‖ ∂mu R ≤ C + D * (1 + |R|)
  exact (H y).2.trans (by gcongr; /-> ⊢ ‖y‖ ≤ 1 + |R| -/ exact (mem_ball_zero_iff.1 hy).le)

def pot (R : ℝ) (W : ℝ → ℝ) (f : Space → ℝ) (y : Space) : ℝ := ∫ x, W ‖x - y‖ * f x ∂mu R

lemma Ker.sum {W} (h : Ker W) {ι} (s : Finset ι) (c : ι → ℝ) {f : ι → Space → ℝ} (hf : ∀ i, Bdd (f i)) (y) :
    pot R W (fun x => ∑ i ∈ s, c i * f i x) y = ∑ i ∈ s, c i * pot R W (f i) y := by
  simp only [pot, mul_sum]
  --> ⊢ ∫ (x : Space), ∑ i ∈ s, W ‖x - y‖ * (c i * f i x) ∂mu R = ∑ i ∈ s, c i * ∫ (x : Space), W ‖x - y‖ * f i x ∂mu R
  rw [integral_finsetSum _ fun i _ => h.int y (by bdd)]
  --> ⊢ ∑ i ∈ s, ∫ (a : Space), W ‖a - y‖ * (c i * f i a) ∂mu R = …
  simp only [mul_left_comm (W _), integral_const_mul]

def mp (W : ℝ → ℝ) (l : ℕ) (r s : ℝ) : ℝ := mean fun t => W √(r ^ 2 + s ^ 2 - 2 * r * s * t) * (P l).eval t

lemma mp_comm (W l r s) : mp W l r s = mp W l s r := by simp only [mp, add_comm (r ^ 2), mul_right_comm 2 r s]

lemma rad_pos {r s t : ℝ} (hr : 0 < r) (hs : 0 < s) (h : r ≠ s) (ht : t ≤ 1) : 0 < r ^ 2 + s ^ 2 - 2 * r * s * t := by
  nlinarith [mul_self_pos.2 (sub_ne_zero.2 h), mul_pos hr hs]

lemma Ker.contOn {W} (h : Ker W) {r s : ℝ} (hr : 0 < r) (hs : 0 < s) (e : r ≠ s) :
    ContinuousOn (fun t => W √(r ^ 2 + s ^ 2 - 2 * r * s * t)) (Set.Icc (-1) 1) :=
  h.cont.comp (by fun_prop) fun t ht => (Real.sqrt_pos.2 (rad_pos hr hs e ht.2)).ne'

lemma Ker.pot_orb {W} (h : Ker W) {ρ} (hρ : Continuous ρ) (l u) {y : Space} (hy : In y) (K : ℝ → ℝ)
    (hK : ∀ r, 0 < r → r ≠ ‖y‖ → r ^ 2 * ρ r * mp W l r ‖y‖ = K r) :
    pot R W (orb ρ (Y l u)) y = (∫ r in (0 : ℝ)..1, K r) * Y l u (dir y) := by
  have hi := h.int (R := R) y (orb_bdd hρ (Y_cont l u))
  --> hi : Integrable (fun x => W ‖x - y‖ * orb ρ (Y l u) x) (mu R)
  simp only [pot, mul_comm (W _)] at hi ⊢
  --> hi : Integrable (fun x => orb ρ (Y l u) x * W ‖x - y‖) (mu R)
  --> ⊢ ∫ (x : Space), orb ρ (Y l u) x * W ‖x - y‖ ∂mu R = (∫ (r : ℝ) in 0..1, K r) * Y l u (dir y)
  rw [polar_orb hi, ← intervalIntegral.integral_mul_const]
  --> ⊢ ∫ (r : ℝ) in 0..1, r ^ 2 * ρ r * ∫ (w : ↑Sph), W ‖r • ↑w - y‖ * Y l u w ∂σ = ∫ (x : ℝ) in 0..1, K x * Y l u (dir y)
  refine intervalIntegral.integral_congr_ae ((volume.ae_ne ‖y‖).mono fun r e hr => ?_)
  --> r : ℝ;  e : r ≠ ‖y‖;  hr : r ∈ Set.uIoc 0 1
  --> ⊢ r ^ 2 * ρ r * ∫ (w : ↑Sph), W ‖r • ↑w - y‖ * Y l u w ∂σ = K r * Y l u (dir y)
  have hr : 0 < r := by simpa using hr.1
  have (w : Sph) : ‖r • w.1 - y‖ = √(r ^ 2 + ‖y‖ ^ 2 - 2 * r * ‖y‖ * dot (dir y) w) := by
    rw [← dist_sq, smul_dir, Real.sqrt_sq (norm_nonneg _)]
  simp only [this]
  --> ⊢ r ^ 2 * ρ r * ∫ (w : ↑Sph), W √(r ^ 2 + ‖y‖ ^ 2 - 2 * r * ‖y‖ * dot (dir y) w) * Y l u w ∂σ = K r * Y l u (dir y)
  rw [Y_funk l u (dir y) (h.contOn hr hy.1 e), ← hK r hr e, mp]; /-> ⊢ r ^ 2 * ρ r * (Y l u (dir y) * mean fun t => W √(r ^ 2 + ‖y‖ ^ 2 - 2 * r * ‖y‖ * t) * Polynomial.eval t (P l)) = (r ^ 2 * ρ r * mean fun t => W √(r ^ 2 + ‖y‖ ^ 2 - 2 * r * ‖y‖ * t) * Polynomial.eval t (P l)) * Y l u (dir y) -/ ring

lemma mean_ftc {F f : ℝ → ℝ} (h : ∀ t ≤ 1, HasDerivAt F (f t) t) (hf : ContinuousOn f (Set.Icc (-1) 1)) :
    mean f = (F 1 - F (-1)) / 2 := by
  rw [mean, intervalIntegral.integral_eq_sub_of_hasDerivAt (fun t ht => h t (by simpa using ht.2)) (hf.intervalIntegrable_of_Icc (by norm_num))]

lemma mean_lin {f g : ℝ → ℝ} (hf : ContinuousOn f (Set.Icc (-1) 1)) (hg : ContinuousOn g (Set.Icc (-1) 1)) (a b : ℝ) :
    mean (fun t => a * f t + b * g t) = a * mean f + b * mean g := by
  simp only [mean]
  --> ⊢ (∫ (t : ℝ) in -1..1, a * f t + b * g t) / 2 = a * ((∫ (t : ℝ) in -1..1, f t) / 2) + b * ((∫ (t : ℝ) in -1..1, g t) / 2)
  rw [intervalIntegral.integral_add ((hf.intervalIntegrable_of_Icc (by norm_num)).const_mul a)
    ((hg.intervalIntegrable_of_Icc (by norm_num)).const_mul b)]
  --> ⊢ ((∫ (x : ℝ) in -1..1, a * f x) + ∫ (x : ℝ) in -1..1, b * g x) / 2 = …
  simp; /-> ⊢ ((a * ∫ (x : ℝ) in -1..1, f x) + b * ∫ (x : ℝ) in -1..1, g x) / 2 = a * ((∫ (x : ℝ) in -1..1, f x) / 2) + b * ((∫ (x : ℝ) in -1..1, g x) / 2) -/ ring

open Polynomial in
lemma mp_VR {r s : ℝ} (hr : 0 < r) (h : r < s) (l : ℕ) : mp (·⁻¹) l r s = 1 / (2 * l + 1) * (r ^ l / s ^ (l + 1)) ∧
    mp (fun r => r) l r s = (1 / ((2 * l + 1) * (2 * l + 3)) * r ^ 2 + -1 / ((2 * l + 1) * (2 * l - 1)) * s ^ 2) * (r ^ l / s ^ (l + 1)) := by
  have hs := hr.trans h
  --> hs : 0 < s
  set d : ℝ → ℝ := fun t => √(r ^ 2 + s ^ 2 - 2 * r * s * t) with hd
  have dp {t} (ht : t ≤ 1) := rad_pos hr hs h.ne ht
  --> dp : ∀ {t : ℝ}, t ≤ 1 → 0 < r ^ 2 + s ^ 2 - 2 * r * s * t
  have d1 : d 1 = s - r := by rw [← Real.sqrt_sq (sub_pos.2 h).le]; simp only [hd]; congr 1; /-> ⊢ r ^ 2 + s ^ 2 - 2 * r * s * 1 = (s - r) ^ 2 -/ ring
  have d2 : d (-1) = s + r := by rw [← Real.sqrt_sq (add_pos hs hr).le]; simp only [hd]; congr 1; /-> ⊢ r ^ 2 + s ^ 2 - 2 * r * s * -1 = (s + r) ^ 2 -/ ring
  have dd {t} (ht : t ≤ 1) : HasDerivAt d (-(r * s) * (d t)⁻¹) t :=
    ((((hasDerivAt_id' t).const_mul (2 * r * s)).const_sub (r ^ 2 + s ^ 2)).sqrt (dp ht).ne').congr_deriv (by simp only [hd]; /-> t : ℝ;  ht : t ≤ 1  ⊢ -(2 * r * s * 1) / (2 * √(r ^ 2 + s ^ 2 - 2 * r * s * t)) = -(r * s) * (√(r ^ 2 + s ^ 2 - 2 * r * s * t))⁻¹ -/ ring)
  have de (t) : d t = (d t)⁻¹ * (r ^ 2 + s ^ 2 - 2 * r * s * t) := by rw [inv_mul_eq_div]; /-> ⊢ d t = (r ^ 2 + s ^ 2 - 2 * r * s * t) / d t -/ exact Real.div_sqrt.symm
  set A : ℝ[X] → ℝ := fun q => mean fun t => (d t)⁻¹ * q.eval t with hA
  set B : ℝ[X] → ℝ := fun q => mean fun t => d t * q.eval t with hB
  have cA (q : ℝ[X]) : ContinuousOn (fun t => (d t)⁻¹ * q.eval t) (Set.Icc (-1) 1) := (kerV.contOn hr hs h.ne).mul q.continuousOn
  have cB (q : ℝ[X]) : ContinuousOn (fun t => d t * q.eval t) (Set.Icc (-1) 1) := (kerR.contOn hr hs h.ne).mul q.continuousOn
  have lA (a b : ℝ) (p q) : A (C a * p + C b * q) = a * A p + b * A q := by
    simp only [hA]; rw [← mean_lin (cA p) (cA q)]; congr 1; ext t; simp; /-> t : ℝ  ⊢ (d t)⁻¹ * (a * eval t p + b * eval t q) = a * ((d t)⁻¹ * eval t p) + b * ((d t)⁻¹ * eval t q) -/ ring
  have parts (q : ℝ[X]) : -(r * s) * A q + 1 * B (derivative q) = ((s - r) * q.eval 1 - (s + r) * q.eval (-1)) / 2 := by
    rw [← d1, ← d2]; simp only [hA, hB]; rw [← mean_lin (cA _) (cB _)]
    --> ⊢ (mean fun t => -(r * s) * ((d t)⁻¹ * eval t q) + 1 * (d t * eval t (derivative q))) = (d 1 * eval 1 q - d (-1) * eval (-1) q) / 2
    exact mean_ftc (F := fun t => d t * q.eval t) (fun t ht => ((dd ht).fun_mul (q.hasDerivAt t)).congr_deriv (by ring))
      ((continuousOn_const.mul (cA _)).add (continuousOn_const.mul (cB _)))
  have BA (c : ℝ) (q) : B (C c * q) = c * (r ^ 2 + s ^ 2) * A q + -c * 2 * r * s * A (𝕏 * q) := by
    rw [← lA]; simp only [hA, hB]; congr 1; ext t; nth_rw 1 [de t]; simp; /-> t : ℝ  ⊢ (d t)⁻¹ * (r ^ 2 + s ^ 2 - 2 * r * s * t) * (c * eval t q) = (d t)⁻¹ * (c * (r ^ 2 + s ^ 2) * eval t q + -(c * 2 * r * s * (t * eval t q))) -/ ring
  have XA (l : ℕ) : A (𝕏 * P (l + 1)) = (l + 2) / (2 * l + 3) * A (P (l + 2)) + (l + 1) / (2 * l + 3) * A (P l) := by
    rw [← lA]; congr 1; refine Polynomial.funext fun t => ?_
    --> t : ℝ
    --> ⊢ eval t (X * P (l + 1)) = eval t (C ((↑l + 2) / (2 * ↑l + 3)) * P (l + 2) + C ((↑l + 1) / (2 * ↑l + 3)) * P l)
    have := congrArg (eval t) (P_rec l); simp at this ⊢; field_simp; /-> this : (↑l + 2) * eval t (P (l + 2)) = (2 * ↑l + 3) * (t * eval t (P (l + 1))) - (↑l + 1) * eval t (P l)  ⊢ t * eval t (P (l + 1)) * (↑l * 2 + 3) = (↑l + 2) * eval t (P (l + 2)) + (↑l + 1) * eval t (P l) -/ linarith
  have X0 : 𝕏 * P 0 = P 1 := by simp [P]
  have A0 : A (P 0) = 1 / s := by
    have := parts 1; simp [hB, mean] at this; simp only [P]; field_simp; apply mul_left_cancel₀ hr.ne'; /-> this : -(r * s * A 1) = (s - r - (s + r)) / 2  ⊢ r * (A 1 * s) = r * 1 -/ linarith
  have AA (l : ℕ) : A (P l) = 1 / (2 * l + 1) * (r ^ l / s ^ (l + 1)) := by
    induction l using Nat.twoStepInduction with
    --> ⊢ A (P 0) = 1 / (2 * ↑0 + 1) * (r ^ 0 / s ^ (0 + 1))
    | zero => simpa using A0
    | one =>
      --> ⊢ A (P 1) = 1 / (2 * ↑1 + 1) * (r ^ 1 / s ^ (1 + 1))
      have := parts (P 1)
      --> this : -(r * s) * A (P 1) + 1 * B (derivative (P 1)) = ((s - r) * eval 1 (P 1) - (s + r) * eval (-1) (P 1)) / 2
      rw [show derivative (P 1) = C 1 * P 0 by simp [P], BA, X0, A0, P_one, P_neg_one] at this
      --> this : -(r * s) * A (P 1) + 1 * (1 * (r ^ 2 + s ^ 2) * (1 / s) + -1 * 2 * r * s * A (P 1)) = ((s - r) * 1 - (s + r) * (-1) ^ 1) / 2
      field_simp at this ⊢; apply mul_left_cancel₀ hr.ne'; push_cast; /-> this : 2 * (-(r * s ^ 2 * A (P 1)) + (r ^ 2 + s ^ 2 + -(r * s ^ 2 * A (P 1) * 2))) = s * (s - r - -(s + r))  ⊢ r * (A (P 1) * (2 * 1 + 1) * s ^ 2) = r * r -/ linarith
    | more l a b =>
      --> a : A (P l) = 1 / (2 * ↑l + 1) * (r ^ l / s ^ (l + 1))
      --> b : A (P (l + 1)) = 1 / (2 * ↑(l + 1) + 1) * (r ^ (l + 1) / s ^ (l + 1 + 1))
      --> ⊢ A (P (l + 2)) = 1 / (2 * ↑(l + 2) + 1) * (r ^ (l + 2) / s ^ (l + 2 + 1))
      have := parts (C 1 * P (l + 2) + C (-1) * P l)
      --> this : -(r * s) * A (C 1 * P (l + 2) + C (-1) * P l) + 1 * B (derivative (C 1 * P (l + 2) + C (-1) * P l)) = ((s - r) * eval 1 (C 1 * P (l + 2) + C (-1) * P l) - (s + r) * eval (-1) (C 1 * P (l + 2) + C (-1) * P l)) / 2
      rw [show derivative (C 1 * P (l + 2) + C (-1) * P l) = C (2 * l + 3 : ℝ) * P (l + 1) by
        simpa [sub_eq_add_neg, map_ofNat] using P_der2 l, BA, lA, XA, a, b] at this
      --> this : -(r * s) * (1 * A (P (l + 2)) + -1 * (1 / (2 * ↑l + 1) * (r ^ l / s ^ (l + 1)))) + 1 * ((2 * ↑l + 3) * (r ^ 2 + s ^ 2) * (1 / (2 * ↑(l + 1) + 1) * (r ^ (l + 1) / s ^ (l + 1 + 1))) + -(2 * ↑l + 3) * 2 * r * s * ((↑l + 2) / (2 * ↑l + 3) * A (P (l + 2)) + (↑l + 1) / (2 * ↑l + 3) * (1 / (2 * ↑l + 1) * (r ^ l / s ^ (l + 1))))) = …
      simp only [eval_add, eval_mul, eval_C, P_one, P_neg_one, pow_succ] at this ⊢
      --> this : -(r * s) * (1 * A (P (l + 2)) + -1 * (1 / (2 * ↑l + 1) * (r ^ l / (s ^ l * s)))) + 1 * ((2 * ↑l + 3) * (r ^ 0 * r * r + s ^ 0 * s * s) * (1 / (2 * ↑(l + 1) + 1) * (r ^ l * r / (s ^ l * s * s))) + -(2 * ↑l + 3) * 2 * r * s * (… + (↑l + 1) / (2 * ↑l + 3) * (1 / (2 * ↑l + 1) * (r ^ l / (s ^ l * s))))) = ((s - r) * (1 * 1 + -1 * 1) - (s + r) * (1 * ((-1) ^ l * -1 * -1) + -1 * (-1) ^ l)) / 2
      --> ⊢ A (P (l + 2)) = 1 / (2 * ↑(l + 2) + 1) * (r ^ l * r * r / (s ^ l * s * s * s))
      push_cast at this ⊢
      --> this : … + 1 * (… * (1 / (2 * (↑l + 1) + 1) * (r ^ l * r / (s ^ l * s * s))) + …) = …
      --> ⊢ A (P (l + 2)) = 1 / (2 * (↑l + 2) + 1) * (r ^ l * r * r / (s ^ l * s * s * s))
      have e : r * s * (2 * l + 5) ≠ 0 := by positivity
      apply mul_left_cancel₀ e
      --> ⊢ r * s * (2 * ↑l + 5) * A (P (l + 2)) = r * s * (2 * ↑l + 5) * (1 / (2 * (↑l + 2) + 1) * …)
      linear_combination (norm := (field_simp; ring)) -this
  refine ⟨AA l, ?_⟩
  --> ⊢ mp (fun r => r) l r s = (1 / ((2 * ↑l + 1) * (2 * ↑l + 3)) * r ^ 2 + -1 / ((2 * ↑l + 1) * (2 * ↑l - 1)) * s ^ 2) * (r ^ l / s ^ (l + 1))
  have := BA 1 (P l)
  --> this : B (C 1 * P l) = 1 * (r ^ 2 + s ^ 2) * A (P l) + -1 * 2 * r * s * A (X * P l)
  rw [C_1, one_mul] at this
  --> this : B (P l) = 1 * (r ^ 2 + s ^ 2) * A (P l) + -1 * 2 * r * s * A (X * P l)
  refine this.trans ?_
  --> ⊢ 1 * (r ^ 2 + s ^ 2) * A (P l) + -1 * 2 * r * s * A (X * P l) = …
  cases l with
  --> this : B (P 0) = 1 * (r ^ 2 + s ^ 2) * A (P 0) + -1 * 2 * r * s * A (X * P 0)
  --> ⊢ 1 * (r ^ 2 + s ^ 2) * A (P 0) + -1 * 2 * r * s * A (X * P 0) = (1 / ((2 * ↑0 + 1) * (2 * ↑0 + 3)) * r ^ 2 + -1 / ((2 * ↑0 + 1) * (2 * ↑0 - 1)) * s ^ 2) * (r ^ 0 / s ^ (0 + 1))
  | zero => rw [X0, AA, AA]; norm_num; field_simp; /-> ⊢ (r ^ 2 + s ^ 2) * 3 + -(r ^ 2 * 2) = r ^ 2 + s ^ 2 * 3 -/ ring
  --> this : B (P (l + 1)) = 1 * (r ^ 2 + s ^ 2) * A (P (l + 1)) + -1 * 2 * r * s * A (X * P (l + 1))
  --> ⊢ 1 * (r ^ 2 + s ^ 2) * A (P (l + 1)) + -1 * 2 * r * s * A (X * P (l + 1)) = (1 / ((2 * ↑(l + 1) + 1) * (2 * ↑(l + 1) + 3)) * r ^ 2 + -1 / ((2 * ↑(l + 1) + 1) * (2 * ↑(l + 1) - 1)) * s ^ 2) * (r ^ (l + 1) / s ^ (l + 1 + 1))
  | succ l => rw [XA, AA, AA, AA]; push_cast; rw [show 2 * (l + 1 : ℝ) - 1 = 2 * l + 1 by ring]; field_simp; ring

lemma int_pieces {f g : ℝ → ℝ} (hf : Continuous f) (hg : Continuous g) {s : ℝ} (h0 : 0 ≤ s) (h1 : s ≤ 1) :
    ∫ r in (0 : ℝ)..1, (if r < s then f r else g r) = (∫ r in (0 : ℝ)..s, f r) + ∫ r in s..1, g r := by
  have a : ∀ r ∈ Set.Ioo 0 s, f r = if r < s then f r else g r := fun r h => (if_pos h.2).symm
  have b : ∀ r ∈ Set.Ioo s 1, g r = if r < s then f r else g r := fun r h => (if_neg h.1.not_gt).symm
  rw [int_congr h0 a, int_congr h1 b, intervalIntegral.integral_add_adjacent_intervals]
  --> ⊢ IntervalIntegrable (fun r => if r < s then f r else g r) volume 0 s
  · exact (intervalIntegrable_iff_integrableOn_Ioo_of_le h0).2 ((hf.integrableOn_Icc.mono_set Set.Ioo_subset_Icc_self).congr_fun a measurableSet_Ioo)
  --> ⊢ IntervalIntegrable (fun r => if r < s then f r else g r) volume s 1
  · exact (intervalIntegrable_iff_integrableOn_Ioo_of_le h1).2 ((hg.integrableOn_Icc.mono_set Set.Ioo_subset_Icc_self).congr_fun b measurableSet_Ioo)

lemma int_two (a b x y : ℝ) (p q : ℕ) : ∫ r in x..y, a * r ^ p + b * r ^ q =
    a * ((y ^ (p + 1) - x ^ (p + 1)) / (p + 1)) + b * ((y ^ (q + 1) - x ^ (q + 1)) / (q + 1)) := by
  rw [intervalIntegral.integral_add (Continuous.intervalIntegrable (by fun_prop) _ _) (Continuous.intervalIntegrable (by fun_prop) _ _)]
  --> ⊢ (∫ (x : ℝ) in x..y, a * x ^ p) + ∫ (x : ℝ) in x..y, b * x ^ q = …
  simp

lemma Ker.pot_mono {W} (h : Ker W) (l j u : ℕ) (a b c : ℝ)
    (H : ∀ r s, 0 < r → r < s → mp W l r s = (a + b * r ^ 2 + c * s ^ 2) * (r ^ l / s ^ (l + 1))) {y} (hy : In y) :
    pot R W (orb (· ^ (l + j)) (Y l u)) y = (‖y‖ ^ l * (‖y‖ ^ (j + 2) * ((a + c * ‖y‖ ^ 2) / (2 * l + j + 3) + b * ‖y‖ ^ 2 / (2 * l + j + 5))
      + (a + b * ‖y‖ ^ 2) * (1 - ‖y‖ ^ (j + 2)) / (j + 2) + c * (1 - ‖y‖ ^ (j + 4)) / (j + 4))) * Y l u (dir y) := by
  have h0 := hy.1
  --> h0 : 0 < ‖y‖
  rw [h.pot_orb (by fun_prop) l u hy (fun r => if r < ‖y‖ then (a + c * ‖y‖ ^ 2) / ‖y‖ ^ (l + 1) * r ^ (2 * l + j + 2) + b / ‖y‖ ^ (l + 1) * r ^ (2 * l + j + 4)
    else (a + b * ‖y‖ ^ 2) * ‖y‖ ^ l * r ^ (j + 1) + c * ‖y‖ ^ l * r ^ (j + 3)), int_pieces (by fun_prop) (by fun_prop) h0.le hy.2.le, int_two, int_two]
  --> ⊢ ((a + c * ‖y‖ ^ 2) / ‖y‖ ^ (l + 1) * ((‖y‖ ^ (2 * l + j + 2 + 1) - 0 ^ (2 * l + j + 2 + 1)) / (↑(2 * l + j + 2) + 1)) + b / ‖y‖ ^ (l + 1) * ((‖y‖ ^ (2 * l + j + 4 + 1) - 0 ^ (2 * l + j + 4 + 1)) / (↑(2 * l + j + 4) + 1)) + ((a + b * ‖y‖ ^ 2) * ‖y‖ ^ l * ((1 ^ (j + 1 + 1) - ‖y‖ ^ (j + 1 + 1)) / (↑(j + 1) + 1)) + c * ‖y‖ ^ l * ((1 ^ (j + 3 + 1) - ‖y‖ ^ (j + 3 + 1)) / (↑(j + 3) + 1)))) * Y l u (dir y) = …
  · congr 1; simp; field_simp; ring
  --> ⊢ ∀ (r : ℝ), 0 < r → r ≠ ‖y‖ → r ^ 2 * r ^ (l + j) * mp W l r ‖y‖ = if r < ‖y‖ then (a + c * ‖y‖ ^ 2) / ‖y‖ ^ (l + 1) * r ^ (2 * l + j + 2) + b / ‖y‖ ^ (l + 1) * r ^ (2 * l + j + 4) else (a + b * ‖y‖ ^ 2) * ‖y‖ ^ l * r ^ (j + 1) + c * ‖y‖ ^ l * r ^ (j + 3)
  · intro r hr e
    --> r : ℝ;  hr : 0 < r;  e : r ≠ ‖y‖
    split_ifs with k
    --> k : r < ‖y‖  ⊢ r ^ 2 * r ^ (l + j) * mp W l r ‖y‖ = …
    · rw [H _ _ hr k]; /-> ⊢ r ^ 2 * r ^ (l + j) * ((a + b * r ^ 2 + c * ‖y‖ ^ 2) * (r ^ l / ‖y‖ ^ (l + 1))) = … -/ ring
    --> k : ¬r < ‖y‖
    --> ⊢ r ^ 2 * r ^ (l + j) * mp W l r ‖y‖ = (a + b * ‖y‖ ^ 2) * ‖y‖ ^ l * r ^ (j + 1) + c * ‖y‖ ^ l * r ^ (j + 3)
    · rw [mp_comm, H _ _ h0 (lt_of_le_of_ne (not_lt.1 k) e.symm)]; field_simp; /-> ⊢ r ^ 2 * r ^ (l + j) * (a + b * ‖y‖ ^ 2 + r ^ 2 * c) = r ^ (l + 1) * ((a + b * ‖y‖ ^ 2) * r ^ (j + 1) + c * r ^ (j + 3)) -/ ring

/-- `U l i` is the radial potential of the density `r ^ i * Y l`. -/
structure Pot (W : ℝ → ℝ) (U : ℕ → ℕ → ℝ → ℝ) : Prop where
  ker : Ker W
  cont : ∀ l i, Continuous (U l i)
  eq : ∀ R l j u y, In y → pot R W (orb (· ^ (l + j)) (Y l u)) y = U l (l + j) ‖y‖ * Y l u (dir y)

def UV (l i : ℕ) (s : ℝ) : ℝ := 1 / ((2 * l + 1) * (i + 2 - l : ℕ)) * s ^ l + -1 / ((i + l + 3) * (i + 2 - l : ℕ)) * s ^ (i + 2)
def UR (l i : ℕ) (s : ℝ) : ℝ := 1 / ((2 * l + 1) * (2 * l + 3) * (i + 2 - l : ℕ)) * s ^ (l + 2) + -1 / ((2 * l + 1) * (2 * l - 1) * (i + 4 - l : ℕ)) * s ^ l
  + -2 / ((i + l + 3) * (i + l + 5) * (i + 2 - l : ℕ) * (i + 4 - l : ℕ)) * s ^ (i + 4)

lemma potV : Pot (·⁻¹) UV := ⟨kerV, fun l i => by unfold UV; fun_prop, fun R l j u y hy => by
  --> ⊢ pot R (fun x => x⁻¹) (orb (fun x => x ^ (l + j)) (Y l u)) y = UV l (l + j) ‖y‖ * Y l u (dir y)
  rw [kerV.pot_mono l j u (1 / (2 * l + 1)) 0 0 (fun r s a b => by rw [(mp_VR a b l).1]; ring) hy, UV, show l + j + 2 - l = j + 2 by omega]
  --> ⊢ ‖y‖ ^ l * (‖y‖ ^ (j + 2) * ((1 / (2 * ↑l + 1) + 0 * ‖y‖ ^ 2) / (2 * ↑l + ↑j + 3) + 0 * ‖y‖ ^ 2 / (2 * ↑l + ↑j + 5)) + (1 / (2 * ↑l + 1) + 0 * ‖y‖ ^ 2) * (1 - ‖y‖ ^ (j + 2)) / (↑j + 2) + 0 * (1 - ‖y‖ ^ (j + 4)) / (↑j + 4)) * Y l u (dir y) = (1 / ((2 * ↑l + 1) * ↑(j + 2)) * ‖y‖ ^ l + -1 / ((↑(l + j) + ↑l + 3) * ↑(j + 2)) * ‖y‖ ^ (l + j + 2)) * Y l u (dir y)
  congr 1; push_cast; field_simp; ring⟩
lemma potR : Pot (fun r => r) UR := ⟨kerR, fun l i => by unfold UR; fun_prop, fun R l j u y hy => by
  --> ⊢ pot R (fun r => r) (orb (fun x => x ^ (l + j)) (Y l u)) y = UR l (l + j) ‖y‖ * Y l u (dir y)
  rw [kerR.pot_mono l j u 0 (1 / ((2 * l + 1) * (2 * l + 3))) (-1 / ((2 * l + 1) * (2 * l - 1))) (fun r s a b => by rw [(mp_VR a b l).2]; ring) hy, UR,
    show l + j + 2 - l = j + 2 by omega, show l + j + 4 - l = j + 4 by omega]
  have : (2 * l - 1 : ℝ) ≠ 0 := sub_ne_zero.2 (by norm_cast; /-> ⊢ ¬2 * l = 1 -/ omega)
  congr 1; push_cast; field_simp; ring⟩

/-- The polynomial with coefficients `c`. -/
def pf (n : ℕ) (c : ℕ → ℝ) (r : ℝ) : ℝ := ∑ i ∈ range n, c i * r ^ i
@[fun_prop] lemma pf_cont (n c) : Continuous (pf n c) := by unfold pf; fun_prop

lemma Pot.poly {W U} (h : Pot W U) {n c l} (hc : ∀ i < l, c i = 0) (u) {y} (hy : In y) :
    pot R W (orb (pf n c) (Y l u)) y = orb (fun s => ∑ i ∈ range n, c i * U l i s) (Y l u) y := by
  have : orb (pf n c) (Y l u) = fun x => ∑ i ∈ range n, c i * orb (· ^ i) (Y l u) x := by
    ext x; /-> x : Space  ⊢ orb (pf n c) (Y l u) x = ∑ i ∈ range n, c i * orb (fun x => x ^ i) (Y l u) x -/ by_cases e : In x <;> simp [orb, e, pf, sum_mul, mul_assoc]
  rw [this, h.ker.sum _ _ (by bdd), orb, if_pos hy, sum_mul]
  --> ⊢ ∑ i ∈ range n, c i * pot R W (orb (fun x => x ^ i) (Y l u)) y = ∑ i ∈ range n, c i * U l i ‖y‖ * Y l u (dir y)
  refine sum_congr rfl fun i _ => ?_
  --> i : ℕ;  x✝ : i ∈ range n
  --> ⊢ c i * pot R W (orb (fun x => x ^ i) (Y l u)) y = c i * U l i ‖y‖ * Y l u (dir y)
  rcases lt_or_ge i l with e | e
  --> e : i < l
  · simp [hc i e]
  --> e : l ≤ i
  · obtain ⟨j, rfl⟩ := Nat.exists_eq_add_of_le e; /-> j : ℕ;  x✝ : l + j ∈ range n;  e : l ≤ l + j  ⊢ c (l + j) * pot R W (orb (fun x => x ^ (l + j)) (Y l u)) y = c (l + j) * U l (l + j) ‖y‖ * Y l u (dir y) -/ rw [h.eq _ _ _ _ _ hy, mul_assoc]

/-- The angular factor of multipole `k` in a two-particle integral. -/
def Ak (k a u b v c u' d v' : ℕ) : ℝ := ∑ M ∈ range (2 * k + 1), Ga a u c u' k M * Ga b v d v' k M

/-- The integral of `W(|x - y|) f(x, y)`. -/
def I2 (R : ℝ) (W : ℝ → ℝ) (f : Space → Space → ℝ) : ℝ := ∫ p, W ‖p.1 - p.2‖ * f p.1 p.2 ∂(mu R).prod (mu R)

lemma I2_swap (W f) : I2 R W f = I2 R W fun x y => f y x := by
  rw [I2, ← integral_prod_swap]; simp only [I2, Prod.swap]; congr 1; ext p; /-> p : Space × Space  ⊢ W ‖p.2 - p.1‖ * f p.2 p.1 = W ‖p.1 - p.2‖ * f p.2 p.1 -/ rw [norm_sub_rev]

lemma Ker.iter {W} (h : Ker W) {f : Space → Space → ℝ} (hf : Bdd fun p : Space × Space => f p.1 p.2) :
    I2 R W f = ∫ y, pot R W (f · y) y ∂mu R := integral_prod_symm _ (h.int2 hf)

lemma Ker.prod {W} (h : Ker W) {f g : Space → ℝ} (hf : Bdd f) (hg : Bdd g) :
    I2 R W (fun x y => f x * g y) = ∫ y, g y * pot R W f y ∂mu R := by
  rw [h.iter (by bdd)]; /-> ⊢ ∫ (y : Space), pot R W (fun x => f x * g y) y ∂mu R = ∫ (y : Space), g y * pot R W f y ∂mu R -/ simp only [pot, ← mul_assoc, integral_mul_const, mul_comm (g _)]

lemma Pot.four {W U} (h : Pot W U) {n ρ a c K} (hρ : ∀ i < a + c, ρ i = 0) (hK : a + c < K) {τ} (hτ : Continuous τ) (u u' b v d v') :
    I2 R W (fun x y => orb (pf n ρ) (fun w => Y a u w * Y c u' w) x * orb τ (fun w => Y b v w * Y d v' w) y) =
      ∑ k ∈ range K, Ak k a u b v c u' d v' * rint fun s => τ s * ∑ i ∈ range n, ρ i * U k i s := by
  have hU := h.cont
  --> hU : ∀ (l i : ℕ), Continuous (U l i)
  have : orb (pf n ρ) (fun w => Y a u w * Y c u' w) = fun x => ∑ p ∈ (range K).sigma fun k => range (2 * k + 1),
      Ga a u c u' p.1 p.2 * orb (pf n ρ) (Y p.1 p.2) x := by
    ext x; by_cases e : In x
    --> x : Space;  e : In x  ⊢ orb (pf n ρ) (fun w => Y a u w * Y c u' w) x = …
    · simp only [orb, if_pos e, Y_mul hK, sum_sigma, mul_sum, mul_left_comm (pf _ _ _)]
    --> x : Space;  e : ¬In x  ⊢ orb (pf n ρ) (fun w => Y a u w * Y c u' w) x = …
    · simp [orb, e]
  rw [h.ker.prod (by bdd) (by bdd), this]
  --> ⊢ ∫ (y : Space), … * pot R W (fun x => ∑ p ∈ (range K).sigma fun k => range (2 * k + 1), Ga a u c u' p.fst p.snd * orb (pf n ρ) (Y p.fst p.snd) x) y ∂mu R = …
  have (y : Space) (k M : ℕ) : orb τ (fun w => Y b v w * Y d v' w) y * (Ga a u c u' k M * pot R W (orb (pf n ρ) (Y k M)) y) =
      Ga a u c u' k M * orb (fun s => τ s * ∑ i ∈ range n, ρ i * U k i s) (fun w => Y b v w * Y d v' w * Y k M w) y := by
    by_cases e : In y
    swap; /-> e : ¬In y -/ · simp [orb, e]
    --> e : In y
    rcases lt_or_ge (a + c) k with g | g
    --> g : a + c < k
    · simp [Ga_zero g]
    --> g : k ≤ a + c
    · rw [h.poly (fun i hi => hρ i (by omega)) _ e, mul_left_comm, orb_mul]
  simp (disch := bdd) only [h.ker.sum, mul_sum _ _ (orb _ _ _), this]
  --> ⊢ ∫ (y : Space), ∑ x ∈ …, Ga a u c u' x.fst x.snd * orb (fun s => τ s * ∑ i ∈ range n, ρ i * U x.fst i s) (fun w => Y b v w * Y d v' w * Y x.fst x.snd w) y ∂mu R = …
  lin
  --> ⊢ ∑ x ∈ …, Ga a u c u' x.fst x.snd * ∫ (a : Space), orb … … a ∂mu R = …
  simp only [sum_sigma, Ak, sum_mul]
  --> ⊢ ∑ x ∈ range K, ∑ x_1 ∈ range (2 * x + 1), Ga a u c u' x x_1 * ∫ (a : Space), orb (fun s => τ s * ∑ x_2 ∈ range n, ρ x_2 * U x x_2 s) (fun w => Y b v w * Y d v' w * Y x x_1 w) a ∂mu R = ∑ k ∈ range K, ∑ i ∈ range (2 * k + 1), Ga a u c u' k i * Ga b v d v' k i * …
  refine sum_congr rfl fun k _ => sum_congr rfl fun M _ => ?_
  --> k : ℕ;  x✝¹ : k ∈ range K;  M : ℕ;  x✝ : M ∈ range (2 * k + 1)
  --> ⊢ Ga a u c u' k M * ∫ (a : Space), orb (fun s => τ s * ∑ x ∈ range n, ρ x * U k x s) (fun w => Y b v w * Y d v' w * Y k M w) a ∂mu R = Ga a u c u' k M * Ga b v d v' k M * …
  rw [int_orb' (Bdd.int (by bdd)), ← Ga]; /-> ⊢ Ga a u c u' k M * ((rint fun s => τ s * ∑ x ∈ range n, ρ x * U k x s) * Ga b v d v' k M) = … -/ ring

/-! The integrals of `1 / r12 ^ 2`. -/
def lg (t : ℝ) : ℝ := Real.log (1 + t) - Real.log (1 - t)
def Lg (a : ℕ) : ℝ := ∫ t in (0 : ℝ)..1, t ^ a * lg t

lemma lg1 : IntervalIntegrable (fun t => Real.log (1 + t)) volume 0 1 := by
  have := (intervalIntegral.intervalIntegrable_log' (a := 1) (b := 2)).comp_add_left 1; norm_num at this; /-> this : IntervalIntegrable (fun x => Real.log (1 + x)) volume 0 1 -/ exact this
lemma lg2 : IntervalIntegrable (fun t => Real.log (1 - t)) volume 0 1 := by
  simpa using (intervalIntegral.intervalIntegrable_log' (a := 1) (b := 0)).comp_sub_left 1
lemma lg_int (a : ℕ) : IntervalIntegrable (fun t => t ^ a * lg t) volume 0 1 := (lg1.sub lg2).continuousOn_mul (by fun_prop)

lemma Lg_zero : Lg 0 = 2 * Real.log 2 := by
  simp only [Lg, lg, pow_zero, one_mul]
  --> ⊢ ∫ (t : ℝ) in 0..1, Real.log (1 + t) - Real.log (1 - t) = 2 * Real.log 2
  rw [intervalIntegral.integral_sub lg1 lg2]; norm_num; /-> ⊢ 2 * Real.log 2 - 2 + 1 + 1 = 2 * Real.log 2 -/ ring

lemma Lg_rec (a : ℕ) : (a + 2) * Lg (a + 1) = a * Lg (a - 1) + 2 / (a + 1) := by
  have i1 := ((lg_int (a + 1)).const_mul (a + 2 : ℝ)).sub ((lg_int (a - 1)).const_mul (a : ℝ))
  --> i1 : IntervalIntegrable (fun x => (↑a + 2) * (x ^ (a + 1) * lg x) - ↑a * (x ^ (a - 1) * lg x)) volume 0 1
  have := intervalIntegral.integral_eq_sub_of_hasDerivAt_of_le zero_le_one
    (f := fun t => t ^ a * ((1 + t) * ((1 - t) * Real.log (1 - t)) - (1 - t) * ((1 + t) * Real.log (1 + t))) + 2 / (a + 1) * t ^ (a + 1)) ?_ ?_ i1
  --> this : ∫ (y : ℝ) in 0..1, (↑a + 2) * (y ^ (a + 1) * lg y) - ↑a * (y ^ (a - 1) * lg y) = 1 ^ a * ((1 + 1) * ((1 - 1) * Real.log (1 - 1)) - (1 - 1) * ((1 + 1) * Real.log (1 + 1))) + 2 / (↑a + 1) * 1 ^ (a + 1) - (0 ^ a * ((1 + 0) * ((1 - 0) * Real.log (1 - 0)) - (1 - 0) * ((1 + 0) * Real.log (1 + 0))) + 2 / (↑a + 1) * 0 ^ (a + 1))
  · rw [intervalIntegral.integral_sub ((lg_int _).const_mul _) ((lg_int _).const_mul _)] at this
    --> this : (∫ (x : ℝ) in 0..1, (↑a + 2) * (x ^ (a + 1) * lg x)) - ∫ (x : ℝ) in 0..1, ↑a * (x ^ (a - 1) * lg x) = …
    simp at this; simp only [Lg]; /-> this : ((↑a + 2) * ∫ (x : ℝ) in 0..1, x ^ (a + 1) * lg x) - ↑a * ∫ (x : ℝ) in 0..1, x ^ (a - 1) * lg x = 2 / (↑a + 1)  ⊢ (↑a + 2) * ∫ (t : ℝ) in 0..1, t ^ (a + 1) * lg t = (↑a * ∫ (t : ℝ) in 0..1, t ^ (a - 1) * lg t) + 2 / (↑a + 1) -/ linarith
  --> ⊢ ContinuousOn (fun t => t ^ a * ((1 + t) * ((1 - t) * Real.log (1 - t)) - (1 - t) * ((1 + t) * Real.log (1 + t))) + 2 / (↑a + 1) * t ^ (a + 1)) (Set.Icc 0 1)
  · have c1 : Continuous fun t : ℝ => (1 - t) * Real.log (1 - t) := Real.continuous_mul_log.comp (by fun_prop)
    have c2 : Continuous fun t : ℝ => (1 + t) * Real.log (1 + t) := Real.continuous_mul_log.comp (by fun_prop)
    exact (((continuous_pow a).mul ((Continuous.mul (by fun_prop) c1).sub (Continuous.mul (by fun_prop) c2))).add (by fun_prop)).continuousOn
  --> ⊢ ∀ x ∈ Set.Ioo 0 1, HasDerivAt (fun t => t ^ a * ((1 + t) * ((1 - t) * Real.log (1 - t)) - (1 - t) * ((1 + t) * Real.log (1 + t))) + 2 / (↑a + 1) * t ^ (a + 1)) ((↑a + 2) * (x ^ (a + 1) * lg x) - ↑a * (x ^ (a - 1) * lg x)) x
  · rintro t ⟨h0, h1⟩
    --> t : ℝ;  h0 : 0 < t;  h1 : t < 1
    --> ⊢ HasDerivAt … ((↑a + 2) * (t ^ (a + 1) * lg t) - ↑a * (t ^ (a - 1) * lg t)) t
    have p := (hasDerivAt_id' t).const_add 1
    --> p : HasDerivAt (fun x => 1 + x) 1 t
    have m := (hasDerivAt_id' t).const_sub 1
    --> m : HasDerivAt (fun x => 1 - x) (-1) t
    have m0 : 1 - t ≠ 0 := by linarith
    refine (((hasDerivAt_pow a t).fun_mul ((p.fun_mul (m.fun_mul (m.log m0))).fun_sub (m.fun_mul (p.fun_mul (p.log (by positivity)))))).fun_add
      ((hasDerivAt_pow (a + 1) t).const_mul _)).congr_deriv ?_
    --> ⊢ ↑a * t ^ (a - 1) * … + t ^ a * (1 * ((1 - t) * Real.log (1 - t)) + (1 + t) * (-1 * Real.log (1 - t) + (1 - t) * (-1 / (1 - t))) - (-1 * ((1 + t) * Real.log (1 + t)) + (1 - t) * (1 * Real.log (1 + t) + (1 + t) * (1 / (1 + t))))) + 2 / (↑a + 1) * (↑(a + 1) * t ^ (a + 1 - 1)) = (↑a + 2) * (t ^ (a + 1) * lg t) - ↑a * (t ^ (a - 1) * lg t)
    cases a <;> simp [lg] <;> field_simp <;> ring

lemma mp_2 {r s : ℝ} (hr : 0 < r) (h : r < s) : mp (·⁻¹ ^ 2) 0 r s = lg (r / s) / (2 * r * s) := by
  have hs := hr.trans h
  --> hs : 0 < s
  have d : 0 < 1 - r / s := sub_pos.2 ((div_lt_one hs).2 h)
  rw [mp, mean_ftc (F := fun t => -(2 * r * s)⁻¹ * Real.log (r ^ 2 + s ^ 2 - 2 * r * s * t)) (fun t ht => ?_)
    ((ker2.contOn hr hs h.ne).fun_mul (P 0).continuousOn)]
  --> ⊢ (-(2 * r * s)⁻¹ * Real.log (r ^ 2 + s ^ 2 - 2 * r * s * 1) - -(2 * r * s)⁻¹ * Real.log (r ^ 2 + s ^ 2 - 2 * r * s * -1)) / 2 = lg (r / s) / (2 * r * s)
  · rw [show r ^ 2 + s ^ 2 - 2 * r * s * 1 = (s * (1 - r / s)) ^ 2 by field_simp; /-> ⊢ r ^ 2 + s ^ 2 - r * s * 2 = (s - r) ^ 2 -/ ring,
      show r ^ 2 + s ^ 2 - 2 * r * s * -1 = (s * (1 + r / s)) ^ 2 by field_simp; ring, Real.log_pow, Real.log_pow,
      Real.log_mul hs.ne' d.ne', Real.log_mul hs.ne' (by positivity), lg]; push_cast; /-> ⊢ (-(2 * r * s)⁻¹ * (2 * (Real.log s + Real.log (1 - r / s))) - -(2 * r * s)⁻¹ * (2 * (Real.log s + Real.log (1 + r / s)))) / 2 = (Real.log (1 + r / s) - Real.log (1 - r / s)) / (2 * r * s) -/ ring
  --> t : ℝ;  ht : t ≤ 1
  --> ⊢ HasDerivAt (fun t => -(2 * r * s)⁻¹ * Real.log (r ^ 2 + s ^ 2 - 2 * r * s * t)) ((√(r ^ 2 + s ^ 2 - 2 * r * s * t))⁻¹ ^ 2 * Polynomial.eval t (P 0)) t
  · have p := rad_pos hr hs h.ne ht
    --> p : 0 < r ^ 2 + s ^ 2 - 2 * r * s * t
    refine (((((hasDerivAt_id' t).const_mul (2 * r * s)).const_sub (r ^ 2 + s ^ 2)).log p.ne').const_mul _).congr_deriv ?_
    --> ⊢ -(2 * r * s)⁻¹ * (-(2 * r * s * 1) / (r ^ 2 + s ^ 2 - 2 * r * s * t)) = … * Polynomial.eval t (P 0)
    simp only [inv_pow, Real.sq_sqrt p.le, P, Polynomial.eval_one]; /-> ⊢ -(2 * r * s)⁻¹ * (-(2 * r * s * 1) / (r ^ 2 + s ^ 2 - 2 * r * s * t)) = (r ^ 2 + s ^ 2 - 2 * r * s * t)⁻¹ * 1 -/ field_simp

def tri (a b : ℕ) (s r : ℝ) : ℝ := if r < s then s ^ (a + b) * ((r / s) ^ a * lg (r / s)) else 0
abbrev u01 : Measure ℝ := volume.restrict (Set.Ioo 0 1)
lemma u01_eq (f : ℝ → ℝ) : ∫ r, f r ∂u01 = ∫ r in (0 : ℝ)..1, f r := by
  rw [intervalIntegral.integral_of_le zero_le_one, integral_Ioc_eq_integral_Ioo]

lemma tri_int (a b : ℕ) : Integrable (fun p : ℝ × ℝ => tri a b p.1 p.2) (u01.prod u01) ∧
    ∫ p, tri a b p.1 p.2 ∂u01.prod u01 = Lg a / (a + b + 2) := by
  have H (s : ℝ) (h : s ∈ Set.Ioo 0 1) : Integrable (tri a b s) u01 ∧ ∫ r, tri a b s r ∂u01 = s ^ (a + b + 1) * Lg a := by
    have e : tri a b s = (Set.Iio s).indicator fun r => s ^ (a + b) * ((r / s) ^ a * lg (r / s)) := by ext r; /-> r : ℝ  ⊢ tri a b s r = (Set.Iio s).indicator (fun r => s ^ (a + b) * ((r / s) ^ a * lg (r / s))) r -/ simp [tri, Set.indicator]
    have e2 : u01.restrict (Set.Iio s) = volume.restrict (Set.Ioc 0 s) := by
      rw [Measure.restrict_restrict measurableSet_Iio, Set.Iio_inter_Ioo, min_eq_left h.2.le, restrict_Ioo_eq_restrict_Ioc]
    rw [e, integrable_indicator_iff measurableSet_Iio, integral_indicator measurableSet_Iio, IntegrableOn, e2]
    --> ⊢ Integrable (fun r => s ^ (a + b) * ((r / s) ^ a * lg (r / s))) (volume.restrict (Set.Ioc 0 s)) ∧ ∫ (x : ℝ) in Set.Ioc 0 s, s ^ (a + b) * ((x / s) ^ a * lg (x / s)) ∂volume = s ^ (a + b + 1) * Lg a
    constructor
    --> ⊢ Integrable (fun r => s ^ (a + b) * ((r / s) ^ a * lg (r / s))) (volume.restrict (Set.Ioc 0 s))
    · have := ((lg_int a).comp_mul_right (c := s⁻¹)).const_mul (s ^ (a + b))
      --> this : IntervalIntegrable (fun x => s ^ (a + b) * ((x * s⁻¹) ^ a * lg (x * s⁻¹))) volume (0 / s⁻¹) (1 / s⁻¹)
      simp only [zero_div, one_div, inv_inv] at this; /-> this : IntervalIntegrable (fun x => s ^ (a + b) * ((x * s⁻¹) ^ a * lg (x * s⁻¹))) volume 0 s -/ exact this.1
    --> ⊢ ∫ (x : ℝ) in Set.Ioc 0 s, s ^ (a + b) * ((x / s) ^ a * lg (x / s)) ∂volume = s ^ (a + b + 1) * Lg a
    · rw [← intervalIntegral.integral_of_le h.1.le, intervalIntegral.integral_const_mul,
        intervalIntegral.integral_comp_div (fun t => t ^ a * lg t) h.1.ne']
      --> ⊢ s ^ (a + b) * s • ∫ (x : ℝ) in 0 / s..s / s, x ^ a * lg x = s ^ (a + b + 1) * Lg a
      simp [h.1.ne', Lg]; /-> ⊢ s ^ (a + b) * (s * ∫ (x : ℝ) in 0..1, x ^ a * lg x) = s ^ (a + b + 1) * ∫ (x : ℝ) in 0..1, x ^ a * lg x -/ ring
  have m : Measurable fun p : ℝ × ℝ => tri a b p.1 p.2 :=
    Measurable.ite (measurableSet_lt measurable_snd measurable_fst) (by unfold lg; fun_prop) measurable_const
  have I : Integrable (fun p : ℝ × ℝ => tri a b p.1 p.2) (u01.prod u01) := by
    refine (integrable_prod_iff m.aestronglyMeasurable).2 ⟨(ae_restrict_mem measurableSet_Ioo).mono fun s h => (H s h).1, ?_⟩
    --> ⊢ Integrable (fun x => ∫ (y : ℝ), ‖tri a b (x, y).1 (x, y).2‖ ∂u01) u01
    refine IntegrableOn.congr_fun (f := fun s => s ^ (a + b + 1) * Lg a) ((Continuous.integrableOn_Icc (by fun_prop)).mono_set Set.Ioo_subset_Icc_self)
      (fun s h => (H s h).2.symm.trans (setIntegral_congr_fun measurableSet_Ioo fun r hr => (Real.norm_of_nonneg ?_).symm)) measurableSet_Ioo
    --> s : ℝ;  h : s ∈ Set.Ioo 0 1;  r : ℝ;  hr : r ∈ Set.Ioo 0 1  ⊢ 0 ≤ tri a b s r
    unfold tri; split_ifs with e
    --> e : r < s  ⊢ 0 ≤ s ^ (a + b) * ((r / s) ^ a * lg (r / s))
    · have p := div_pos hr.1 h.1
      --> p : 0 < r / s
      have : 0 ≤ lg (r / s) := sub_nonneg.2 (Real.log_le_log (sub_pos.2 ((div_lt_one h.1).2 e)) (by linarith))
      have := h.1; /-> this : 0 < s -/ positivity
    --> e : ¬r < s  ⊢ 0 ≤ 0
    · rfl
  refine ⟨I, ?_⟩
  --> ⊢ ∫ (p : ℝ × ℝ), tri a b p.1 p.2 ∂u01.prod u01 = Lg a / (↑a + ↑b + 2)
  rw [integral_prod _ I, setIntegral_congr_fun measurableSet_Ioo fun s h => (H s h).2, u01_eq]
  --> ⊢ ∫ (r : ℝ) in 0..1, r ^ (a + b + 1) * Lg a = Lg a / (↑a + ↑b + 2)
  simp; /-> ⊢ (↑a + ↑b + 1 + 1)⁻¹ * Lg a = Lg a / (↑a + ↑b + 2) -/ ring

lemma inv_sq_int (n m : ℕ) (c d : ℕ → ℝ) {A} (hA : Continuous A) :
    I2 R (·⁻¹ ^ 2) (fun x y => orb (fun r => r * pf n c r) (Y 0 0) x * orb (pf m d) A y) =
      (∑ j ∈ range m, d j * ∑ i ∈ range n, c i * (Lg (i + 2) + Lg (j + 1)) / (2 * (i + j + 5))) * ∫ w, A w ∂σ := by
  set K : ℝ × ℝ → ℝ := fun p => ∑ q ∈ range m ×ˢ range n, d q.1 * c q.2 / 2 * (tri (q.2 + 2) (q.1 + 1) p.1 p.2 + tri (q.1 + 1) (q.2 + 2) p.2 p.1) with hK
  have i0 (a b) : Integrable (fun p : ℝ × ℝ => tri a b p.2 p.1) (u01.prod u01) := (tri_int a b).1.swap
  have i1 (q : ℕ × ℕ) := ((tri_int (q.2 + 2) (q.1 + 1)).1.fun_add (i0 (q.1 + 1) (q.2 + 2))).const_mul (d q.1 * c q.2 / 2)
  --> i1 : ∀ (q : ℕ × ℕ), Integrable (fun x => d q.1 * c q.2 / 2 * (tri (q.2 + 2) (q.1 + 1) x.1 x.2 + tri (q.1 + 1) (q.2 + 2) x.2 x.1)) (u01.prod u01)
  have e (y : Space) : pot R (·⁻¹ ^ 2) (fun x => orb (fun r => r * pf n c r) (Y 0 0) x * orb (pf m d) A y) y =
      orb (fun s => (∫ r, K (s, r) ∂u01) / s ^ 2) A y := by
    by_cases h : In y
    swap; /-> h : ¬In y -/ · simp [orb, h, pot]
    --> h : In y
    have h0 := h.1
    --> h0 : 0 < ‖y‖
    have := ker2.pot_orb (R := R) (ρ := fun r => r * pf n c r * pf m d ‖y‖) (by fun_prop) 0 0 h (fun r => K (‖y‖, r) / ‖y‖ ^ 2) fun r hr e => by
      --> r : ℝ;  hr : 0 < r;  e : r ≠ ‖y‖
      --> ⊢ r ^ 2 * (r * pf n c r * pf m d ‖y‖) * mp (fun x => x⁻¹ ^ 2) 0 r ‖y‖ = K (‖y‖, r) / ‖y‖ ^ 2
      simp only [hK, pf, sum_product, mul_sum, sum_mul, sum_div]
      --> ⊢ ∑ x ∈ range m, ∑ i ∈ range n, r ^ 2 * (r * (c i * r ^ i) * (d x * ‖y‖ ^ x)) * mp (fun x => x⁻¹ ^ 2) 0 r ‖y‖ = ∑ x ∈ range m, ∑ i ∈ range n, d x * c i / 2 * (tri (i + 2) (x + 1) ‖y‖ r + tri (x + 1) (i + 2) r ‖y‖) / ‖y‖ ^ 2
      refine sum_congr rfl fun j _ => sum_congr rfl fun i _ => ?_
      --> j : ℕ;  x✝¹ : j ∈ range m;  i : ℕ;  x✝ : i ∈ range n
      --> ⊢ r ^ 2 * (r * (c i * r ^ i) * (d j * ‖y‖ ^ j)) * mp (fun x => x⁻¹ ^ 2) 0 r ‖y‖ = d j * c i / 2 * (tri (i + 2) (j + 1) ‖y‖ r + tri (j + 1) (i + 2) r ‖y‖) / ‖y‖ ^ 2
      rcases e.lt_or_gt with e | e
      --> e : r < ‖y‖
      · rw [mp_2 hr e]; simp [tri, e, e.not_gt, div_pow]; field_simp; /-> ⊢ r ^ 2 * c i * r ^ i * d j * ‖y‖ ^ j * ‖y‖ * lg (r / ‖y‖) * ‖y‖ ^ (i + 2) = c i * d j * lg (r / ‖y‖) * ‖y‖ ^ (i + 2 + (j + 1)) * r ^ (i + 2) -/ ring
      --> e : ‖y‖ < r
      · rw [mp_comm, mp_2 h0 e]; simp [tri, e, e.not_gt, div_pow]; field_simp; /-> ⊢ r ^ 2 * c i * r ^ i * d j * ‖y‖ ^ j * ‖y‖ * lg (‖y‖ / r) * r ^ (j + 1) = c i * d j * lg (‖y‖ / r) * r ^ (j + 1 + (i + 2)) * ‖y‖ ^ (j + 1) -/ ring
    --> this : pot R (fun x => x⁻¹ ^ 2) (orb (fun r => r * pf n c r * pf m d ‖y‖) (Y 0 0)) y = (∫ (r : ℝ) in 0..1, K (‖y‖, r) / ‖y‖ ^ 2) * Y 0 0 (dir y)
    rw [intervalIntegral.integral_div, Y00, mul_one, ← u01_eq] at this
    --> this : … = (∫ (r : ℝ), K (‖y‖, r) ∂u01) / ‖y‖ ^ 2
    conv_rhs => rw [orb, if_pos h, ← this, pot, ← integral_mul_const]
    --> ⊢ … = ∫ (a : Space), ‖a - y‖⁻¹ ^ 2 * orb (fun r => r * pf n c r * pf m d ‖y‖) (Y 0 0) a * A (dir y) ∂mu R
    rw [pot]; congr 1; ext x; simp only [orb, if_pos h]; /-> x : Space  ⊢ ‖x - y‖⁻¹ ^ 2 * ((if In x then ‖x‖ * pf n c ‖x‖ * Y 0 0 (dir x) else 0) * (pf m d ‖y‖ * A (dir y))) = (‖x - y‖⁻¹ ^ 2 * if In x then ‖x‖ * pf n c ‖x‖ * pf m d ‖y‖ * Y 0 0 (dir x) else 0) * A (dir y) -/ split_ifs <;> ring
  have i2 := (ker2.int2 (R := R) (f := fun p => orb (fun r => r * pf n c r) (Y 0 0) p.1 * orb (pf m d) A p.2) (by bdd)).integral_prod_right
  --> i2 : Integrable (fun y => ∫ (x : Space), ‖(x, y).1 - (x, y).2‖⁻¹ ^ 2 * (orb (fun r => r * pf n c r) (Y 0 0) (x, y).1 * orb (pf m d) A (x, y).2) ∂mu R) (mu R)
  rw [ker2.iter (by bdd)]
  --> ⊢ ∫ (y : Space), pot R (fun x => x⁻¹ ^ 2) (fun x => …) y ∂mu R = …
  simp only [e]
  --> ⊢ ∫ (y : Space), orb (fun s => (∫ (r : ℝ), K (s, r) ∂u01) / s ^ 2) A y ∂mu R = …
  rw [int_orb' (i2.congr (.of_forall e)), rint, int_congr zero_le_one fun s hs => mul_div_cancel₀ _ (pow_pos hs.1 2).ne', ← u01_eq,
    ← integral_prod K (integrable_finsetSum _ fun q _ => i1 q), integral_finsetSum _ fun q _ => i1 q, sum_product]
  --> ⊢ (∑ x ∈ range m, ∑ y ∈ range n, ∫ (a : ℝ × ℝ), d (x, y).1 * c (x, y).2 / 2 * (tri ((x, y).2 + 2) ((x, y).1 + 1) a.1 a.2 + tri ((x, y).1 + 1) ((x, y).2 + 2) a.2 a.1) ∂u01.prod u01) * ∫ (w : ↑Sph), A w ∂σ = …
  congr 1
  --> ⊢ ∑ x ∈ range m, … = ∑ j ∈ range m, …
  refine sum_congr rfl fun j _ => ?_
  --> j : ℕ;  x✝ : j ∈ range m
  --> ⊢ ∑ y ∈ range n, ∫ (a : ℝ × ℝ), d (j, y).1 * c (j, y).2 / 2 * (tri ((j, y).2 + 2) ((j, y).1 + 1) a.1 a.2 + tri ((j, y).1 + 1) ((j, y).2 + 2) a.2 a.1) ∂u01.prod u01 = …
  rw [mul_sum]; refine sum_congr rfl fun i _ => ?_
  --> i : ℕ;  x✝ : i ∈ range n
  --> ⊢ ∫ (a : ℝ × ℝ), d (j, i).1 * c (j, i).2 / 2 * (tri ((j, i).2 + 2) ((j, i).1 + 1) a.1 a.2 + tri ((j, i).1 + 1) ((j, i).2 + 2) a.2 a.1) ∂u01.prod u01 = d j * (c i * (Lg (i + 2) + Lg (j + 1)) / (2 * (↑i + ↑j + 5)))
  have := (integral_prod_swap _).trans (tri_int (j + 1) (i + 2)).2
  --> this : ∫ (z : ℝ × ℝ), tri (j + 1) (i + 2) z.swap.1 z.swap.2 ∂u01.prod u01 = Lg (j + 1) / (↑(j + 1) + ↑(i + 2) + 2)
  simp only [Prod.swap] at this
  --> this : ∫ (z : ℝ × ℝ), tri (j + 1) (i + 2) z.2 z.1 ∂u01.prod u01 = Lg (j + 1) / (↑(j + 1) + ↑(i + 2) + 2)
  rw [integral_const_mul, integral_add (tri_int _ _).1 (i0 _ _), (tri_int _ _).2, this]
  --> ⊢ d (j, i).1 * c (j, i).2 / 2 * (Lg ((j, i).2 + 2) / (↑((j, i).2 + 2) + ↑((j, i).1 + 1) + 2) + Lg (j + 1) / (↑(j + 1) + ↑(i + 2) + 2)) = …
  push_cast; field_simp; /-> ⊢ d j * c i * (Lg (i + 2) * (↑j + 1 + (↑i + 2) + 2) + (↑i + 2 + (↑j + 1) + 2) * Lg (j + 1)) * (↑i + ↑j + 5) = d j * c i * (↑i + 2 + (↑j + 1) + 2) * (↑j + 1 + (↑i + 2) + 2) * (Lg (i + 2) + Lg (j + 1)) -/ ring

end HP
end

/-! # A lower bound on the one-particle energy in the continuum -/
noncomputable section
namespace HP
open Finset

/-- A quadratic form. -/
def qf {ι} (s : Finset ι) (K : ι → ι → ℝ) (x : ι → ℝ) : ℝ := ∑ i ∈ s, ∑ j ∈ s, x i * K i j * x j

class CInt {α} [MeasurableSpace α] [TopologicalSpace α] (μ : Measure α) : Prop where
  int : ∀ {f : α → ℝ}, Continuous f → Integrable f μ
instance : CInt σ := ⟨sint⟩
instance : CInt u01 := ⟨fun h => h.integrableOn_Icc.mono_set Set.Ioo_subset_Icc_self⟩

section
variable {α : Type*} [MeasurableSpace α] [TopologicalSpace α] {μ : Measure α} [CInt μ] {f g : α → ℝ}
lemma cadd (hf : Continuous f) (hg : Continuous g) : ∫ x, f x + g x ∂μ = ∫ x, f x ∂μ + ∫ x, g x ∂μ := integral_add (CInt.int hf) (CInt.int hg)
lemma csub (hf : Continuous f) (hg : Continuous g) : ∫ x, f x - g x ∂μ = ∫ x, f x ∂μ - ∫ x, g x ∂μ := integral_sub (CInt.int hf) (CInt.int hg)
lemma csum {ι} (s : Finset ι) {f : ι → α → ℝ} (h : ∀ i, Continuous (f i)) : ∫ x, ∑ i ∈ s, f i x ∂μ = ∑ i ∈ s, ∫ x, f i x ∂μ :=
  integral_finsetSum _ fun i _ => CInt.int (h i)
macro "clin" loc:(Lean.Parser.Tactic.location)? : tactic =>
  `(tactic| simp (disch := bdd) only [cadd, csub, csum, integral_const_mul] $[$loc]?)

lemma trial {ι} (s : Finset ι) (c : ι → ℝ) {w u : α → ℝ} {e : ι → α → ℝ} (hw : Continuous w) (hu : Continuous u)
    (he : ∀ i, Continuous (e i)) (h : ∀ᵐ x ∂μ, 0 ≤ w x) :
    2 * ∑ i ∈ s, c i * ∫ x, w x * (u x * e i x) ∂μ - ∑ i ∈ s, ∑ j ∈ s, c i * c j * ∫ x, w x * (e i x * e j x) ∂μ ≤ ∫ x, w x * u x ^ 2 ∂μ := by
  have : 0 ≤ ∫ x, w x * u x ^ 2 - (2 * ∑ i ∈ s, c i * (w x * (u x * e i x)) - ∑ i ∈ s, ∑ j ∈ s, c i * c j * (w x * (e i x * e j x))) ∂μ := by
    refine integral_nonneg_of_ae (h.mono fun x h => (mul_nonneg h (sq_nonneg (u x - ∑ i ∈ s, c i * e i x))).trans_eq ?_)
    --> x : α;  h : 0 ≤ w x  ⊢ w x * (u x - ∑ i ∈ s, c i * e i x) ^ 2 = (fun x => …) x
    have a : ∑ i ∈ s, c i * (w x * (u x * e i x)) = w x * u x * ∑ i ∈ s, c i * e i x := by rw [mul_sum]; congr! 1; /-> x✝ : ι;  a✝ : x✝ ∈ s  ⊢ c x✝ * (w x * (u x * e x✝ x)) = w x * u x * (c x✝ * e x✝ x) -/ ring
    have b : ∑ i ∈ s, ∑ j ∈ s, c i * c j * (w x * (e i x * e j x)) = w x * ((∑ i ∈ s, c i * e i x) * ∑ i ∈ s, c i * e i x) := by
      rw [sum_mul_sum]; simp only [mul_sum]; congr! 2; /-> x✝¹ : ι;  a✝¹ : x✝¹ ∈ s;  x✝ : ι;  a✝ : x✝ ∈ s  ⊢ c x✝¹ * c x✝ * (w x * (e x✝¹ x * e x✝ x)) = w x * (c x✝¹ * e x✝¹ x * (c x✝ * e x✝ x)) -/ ring
    simp only [a, b]; /-> ⊢ … = w x * u x ^ 2 - (2 * (w x * u x * ∑ i ∈ s, c i * e i x) - w x * ((∑ i ∈ s, c i * e i x) * ∑ i ∈ s, c i * e i x)) -/ ring
  clin at this; /-> this : 0 ≤ ∫ (x : α), w x * u x ^ 2 ∂μ - (2 * ∑ x ∈ s, c x * ∫ (a : α), w a * (u a * e x a) ∂μ - ∑ x ∈ s, ∑ x_1 ∈ s, c x * c x_1 * ∫ (a : α), w a * (e x a * e x_1 a) ∂μ) -/ linarith
end

lemma ae01 {p : ℝ → Prop} (h : ∀ r, 0 < r → r < 1 → p r) : ∀ᵐ r ∂u01, p r :=
  (ae_restrict_mem measurableSet_Ioo).mono fun r e => h r e.1 e.2
lemma u01_pow (n : ℕ) : ∫ r, r ^ n ∂u01 = 1 / (n + 1) := by rw [u01_eq]; /-> ⊢ ∫ (r : ℝ) in 0..1, r ^ n = 1 / (↑n + 1) -/ simp
lemma u01_ftc {F f : ℝ → ℝ} (h : ∀ r, HasDerivAt F (f r) r) (hf : Continuous f) : ∫ r, f r ∂u01 = F 1 - F 0 := by
  rw [u01_eq, intervalIntegral.integral_eq_sub_of_hasDerivAt (fun r _ => h r) (hf.intervalIntegrable _ _)]

lemma sum_cut {n m : ℕ} (h : n ≤ m) {f : ℕ → ℝ} (H : ∀ i, n ≤ i → f i = 0) : ∑ i ∈ range m, f i = ∑ i ∈ range n, f i :=
  (sum_subset (range_mono h) fun i _ hi => H i (by simpa using hi)).symm

def lam (j : ℕ) : ℝ := j * (j + 2)
lemma lam_mono : StrictMono lam := fun i j h => by unfold lam; /-> ⊢ ↑i * (↑i + 2) < ↑j * (↑j + 2) -/ gcongr

def ec0 (l j : ℕ) : ℕ → ℝ
  | 0 => if l = 0 then 1 else 0
  | i + 1 => if l = i + 1 then 1 else ec0 l j i * (lam i - lam (l + j)) / ((i + 1 - l) * (i + 2 + l))

lemma ec0_lo {l j i} (h : i < l) : ec0 l j i = 0 := by
  induction i with
  --> h : 0 < l  ⊢ ec0 l j 0 = 0
  | zero => simp [ec0, h.ne']
  --> H : i < l → ec0 l j i = 0;  h : i + 1 < l  ⊢ ec0 l j (i + 1) = 0
  | succ i H => simp [ec0, h.ne', H (by omega)]
lemma ec0_self (l j) : ec0 l j l = 1 := by cases l <;> simp [ec0]
lemma ec0_hi {l j i} (h : l + j < i) : ec0 l j i = 0 := by
  induction i, h using Nat.le_induction with
  --> ⊢ ec0 l j (l + j).succ = 0
  | base => rw [ec0, if_neg (by omega)]; /-> ⊢ ec0 l j (l + j) * (lam (l + j) - lam (l + j)) / ((↑(l + j) + 1 - ↑l) * (↑(l + j) + 2 + ↑l)) = 0 -/ simp
  --> h : (l + j).succ ≤ i;  H : ec0 l j i = 0  ⊢ ec0 l j (i + 1) = 0
  | succ i h H => rw [ec0, if_neg (by omega), H]; /-> ⊢ 0 * (lam i - lam (l + j)) / ((↑i + 1 - ↑l) * (↑i + 2 + ↑l)) = 0 -/ simp

def en (l j : ℕ) : ℝ := ∫ r, r * (pf (l + j + 1) (ec0 l j) r * pf (l + j + 1) (ec0 l j) r) ∂u01
def ec (l j i : ℕ) : ℝ := ec0 l j i / √(en l j)
/-- The polynomials `r ^ l * p(r)` that are orthonormal for `r dr`. -/
def E (l j : ℕ) : ℝ → ℝ := pf (l + j + 1) (ec l j)
def E' (l j : ℕ) (r : ℝ) : ℝ := ∑ i ∈ range (l + j + 1), ec l j i * (i * r ^ (i - 1))
@[fun_prop] lemma E_cont (l j) : Continuous (E l j) := pf_cont _ _
@[fun_prop] lemma E'_cont (l j) : Continuous (E' l j) := by unfold E'; /-> ⊢ Continuous fun r => ∑ i ∈ range (l + j + 1), ec l j i * (↑i * r ^ (i - 1)) -/ fun_prop
lemma E_der (l j r) : HasDerivAt (E l j) (E' l j r) r := by
  unfold E pf E'; /-> ⊢ HasDerivAt (fun r => ∑ i ∈ range (l + j + 1), ec l j i * r ^ i) (∑ i ∈ range (l + j + 1), ec l j i * (↑i * r ^ (i - 1))) r -/ exact HasDerivAt.fun_sum fun i _ => (hasDerivAt_pow i r).const_mul _
lemma E_eq {l j n} (h : l + j < n) : E l j = pf n (ec l j) :=
  funext fun r => (sum_cut h fun i hi => by simp [ec, ec0_hi hi]).symm

def rm (l j : ℕ) (u : ℝ → ℝ) : ℝ := ∫ r, r * (u r * E l j r) ∂u01

lemma E_weak (l j : ℕ) {u v : ℝ → ℝ} (h : ∀ r, HasDerivAt u (v r) r) (hv : Continuous v) :
    ∫ r, r ^ 2 * (1 - r) * (v r * E' l j r) ∂u01 = lam (l + j) * rm l j u - ∫ r, l * (l + 1) * (u r * E l j r) ∂u01 := by
  have hu : Continuous u := continuous_iff_continuousAt.2 fun r => (h r).continuousAt
  have T (r : ℝ) (n : ℕ) : ∑ i ∈ range (n + 1), ec l j i * ((i * (i + 1) - l * (l + 1)) * r ^ i + (lam (l + j) - lam i) * r ^ (i + 1)) =
      ec l j n * (lam (l + j) - lam n) * r ^ (n + 1) := by
    induction n with
    --> ⊢ ∑ i ∈ range (0 + 1), … = ec l j 0 * (lam (l + j) - lam 0) * r ^ (0 + 1)
    | zero => by_cases e : l = 0 <;> simp [ec, ec0, e]; /-> e : l = 0  ⊢ (√(en 0 j))⁻¹ * ((lam j - lam 0) * r) = (√(en 0 j))⁻¹ * (lam j - lam 0) * r -/ ring
    | succ n H =>
      --> H : ∑ i ∈ range (n + 1), ec l j i * ((↑i * (↑i + 1) - ↑l * (↑l + 1)) * r ^ i + (lam (l + j) - lam i) * r ^ (i + 1)) = ec l j n * (lam (l + j) - lam n) * r ^ (n + 1)
      --> ⊢ ∑ i ∈ range (n + 1 + 1), … = ec l j (n + 1) * (lam (l + j) - lam (n + 1)) * r ^ (n + 1 + 1)
      rw [sum_range_succ, H]
      --> ⊢ ec l j n * (lam (l + j) - lam n) * r ^ (n + 1) + ec l j (n + 1) * ((↑(n + 1) * (↑(n + 1) + 1) - ↑l * (↑l + 1)) * r ^ (n + 1) + (lam (l + j) - lam (n + 1)) * r ^ (n + 1 + 1)) = …
      by_cases e : l = n + 1
      --> e : l = n + 1
      · subst e; simp [ec, ec0_lo]; /-> H : ∑ i ∈ range (n + 1), ec (n + 1) j i * ((↑i * (↑i + 1) - ↑(n + 1) * (↑(n + 1) + 1)) * r ^ i + (lam (n + 1 + j) - lam i) * r ^ (i + 1)) = ec (n + 1) j n * (lam (n + 1 + j) - lam n) * r ^ (n + 1)  ⊢ ec0 (n + 1) j (n + 1) / √(en (n + 1) j) * ((lam (n + 1 + j) - lam (n + 1)) * r ^ (n + 1 + 1)) = ec0 (n + 1) j (n + 1) / √(en (n + 1) j) * (lam (n + 1 + j) - lam (n + 1)) * r ^ (n + 1 + 1) -/ ring
      --> e : ¬l = n + 1
      · have : (n + 1 - l : ℝ) ≠ 0 := sub_ne_zero.2 (by norm_cast; /-> ⊢ ¬n + 1 = l -/ omega)
        simp only [ec, ec0, if_neg e, div_eq_mul_inv _ √_]; generalize (√_)⁻¹ = c; push_cast; field_simp; /-> c : ℝ  ⊢ ec0 l j n * c * ((lam (l + j) - lam n) * r ^ (n + 1) * (↑n + 1 - ↑l) * (↑n + 2 + ↑l) + (lam n - lam (l + j)) * (r ^ (n + 1) * ((↑n + 1) * (↑n + 1 + 1) - ↑l * (↑l + 1)) + …)) = ec0 l j n * c * (lam n - lam (l + j)) * (lam (l + j) - lam (n + 1)) * r ^ (n + 1 + 1) -/ ring
  have D (r : ℝ) : HasDerivAt (fun r => r ^ 2 * (1 - r) * E' l j r) ((l * (l + 1) - lam (l + j) * r) * E l j r) r := by
    have e : (fun r => r ^ 2 * (1 - r) * E' l j r) = fun r => ∑ i ∈ range (l + j + 1), ec l j i * i * (r ^ (i + 1) - r ^ (i + 2)) := by
      ext r; rw [E', mul_sum]; refine sum_congr rfl fun i _ => ?_; cases i <;> simp; /-> x✝ : n✝ + 1 ∈ range (l + j + 1)  ⊢ r ^ 2 * (1 - r) * (ec l j (n✝ + 1) * ((↑n✝ + 1) * r ^ n✝)) = ec l j (n✝ + 1) * (↑n✝ + 1) * (r ^ (n✝ + 1 + 1) - r ^ (n✝ + 1 + 2)) -/ ring
    rw [e]
    --> ⊢ HasDerivAt (fun r => ∑ i ∈ range (l + j + 1), ec l j i * ↑i * (r ^ (i + 1) - r ^ (i + 2))) … r
    refine (HasDerivAt.fun_sum fun i _ => ((hasDerivAt_pow _ r).fun_sub (hasDerivAt_pow _ r)).const_mul _).congr_deriv ?_
    --> ⊢ ∑ i ∈ range (l + j + 1), ec l j i * ↑i * (↑(i + 1) * r ^ (i + 1 - 1) - ↑(i + 2) * r ^ (i + 2 - 1)) = (↑l * (↑l + 1) - lam (l + j) * r) * E l j r
    have := T r (l + j); rw [sub_self, mul_zero, zero_mul] at this
    --> this : ∑ i ∈ range (l + j + 1), ec l j i * ((↑i * (↑i + 1) - ↑l * (↑l + 1)) * r ^ i + (lam (l + j) - lam i) * r ^ (i + 1)) = 0
    rw [← sub_eq_zero, ← this, E, pf, mul_sum, ← sum_sub_distrib]
    --> ⊢ ∑ x ∈ range (l + j + 1), (ec l j x * ↑x * (↑(x + 1) * r ^ (x + 1 - 1) - ↑(x + 2) * r ^ (x + 2 - 1)) - (↑l * (↑l + 1) - lam (l + j) * r) * (ec l j x * r ^ x)) = ∑ i ∈ range (l + j + 1), ec l j i * ((↑i * (↑i + 1) - ↑l * (↑l + 1)) * r ^ i + (lam (l + j) - lam i) * r ^ (i + 1))
    refine sum_congr rfl fun i _ => ?_; simp [lam]; /-> i : ℕ;  x✝ : i ∈ range (l + j + 1)  ⊢ ec l j i * ↑i * ((↑i + 1) * r ^ i - (↑i + 2) * r ^ (i + 1)) - (↑l * (↑l + 1) - (↑l + ↑j) * (↑l + ↑j + 2) * r) * (ec l j i * r ^ i) = ec l j i * (… + ((↑l + ↑j) * (↑l + ↑j + 2) - ↑i * (↑i + 2)) * r ^ (i + 1)) -/ ring
  have := u01_ftc (f := fun r => r ^ 2 * (1 - r) * (v r * E' l j r) + l * (l + 1) * (u r * E l j r) - lam (l + j) * (r * (u r * E l j r)))
    (fun r => ((D r).fun_mul (h r)).congr_deriv (by ring)) (by fun_prop)
  --> this : ∫ (r : ℝ), r ^ 2 * (1 - r) * (v r * E' l j r) + ↑l * (↑l + 1) * (u r * E l j r) - lam (l + j) * (r * (u r * E l j r)) ∂u01 = 1 ^ 2 * (1 - 1) * E' l j 1 * u 1 - 0 ^ 2 * (1 - 0) * E' l j 0 * u 0
  clin at this ⊢; rw [rm]; /-> this : ∫ (x : ℝ), x ^ 2 * (1 - x) * (v x * E' l j x) ∂u01 + ↑l * (↑l + 1) * ∫ (a : ℝ), u a * E l j a ∂u01 - lam (l + j) * ∫ (a : ℝ), a * (u a * E l j a) ∂u01 = …  ⊢ … = lam (l + j) * ∫ (r : ℝ), r * (u r * E l j r) ∂u01 - ↑l * (↑l + 1) * ∫ (a : ℝ), u a * E l j a ∂u01 -/ linarith

open Polynomial in
def pfp (n : ℕ) (c : ℕ → ℝ) : Polynomial ℝ := ∑ i ∈ range n, monomial i (c i)
lemma pfp_coeff (n c i) : (pfp n c).coeff i = if i < n then c i else 0 := by simp [pfp, Polynomial.coeff_monomial]
@[simp] lemma pfp_eval (n c r) : (pfp n c).eval r = pf n c r := by simp [pfp, pf, Polynomial.eval_finset_sum]

lemma en_pos (l j) : 0 < en l j := by
  have : pfp (l + j + 1) (ec0 l j) ≠ 0 := fun e => by simpa [pfp_coeff, ec0_self] using congrArg (·.coeff l) e
  obtain ⟨t, ht, h0⟩ := (Set.Ioo_infinite (zero_lt_one' ℝ)).exists_notMem_finite (Polynomial.finite_setOf_isRoot this)
  --> t : ℝ;  ht : t ∈ Set.Ioo 0 1;  h0 : t ∉ {x | (pfp (l + j + 1) (ec0 l j)).IsRoot x}
  rw [en, u01_eq]
  --> ⊢ 0 < ∫ (r : ℝ) in 0..1, r * (pf (l + j + 1) (ec0 l j) r * pf (l + j + 1) (ec0 l j) r)
  exact intervalIntegral.integral_pos one_pos (by fun_prop) (fun x hx => mul_nonneg hx.1.le (mul_self_nonneg _))
    ⟨t, Set.Ioo_subset_Icc_self ht, mul_pos ht.1 (mul_self_pos.2 (by simpa using h0))⟩

lemma E_orth (l i j) : rm l j (E l i) = if i = j then 1 else 0 := by
  split_ifs with h
  --> h : i = j  ⊢ rm l j (E l i) = 1
  · subst h
    --> ⊢ rm l i (E l i) = 1
    have (r : ℝ) : r * (E l i r * E l i r) = r * (pf (l + i + 1) (ec0 l i) r * pf (l + i + 1) (ec0 l i) r) / √(en l i) ^ 2 := by
      simp only [E, pf, ec, div_mul_eq_mul_div _ √_, ← sum_div]; /-> ⊢ r * ((∑ i_1 ∈ range (l + i + 1), ec0 l i i_1 * r ^ i_1) * ((∑ i_1 ∈ range (l + i + 1), ec0 l i i_1 * r ^ i_1) / √(en l i)) / √(en l i)) = r * ((∑ i_1 ∈ range (l + i + 1), ec0 l i i_1 * r ^ i_1) * ∑ i_1 ∈ range (l + i + 1), ec0 l i i_1 * r ^ i_1) / √(en l i) ^ 2 -/ ring
    simp only [rm, this]; rw [integral_div, Real.sq_sqrt (en_pos l i).le]; /-> ⊢ (∫ (a : ℝ), a * (pf (l + i + 1) (ec0 l i) a * pf (l + i + 1) (ec0 l i) a) ∂u01) / en l i = 1 -/ exact div_self (en_pos l i).ne'
  --> h : ¬i = j  ⊢ rm l j (E l i) = 0
  have a := E_weak l j (E_der l i) (E'_cont l i)
  --> a : ∫ (r : ℝ), r ^ 2 * (1 - r) * (E' l i r * E' l j r) ∂u01 = lam (l + j) * rm l j (E l i) - ∫ (r : ℝ), ↑l * (↑l + 1) * (E l i r * E l j r) ∂u01
  have b := E_weak l i (E_der l j) (E'_cont l j)
  --> b : ∫ (r : ℝ), r ^ 2 * (1 - r) * (E' l j r * E' l i r) ∂u01 = lam (l + i) * rm l i (E l j) - ∫ (r : ℝ), ↑l * (↑l + 1) * (E l j r * E l i r) ∂u01
  simp only [rm, mul_comm (E l j _) (E l i _), mul_comm (E' l j _) (E' l i _)] at a b ⊢
  --> a : … = lam (l + j) * ∫ (r : ℝ), r * (E l i r * E l j r) ∂u01 - …
  --> b : ∫ (r : ℝ), r ^ 2 * (1 - r) * (E' l i r * E' l j r) ∂u01 = lam (l + i) * ∫ (r : ℝ), r * (E l i r * E l j r) ∂u01 - ∫ (r : ℝ), ↑l * (↑l + 1) * (E l i r * E l j r) ∂u01
  --> ⊢ ∫ (r : ℝ), r * (E l i r * E l j r) ∂u01 = 0
  apply mul_left_cancel₀ (sub_ne_zero.2 (lam_mono.injective.ne (show l + i ≠ l + j by omega))); /-> ⊢ (lam (l + i) - lam (l + j)) * ∫ (r : ℝ), r * (E l i r * E l j r) ∂u01 = (lam (l + i) - lam (l + j)) * 0 -/ linarith

lemma radial_bessel (l J : ℕ) {u v : ℝ → ℝ} (h : ∀ r, HasDerivAt u (v r) r) (hv : Continuous v) :
    ∑ j ∈ range J, lam (l + j) * rm l j u ^ 2 ≤ ∫ r, r ^ 2 * (1 - r) * v r ^ 2 ∂u01 + ∫ r, l * (l + 1) * u r ^ 2 ∂u01 := by
  have hu : Continuous u := continuous_iff_continuousAt.2 fun r => (h r).continuousAt
  have a := trial (range J) (rm l · u) (w := fun r => r ^ 2 * (1 - r)) (by fun_prop) hv (E'_cont l) (ae01 fun r _ h => mul_nonneg (sq_nonneg r) (by linarith))
  --> a : 2 * ∑ i ∈ range J, rm l i u * ∫ (x : ℝ), x ^ 2 * (1 - x) * (v x * E' l i x) ∂u01 - ∑ i ∈ range J, ∑ j ∈ range J, rm l i u * rm l j u * ∫ (x : ℝ), x ^ 2 * (1 - x) * (E' l i x * E' l j x) ∂u01 ≤ ∫ (x : ℝ), x ^ 2 * (1 - x) * v x ^ 2 ∂u01
  have b := trial (range J) (rm l · u) (w := fun r => l * (l + 1)) (by fun_prop) hu (E_cont l) (ae01 fun r _ h => by positivity)
  --> b : 2 * ∑ i ∈ range J, rm l i u * ∫ (x : ℝ), ↑l * (↑l + 1) * (u x * E l i x) ∂u01 - ∑ i ∈ range J, ∑ j ∈ range J, rm l i u * rm l j u * ∫ (x : ℝ), ↑l * (↑l + 1) * (E l i x * E l j x) ∂u01 ≤ ∫ (x : ℝ), ↑l * (↑l + 1) * u x ^ 2 ∂u01
  refine le_of_eq_of_le ?_ (add_le_add a b)
  --> ⊢ … = 2 * ∑ i ∈ range J, rm l i u * ∫ (x : ℝ), x ^ 2 * (1 - x) * (v x * E' l i x) ∂u01 - ∑ i ∈ range J, ∑ j ∈ range J, rm l i u * rm l j u * ∫ (x : ℝ), x ^ 2 * (1 - x) * (E' l i x * E' l j x) ∂u01 + (2 * ∑ i ∈ range J, rm l i u * ∫ (x : ℝ), ↑l * (↑l + 1) * (u x * E l i x) ∂u01 - ∑ i ∈ range J, ∑ j ∈ range J, rm l i u * rm l j u * ∫ (x : ℝ), ↑l * (↑l + 1) * (E l i x * E l j x) ∂u01)
  simp only [E_weak l _ h hv, E_weak l _ (E_der l _) (E'_cont l _), E_orth, mul_sum, ← sum_sub_distrib, ← sum_add_distrib]
  refine sum_congr rfl fun j hj => ?_
  --> j : ℕ;  hj : j ∈ range J
  --> ⊢ lam (l + j) * rm l j u ^ 2 = 2 * (rm l j u * (lam (l + j) * rm l j u - ∫ (r : ℝ), ↑l * (↑l + 1) * (u r * E l j r) ∂u01)) - ∑ x ∈ range J, rm l j u * rm l x u * ((lam (l + x) * if j = x then 1 else 0) - ∫ (r : ℝ), ↑l * (↑l + 1) * (E l j r * E l x r) ∂u01) + (2 * (rm l j u * ∫ (r : ℝ), ↑l * (↑l + 1) * (u r * E l j r) ∂u01) - ∑ j_1 ∈ range J, rm l j u * rm l j_1 u * ∫ (x : ℝ), ↑l * (↑l + 1) * (E l j x * E l j_1 x) ∂u01)
  simp only [mul_sub, sum_sub_distrib, mul_ite, mul_zero, sum_ite_eq, hj, if_true]; /-> ⊢ lam (l + j) * rm l j u ^ 2 = 2 * (rm l j u * (lam (l + j) * rm l j u)) - … - (rm l j u * rm l j u * (lam (l + j) * 1) - ∑ x ∈ range J, rm l j u * rm l x u * ∫ (r : ℝ), ↑l * (↑l + 1) * (E l j r * E l x r) ∂u01) + (2 * (rm l j u * ∫ (r : ℝ), ↑l * (↑l + 1) * (u r * E l j r) ∂u01) - …) -/ ring

/-- Polynomials with powers from `a` to below `b`. -/
inductive Pl (a b : ℕ) : (ℝ → ℝ) → Prop
  | zero : Pl a b fun _ => 0
  | mem (i) : a ≤ i → i < b → Pl a b (· ^ i)
  | add {f g} : Pl a b f → Pl a b g → Pl a b fun w => f w + g w
  | smul (c : ℝ) {f} : Pl a b f → Pl a b fun w => c * f w

lemma Pl.of {a b f g} (h : Pl a b f) (e : ∀ w, g w = f w) : Pl a b g := funext e ▸ h
lemma Pl.cont {a b f} (h : Pl a b f) : Continuous f := by induction h <;> fun_prop
lemma Pl.mono {a b c d f} (h : Pl a b f) (e : c ≤ a) (e' : b ≤ d) : Pl c d f := by
  induction h with
  --> ⊢ Pl c d fun x => 0
  | zero => exact .zero
  --> i : ℕ;  a✝¹ : a ≤ i;  a✝ : i < b  ⊢ Pl c d fun x => x ^ i
  | mem i _ _ => exact .mem i (by omega) (by omega)
  --> e : c ≤ a✝²;  e' : b✝ ≤ d;  a✝¹ : Pl a✝² b✝ f✝;  a✝ : Pl a✝² b✝ g✝;  a : Pl c d f✝;  b : Pl c d g✝
  --> ⊢ Pl c d fun w => f✝ w + g✝ w
  | add _ _ a b => exact a.add b
  --> e : c✝ ≤ a✝¹;  c : ℝ;  a✝ : Pl a✝¹ b f✝;  a : Pl c✝ d f✝  ⊢ Pl c✝ d fun w => c * f✝ w
  | smul c _ a => exact a.smul c
lemma Pl.sum {a b n} {f : ℕ → ℝ → ℝ} (h : ∀ i < n, Pl a b (f i)) : Pl a b fun r => ∑ i ∈ range n, f i r := by
  induction n with
  --> h : ∀ i < 0, Pl a b (f i)  ⊢ Pl a b fun r => ∑ i ∈ range 0, f i r
  | zero => exact .zero
  --> H : (∀ i < n, Pl a b (f i)) → Pl a b fun r => ∑ i ∈ range n, f i r;  h : ∀ i < n + 1, Pl a b (f i)
  --> ⊢ Pl a b fun r => ∑ i ∈ range (n + 1), f i r
  | succ n H => simp only [sum_range_succ]; /-> ⊢ Pl a b fun r => ∑ i ∈ range n, f i r + f n r -/ exact (H fun i _ => h i (by omega)).add (h n (by omega))
lemma Pl.pf {a n c} (h : ∀ i < a, c i = 0) : Pl a n (pf n c) := Pl.sum fun i hi =>
  (lt_or_ge i a).elim (fun e => Pl.zero.of (by simp [h i e])) fun e => (Pl.mem i e hi).smul _
lemma Pl.mul {a b c d f g} (hf : Pl a b f) (hg : Pl c d g) : Pl (a + c) (b + d - 1) fun r => f r * g r := by
  induction hf with
  --> ⊢ Pl (a + c) (b + d - 1) fun r => (fun x => 0) r * g r
  | zero => exact Pl.zero.of (by simp)
  | mem i _ _ =>
    --> i : ℕ;  a✝¹ : a ≤ i;  a✝ : i < b  ⊢ Pl (a + c) (b + d - 1) fun r => (fun x => x ^ i) r * g r
    induction hg with
    --> ⊢ Pl (a + c) (b + d - 1) fun r => (fun x => x ^ i) r * (fun x => 0) r
    | zero => exact Pl.zero.of (by simp)
    --> j : ℕ;  a✝¹ : c ≤ j;  a✝ : j < d
    --> ⊢ Pl (a + c) (b + d - 1) fun r => (fun x => x ^ i) r * (fun x => x ^ j) r
    | mem j _ _ => exact (Pl.mem (i + j) (by omega) (by omega)).of fun w => by ring
    --> a✝³ : a✝⁴ ≤ i;  a✝² : i < b✝;  a✝¹ : Pl c d f✝;  a✝ : Pl c d g✝
    --> a : Pl (a✝⁴ + c) (b✝ + d - 1) fun r => (fun x => x ^ i) r * f✝ r
    --> b : Pl (a✝⁴ + c) (b✝ + d - 1) fun r => (fun x => x ^ i) r * g✝ r
    --> ⊢ Pl (a✝⁴ + c) (b✝ + d - 1) fun r => (fun x => x ^ i) r * (fun w => f✝ w + g✝ w) r
    | add _ _ a b => exact (a.add b).of fun w => by ring
    --> a✝² : a✝³ ≤ i;  c : ℝ;  a✝ : Pl c✝ d f✝
    --> a : Pl (a✝³ + c✝) (b + d - 1) fun r => (fun x => x ^ i) r * f✝ r
    --> ⊢ Pl (a✝³ + c✝) (b + d - 1) fun r => (fun x => x ^ i) r * (fun w => c * f✝ w) r
    | smul c _ a => exact (a.smul c).of fun w => by ring
  --> a✝¹ : Pl a✝² b✝ f✝;  a✝ : Pl a✝² b✝ g✝;  a : Pl (a✝² + c) (b✝ + d - 1) fun r => f✝ r * g r
  --> b : Pl (a✝² + c) (b✝ + d - 1) fun r => g✝ r * g r
  --> ⊢ Pl (a✝² + c) (b✝ + d - 1) fun r => (fun w => f✝ w + g✝ w) r * g r
  | add _ _ a b => exact (a.add b).of fun w => by ring
  --> hg : Pl c✝ d g;  c : ℝ;  a✝ : Pl a✝¹ b f✝;  a : Pl (a✝¹ + c✝) (b + d - 1) fun r => f✝ r * g r
  --> ⊢ Pl (a✝¹ + c✝) (b + d - 1) fun r => (fun w => c * f✝ w) r * g r
  | smul c _ a => exact (a.smul c).of fun w => by ring

lemma rm_sum (l j n) (c : ℕ → ℝ) : rm l j (fun r => ∑ i ∈ range n, c i * E l i r) = if j < n then c j else 0 := by
  have := E_orth l; simp only [rm] at this
  --> this : ∀ (i j : ℕ), ∫ (r : ℝ), r * (E l i r * E l j r) ∂u01 = if i = j then 1 else 0
  simp only [rm, sum_mul, mul_sum, mul_assoc, mul_left_comm _ (c _)]; clin; /-> ⊢ ∑ x ∈ range n, c x * ∫ (a : ℝ), a * (E l x a * E l j a) ∂u01 = if j < n then c j else 0 -/ simp [this]

lemma Pl.span {l n f} (h : Pl l n f) : ∃ c : ℕ → ℝ, f = fun r => ∑ i ∈ range (n - l), c i * E l i r := by
  set S := Submodule.span ℝ (E l '' (range (n - l)))
  have top (j : ℕ) : ∀ i ≤ j, ec0 l j (l + i) ≠ 0 := fun i => by
    --> j i : ℕ  ⊢ i ≤ j → ec0 l j (l + i) ≠ 0
    induction i with
    --> ⊢ 0 ≤ j → ec0 l j (l + 0) ≠ 0
    | zero => simp [ec0_self]
    | succ i H =>
      --> H : i ≤ j → ec0 l j (l + i) ≠ 0  ⊢ i + 1 ≤ j → ec0 l j (l + (i + 1)) ≠ 0
      intro h; rw [← add_assoc, ec0, if_neg (by omega)]
      --> h : i + 1 ≤ j
      --> ⊢ ec0 l j (l + i) * (lam (l + i) - lam (l + j)) / ((↑(l + i) + 1 - ↑l) * (↑(l + i) + 2 + ↑l)) ≠ 0
      exact div_ne_zero (mul_ne_zero (H (by omega)) (sub_ne_zero.2 (lam_mono (by omega)).ne))
        (mul_ne_zero (sub_ne_zero.2 (by norm_cast; omega)) (by positivity))
  have M (i : ℕ) : l ≤ i → i < n → (· ^ i) ∈ S := by
    induction i using Nat.strong_induction_on with | _ i H =>
    --> H : ∀ m < i, l ≤ m → m < n → (fun x => x ^ m) ∈ S
    intro a b
    --> a : l ≤ i;  b : i < n
    obtain ⟨j, rfl⟩ := Nat.exists_eq_add_of_le a
    --> j : ℕ;  H : ∀ m < l + j, l ≤ m → m < n → (fun x => x ^ m) ∈ S;  a : l ≤ l + j;  b : l + j < n
    --> ⊢ (fun x => x ^ (l + j)) ∈ S
    have : E l j ∈ S := Submodule.subset_span ⟨j, by simp; omega, rfl⟩
    rwa [show E l j = ∑ i ∈ range (l + j + 1), ec l j i • (· ^ i) by ext; simp [E, HP.pf], sum_range_succ,
      S.add_mem_iff_right (S.sum_mem fun i hi => ?_), S.smul_mem_iff (show ec l j (l + j) ≠ 0 from div_ne_zero (top j j le_rfl) (Real.sqrt_pos.2 (en_pos l j)).ne')] at this
    --> this : ((∑ x ∈ range (l + j), ec l j x • fun x_1 => x_1 ^ x) + ec l j (l + j) • fun x => x ^ (l + j)) ∈ S
    --> hi : i ∈ range (l + j)  ⊢ (ec l j i • fun x => x ^ i) ∈ S
    rw [mem_range] at hi
    --> hi : i < l + j
    rcases lt_or_ge i l with e | e
    --> e : i < l
    · simp [ec, ec0_lo e]
    --> e : l ≤ i
    · exact S.smul_mem _ (H i hi e (by omega))
  have : f ∈ S := by
    induction h with
    --> ⊢ (fun x => 0) ∈ S
    | zero => exact S.zero_mem
    --> i : ℕ;  a : l ≤ i;  b : i < n  ⊢ (fun x => x ^ i) ∈ S
    | mem i a b => exact M i a b
    --> a✝¹ : Pl l n f✝;  a✝ : Pl l n g✝;  a : f✝ ∈ S;  b : g✝ ∈ S  ⊢ (fun w => f✝ w + g✝ w) ∈ S
    | add _ _ a b => exact S.add_mem a b
    --> c : ℝ;  a✝ : Pl l n f✝;  a : f✝ ∈ S  ⊢ (fun w => c * f✝ w) ∈ S
    | smul c _ a => exact S.smul_mem c a
  obtain ⟨c, hc⟩ := (Submodule.mem_span_image_finset_iff_exists_fun' ℝ).1 this
  --> c : ℕ → ℝ;  hc : ∑ i ∈ range (n - l), c i • E l i = f
  exact ⟨c, by rw [← hc]; ext; /-> x✝ : ℝ  ⊢ (∑ i ∈ range (n - l), c i • E l i) x✝ = ∑ i ∈ range (n - l), c i * E l i x✝ -/ simp⟩

lemma Pl.expand {l n f} (h : Pl l n f) (r) : f r = ∑ i ∈ range (n - l), rm l i f * E l i r := by
  obtain ⟨c, rfl⟩ := h.span
  --> c : ℕ → ℝ;  h : Pl l n fun r => ∑ i ∈ range (n - l), c i * E l i r
  --> ⊢ (fun r => ∑ i ∈ range (n - l), c i * E l i r) r = ∑ i ∈ range (n - l), (rm l i fun r => ∑ i ∈ range (n - l), c i * E l i r) * E l i r
  exact sum_congr rfl fun i hi => by rw [rm_sum, if_pos (mem_range.1 hi)]
lemma Pl.orth {l n f j} (h : Pl l n f) (e : n ≤ l + j) : rm l j f = 0 := by
  obtain ⟨c, rfl⟩ := h.span; /-> c : ℕ → ℝ;  h : Pl l n fun r => ∑ i ∈ range (n - l), c i * E l i r  ⊢ (rm l j fun r => ∑ i ∈ range (n - l), c i * E l i r) = 0 -/ rw [rm_sum, if_neg (by omega)]

def mom (l j a : ℕ) : ℝ := ∫ r, r ^ a * E l j r ∂u01

lemma mom_eq {l d a} (h : l ≤ a) (h' : a < d) {u : ℝ → ℝ} (hu : Continuous u) :
    ∫ r, r ^ (a + 1) * u r ∂u01 = ∑ i ∈ range (d - l), mom l i (a + 1) * rm l i u := by
  have (r : ℝ) : r ^ (a + 1) * u r = ∑ i ∈ range (d - l), mom l i (a + 1) * (r * (u r * E l i r)) := by
    rw [pow_succ, (Pl.mem a h h').expand r, sum_mul, sum_mul]
    --> ⊢ ∑ i ∈ range (d - l), (rm l i fun x => x ^ a) * E l i r * r * u r = …
    refine sum_congr rfl fun i _ => ?_
    --> i : ℕ;  x✝ : i ∈ range (d - l)
    --> ⊢ (rm l i fun x => x ^ a) * E l i r * r * u r = mom l i (a + 1) * (r * (u r * E l i r))
    simp only [rm, mom, pow_succ', mul_assoc]; /-> ⊢ (∫ (r : ℝ), r * (r ^ a * E l i r) ∂u01) * (E l i r * (r * u r)) = (∫ (r : ℝ), r * (r ^ a * E l i r) ∂u01) * (r * (u r * E l i r)) -/ ring
  simp only [this]; clin; /-> ⊢ ∑ x ∈ range (d - l), mom l x (a + 1) * ∫ (a : ℝ), a * (u a * E l x a) ∂u01 = … -/ rfl

def extra (n : ℕ) (T B M : ℕ → ℕ → ℝ) (i j : ℕ) : ℝ := ∑ a ∈ range n, T a i * (2 * B a j - ∑ b ∈ range n, M a b * T b j)

lemma extra_eq (n k T B M m) : qf (range k) (extra n T B M) m = 2 * ∑ a ∈ range n, (∑ i ∈ range k, T a i * m i) * ∑ i ∈ range k, B a i * m i -
    ∑ a ∈ range n, ∑ b ∈ range n, (∑ i ∈ range k, T a i * m i) * (∑ i ∈ range k, T b i * m i) * M a b := by
  simp only [qf, extra, mul_sum _ _ (m _), sum_mul _ _ (m _)]
  --> ⊢ ∑ x ∈ range k, ∑ x_1 ∈ range k, ∑ i ∈ range n, m x * (T i x * (2 * B i x_1 - ∑ b ∈ range n, M i b * T b x_1)) * m x_1 = …
  rw [sum_comm_cycle, mul_sum, ← sum_sub_distrib]
  --> ⊢ ∑ z ∈ range n, ∑ x ∈ range k, ∑ y ∈ range k, m x * (T z x * (2 * B z y - ∑ b ∈ range n, M z b * T b y)) * m y = ∑ x ∈ range n, (2 * ((∑ i ∈ range k, T x i * m i) * ∑ i ∈ range k, B x i * m i) - ∑ b ∈ range n, ((∑ i ∈ range k, T x i * m i) * ∑ i ∈ range k, T b i * m i) * M x b)
  refine sum_congr rfl fun a _ => ?_
  --> a : ℕ;  x✝ : a ∈ range n
  --> ⊢ ∑ x ∈ range k, ∑ y ∈ range k, m x * (T a x * (2 * B a y - ∑ b ∈ range n, M a b * T b y)) * m y = 2 * ((∑ i ∈ range k, T a i * m i) * ∑ i ∈ range k, B a i * m i) - ∑ b ∈ range n, ((∑ i ∈ range k, T a i * m i) * ∑ i ∈ range k, T b i * m i) * M a b
  simp only [sum_mul_sum]; simp only [mul_sum, sum_mul]
  --> ⊢ … = ∑ x ∈ range k, ∑ i ∈ range k, 2 * (T a x * m x * (B a i * m i)) - ∑ x ∈ range n, ∑ x_1 ∈ range k, ∑ i ∈ range k, T a x_1 * m x_1 * (T x i * m i) * M a x
  rw [← sum_comm_cycle]; simp only [← sum_sub_distrib]
  --> ⊢ … = ∑ x ∈ range k, ∑ x_1 ∈ range k, (2 * (T a x * m x * (B a x_1 * m x_1)) - ∑ z ∈ range n, T a x * m x * (T z x_1 * m x_1) * M a z)
  refine sum_congr rfl fun i _ => sum_congr rfl fun j _ => ?_
  --> i : ℕ;  x✝¹ : i ∈ range k;  j : ℕ;  x✝ : j ∈ range k
  --> ⊢ m i * (T a i * (2 * B a j - ∑ b ∈ range n, M a b * T b j)) * m j = 2 * (T a i * m i * (B a j * m j)) - ∑ z ∈ range n, T a i * m i * (T z j * m j) * M a z
  simp only [mul_sub, sub_mul, mul_sum, sum_mul]; congr 1; ring; congr! 1; /-> a✝ : x✝ ∈ range n  ⊢ m i * (T a i * (M a x✝ * T x✝ j)) * m j = T a i * m i * (T x✝ j * m j) * M a x✝ -/ ring

def extra1 (d l : ℕ) (T : ℕ → ℕ → ℝ) := extra (d - l - 2) T (fun a i => (l + a + 4) * mom l i (l + a + 3) - (l + a + 3) * mom l i (l + a + 2))
  fun a b => 2 / ((2 * l + a + b + 4) * (2 * l + a + b + 5) * (2 * l + a + b + 6))
def extra2 (d l : ℕ) (T : ℕ → ℕ → ℝ) := extra (d - l - 2) T (fun a i => mom l i (l + a + 2)) fun a b => 1 / (2 * l + a + b + 3)

lemma extra2_le (d l T) {u : ℝ → ℝ} (hu : Continuous u) : qf (range (d - l)) (extra2 d l T) (rm l · u) ≤ ∫ r, r ^ 2 * u r ^ 2 ∂u01 := by
  rw [extra2, extra_eq]
  --> ⊢ 2 * ∑ a ∈ range (d - l - 2), (∑ i ∈ range (d - l), T a i * rm l i u) * ∑ i ∈ range (d - l), mom l i (l + a + 2) * rm l i u - ∑ a ∈ range (d - l - 2), ∑ b ∈ range (d - l - 2), ((∑ i ∈ range (d - l), T a i * rm l i u) * ∑ i ∈ range (d - l), T b i * rm l i u) * (1 / (2 * ↑l + ↑a + ↑b + 3)) ≤ ∫ (r : ℝ), r ^ 2 * u r ^ 2 ∂u01
  convert trial (range (d - l - 2)) (fun a => ∑ i ∈ range (d - l), T a i * rm l i u) (e := fun a r => r ^ (l + a)) (continuous_pow 2) hu (by bdd)
    (ae01 fun r _ _ => sq_nonneg r) using 4 with a ha a _ b _
  --> a : ℕ;  ha : a ∈ range (d - l - 2)  ⊢ … = … * ∫ (x : ℝ), x ^ 2 * (u x * x ^ (l + a)) ∂u01
  · rw [mem_range] at ha; rw [← mom_eq (by omega) (by omega) hu]; congr 2; ext r; /-> ha : a < d - l - 2;  r : ℝ  ⊢ r ^ (l + a + 1 + 1) * u r = r ^ 2 * (u r * r ^ (l + a)) -/ ring
  --> a : ℕ;  a✝¹ : a ∈ range (d - l - 2);  b : ℕ;  a✝ : b ∈ range (d - l - 2)
  --> ⊢ … = ((∑ i ∈ range (d - l), T a i * rm l i u) * ∑ i ∈ range (d - l), T b i * rm l i u) * ∫ (x : ℝ), x ^ 2 * (x ^ (l + a) * x ^ (l + b)) ∂u01
  · simp only [← pow_add, u01_pow]; push_cast; /-> ⊢ … = … * (1 / (2 + (↑l + ↑a + (↑l + ↑b)) + 1)) -/ ring

lemma extra1_le (d l T) {u v : ℝ → ℝ} (h : ∀ r, HasDerivAt u (v r) r) (hv : Continuous v) :
    qf (range (d - l)) (extra1 d l T) (rm l · u) ≤ ∫ r, r ^ 3 * v r ^ 2 ∂u01 := by
  have hu : Continuous u := continuous_iff_continuousAt.2 fun r => (h r).continuousAt
  rw [extra1, extra_eq]
  convert trial (range (d - l - 2)) (fun a => ∑ i ∈ range (d - l), T a i * rm l i u) (e := fun a r => r ^ (l + a) * (1 - r)) (continuous_pow 3) hv (by bdd)
    (ae01 fun r _ _ => by positivity) using 4 with a ha a _ b _
  --> a : ℕ;  ha : a ∈ range (d - l - 2)
  --> ⊢ (∑ i ∈ range (d - l), T a i * rm l i u) * ∑ i ∈ range (d - l), ((↑l + ↑a + 4) * mom l i (l + a + 3) - (↑l + ↑a + 3) * mom l i (l + a + 2)) * rm l i u = (∑ i ∈ range (d - l), T a i * rm l i u) * ∫ (x : ℝ), x ^ 3 * (v x * (x ^ (l + a) * (1 - x))) ∂u01
  · rw [mem_range] at ha
    --> ha : a < d - l - 2
    have := u01_ftc (f := fun r => r ^ 3 * (v r * (r ^ (l + a) * (1 - r))) + (l + a + 3) * (r ^ (l + a + 2) * u r) - (l + a + 4) * (r ^ (l + a + 3) * u r))
      (fun r => (((hasDerivAt_pow (l + a + 3) r).fun_sub (hasDerivAt_pow (l + a + 4) r)).fun_mul (h r)).congr_deriv (by simp; ring)) (by fun_prop)
    --> this : ∫ (r : ℝ), r ^ 3 * (v r * (r ^ (l + a) * (1 - r))) + (↑l + ↑a + 3) * (r ^ (l + a + 2) * u r) - (↑l + ↑a + 4) * (r ^ (l + a + 3) * u r) ∂u01 = (1 ^ (l + a + 3) - 1 ^ (l + a + 4)) * u 1 - (0 ^ (l + a + 3) - 0 ^ (l + a + 4)) * u 0
    clin at this
    --> this : ∫ (x : ℝ), x ^ 3 * (v x * (x ^ (l + a) * (1 - x))) ∂u01 + (↑l + ↑a + 3) * ∫ (a_1 : ℝ), a_1 ^ (l + a + 2) * u a_1 ∂u01 - (↑l + ↑a + 4) * ∫ (a_1 : ℝ), a_1 ^ (l + a + 3) * u a_1 ∂u01 = …
    congr 1
    --> ⊢ ∑ i ∈ range (d - l), ((↑l + ↑a + 4) * mom l i (l + a + 3) - (↑l + ↑a + 3) * mom l i (l + a + 2)) * rm l i u = ∫ (x : ℝ), x ^ 3 * (v x * (x ^ (l + a) * (1 - x))) ∂u01
    simp only [sub_mul, sum_sub_distrib, mul_assoc, ← mul_sum]
    --> ⊢ (↑l + ↑a + 4) * ∑ i ∈ range (d - l), mom l i (l + a + 3) * rm l i u - (↑l + ↑a + 3) * ∑ i ∈ range (d - l), mom l i (l + a + 2) * rm l i u = …
    rw [← mom_eq (by omega) (by omega) hu, ← mom_eq (by omega) (by omega) hu]
    --> ⊢ (↑l + ↑a + 4) * ∫ (r : ℝ), r ^ (l + a + 2 + 1) * u r ∂u01 - (↑l + ↑a + 3) * ∫ (r : ℝ), r ^ (l + a + 1 + 1) * u r ∂u01 = …
    simp at this; /-> this : ∫ (x : ℝ), x ^ 3 * (v x * (x ^ (l + a) * (1 - x))) ∂u01 + (↑l + ↑a + 3) * ∫ (a_1 : ℝ), a_1 ^ (l + a + 2) * u a_1 ∂u01 - (↑l + ↑a + 4) * ∫ (a_1 : ℝ), a_1 ^ (l + a + 3) * u a_1 ∂u01 = 0 -/ linarith
  --> a : ℕ;  a✝¹ : a ∈ range (d - l - 2);  b : ℕ;  a✝ : b ∈ range (d - l - 2)
  --> ⊢ ((∑ i ∈ range (d - l), T a i * rm l i u) * ∑ i ∈ range (d - l), T b i * rm l i u) * (2 / ((2 * ↑l + ↑a + ↑b + 4) * (2 * ↑l + ↑a + ↑b + 5) * (2 * ↑l + ↑a + ↑b + 6))) = ((∑ i ∈ range (d - l), T a i * rm l i u) * ∑ i ∈ range (d - l), T b i * rm l i u) * ∫ (x : ℝ), x ^ 3 * (x ^ (l + a) * (1 - x) * (x ^ (l + b) * (1 - x))) ∂u01
  · have (r : ℝ) : r ^ 3 * (r ^ (l + a) * (1 - r) * (r ^ (l + b) * (1 - r))) = r ^ (2 * l + a + b + 3) - 2 * r ^ (2 * l + a + b + 4) + r ^ (2 * l + a + b + 5) := by ring
    simp only [this]; clin; simp only [u01_pow]; push_cast; field_simp; ring

abbrev Ix := Σ _ : ℕ, ℕ
def Ln (n : ℕ) : Finset Ix := (range n).sigma fun l => range (2 * l + 1)

lemma Y_orth' {n} {p : Ix} (h : p ∈ Ln n) (q : Ix) : ∫ w, Y p.1 p.2 w * Y q.1 q.2 w ∂σ = if p = q then 1 else 0 := by
  simp only [Ln, mem_sigma, mem_range] at h
  --> h : p.fst < n ∧ p.snd < 2 * p.fst + 1
  simp only [Y_orth, Sigma.ext_iff, h, heq_eq_eq, and_true]

lemma sph_bessel (n) {f : Sph → ℝ} (hf : Continuous f) : ∑ p ∈ Ln n, (∫ w, f w * Y p.1 p.2 w ∂σ) ^ 2 ≤ ∫ w, f w ^ 2 ∂σ := by
  have := trial (μ := σ) (Ln n) (fun p => ∫ w, f w * Y p.1 p.2 w ∂σ) (w := fun _ => 1) continuous_const hf (fun p => Y_cont p.1 p.2) (by simp)
  --> this : 2 * ∑ i ∈ Ln n, (∫ (w : ↑Sph), f w * Y i.fst i.snd w ∂σ) * ∫ (x : ↑Sph), 1 * (f x * Y i.fst i.snd x) ∂σ - ∑ i ∈ Ln n, ∑ j ∈ Ln n, ((∫ (w : ↑Sph), f w * Y i.fst i.snd w ∂σ) * ∫ (w : ↑Sph), f w * Y j.fst j.snd w ∂σ) * ∫ (x : ↑Sph), 1 * (Y i.fst i.snd x * Y j.fst j.snd x) ∂σ ≤ ∫ (x : ↑Sph), 1 * f x ^ 2 ∂σ
  simp +contextual [Y_orth' (n := n)] at this
  --> this : 2 * ∑ x ∈ Ln n, (∫ (w : ↑Sph), f w * Y x.fst x.snd w ∂σ) * ∫ (w : ↑Sph), f w * Y x.fst x.snd w ∂σ ≤ ∫ (x : ↑Sph), f x ^ 2 ∂σ + ∑ x ∈ Ln n, (∫ (w : ↑Sph), f w * Y x.fst x.snd w ∂σ) * ∫ (w : ↑Sph), f w * Y x.fst x.snd w ∂σ
  simp only [← sq] at this; /-> this : 2 * ∑ x ∈ Ln n, … ^ 2 ≤ ∫ (x : ↑Sph), f x ^ 2 ∂σ + ∑ x ∈ Ln n, … ^ 2 -/ linarith

lemma ang_bessel (n) {u : Space → ℝ} (hu : ContDiff ℝ 1 u) :
    ∑ p ∈ Ln n, p.1 * (p.1 + 1) * (∫ w : Sph, u w * Y p.1 p.2 w ∂σ) ^ 2 ≤ ∑ k, ∫ w : Sph, fderiv ℝ u w (gen k w) ^ 2 ∂σ := by
  have hd := hu.continuous_fderiv one_ne_zero
  --> hd : Continuous (fderiv ℝ u)
  have H {u : Space → ℝ} (hu : ContDiff ℝ 1 u) (l m : ℕ) := sph_parts hu (Yp l m)
  --> H : ∀ {u : Space → ℝ}, ContDiff ℝ 1 u → ∀ (l m : ℕ), ∑ k, ∫ (w : ↑Sph), (fderiv ℝ u ↑w) (gen k ↑w) * (ev ↑w) ((rot k) (Yp l m)) ∂σ = ∫ (w : ↑Sph), u ↑w * (ev ↑w) (lap (Yp l m)) ∂σ
  simp only [Y_eig _ _ _, show ∀ (a b : ℝ) (l : ℕ), a * (l * (l + 1) * b) = l * (l + 1) * (a * b) from fun _ _ _ => by ring, integral_const_mul] at H
  --> H : ∀ {u : Space → ℝ}, ContDiff ℝ 1 u → ∀ (l m : ℕ), … = ↑l * (↑l + 1) * ∫ (a : ↑Sph), u ↑a * (ev ↑a) (Yp l m) ∂σ
  have H2 (l m : ℕ) := H (ev_smooth (Yp l m))
  --> H2 : ∀ (l m l_1 m_1 : ℕ), ∑ k, ∫ (w : ↑Sph), (fderiv ℝ (fun x => (ev x) (Yp l m)) ↑w) (gen k ↑w) * (ev ↑w) ((rot k) (Yp l_1 m_1)) ∂σ = ↑l_1 * (↑l_1 + 1) * ∫ (a : ↑Sph), (ev ↑a) (Yp l m) * (ev ↑a) (Yp l_1 m_1) ∂σ
  simp only [ev_rot] at H2
  --> H2 : ∀ (l m l_1 m_1 : ℕ), ∑ x, ∫ (w : ↑Sph), (ev ↑w) ((rot x) (Yp l m)) * (ev ↑w) ((rot x) (Yp l_1 m_1)) ∂σ = …
  have := sum_le_sum (s := univ) fun k _ => trial (μ := σ) (Ln n) (fun p => ∫ w : Sph, u w * Y p.1 p.2 w ∂σ) (w := fun _ => 1)
    (u := fun w => fderiv ℝ u w (gen k w)) (e := fun p w => ev w (rot k (Yp p.1 p.2))) continuous_const (by fun_prop) (by bdd) (by simp)
  simp only [one_mul, sum_sub_distrib, ← mul_sum, sum_comm (s := (univ : Finset (Fin 3))) (t := Ln n), H hu, H2] at this
  --> this : 2 * ∑ x ∈ Ln n, (∫ (w : ↑Sph), u ↑w * Y x.fst x.snd w ∂σ) * (↑x.fst * (↑x.fst + 1) * ∫ (a : ↑Sph), u ↑a * (ev ↑a) (Yp x.fst x.snd) ∂σ) - ∑ x ∈ Ln n, ∑ x_1 ∈ Ln n, ((∫ (w : ↑Sph), u ↑w * Y x.fst x.snd w ∂σ) * ∫ (w : ↑Sph), u ↑w * Y x_1.fst x_1.snd w ∂σ) * (↑x_1.fst * (↑x_1.fst + 1) * ∫ (a : ↑Sph), (ev ↑a) (Yp x.fst x.snd) * (ev ↑a) (Yp x_1.fst x_1.snd) ∂σ) ≤ ∑ x, ∫ (x_1 : ↑Sph), (fderiv ℝ u ↑x_1) (gen x ↑x_1) ^ 2 ∂σ
  refine le_of_eq_of_le ?_ this
  --> ⊢ … = 2 * ∑ x ∈ Ln n, (∫ (w : ↑Sph), u ↑w * Y x.fst x.snd w ∂σ) * (↑x.fst * (↑x.fst + 1) * ∫ (a : ↑Sph), u ↑a * (ev ↑a) (Yp x.fst x.snd) ∂σ) - ∑ x ∈ Ln n, ∑ x_1 ∈ Ln n, ((∫ (w : ↑Sph), u ↑w * Y x.fst x.snd w ∂σ) * ∫ (w : ↑Sph), u ↑w * Y x_1.fst x_1.snd w ∂σ) * (↑x_1.fst * (↑x_1.fst + 1) * ∫ (a : ↑Sph), (ev ↑a) (Yp x.fst x.snd) * (ev ↑a) (Yp x_1.fst x_1.snd) ∂σ)
  rw [mul_sum, ← sum_sub_distrib]
  --> ⊢ … = ∑ x ∈ Ln n, (2 * (… * …) - …)
  refine sum_congr rfl fun p hp => ?_
  --> p : Ix;  hp : p ∈ Ln n
  --> ⊢ … = 2 * ((∫ (w : ↑Sph), u ↑w * Y p.fst p.snd w ∂σ) * (↑p.fst * (↑p.fst + 1) * ∫ (a : ↑Sph), u ↑a * (ev ↑a) (Yp p.fst p.snd) ∂σ)) - ∑ x ∈ Ln n, ((∫ (w : ↑Sph), u ↑w * Y p.fst p.snd w ∂σ) * ∫ (w : ↑Sph), u ↑w * Y x.fst x.snd w ∂σ) * (↑x.fst * (↑x.fst + 1) * ∫ (a : ↑Sph), (ev ↑a) (Yp p.fst p.snd) * (ev ↑a) (Yp x.fst x.snd) ∂σ)
  have o := Y_orth' hp
  --> o : ∀ (q : Ix), ∫ (w : ↑Sph), Y p.fst p.snd w * Y q.fst q.snd w ∂σ = if p = q then 1 else 0
  simp only [Y] at o ⊢; simp [o, hp]; ring

abbrev Px := Σ _ : Ix, ℕ
def Pn (n : ℕ) : Finset Px := (Ln n).sigma fun p => range (n - p.1)
lemma mem_Pn {n} {p : Px} : p ∈ Pn n ↔ p.1.2 < 2 * p.1.1 + 1 ∧ p.1.1 + p.2 < n := by simp [Pn, Ln]; /-> ⊢ (p.fst.fst < n ∧ p.fst.snd ≤ 2 * p.fst.fst) ∧ p.snd < n - p.fst.fst ↔ p.fst.snd ≤ 2 * p.fst.fst ∧ p.fst.fst + p.snd < n -/ omega
def eb (p : Px) : Space → ℝ := orb (E p.1.1 p.2) (Y p.1.1 p.1.2)
@[fun_prop] lemma eb_bdd (p) : Bdd (eb p) := by unfold eb; /-> ⊢ Bdd (orb (E p.fst.fst p.snd) (Y p.fst.fst p.fst.snd)) -/ fun_prop
def ind : Space → ℝ := orb (fun _ => 1) fun _ => 1
@[fun_prop] lemma ind_bdd : Bdd ind := by unfold ind; /-> ⊢ Bdd (orb (fun x => 1) fun x => 1) -/ fun_prop
def wt : Space → ℝ := orb (·⁻¹) fun _ => 1

variable {R : ℝ}
lemma wt_int : Integrable wt (mu R) := (kerV.int 0 ind_bdd).congr (.of_forall fun x => by simp [wt, ind, orb])
lemma wt_nonneg (x) : 0 ≤ wt x := by unfold wt orb; /-> ⊢ 0 ≤ if In x then (fun x => x⁻¹) ‖x‖ * (fun x => 1) (dir x) else 0 -/ positivity

/-- The measure `dx / r` on the unit ball. -/
def mw (R : ℝ) : Measure Space := (mu R).withDensity fun x => ENNReal.ofReal (wt x)
instance : IsFiniteMeasure (mw R) := isFiniteMeasure_withDensity_ofReal wt_int.2
lemma mw_eq (f : Space → ℝ) : ∫ x, f x ∂mw R = ∫ x, wt x * f x ∂mu R := by
  rw [mw, integral_withDensity_eq_integral_toReal_smul (f := fun x => ENNReal.ofReal (wt x)) (orb_meas measurable_inv continuous_const).ennreal_ofReal (by simp)]
  --> ⊢ ∫ (x : Space), (ENNReal.ofReal (wt x)).toReal • f x ∂mu R = ∫ (x : Space), wt x * f x ∂mu R
  simp [wt_nonneg]
lemma mw_polar {f} (hf : Bdd f) : ∫ x, f x ∂mw R = ∫ r, r * ∫ w : Sph, f (r • w.1) ∂σ ∂u01 := by
  rw [mw_eq, wt, polar_orb (hf.int_mul wt_int), u01_eq]; /-> ⊢ ∫ (r : ℝ) in 0..1, r ^ 2 * r⁻¹ * ∫ (w : ↑Sph), f (r • ↑w) * 1 ∂σ = ∫ (r : ℝ) in 0..1, r * ∫ (w : ↑Sph), f (r • ↑w) ∂σ -/ simp only [sq, mul_self_mul_inv, mul_one]

def chan (u : Space → ℝ) (p : Ix) (r : ℝ) : ℝ := ∫ w : Sph, u (r • w.1) * Y p.1 p.2 w ∂σ
def mo (R : ℝ) (u : Space → ℝ) (p : Px) : ℝ := ∫ x, u x * eb p x ∂mw R

lemma mo_eq {u} (hu : Bdd u) (p) : mo R u p = rm p.1.1 p.2 (chan u p.1) := by
  rw [mo, mw_polar (by bdd)]
  --> ⊢ ∫ (r : ℝ), r * ∫ (w : ↑Sph), u (r • ↑w) * eb p (r • ↑w) ∂σ ∂u01 = rm p.fst.fst p.snd (chan u p.fst)
  refine integral_congr_ae (ae01 fun r a b => ?_)
  --> r : ℝ;  a : 0 < r;  b : r < 1
  --> ⊢ (fun r => …) r = (fun r => r * (chan u p.fst r * E p.fst.fst p.snd r)) r
  simp only [eb, orb_smul ⟨a, b⟩, chan, mul_left_comm (u _), integral_const_mul]; /-> ⊢ r * (E p.fst.fst p.snd r * ∫ (a : ↑Sph), u (r • ↑a) * Y p.fst.fst p.fst.snd a ∂σ) = r * ((∫ (w : ↑Sph), u (r • ↑w) * Y p.fst.fst p.fst.snd w ∂σ) * E p.fst.fst p.snd r) -/ ring

lemma eb_orth {n p} (h : p ∈ Pn n) (q) : ∫ x, eb p x * eb q x ∂mw R = if p = q then 1 else 0 := by
  have : mo R (eb p) q = (∫ w, Y p.1.1 p.1.2 w * Y q.1.1 q.1.2 w ∂σ) * rm q.1.1 q.2 (E p.1.1 p.2) := by
    rw [mo_eq (eb_bdd p), rm, rm, ← integral_const_mul]
    --> ⊢ ∫ (r : ℝ), r * (chan (eb p) q.fst r * E q.fst.fst q.snd r) ∂u01 = ∫ (a : ℝ), … * (a * (E p.fst.fst p.snd a * E q.fst.fst q.snd a)) ∂u01
    refine integral_congr_ae (ae01 fun r a b => ?_)
    --> r : ℝ;  a : 0 < r;  b : r < 1  ⊢ (fun r => …) r = (fun a => …) r
    simp only [eb, orb_smul ⟨a, b⟩, chan, mul_assoc, integral_const_mul]; /-> ⊢ r * (E p.fst.fst p.snd r * ((∫ (a : ↑Sph), Y p.fst.fst p.fst.snd a * Y q.fst.fst q.fst.snd a ∂σ) * E q.fst.fst q.snd r)) = … * (r * (E p.fst.fst p.snd r * E q.fst.fst q.snd r)) -/ ring
  rw [← mo, this, Y_orth' (mem_sigma.1 h).1]
  --> ⊢ (if p.fst = q.fst then 1 else 0) * rm q.fst.fst q.snd (E p.fst.fst p.snd) = if p = q then 1 else 0
  obtain ⟨p, i⟩ := p; obtain ⟨q, j⟩ := q
  --> p : Ix;  i : ℕ;  h : ⟨p, i⟩ ∈ Pn n;  q : Ix;  j : ℕ
  --> this : mo R (eb ⟨p, i⟩) ⟨q, j⟩ = (∫ (w : ↑Sph), Y ⟨p, i⟩.fst.fst ⟨p, i⟩.fst.snd w * Y ⟨q, j⟩.fst.fst ⟨q, j⟩.fst.snd w ∂σ) * rm ⟨q, j⟩.fst.fst ⟨q, j⟩.snd (E ⟨p, i⟩.fst.fst ⟨p, i⟩.snd)
  --> ⊢ (if ⟨p, i⟩.fst = ⟨q, j⟩.fst then 1 else 0) * rm ⟨q, j⟩.fst.fst ⟨q, j⟩.snd (E ⟨p, i⟩.fst.fst ⟨p, i⟩.snd) = if ⟨p, i⟩ = ⟨q, j⟩ then 1 else 0
  by_cases e : p = q <;> simp [e, E_orth]

lemma dist_sum {α ι} [MeasurableSpace α] [DecidableEq ι] {μ : Measure α} [IsFiniteMeasure μ] {s : Finset ι} {e : ι → α → ℝ} (he : ∀ i, Bdd (e i))
    (ho : ∀ i ∈ s, ∀ j ∈ s, ∫ x, e i x * e j x ∂μ = if i = j then 1 else 0) {u v} (hu : Bdd u) (hv : Bdd v) (c d : ι → ℝ) :
    ∫ x, (u x - ∑ i ∈ s, c i * e i x) * (v x - ∑ i ∈ s, d i * e i x) ∂μ =
      ∫ x, u x * v x ∂μ - ∑ i ∈ s, (c i * ∫ x, v x * e i x ∂μ + d i * ∫ x, u x * e i x ∂μ - c i * d i) := by
  have (x : α) : (u x - ∑ i ∈ s, c i * e i x) * (v x - ∑ i ∈ s, d i * e i x) =
      u x * v x - ∑ i ∈ s, (c i * (v x * e i x) + d i * (u x * e i x) - ∑ j ∈ s, c i * d j * (e i x * e j x)) := by
    simp only [sum_sub_distrib, sum_add_distrib, mul_mul_mul_comm (c _) (d _), ← sum_mul_sum, mul_left_comm (c _) (v x), mul_left_comm (d _) (u x), ← mul_sum, ← sum_mul]; /-> ⊢ … = u x * v x - (v x * ∑ i ∈ s, c i * e i x + u x * ∑ i ∈ s, d i * e i x - (∑ i ∈ s, c i * e i x) * ∑ i ∈ s, d i * e i x) -/ ring
  simp only [this]; lin; /-> ⊢ ∫ (x : α), u x * v x ∂μ - ∑ x ∈ s, (c x * ∫ (a : α), v a * e x a ∂μ + d x * ∫ (a : α), u a * e x a ∂μ - ∑ x_1 ∈ s, c x * d x_1 * ∫ (a : α), e x a * e x_1 a ∂μ) = … -/ simp +contextual [ho]

def tail (R : ℝ) (n : ℕ) (u : Space → ℝ) : ℝ := ∫ x, u x * u x ∂mw R - ∑ p ∈ Pn n, mo R u p ^ 2

lemma tail_eq {u} (hu : Bdd u) (n) (c : Px → ℝ) : ∫ x, (u x - ∑ p ∈ Pn n, c p * eb p x) ^ 2 ∂mw R = tail R n u + ∑ p ∈ Pn n, (c p - mo R u p) ^ 2 := by
  simp only [sq, tail]; rw [dist_sum eb_bdd (fun p h q _ => eb_orth h q) hu hu, sub_add, ← sum_sub_distrib]
  --> ⊢ ∫ (x : Space), u x * u x ∂mw R - ∑ i ∈ Pn n, (c i * ∫ (x : Space), u x * eb i x ∂mw R + c i * ∫ (x : Space), u x * eb i x ∂mw R - c i * c i) = ∫ (x : Space), u x * u x ∂mw R - ∑ x ∈ Pn n, (mo R u x * mo R u x - (c x - mo R u x) * (c x - mo R u x))
  congr! 2; rw [mo]; /-> x✝ : Px;  a✝ : x✝ ∈ Pn n  ⊢ c x✝ * ∫ (x : Space), u x * eb x✝ x ∂mw R + c x✝ * ∫ (x : Space), u x * eb x✝ x ∂mw R - c x✝ * c x✝ = (∫ (x : Space), u x * eb x✝ x ∂mw R) * ∫ (x : Space), u x * eb x✝ x ∂mw R - (c x✝ - ∫ (x : Space), u x * eb x✝ x ∂mw R) * (c x✝ - ∫ (x : Space), u x * eb x✝ x ∂mw R) -/ ring

lemma complete {u} (hu : Bdd u) (hc : Continuous u) {ε} (hε : 0 < ε) (n0) : ∃ n ≥ n0, tail R n u ≤ ε := by
  set S := Submodule.span ℝ (Set.range eb)
  have h1 (k : ℕ) (A : Sph → ℝ) (h : SY (k + 1) A) : orb (· ^ k) A ∈ S := by
    induction h with
    | mem l m h =>
      --> l m : ℕ;  h : l < k + 1  ⊢ orb (fun x => x ^ k) (Y l m) ∈ S
      convert S.sum_mem (t := range (k + 1 - l)) fun j _ => S.smul_mem (rm l j (· ^ k)) (Submodule.subset_span ⟨⟨⟨l, m⟩, j⟩, rfl⟩)
      --> ⊢ orb (fun x => x ^ k) (Y l m) = ∑ i ∈ range (k + 1 - l), (rm l i fun x => x ^ k) • eb ⟨⟨l, m⟩, i⟩
      ext x; by_cases e : In x <;> simp [eb, orb, e]
      --> x : Space;  e : In x
      --> ⊢ ‖x‖ ^ k * Y l m (dir x) = ∑ x_1 ∈ range (k + 1 - l), (rm l x_1 fun x => x ^ k) * (E l x_1 ‖x‖ * Y l m (dir x))
      rw [(Pl.mem (a := l) k (by omega) k.lt_succ_self).expand ‖x‖]; /-> ⊢ (∑ i ∈ range (k.succ - l), (rm l i fun x => x ^ k) * E l i ‖x‖) * Y l m (dir x) = … -/ simp [sum_mul, mul_assoc]
    --> a✝¹ : SY (k + 1) f✝;  a✝ : SY (k + 1) g✝;  a : orb (fun x => x ^ k) f✝ ∈ S
    --> b : orb (fun x => x ^ k) g✝ ∈ S  ⊢ (orb (fun x => x ^ k) fun w => f✝ w + g✝ w) ∈ S
    | add _ _ a b => convert S.add_mem a b; ext x; /-> x : Space  ⊢ orb (fun x => x ^ k) (fun w => f✝ w + g✝ w) x = (orb (fun x => x ^ k) f✝ + orb (fun x => x ^ k) g✝) x -/ by_cases e : In x <;> simp [orb, e, mul_add]
    --> c : ℝ;  a✝ : SY (k + 1) f✝;  a : orb (fun x => x ^ k) f✝ ∈ S
    --> ⊢ (orb (fun x => x ^ k) fun w => c * f✝ w) ∈ S
    | smul c _ a => convert S.smul_mem c a; ext x; /-> x : Space  ⊢ orb (fun x => x ^ k) (fun w => c * f✝ w) x = (c • orb (fun x => x ^ k) f✝) x -/ by_cases e : In x <;> simp [orb, e, mul_left_comm]
  have h2 (p : MP) : ∀ k A, SY (k + 1) A → (fun x => orb (· ^ k) A x * ev x p) ∈ S := by
    induction p using MvPolynomial.induction_on with
    --> a : ℝ
    --> ⊢ ∀ (k : ℕ) (A : ↑Sph → ℝ), SY (k + 1) A → (fun x => orb (fun x => x ^ k) A x * (ev x) (MvPolynomial.C a)) ∈ S
    | C a => intro k A h; convert S.smul_mem a (h1 k A h); /-> k : ℕ;  A : ↑Sph → ℝ;  h : SY (k + 1) A;  x✝ : Space  ⊢ orb (fun x => x ^ k) A x✝ * (ev x✝) (MvPolynomial.C a) = (a • orb (fun x => x ^ k) A) x✝ -/ simp [mul_comm]
    --> p q : MvPolynomial (Fin 3) ℝ
    --> a : ∀ (k : ℕ) (A : ↑Sph → ℝ), SY (k + 1) A → (fun x => orb (fun x => x ^ k) A x * (ev x) p) ∈ S
    --> b : ∀ (k : ℕ) (A : ↑Sph → ℝ), SY (k + 1) A → (fun x => orb (fun x => x ^ k) A x * (ev x) q) ∈ S
    --> ⊢ ∀ (k : ℕ) (A : ↑Sph → ℝ), SY (k + 1) A → (fun x => orb (fun x => x ^ k) A x * (ev x) (p + q)) ∈ S
    | add p q a b => intro k A h; convert S.add_mem (a k A h) (b k A h); /-> k : ℕ;  A : ↑Sph → ℝ;  h : SY (k + 1) A;  x✝ : Space  ⊢ orb (fun x => x ^ k) A x✝ * (ev x✝) (p + q) = ((fun x => orb (fun x => x ^ k) A x * (ev x) p) + fun x => orb (fun x => x ^ k) A x * (ev x) q) x✝ -/ simp [mul_add]
    | mul_X p i a =>
      --> p : MvPolynomial (Fin 3) ℝ;  i : Fin 3
      --> a : ∀ (k : ℕ) (A : ↑Sph → ℝ), SY (k + 1) A → (fun x => orb (fun x => x ^ k) A x * (ev x) p) ∈ S
      --> ⊢ ∀ (k : ℕ) (A : ↑Sph → ℝ), SY (k + 1) A → (fun x => orb (fun x => x ^ k) A x * (ev x) (p * MvPolynomial.X i)) ∈ S
      intro k A h; convert a (k + 1) _ (h.mul (SY_coord i)) using 2 with x
      --> k : ℕ;  A : ↑Sph → ℝ;  h : SY (k + 1) A;  x : Space
      --> ⊢ … = orb (fun x => x ^ (k + 1)) (fun w => A w * (↑w).ofLp i) x * (ev x) p
      have : x i = ‖x‖ * (dir x).1 i := (congrArg (· i) (smul_dir x)).symm
      by_cases e : In x <;> simp [orb, e]; rw [this]; /-> e : In x  ⊢ ‖x‖ ^ k * A (dir x) * ((ev x) p * (‖x‖ * (↑(dir x)).ofLp i)) = ‖x‖ ^ (k + 1) * (A (dir x) * (↑(dir x)).ofLp i) * (ev x) p -/ ring
  obtain ⟨δ, hδ, hδε⟩ := exists_pos_mul_lt hε ((mw R).real Set.univ)
  --> δ : ℝ;  hδ : 0 < δ;  hδε : (mw R).real Set.univ * δ < ε
  let φ : MP →ₐ[ℝ] C(Space, ℝ) := MvPolynomial.aeval fun i => ⟨fun x => x i, by fun_prop⟩
  have hφ (p : MP) (x : Space) : φ p x = ev x p := by induction p using MvPolynomial.induction_on <;> simp_all [φ]
  obtain ⟨_, ⟨p, rfl⟩, hp⟩ := ContinuousMap.exists_mem_subalgebra_near_continuous_of_isCompact_of_separatesPoints (A := φ.range)
    (fun x y h => by
      --> x y : Space;  h : x ≠ y  ⊢ ∃ f ∈ (fun f => ⇑f) '' ↑φ.range, f x ≠ f y
      obtain ⟨i, hi⟩ : ∃ i, x i ≠ y i := by by_contra! e; /-> e : ∀ (i : Fin 3), x.ofLp i = y.ofLp i  ⊢ False -/ exact h (by ext i; /-> i : Fin 3  ⊢ x.ofLp i = y.ofLp i -/ exact e i)
      exact ⟨_, ⟨_, ⟨.X i, rfl⟩, rfl⟩, by simpa [φ] using hi⟩) ⟨u, hc⟩ (isCompact_closedBall 0 1) (Real.sqrt_pos.2 hδ)
  --> p : MP
  --> hp : ∀ x ∈ Metric.closedBall 0 1, ‖(φ.toRingHom p) x - { toFun := u, continuous_toFun := hc } x‖ < √δ
  obtain ⟨c, hc⟩ := Finsupp.mem_span_range_iff_exists_finsupp.1 (h2 p 0 _ (SY_const 1))
  --> hp : ∀ x ∈ Metric.closedBall 0 1, ‖(φ.toRingHom p) x - { toFun := u, continuous_toFun := hc✝ } x‖ < √δ
  --> c : Px →₀ ℝ
  --> hc : (c.sum fun i a => a • eb i) = fun x => orb (fun x => x ^ 0) (fun x => 1) x * (ev x) p
  set n := n0 + c.support.sup (fun p => p.1.1 + p.2) + 1
  have e (x : Space) (h : In x) : ∑ q ∈ Pn n, c q * eb q x = ev x p := by
    have := congrFun hc x
    --> this : c.sum (fun i a => a • eb i) x = orb (fun x => x ^ 0) (fun x => 1) x * (ev x) p
    simp [Finsupp.sum, orb, h] at this
    --> this : ∑ x_1 ∈ c.support, c x_1 * eb x_1 x = (ev x) p
    rw [← this]
    --> ⊢ ∑ q ∈ Pn n, c q * eb q x = ∑ x_1 ∈ c.support, c x_1 * eb x_1 x
    refine sum_congr_of_eq_on_inter (fun q _ h => by simp at h; simp [h]) (fun q a b => ?_) fun _ _ _ => rfl
    --> q : Px;  a : q ∈ c.support;  b : q ∉ Pn n  ⊢ c q * eb q x = 0
    have := le_sup (f := fun p : Px => p.1.1 + p.2) a
    --> this : q.fst.fst + q.snd ≤ c.support.sup fun p => p.fst.fst + p.snd
    simp [eb, orb, Y_zero (fun h => b (mem_Pn.2 ⟨h, by omega⟩))]
  refine ⟨n, by omega, le_trans ?_ hδε.le⟩
  --> ⊢ tail R n u ≤ (mw R).real Set.univ * δ
  refine (le_add_of_nonneg_right (sum_nonneg fun _ _ => sq_nonneg _)).trans ((tail_eq hu n c).ge.trans ?_)
  --> ⊢ ∫ (x : Space), (u x - ∑ p ∈ Pn n, c p * eb p x) ^ 2 ∂mw R ≤ (mw R).real Set.univ * δ
  rw [← smul_eq_mul, ← integral_const, mw_eq, mw_eq]
  --> ⊢ ∫ (x : Space), wt x * (u x - ∑ p ∈ Pn n, c p * eb p x) ^ 2 ∂mu R ≤ ∫ (x : Space), wt x * δ ∂mu R
  refine integral_mono (Bdd.int_mul (by bdd) wt_int) (Bdd.int_mul (by bdd) wt_int) fun x => ?_
  --> x : Space  ⊢ wt x * (u x - ∑ p ∈ Pn n, c p * eb p x) ^ 2 ≤ wt x * δ
  by_cases h : In x
  --> h : In x
  · refine mul_le_mul_of_nonneg_left ?_ (wt_nonneg x)
    --> ⊢ (u x - ∑ p ∈ Pn n, c p * eb p x) ^ 2 ≤ δ
    have := hp x (by simpa using h.2.le)
    --> this : ‖(φ.toRingHom p) x - { toFun := u, continuous_toFun := hc✝ } x‖ < √δ
    rw [Real.lt_sqrt (norm_nonneg _)] at this
    --> this : ‖(φ.toRingHom p) x - { toFun := u, continuous_toFun := hc✝ } x‖ ^ 2 < δ
    simp [hφ] at this; rw [e x h]; /-> this : ((ev x) p - u x) ^ 2 < δ  ⊢ (u x - (ev x) p) ^ 2 ≤ δ -/ linarith
  --> h : ¬In x
  · simp [wt, orb, h]

/-- The hydrogenic energy, shifted by `ε`. -/
def K1 (R z ε : ℝ) (u : Space → ℝ) : ℝ := ∫ x, 1 / 2 * gsq (fderiv ℝ u x) + ε * u x ^ 2 ∂mu R - z * pot R (·⁻¹) (u · ^ 2) 0

@[fun_prop] lemma gsq_cont : Continuous gsq := by unfold gsq; /-> ⊢ Continuous fun D => ∑ k, D (ee k) ^ 2 -/ fun_prop

theorem one_body {z ε : ℝ} (hz : 0 ≤ z) (hε : z ≤ ε) {u} (hu : ContDiff ℝ 1 u) (hs : HasCompactSupport u) (d n : ℕ) (T1 T2 : ℕ → ℕ → ℕ → ℝ) :
    ∑ p ∈ Pn n, (lam (p.1.1 + p.2) / 2 - z) * mo R u p ^ 2 + (lam n / 2 - z) * tail R n u +
      ∑ p ∈ Ln n, (qf (range (d - p.1)) (extra1 d p.1 (T1 p.1)) (mo R u ⟨p, ·⟩) / 2 + ε * qf (range (d - p.1)) (extra2 d p.1 (T2 p.1)) (mo R u ⟨p, ·⟩))
      ≤ K1 R z ε u := by
  have hc := hu.continuous
  --> hc : Continuous u
  have hd := hu.continuous_fderiv one_ne_zero
  --> hd : Continuous (fderiv ℝ u)
  have hb := Bdd.of_cont hc hs
  --> hb : Bdd u
  have hg : Bdd fun x => gsq (fderiv ℝ u x) := .of_cont (by fun_prop) ((hs.fderiv ℝ).comp_left (g := gsq) (by simp [gsq]))
  have ε0 := hz.trans hε
  --> ε0 : 0 ≤ ε
  set v : Ix → ℝ → ℝ := fun p r => ∫ w : Sph, fderiv ℝ u (r • w.1) w * Y p.1 p.2 w ∂σ
  have par {F : ℝ → Sph → ℝ} (h : Continuous fun p : ℝ × Sph => F p.1 p.2) : Continuous fun r => ∫ w, F r w ∂σ := by
    simpa using continuous_parametric_integral_of_continuous (μ := σ) (f := F) h isCompact_univ
  have cv (p : Ix) : Continuous (v p) := par (by fun_prop)
  have cu (p : Ix) : Continuous (chan u p) := par (by fun_prop)
  have D (p : Ix) (r : ℝ) : HasDerivAt (chan u p) (v p r) r :=
    sph_deriv (G := fun r w => fderiv ℝ u (r • w.1) w * Y p.1 p.2 w) (by bdd) (by fun_prop) (fun t w =>
      ((hu.differentiable one_ne_zero _).hasFDerivAt.comp_hasDerivAt t (by simpa using (hasDerivAt_id' t).smul_const w.1)).mul_const _) r
  set F : Space → ℝ := fun x => 1 / 2 * gsq (fderiv ℝ u x) + ε * u x ^ 2 with hF
  have bF : Bdd F := ((Bdd.const _).mul hg).add (by bdd)
  have h1 : ∫ r, r ^ 2 * ∫ w : Sph, F (r • w.1) ∂σ ∂u01 - z * ∫ x, u x * u x ∂mw R ≤ K1 R z ε u := by
    have := polar_orb (R := R) (ind_bdd.mul bF).int
    --> this : ∫ (x : Space), orb (fun x => 1) (fun x => 1) x * F x ∂mu R = ∫ (r : ℝ) in 0..1, r ^ 2 * 1 * ∫ (w : ↑Sph), F (r • ↑w) * 1 ∂σ
    simp only [mul_one] at this
    --> this : … = ∫ (r : ℝ) in 0..1, r ^ 2 * ∫ (w : ↑Sph), F (r • ↑w) ∂σ
    have i1 := ((hb.mul hb).int_mul (wt_int (R := R))).const_mul z
    --> i1 : Integrable (fun x => z * (wt x * (u x * u x))) (mu R)
    have i2 := (kerV.int (R := R) 0 (hb.pow 2)).const_mul z
    --> i2 : Integrable (fun x => z * (‖x - 0‖⁻¹ * u x ^ 2)) (mu R)
    rw [u01_eq, ← this, mw_eq, K1, pot, ← integral_const_mul, ← integral_const_mul, ← ind, ← integral_sub (ind_bdd.mul bF).int i1, ← integral_sub bF.int i2]
    --> ⊢ ∫ (a : Space), ind a * F a - z * (wt a * (u a * u a)) ∂mu R ≤ ∫ (a : Space), F a - z * (‖a - 0‖⁻¹ * u a ^ 2) ∂mu R
    refine integral_mono ((ind_bdd.mul bF).int.sub i1) (bF.int.sub i2) fun x => ?_
    --> x : Space  ⊢ ind x * F x - z * (wt x * (u x * u x)) ≤ F x - z * (‖x - 0‖⁻¹ * u x ^ 2)
    by_cases h : In x
    --> h : In x
    · simp [ind, wt, orb, h, sq]
    --> h : ¬In x
    have : ‖x‖⁻¹ ≤ 1 := by rw [inv_le_one_iff₀]; by_contra! e; /-> e : 0 < ‖x‖ ∧ ‖x‖ < 1  ⊢ False -/ exact h e
    have g0 : 0 ≤ gsq (fderiv ℝ u x) := by unfold gsq; /-> ⊢ 0 ≤ ∑ k, (fderiv ℝ u x) (ee k) ^ 2 -/ positivity
    have : z * (‖x‖⁻¹ * u x ^ 2) ≤ ε * (1 * u x ^ 2) := by gcongr
    simp [ind, wt, orb, h, hF]; /-> ⊢ z * (‖x‖⁻¹ * u x ^ 2) ≤ 2⁻¹ * gsq (fderiv ℝ u x) + ε * u x ^ 2 -/ linarith
  set X : Ix → ℝ := fun p => (∫ r, r ^ 3 * v p r ^ 2 ∂u01) / 2 + ε * ∫ r, r ^ 2 * chan u p r ^ 2 ∂u01 with hX
  have h2 (m : ℕ) : ∑ p ∈ Pn m, lam (p.1.1 + p.2) / 2 * mo R u p ^ 2 + ∑ p ∈ Ln m, X p ≤ ∫ r, r ^ 2 * ∫ w : Sph, F (r • w.1) ∂σ ∂u01 := by
    trans ∫ r, ∑ p ∈ Ln m, (1 / 2 * (r ^ 2 * (1 - r) * v p r ^ 2 + r ^ 3 * v p r ^ 2 + p.1 * (p.1 + 1) * chan u p r ^ 2) + ε * (r ^ 2 * chan u p r ^ 2)) ∂u01
    --> ⊢ … ≤ ∫ (r : ℝ), ∑ p ∈ Ln m, (1 / 2 * (r ^ 2 * (1 - r) * v p r ^ 2 + r ^ 3 * v p r ^ 2 + ↑p.fst * (↑p.fst + 1) * chan u p r ^ 2) + ε * (r ^ 2 * chan u p r ^ 2)) ∂u01
    · clin; rw [Pn, sum_sigma, ← sum_add_distrib]
      --> ⊢ ∑ x ∈ Ln m, (∑ s ∈ range (m - x.fst), lam (⟨x, s⟩.fst.fst + ⟨x, s⟩.snd) / 2 * mo R u ⟨x, s⟩ ^ 2 + X x) ≤ ∑ x ∈ Ln m, (1 / 2 * (∫ (x_1 : ℝ), x_1 ^ 2 * (1 - x_1) * v x x_1 ^ 2 ∂u01 + ∫ (x_1 : ℝ), x_1 ^ 3 * v x x_1 ^ 2 ∂u01 + ↑x.fst * (↑x.fst + 1) * ∫ (a : ℝ), chan u x a ^ 2 ∂u01) + ε * ∫ (a : ℝ), a ^ 2 * chan u x a ^ 2 ∂u01)
      refine sum_le_sum fun p _ => ?_
      --> p : Ix;  x✝ : p ∈ Ln m
      --> ⊢ ∑ s ∈ range (m - p.fst), lam (⟨p, s⟩.fst.fst + ⟨p, s⟩.snd) / 2 * mo R u ⟨p, s⟩ ^ 2 + X p ≤ 1 / 2 * (∫ (x : ℝ), x ^ 2 * (1 - x) * v p x ^ 2 ∂u01 + ∫ (x : ℝ), x ^ 3 * v p x ^ 2 ∂u01 + ↑p.fst * (↑p.fst + 1) * ∫ (a : ℝ), chan u p a ^ 2 ∂u01) + ε * ∫ (a : ℝ), a ^ 2 * chan u p a ^ 2 ∂u01
      have := radial_bessel p.1 (m - p.1) (D p) (cv p)
      --> this : ∑ j ∈ range (m - p.fst), lam (p.fst + j) * rm p.fst j (chan u p) ^ 2 ≤ ∫ (r : ℝ), r ^ 2 * (1 - r) * v p r ^ 2 ∂u01 + ∫ (r : ℝ), ↑p.fst * (↑p.fst + 1) * chan u p r ^ 2 ∂u01
      simp only [mo_eq hb, hX, div_mul_eq_mul_div, ← sum_div, integral_const_mul] at this ⊢; /-> this : … ≤ … + ↑p.fst * (↑p.fst + 1) * ∫ (a : ℝ), chan u p a ^ 2 ∂u01  ⊢ (∑ i ∈ range (m - p.fst), lam (p.fst + i) * rm p.fst i (chan u p) ^ 2) / 2 + ((∫ (r : ℝ), r ^ 3 * v p r ^ 2 ∂u01) / 2 + ε * ∫ (r : ℝ), r ^ 2 * chan u p r ^ 2 ∂u01) ≤ 1 * (… + ∫ (r : ℝ), r ^ 3 * v p r ^ 2 ∂u01 + …) / 2 + ε * ∫ (r : ℝ), r ^ 2 * chan u p r ^ 2 ∂u01 -/ linarith
    --> ⊢ ∫ (r : ℝ), ∑ p ∈ Ln m, (1 / 2 * (r ^ 2 * (1 - r) * v p r ^ 2 + r ^ 3 * v p r ^ 2 + ↑p.fst * (↑p.fst + 1) * chan u p r ^ 2) + ε * (r ^ 2 * chan u p r ^ 2)) ∂u01 ≤ …
    refine integral_mono (CInt.int (by fun_prop)) (CInt.int ((continuous_pow 2).mul (par (by fun_prop)))) fun r => ?_
    --> r : ℝ  ⊢ … ≤ r ^ 2 * ∫ (w : ↑Sph), F (r • ↑w) ∂σ
    have a := mul_le_mul_of_nonneg_left (sph_bessel m (f := fun w => fderiv ℝ u (r • w.1) w) (by fun_prop)) (sq_nonneg r)
    --> a : r ^ 2 * ∑ p ∈ Ln m, (∫ (w : ↑Sph), (fderiv ℝ u (r • ↑w)) ↑w * Y p.fst p.snd w ∂σ) ^ 2 ≤ r ^ 2 * ∫ (w : ↑Sph), (fderiv ℝ u (r • ↑w)) ↑w ^ 2 ∂σ
    have b := mul_le_mul_of_nonneg_left (sph_bessel m (f := fun w => u (r • w.1)) (by fun_prop)) (mul_nonneg ε0 (sq_nonneg r))
    --> b : ε * r ^ 2 * ∑ p ∈ Ln m, (∫ (w : ↑Sph), u (r • ↑w) * Y p.fst p.snd w ∂σ) ^ 2 ≤ ε * r ^ 2 * ∫ (w : ↑Sph), u (r • ↑w) ^ 2 ∂σ
    have c := ang_bessel m (u := fun x => u (r • x)) (by fun_prop)
    --> c : ∑ p ∈ Ln m, ↑p.fst * (↑p.fst + 1) * (∫ (w : ↑Sph), u (r • ↑w) * Y p.fst p.snd w ∂σ) ^ 2 ≤ ∑ k, ∫ (w : ↑Sph), (fderiv ℝ (fun x => u (r • x)) ↑w) (gen k ↑w) ^ 2 ∂σ
    have (w : Sph) := grad_split (fderiv ℝ u (r • w.1)) (fderiv ℝ u (r • w.1)) w
    --> this : ∀ (w : ↑Sph), ∑ k, (fderiv ℝ u (r • ↑w)) (ee k) * (fderiv ℝ u (r • ↑w)) (ee k) = (fderiv ℝ u (r • ↑w)) ↑w * (fderiv ℝ u (r • ↑w)) ↑w + ∑ k, (fderiv ℝ u (r • ↑w)) (gen k ↑w) * (fderiv ℝ u (r • ↑w)) (gen k ↑w)
    simp only [← sq] at this
    --> this : ∀ (w : ↑Sph), ∑ x, (fderiv ℝ u (r • ↑w)) (ee x) ^ 2 = (fderiv ℝ u (r • ↑w)) ↑w ^ 2 + ∑ x, (fderiv ℝ u (r • ↑w)) (gen x ↑w) ^ 2
    simp only [fderiv_comp_smul, ContinuousLinearMap.smul_apply, smul_eq_mul, mul_pow, integral_const_mul, ← mul_sum] at c
    --> c : … ≤ r ^ 2 * ∑ i, ∫ (a : ↑Sph), (fderiv ℝ u (r • ↑a)) (gen i ↑a) ^ 2 ∂σ
    simp only [hF, gsq, this]; clin
    --> ⊢ … ≤ r ^ 2 * (1 / 2 * (∫ (x : ↑Sph), (fderiv ℝ u (r • ↑x)) ↑x ^ 2 ∂σ + ∑ i, ∫ (x : ↑Sph), (fderiv ℝ u (r • ↑x)) (gen i ↑x) ^ 2 ∂σ) + ε * ∫ (a : ↑Sph), u (r • ↑a) ^ 2 ∂σ)
    simp only [sum_add_distrib, ← mul_sum, v, chan]; /-> ⊢ 1 / 2 * (r ^ 2 * (1 - r) * ∑ i ∈ Ln m, (∫ (w : ↑Sph), (fderiv ℝ u (r • ↑w)) ↑w * Y i.fst i.snd w ∂σ) ^ 2 + r ^ 3 * ∑ i ∈ Ln m, (∫ (w : ↑Sph), (fderiv ℝ u (r • ↑w)) ↑w * Y i.fst i.snd w ∂σ) ^ 2 + ∑ x ∈ Ln m, ↑x.fst * (↑x.fst + 1) * (∫ (w : ↑Sph), u (r • ↑w) * Y x.fst x.snd w ∂σ) ^ 2) + ε * (r ^ 2 * ∑ i ∈ Ln m, (∫ (w : ↑Sph), u (r • ↑w) * Y i.fst i.snd w ∂σ) ^ 2) ≤ … -/ linarith
  have h3 : ∑ p ∈ Ln n, (qf (range (d - p.1)) (extra1 d p.1 (T1 p.1)) (mo R u ⟨p, ·⟩) / 2 + ε * qf (range (d - p.1)) (extra2 d p.1 (T2 p.1)) (mo R u ⟨p, ·⟩)) ≤ ∑ p ∈ Ln n, X p := by
    simp only [mo_eq hb, hX]; gcongr with p
    --> p : Ix;  a✝ : p ∈ Ln n
    --> ⊢ (qf (range (d - p.fst)) (extra1 d p.fst (T1 p.fst)) fun x => rm p.fst x (chan u p)) ≤ ∫ (r : ℝ), r ^ 3 * v p r ^ 2 ∂u01
    exacts [extra1_le _ _ _ (D p) (cv p), extra2_le _ _ _ (cu p)]
  refine le_of_forall_pos_le_add fun η hη => ?_
  --> η : ℝ;  hη : 0 < η  ⊢ … ≤ K1 R z ε u + η
  obtain ⟨δ, hδ, hδη⟩ := exists_pos_mul_lt hη (lam n / 2)
  --> δ : ℝ;  hδ : 0 < δ;  hδη : lam n / 2 * δ < η
  obtain ⟨m, hm, ht⟩ := complete (R := R) hb hc hδ n
  --> m : ℕ;  hm : m ≥ n;  ht : tail R m u ≤ δ
  have h4 : ∑ p ∈ Ln n, X p ≤ ∑ p ∈ Ln m, X p := sum_le_sum_of_subset_of_nonneg (fun p => by simp [Ln]; omega) fun p _ _ =>
    add_nonneg (div_nonneg (integral_nonneg_of_ae (ae01 fun r _ _ => by simp only [Pi.zero_apply]; positivity)) zero_le_two) (by positivity)
  have h5 := sum_le_sum_of_subset_of_nonneg (s := Pn n) (t := Pn m) (f := fun p => (lam (p.1.1 + p.2) / 2 - lam n / 2) * mo R u p ^ 2)
    (fun p => by simp only [mem_Pn]; omega) fun p a b => mul_nonneg (by
      --> p : Px;  a : p ∈ Pn m;  b : p ∉ Pn n  ⊢ 0 ≤ lam (p.fst.fst + p.snd) / 2 - lam n / 2
      rw [mem_Pn] at a b; linarith [lam_mono.monotone (show n ≤ p.1.1 + p.2 by omega)]) (sq_nonneg _)
  --> h5 : ∑ i ∈ Pn n, (lam (i.fst.fst + i.snd) / 2 - lam n / 2) * mo R u i ^ 2 ≤ ∑ i ∈ Pn m, (lam (i.fst.fst + i.snd) / 2 - lam n / 2) * mo R u i ^ 2
  have h6 := mul_le_mul_of_nonneg_left ht (show 0 ≤ lam n / 2 by unfold lam; /-> ⊢ 0 ≤ ↑n * (↑n + 2) / 2 -/ positivity)
  --> h6 : lam n / 2 * tail R m u ≤ lam n / 2 * δ
  simp only [sub_mul, sum_sub_distrib, ← mul_sum, tail] at h5 h6 ⊢
  --> h6 : lam n / 2 * (∫ (x : Space), u x * u x ∂mw R - ∑ p ∈ Pn m, mo R u p ^ 2) ≤ lam n / 2 * δ
  --> h5 : ∑ x ∈ Pn n, lam (x.fst.fst + x.snd) / 2 * mo R u x ^ 2 - lam n / 2 * ∑ i ∈ Pn n, mo R u i ^ 2 ≤ ∑ x ∈ Pn m, lam (x.fst.fst + x.snd) / 2 * mo R u x ^ 2 - lam n / 2 * ∑ i ∈ Pn m, mo R u i ^ 2
  --> ⊢ ∑ x ∈ Pn n, lam (x.fst.fst + x.snd) / 2 * mo R u x ^ 2 - z * ∑ i ∈ Pn n, mo R u i ^ 2 + (lam n / 2 * (∫ (x : Space), u x * u x ∂mw R - ∑ i ∈ Pn n, mo R u i ^ 2) - z * (∫ (x : Space), u x * u x ∂mw R - ∑ i ∈ Pn n, mo R u i ^ 2)) + … ≤ K1 R z ε u + η
  linarith [h2 m]

def loc (R : ℝ) (θ : ℝ → ℝ) : Space → ℝ := pot R (·⁻¹ ^ 2) (orb (fun r => r * (θ r * θ r)) (Y 0 0))
def Up (R : ℝ) (θ : ℝ → ℝ) (p : Px) : Space → ℝ := pot R (·⁻¹) fun x => orb θ (Y 0 0) x * eb p x

lemma source_le {θ u} (hθ : Continuous θ) (hu : Bdd u) (n y) (c : Px → ℝ) (a b : ℝ) :
    0 ≤ a ^ 2 * loc R θ y + 2 * a * b * (pot R (·⁻¹) (fun x => orb θ (Y 0 0) x * u x) y - ∑ p ∈ Pn n, c p * Up R θ p y)
      + b ^ 2 * (tail R n u + ∑ p ∈ Pn n, (c p - mo R u p) ^ 2) := by
  simp only [Up]
  --> ⊢ 0 ≤ a ^ 2 * loc R θ y + 2 * a * b * (… - ∑ p ∈ Pn n, c p * pot R (fun x => x⁻¹) (fun x => orb θ (Y 0 0) x * eb p x) y) + …
  rw [← tail_eq hu, ← kerV.sum _ _ (by bdd), mw_eq, loc]
  --> ⊢ 0 ≤ a ^ 2 * pot R (fun x => x⁻¹ ^ 2) (orb (fun r => r * (θ r * θ r)) (Y 0 0)) y + 2 * a * b * (… - pot R (fun x => x⁻¹) (fun x => ∑ i ∈ Pn n, c i * (orb θ (Y 0 0) x * eb i x)) y) + b ^ 2 * ∫ (x : Space), wt x * (u x - ∑ p ∈ Pn n, c p * eb p x) ^ 2 ∂mu R
  have i1 := ker2.int (R := R) y (f := orb (fun r => r * (θ r * θ r)) (Y 0 0)) (by bdd)
  --> i1 : Integrable (fun x => ‖x - y‖⁻¹ ^ 2 * orb (fun r => r * (θ r * θ r)) (Y 0 0) x) (mu R)
  have i2 := kerV.int (R := R) y (f := fun x => orb θ (Y 0 0) x * u x) (by bdd)
  --> i2 : Integrable (fun x => ‖x - y‖⁻¹ * (orb θ (Y 0 0) x * u x)) (mu R)
  have i3 := kerV.int (R := R) y (f := fun x => ∑ p ∈ Pn n, c p * (orb θ (Y 0 0) x * eb p x)) (by bdd)
  --> i3 : Integrable (fun x => ‖x - y‖⁻¹ * ∑ p ∈ Pn n, c p * (orb θ (Y 0 0) x * eb p x)) (mu R)
  have i4 := Bdd.int_mul (f := fun x => (u x - ∑ p ∈ Pn n, c p * eb p x) ^ 2) (by bdd) (wt_int (R := R))
  --> i4 : Integrable (fun x => wt x * (u x - ∑ p ∈ Pn n, c p * eb p x) ^ 2) (mu R)
  have i5 := Integrable.sub' i2 i3
  --> i5 : Integrable (fun a => ‖a - y‖⁻¹ * (orb θ (Y 0 0) a * u a) - ‖a - y‖⁻¹ * ∑ p ∈ Pn n, c p * (orb θ (Y 0 0) a * eb p a)) (mu R)
  simp only [pot]
  --> ⊢ 0 ≤ a ^ 2 * ∫ (x : Space), ‖x - y‖⁻¹ ^ 2 * orb (fun r => r * (θ r * θ r)) (Y 0 0) x ∂mu R + 2 * a * b * (∫ (x : Space), ‖x - y‖⁻¹ * (orb θ (Y 0 0) x * u x) ∂mu R - ∫ (x : Space), ‖x - y‖⁻¹ * … ∂mu R) + …
  rw [← integral_sub i2 i3, ← integral_const_mul, ← integral_const_mul, ← integral_const_mul,
    ← integral_add (i1.const_mul _) (i5.const_mul _), ← integral_add ((i1.const_mul _).fun_add (i5.const_mul _)) (i4.const_mul _)]
  --> ⊢ 0 ≤ ∫ (a_1 : Space), a ^ 2 * (‖a_1 - y‖⁻¹ ^ 2 * orb (fun r => r * (θ r * θ r)) (Y 0 0) a_1) + 2 * a * b * (‖a_1 - y‖⁻¹ * (orb θ (Y 0 0) a_1 * u a_1) - ‖a_1 - y‖⁻¹ * ∑ p ∈ Pn n, c p * (orb θ (Y 0 0) a_1 * eb p a_1)) + b ^ 2 * (wt a_1 * (u a_1 - ∑ p ∈ Pn n, c p * eb p a_1) ^ 2) ∂mu R
  refine integral_nonneg fun x => ?_
  --> x : Space
  --> ⊢ 0 x ≤ a ^ 2 * (‖x - y‖⁻¹ ^ 2 * orb (fun r => r * (θ r * θ r)) (Y 0 0) x) + 2 * a * b * (‖x - y‖⁻¹ * (orb θ (Y 0 0) x * u x) - ‖x - y‖⁻¹ * ∑ p ∈ Pn n, c p * (orb θ (Y 0 0) x * eb p x)) + b ^ 2 * (wt x * (u x - ∑ p ∈ Pn n, c p * eb p x) ^ 2)
  simp only [mul_left_comm (c _), ← mul_sum, Pi.zero_apply]
  --> ⊢ 0 ≤ … + 2 * a * b * (‖x - y‖⁻¹ * (orb θ (Y 0 0) x * u x) - ‖x - y‖⁻¹ * (orb θ (Y 0 0) x * ∑ i ∈ Pn n, c i * eb i x)) + …
  generalize ∑ p ∈ Pn n, c p * eb p x = s; generalize ‖x - y‖⁻¹ = V
  --> s V : ℝ
  --> ⊢ 0 ≤ a ^ 2 * (V ^ 2 * …) + 2 * a * b * (V * (orb θ (Y 0 0) x * u x) - V * (orb θ (Y 0 0) x * s)) + b ^ 2 * (wt x * (u x - s) ^ 2)
  by_cases h : In x
  --> h : In x
  · have := h.1
    --> this : 0 < ‖x‖
    simp only [wt, orb, if_pos h, Y00]
    --> ⊢ 0 ≤ a ^ 2 * (V ^ 2 * (‖x‖ * (θ ‖x‖ * θ ‖x‖) * 1)) + 2 * a * b * (V * (θ ‖x‖ * 1 * u x) - V * (θ ‖x‖ * 1 * s)) + b ^ 2 * (‖x‖⁻¹ * 1 * (u x - s) ^ 2)
    exact (show 0 ≤ (a * V * ‖x‖ * θ ‖x‖ + b * (u x - s)) ^ 2 / ‖x‖ by positivity).trans_eq (by field_simp; /-> ⊢ (a * V * ‖x‖ * θ ‖x‖ + b * (u x - s)) ^ 2 = a * V * ‖x‖ * θ ‖x‖ * (a * V * ‖x‖ * θ ‖x‖ + b * (u x - s) * 2) + b ^ 2 * (u x - s) ^ 2 -/ ring)
  --> h : ¬In x
  · simp [wt, orb, h]

lemma Up_bessel {θ} (hθ : Continuous θ) (n y) : ∑ p ∈ Pn n, Up R θ p y ^ 2 ≤ loc R θ y := by
  have := source_le (R := R) hθ (Bdd.const 0) n y (Up R θ · y) 1 1
  --> this : 0 ≤ 1 ^ 2 * loc R θ y + 2 * 1 * 1 * (pot R (fun x => x⁻¹) (fun x => orb θ (Y 0 0) x * 0) y - ∑ p ∈ Pn n, Up R θ p y * Up R θ p y) + 1 ^ 2 * ((tail R n fun x => 0) + ∑ p ∈ Pn n, (Up R θ p y - mo R (fun x => 0) p) ^ 2)
  simp [tail, mo, pot, ← sq] at this; /-> this : 0 ≤ loc R θ y + -(2 * ∑ x ∈ Pn n, Up R θ x y ^ 2) + ∑ x ∈ Pn n, Up R θ x y ^ 2 -/ linarith

end HP
end

/-! # Symmetric states: annihilation, creation and collective squares -/
noncomputable section
namespace HP
open Finset

scoped notation:max "Cf " n:max => (Fin n → Space)
scoped notation:max "St " n:max => ((Fin n → Space) → ℝ)
def ms {n} (x : Cf n) : Multiset Space := ∑ i, {x i}
def cons {n} (t : Space) (z : Cf n) : Cf (n + 1) := Fin.cons t z
@[simp] lemma ms_cons {n} (t) (z : Cf n) : ms (cons t z) = t ::ₘ ms z := by simp [ms, cons, Fin.sum_univ_succ]
@[fun_prop] lemma cons_meas {α n} [MeasurableSpace α] {f : α → Space} {g : α → Cf n} (hf : Measurable f) (hg : Measurable g) :
    Measurable fun x => cons (f x) (g x) :=
  measurable_pi_lambda _ fun i => by induction i using Fin.cases <;> simp [cons] <;> fun_prop

/-- A bounded symmetric function. -/
structure Good {n} (Ψ : St n) : Prop where
  bdd : Bdd Ψ
  symm : ∃ G : Multiset Space → ℝ, Ψ = fun x => G (ms x)

/-- The trace of a product of two matrices. -/
def tr {ι} (s : Finset ι) (K M : ι → ι → ℝ) : ℝ := ∑ i ∈ s, ∑ j ∈ s, K i j * M i j
def Psd {ι} (s : Finset ι) (K : ι → ι → ℝ) : Prop := ∀ x, 0 ≤ qf s K x

section
variable {ι κ : Type*} (s : Finset ι) (K M N : ι → ι → ℝ)
lemma tr_add : tr s K (fun i j => M i j + N i j) = tr s K M + tr s K N := by simp [tr, mul_add, sum_add_distrib]
lemma tr_sub : tr s K (fun i j => M i j - N i j) = tr s K M - tr s K N := by simp [tr, mul_sub]
lemma tr_mul (c : ℝ) : tr s K (fun i j => c * M i j) = c * tr s K M := by simp [tr, mul_sum, mul_left_comm]
lemma tr_mul' (c : ℝ) : tr s K (fun i j => M i j * c) = tr s K M * c := by simp [tr, sum_mul, mul_assoc]
lemma tr_sum (t : Finset κ) (M : κ → ι → ι → ℝ) : tr s K (fun i j => ∑ k ∈ t, M k i j) = ∑ k ∈ t, tr s K (M k) := by
  simp only [tr, mul_sum]; /-> ⊢ ∑ x ∈ s, ∑ x_1 ∈ s, ∑ i ∈ t, K x x_1 * M i x x_1 = ∑ k ∈ t, ∑ i ∈ s, ∑ j ∈ s, K i j * M k i j -/ exact sum_comm_cycle
lemma tr_qf (x : ι → ℝ) : tr s K (fun i j => x i * x j) = qf s K x := by unfold tr qf; congr! 2; /-> x✝¹ : ι;  a✝¹ : x✝¹ ∈ s;  x✝ : ι;  a✝ : x✝ ∈ s  ⊢ K x✝¹ x✝ * (fun i j => x i * x j) x✝¹ x✝ = x x✝¹ * K x✝¹ x✝ * x x✝ -/ ring
lemma tr_int {α} [MeasurableSpace α] {μ : Measure α} [IsFiniteMeasure μ] {w : ι → α → ℝ} (h : ∀ i, Bdd (w i)) :
    tr s K (fun i j => ∫ x, w i x * w j x ∂μ) = ∫ x, qf s K (w · x) ∂μ := by simp only [← tr_qf, tr]; /-> ⊢ ∑ x ∈ s, ∑ x_1 ∈ s, K x x_1 * ∫ (x_2 : α), w x x_2 * w x_1 x_2 ∂μ = ∫ (x : α), ∑ x_1 ∈ s, ∑ x_2 ∈ s, K x_1 x_2 * (w x_1 x * w x_2 x) ∂μ -/ lin
variable {s K}
lemma Psd.gram {α} [MeasurableSpace α] (hK : Psd s K) (μ : Measure α) [IsFiniteMeasure μ] {w : ι → α → ℝ} (h : ∀ i, Bdd (w i)) :
    0 ≤ tr s K fun i j => ∫ x, w i x * w j x ∂μ := by rw [tr_int _ _ h]; /-> ⊢ 0 ≤ ∫ (x : α), qf s K fun x_1 => w x_1 x ∂μ -/ exact integral_nonneg fun _ => hK _
lemma int_sum_sum {α} [MeasurableSpace α] {μ : Measure α} [IsFiniteMeasure μ] (s : Finset ι) (t : Finset κ) {f : ι → α → ℝ} {g : κ → α → ℝ}
    (hf : ∀ i, Bdd (f i)) (hg : ∀ i, Bdd (g i)) :
    ∫ x, (∑ i ∈ s, f i x) * ∑ j ∈ t, g j x ∂μ = ∑ i ∈ s, ∑ j ∈ t, ∫ x, f i x * g j x ∂μ := by simp only [sum_mul_sum]; /-> ⊢ ∫ (x : α), ∑ i ∈ s, ∑ j ∈ t, f i x * g j x ∂μ = ∑ i ∈ s, ∑ j ∈ t, ∫ (x : α), f i x * g j x ∂μ -/ lin
end

variable (μ : Measure Space) {n : ℕ}
abbrev pm (n : ℕ) : Measure (Cf n) := Measure.pi fun _ => μ
def ann (f : Space → ℝ) (Ψ : St (n + 1)) (z : Cf n) : ℝ := ∫ t, Ψ (cons t z) * f t ∂μ
def cre (f : Space → ℝ) (Φ : St n) (x : Cf (n + 1)) : ℝ := ∑ j, f (x j) * Φ fun i => x (j.succAbove i)
def ip (Ψ Φ : St n) : ℝ := ∫ x, Ψ x * Φ x ∂pm μ n
variable {μ} [IsFiniteMeasure μ] {f g : Space → ℝ}

lemma ip_comm (Ψ Φ : St n) : ip μ Ψ Φ = ip μ Φ Ψ := by simp only [ip, mul_comm]

@[fun_prop] lemma Bdd.integral {α β} [MeasurableSpace α] [MeasurableSpace β] {μ : Measure α} [IsFiniteMeasure μ] {F : β → α → ℝ}
    (h : Bdd fun p : β × α => F p.1 p.2) : Bdd fun y => ∫ x, F y x ∂μ := by
  simpa using Bdd.kernel (μ := μ) (W := fun _ _ => 1) measurable_const _ (fun _ => ⟨integrable_const _, le_rfl⟩) h
@[fun_prop] lemma ann_bdd {Ψ : St (n + 1)} (hf : Bdd f) (h : Bdd Ψ) : Bdd (ann μ f Ψ) := by unfold ann; /-> ⊢ Bdd fun z => ∫ (t : Space), Ψ (cons t z) * f t ∂μ -/ fun_prop
@[fun_prop] lemma cre_bdd {Φ : St n} (hf : Bdd f) (h : Bdd Φ) : Bdd (cre f Φ) := by unfold cre; /-> ⊢ Bdd fun x => ∑ j, f (x j) * Φ fun i => x (j.succAbove i) -/ fun_prop

lemma int_ins {F : St (n + 1)} (h : Bdd F) (j : Fin (n + 1)) : ∫ x, F x ∂pm μ (n + 1) = ∫ z, ∫ t, F (j.insertNth t z) ∂μ ∂pm μ n := by
  rw [← (measurePreserving_piFinSuccAbove (fun _ => μ) j).symm.integral_comp' F]
  --> ⊢ ∫ (x : Space × (Fin n → Space)), F ((MeasurableEquiv.piFinSuccAbove (fun x => Space) j).symm x) ∂μ.prod (Measure.pi fun j => μ) = …
  exact integral_prod_symm _ (h.comp (MeasurableEquiv.measurable _)).int
lemma int_cons {F : St (n + 1)} (h : Bdd F) : ∫ x, F x ∂pm μ (n + 1) = ∫ z, ∫ t, F (cons t z) ∂μ ∂pm μ n := by
  simpa [cons] using int_ins (μ := μ) h 0

lemma Good.ann {Ψ : St (n + 1)} (h : Good Ψ) (hf : Bdd f) : Good (ann μ f Ψ) := by
  obtain ⟨b, G, rfl⟩ := h
  --> G : Multiset Space → ℝ;  b : Bdd fun x => G (ms x)  ⊢ Good (HP.ann μ f fun x => G (ms x))
  exact ⟨ann_bdd hf b, fun m => ∫ t, G (t ::ₘ m) * f t ∂μ, by ext; /-> x✝ : Fin n → Space  ⊢ HP.ann μ f (fun x => G (ms x)) x✝ = (fun m => ∫ (t : Space), G (t ::ₘ m) * f t ∂μ) (ms x✝) -/ simp [HP.ann]⟩
lemma Good.cre {Φ : St n} (h : Good Φ) (hf : Bdd f) : Good (cre f Φ) := by
  classical
  obtain ⟨b, G, rfl⟩ := h
  --> G : Multiset Space → ℝ;  b : Bdd fun x => G (ms x)  ⊢ Good (HP.cre f fun x => G (ms x))
  refine ⟨cre_bdd hf b, fun m => (m.map fun t => f t * G (m.erase t)).sum, funext fun x => ?_⟩
  --> x : Fin (n + 1) → Space
  --> ⊢ HP.cre f (fun x => G (ms x)) x = (fun m => (Multiset.map (fun t => f t * G (m.erase t)) m).sum) (ms x)
  have (F : Space → ℝ) : ((ms x).map F).sum = ∑ j, F (x j) := by
    rw [ms, ← Multiset.coe_mapAddMonoidHom, map_sum]; /-> ⊢ (∑ x_1, (Multiset.mapAddMonoidHom F) {x x_1}).sum = ∑ j, F (x j) -/ simp [Multiset.sum_sum]
  simp only [this, HP.cre]; congr! 3 with j
  --> j : Fin (n + 1);  a✝ : j ∈ univ  ⊢ (ms fun i => x (j.succAbove i)) = (ms x).erase (x j)
  simp [ms, Fin.sum_univ_succAbove _ j]
lemma Good.comb {ι} (s : Finset ι) (c : ι → ℝ) {Ψ : St n} {Φ : ι → St n} (h : Good Ψ) (H : ∀ i, Good (Φ i)) :
    Good fun z => Ψ z - ∑ i ∈ s, c i * Φ i z := by
  have b := fun i => (H i).bdd
  --> b : ∀ (i : ι), Bdd (Φ i)
  choose F hF using fun i => (H i).symm
  --> F : ι → Multiset Space → ℝ;  hF : ∀ (i : ι), Φ i = fun x => F i (ms x)
  refine ⟨h.bdd.sub (by bdd), ?_⟩
  --> ⊢ ∃ G, (fun z => Ψ z - ∑ i ∈ s, c i * Φ i z) = fun x => G (ms x)
  obtain ⟨_, G, rfl⟩ := h
  --> G : Multiset Space → ℝ;  bdd✝ : Bdd fun x => G (ms x)
  --> ⊢ ∃ G_1, (fun z => (fun x => G (ms x)) z - ∑ i ∈ s, c i * Φ i z) = fun x => G_1 (ms x)
  exact ⟨fun m => G m - ∑ i ∈ s, c i * F i m, by simp only [hF]⟩
lemma Good.swap {Ψ : St (n + 2)} (h : Good Ψ) (s t z) : Ψ (cons s (cons t z)) = Ψ (cons t (cons s z)) := by
  obtain ⟨b, G, rfl⟩ := h; /-> G : Multiset Space → ℝ;  b : Bdd fun x => G (ms x)  ⊢ (fun x => G (ms x)) (cons s (cons t z)) = (fun x => G (ms x)) (cons t (cons s z)) -/ simp [Multiset.cons_swap s t]

lemma ann_comm {Ψ : St (n + 2)} (h : Good Ψ) (hf : Bdd f) (hg : Bdd g) : ann μ f (ann μ g Ψ) = ann μ g (ann μ f Ψ) := by
  have := h.bdd
  --> this : Bdd Ψ
  ext z; simp only [ann, ← integral_mul_const]
  --> z : Fin n → Space
  --> ⊢ ∫ (t : Space), ∫ (a : Space), Ψ (cons a (cons t z)) * g a * f t ∂μ ∂μ = ∫ (t : Space), ∫ (a : Space), Ψ (cons a (cons t z)) * f a * g t ∂μ ∂μ
  rw [integral_integral_swap (Bdd.int (by unfold Function.uncurry; /-> ⊢ Bdd fun a => (fun t a => Ψ (cons a (cons t z)) * g a * f t) a.1 a.2 -/ fun_prop))]
  --> ⊢ ∫ (y : Space), ∫ (x : Space), Ψ (cons y (cons x z)) * g y * f x ∂μ ∂μ = …
  congr! 4 with s t; rw [h.swap]; /-> s x✝ : Space  ⊢ Ψ (cons x✝ (cons s z)) * g s * f x✝ = Ψ (cons x✝ (cons s z)) * f x✝ * g s -/ ring

lemma ip_cre {Φ : St n} {Ψ : St (n + 1)} (hf : Bdd f) (hΦ : Bdd Φ) (h : Good Ψ) : ip μ (cre f Φ) Ψ = (n + 1) * ip μ Φ (ann μ f Ψ) := by
  have b := h.bdd
  --> b : Bdd Ψ
  have (j : Fin (n + 1)) : ∫ x, f (x j) * Φ (fun i => x (j.succAbove i)) * Ψ x ∂pm μ (n + 1) = ip μ Φ (ann μ f Ψ) := by
    rw [int_ins (by bdd) j]; simp only [ip, ann, ← integral_const_mul]
    --> ⊢ ∫ (z : Fin n → Space), ∫ (t : Space), (f (j.insertNth t z j) * Φ fun i => j.insertNth t z (j.succAbove i)) * Ψ (j.insertNth t z) ∂μ ∂pm μ n = ∫ (x : Fin n → Space), ∫ (a : Space), Φ x * (Ψ (cons a x) * f a) ∂μ ∂pm μ n
    obtain ⟨_, G, rfl⟩ := h
    --> G : Multiset Space → ℝ;  b bdd✝ : Bdd fun x => G (ms x)
    --> ⊢ ∫ (z : Fin n → Space), ∫ (t : Space), … * (fun x => G (ms x)) (j.insertNth t z) ∂μ ∂pm μ n = ∫ (x : Fin n → Space), ∫ (a : Space), Φ x * ((fun x => G (ms x)) (cons a x) * f a) ∂μ ∂pm μ n
    congr! 4 with z t; simp only [ms_cons]; simp [ms, Fin.sum_univ_succAbove _ j]; /-> z : Fin n → Space;  x✝ : Space  ⊢ (f x✝ * Φ fun i => z i) * G (x✝ ::ₘ ∑ x, {z x}) = Φ z * (G (x✝ ::ₘ ∑ x, {z x}) * f x✝) -/ ring
  rw [ip]; simp only [cre, sum_mul]; lin; /-> ⊢ ∑ i, ∫ (x : Fin (n + 1) → Space), (f (x i) * Φ fun i_1 => x (i.succAbove i_1)) * Ψ x ∂pm μ (n + 1) = (↑n + 1) * ip μ Φ (ann μ f Ψ) -/ simp [this]

lemma ann_cre {Φ : St (n + 1)} (hf : Bdd f) (hg : Bdd g) (hΦ : Bdd Φ) (z) :
    ann μ g (cre f Φ) z = (∫ t, g t * f t ∂μ) * Φ z + cre f (ann μ g Φ) z := by
  have (t : Space) : cre f Φ (cons t z) * g t = Φ z * (g t * f t) + ∑ j, f (z j) * (Φ (cons t fun i => z (j.succAbove i)) * g t) := by
    rw [cre, Fin.sum_univ_succ, add_mul, sum_mul]; congr 1
    --> ⊢ (f (cons t z 0) * Φ fun i => cons t z (Fin.succAbove 0 i)) * g t = Φ z * (g t * f t)
    · simp [cons]; /-> ⊢ (f t * Φ fun i => z i) * g t = Φ z * (g t * f t) -/ ring
    --> ⊢ ∑ i, (f (cons t z i.succ) * Φ fun i_1 => cons t z (i.succ.succAbove i_1)) * g t = …
    · refine sum_congr rfl fun j _ => ?_
      --> j : Fin (n + 1);  x✝ : j ∈ univ
      --> ⊢ (f (cons t z j.succ) * Φ fun i => cons t z (j.succ.succAbove i)) * g t = …
      rw [mul_assoc]; congr 3; funext i; /-> i : Fin (n + 1)  ⊢ cons t z (j.succ.succAbove i) = cons t (fun i => z (j.succAbove i)) i -/ induction i using Fin.cases <;> simp [cons]
  rw [ann]; simp only [this]; lin; rw [mul_comm]; /-> ⊢ (∫ (a : Space), g a * f a ∂μ) * Φ z + ∑ x, f (z x) * ∫ (a : Space), Φ (cons a fun i => z (x.succAbove i)) * g a ∂μ = (∫ (a : Space), g a * f a ∂μ) * Φ z + cre f (ann μ g Φ) z -/ rfl

lemma cre_cre {Φ Ψ : St (n + 1)} (hf : Bdd f) (hg : Bdd g) (hΦ : Good Φ) (hΨ : Good Ψ) :
    ip μ (cre f Φ) (cre g Ψ) = (n + 2) * ((∫ t, f t * g t ∂μ) * ip μ Φ Ψ + (n + 1) * ip μ (ann μ g Φ) (ann μ f Ψ)) := by
  have := hΦ.bdd; have := hΨ.bdd
  --> this✝ : Bdd Φ;  this : Bdd Ψ
  rw [ip_cre hf hΦ.bdd (hΨ.cre hg), ip_comm (ann μ g Φ), ← ip_cre hg (by bdd) hΦ, ip_comm _ Φ]
  --> ⊢ (↑(n + 1) + 1) * ip μ Φ (ann μ f (cre g Ψ)) = (↑n + 2) * (… + ip μ Φ (cre g (ann μ f Ψ)))
  simp only [ip, ann_cre hg hf hΨ.bdd, mul_add (Φ _), mul_left_comm (Φ _)]; lin; push_cast; /-> ⊢ (↑n + 1 + 1) * ((∫ (t : Space), f t * g t ∂μ) * ∫ (a : Fin (n + 1) → Space), Φ a * Ψ a ∂pm μ (n + 1) + ∫ (x : Fin (n + 1) → Space), Φ x * cre g (ann μ f Ψ) x ∂pm μ (n + 1)) = (↑n + 2) * ((∫ (t : Space), f t * g t ∂μ) * ∫ (x : Fin (n + 1) → Space), Φ x * Ψ x ∂pm μ (n + 1) + ∫ (x : Fin (n + 1) → Space), Φ x * cre g (ann μ f Ψ) x ∂pm μ (n + 1)) -/ ring

lemma ann_comb {ι} (s : Finset ι) (c : ι → ℝ) {Ψ : St (n + 1)} {Φ : ι → St (n + 1)} (hf : Bdd f) (h : Bdd Ψ) (H : ∀ i, Bdd (Φ i)) (z) :
    ann μ f (fun z => Ψ z - ∑ i ∈ s, c i * Φ i z) z = ann μ f Ψ z - ∑ i ∈ s, c i * ann μ f (Φ i) z := by
  simp only [ann, sub_mul, sum_mul, mul_assoc]; /-> ⊢ ∫ (t : Space), Ψ (cons t z) * f t - ∑ x ∈ s, c x * (Φ x (cons t z) * f t) ∂μ = ∫ (t : Space), Ψ (cons t z) * f t ∂μ - ∑ i ∈ s, c i * ∫ (t : Space), Φ i (cons t z) * f t ∂μ -/ lin
lemma ann_sum {ι} (s : Finset ι) (c : ι → ℝ) {Φ : ι → St (n + 1)} (hf : Bdd f) (H : ∀ i, Bdd (Φ i)) (z) :
    ann μ f (fun z => ∑ i ∈ s, c i * Φ i z) z = ∑ i ∈ s, c i * ann μ f (Φ i) z := by
  simp only [ann, sum_mul, mul_assoc]; /-> ⊢ ∫ (t : Space), ∑ x ∈ s, c x * (Φ x (cons t z) * f t) ∂μ = ∑ i ∈ s, c i * ∫ (t : Space), Φ i (cons t z) * f t ∂μ -/ lin
lemma sum_ann {ι} (s : Finset ι) (c : ι → ℝ) {Ψ : St (n + 1)} {f : ι → Space → ℝ} (hf : ∀ i, Bdd (f i)) (h : Bdd Ψ) (z) :
    ann μ (fun t => ∑ i ∈ s, c i * f i t) Ψ z = ∑ i ∈ s, c i * ann μ (f i) Ψ z := by
  simp only [ann, mul_sum, mul_left_comm (Ψ _)]; /-> ⊢ ∫ (t : Space), ∑ x ∈ s, c x * (Ψ (cons t z) * f x t) ∂μ = ∑ i ∈ s, c i * ∫ (t : Space), Ψ (cons t z) * f i t ∂μ -/ lin
lemma add_ann {Ψ : St (n + 1)} (hf : Bdd f) (hg : Bdd g) (h : Bdd Ψ) (z) : ann μ (fun t => f t + g t) Ψ z = ann μ f Ψ z + ann μ g Ψ z := by
  simp only [ann, mul_add]; /-> ⊢ ∫ (t : Space), Ψ (cons t z) * f t + Ψ (cons t z) * g t ∂μ = ∫ (t : Space), Ψ (cons t z) * f t ∂μ + ∫ (t : Space), Ψ (cons t z) * g t ∂μ -/ lin

/-- An orthonormal family of orbitals. -/
structure ON (μ : Measure Space) (A : Finset Ix) (χ : Ix → Space → ℝ) : Prop where
  bdd : ∀ a, Bdd (χ a)
  orth : ∀ a ∈ A, ∀ b ∈ A, ∫ t, χ a t * χ b t ∂μ = if a = b then 1 else 0

variable {A : Finset Ix} {χ : Ix → Space → ℝ}

/-- The part of a state in which the first particle, at `t`, is orthogonal to the orbitals. -/
def Qop (μ : Measure Space) (A : Finset Ix) (χ : Ix → Space → ℝ) (Φ : St (n + 1)) (t : Space) : St n :=
  fun z => Φ (cons t z) - ∑ a ∈ A, χ a t * ann μ (χ a) Φ z

def ipQ (μ : Measure Space) (A : Finset Ix) (χ : Ix → Space → ℝ) (Φ Ψ : St (n + 1)) : ℝ :=
  ip μ Φ Ψ - ∑ a ∈ A, ip μ (ann μ (χ a) Φ) (ann μ (χ a) Ψ)

lemma ON.good (o : ON μ A χ) {Φ : St (n + 1)} (h : Good Φ) (t) : Good (Qop μ A χ Φ t) := by
  refine Good.comb _ _ ⟨h.bdd.comp (by fun_prop), ?_⟩ fun a => h.ann (o.bdd a)
  --> ⊢ ∃ G, (fun z => Φ (cons t z)) = fun x => G (ms x)
  obtain ⟨_, G, rfl⟩ := h; /-> G : Multiset Space → ℝ;  bdd✝ : Bdd fun x => G (ms x)  ⊢ ∃ G_1, (fun z => (fun x => G (ms x)) (cons t z)) = fun x => G_1 (ms x) -/ exact ⟨fun m => G (t ::ₘ m), by simp⟩

lemma ON.ann_Q (o : ON μ A χ) {Φ : St (n + 2)} (h : Good Φ) (hf : Bdd f) (t) : ann μ f (Qop μ A χ Φ t) = Qop μ A χ (ann μ f Φ) t := by
  have := h.bdd; have := o.bdd
  --> this✝ : Bdd Φ;  this : ∀ (a : Ix), Bdd (χ a)
  ext z; unfold Qop; rw [ann_comb _ _ hf (by bdd) (by bdd)]
  --> z : Fin n → Space
  --> ⊢ ann μ f (fun z => Φ (cons t z)) z - ∑ i ∈ A, χ i t * ann μ f (ann μ (χ i) Φ) z = ann μ f Φ (cons t z) - ∑ a ∈ A, χ a t * ann μ (χ a) (ann μ f Φ) z
  simp only [ann_comm h hf (o.bdd _)]; /-> ⊢ ann μ f (fun z => Φ (cons t z)) z - ∑ x ∈ A, χ x t * ann μ (χ x) (ann μ f Φ) z = ann μ f Φ (cons t z) - ∑ x ∈ A, χ x t * ann μ (χ x) (ann μ f Φ) z -/ simp only [ann, h.swap t]

lemma ON.ip_Q (o : ON μ A χ) {Φ Ψ : St (n + 1)} (h : Bdd Φ) (h' : Bdd Ψ) :
    ∫ z, ∫ t, Qop μ A χ Φ t z * Qop μ A χ Ψ t z ∂μ ∂pm μ n = ipQ μ A χ Φ Ψ := by
  have := o.bdd
  --> this : ∀ (a : Ix), Bdd (χ a)
  have (z : Cf n) : ∫ t, Qop μ A χ Φ t z * Qop μ A χ Ψ t z ∂μ = ∫ t, Φ (cons t z) * Ψ (cons t z) ∂μ - ∑ a ∈ A, ann μ (χ a) Φ z * ann μ (χ a) Ψ z := by
    simp only [Qop, mul_comm (χ _ _) (ann _ _ _ _)]
    --> ⊢ ∫ (t : Space), (Φ (cons t z) - ∑ x ∈ A, ann μ (χ x) Φ z * χ x t) * (Ψ (cons t z) - ∑ x ∈ A, ann μ (χ x) Ψ z * χ x t) ∂μ = …
    rw [dist_sum o.bdd o.orth (by bdd) (by bdd)]; congr! 2; simp only [ann]; /-> x✝ : Ix;  a✝ : x✝ ∈ A  ⊢ (∫ (t : Space), Φ (cons t z) * χ x✝ t ∂μ) * ∫ (x : Space), Ψ (cons x z) * χ x✝ x ∂μ + (∫ (x : Space), Ψ (cons x z) * χ x✝ x ∂μ) * ∫ (t : Space), Φ (cons t z) * χ x✝ t ∂μ - (∫ (t : Space), Φ (cons t z) * χ x✝ t ∂μ) * ∫ (x : Space), Ψ (cons x z) * χ x✝ x ∂μ = (∫ (t : Space), Φ (cons t z) * χ x✝ t ∂μ) * ∫ (x : Space), Ψ (cons x z) * χ x✝ x ∂μ -/ ring
  simp only [this]
  --> ⊢ ∫ (z : Fin n → Space), ∫ (t : Space), Φ (cons t z) * Ψ (cons t z) ∂μ - ∑ a ∈ A, ann μ (χ a) Φ z * ann μ (χ a) Ψ z ∂pm μ n = ipQ μ A χ Φ Ψ
  lin; rw [ipQ, ip, int_cons (by bdd)]; /-> ⊢ ∫ (x : Fin n → Space), ∫ (t : Space), Φ (cons t x) * Ψ (cons t x) ∂μ ∂pm μ n - ∑ i ∈ A, ∫ (x : Fin n → Space), ann μ (χ i) Φ x * ann μ (χ i) Ψ x ∂pm μ n = ∫ (z : Fin n → Space), … ∂pm μ n - ∑ a ∈ A, ip μ (ann μ (χ a) Φ) (ann μ (χ a) Ψ) -/ rfl

lemma ON.ipQ_nonneg (o : ON μ A χ) {ι} {s : Finset ι} {K} (hK : Psd s K) {Φ : ι → St (n + 1)} (h : ∀ i, Bdd (Φ i)) :
    0 ≤ tr s K fun i j => ipQ μ A χ (Φ i) (Φ j) := by
  have := o.bdd
  --> this : ∀ (a : Ix), Bdd (χ a)
  convert hK.gram ((pm μ n).prod μ) (w := fun i p => Qop μ A χ (Φ i) p.2 p.1) (by unfold Qop; bdd) using 4 with i j
  --> i j : ι
  --> ⊢ ipQ μ A χ (Φ i) (Φ j) = ∫ (x : (Fin n → Space) × Space), Qop μ A χ (Φ i) x.2 x.1 * Qop μ A χ (Φ j) x.2 x.1 ∂(pm μ n).prod μ
  rw [integral_prod _ (Bdd.int (by unfold Qop; bdd)), o.ip_Q (h i) (h j)]

/-- `q` is the expectation `p` with one more particle as a spectator. -/
def Lifts (μ : Measure Space) (q : St (n + 1) → ℝ) (p : St n → ℝ) : Prop := ∀ A χ Φ, ON μ A χ → Good Φ →
  Bdd (fun t => p (Qop μ A χ Φ t)) ∧ ∫ t, p (Qop μ A χ Φ t) ∂μ = q Φ - ∑ a ∈ A, p (ann μ (χ a) Φ)

lemma Lifts.add {q q' : St (n + 1) → ℝ} {p p'} (h : Lifts μ q p) (h' : Lifts μ q' p') : Lifts μ (fun Φ => q Φ + q' Φ) fun Φ => p Φ + p' Φ := fun A χ Φ o g => by
  --> ⊢ (Bdd fun t => (fun Φ => p Φ + p' Φ) (Qop μ A χ Φ t)) ∧ ∫ (t : Space), (fun Φ => p Φ + p' Φ) (Qop μ A χ Φ t) ∂μ = (fun Φ => q Φ + q' Φ) Φ - ∑ a ∈ A, (fun Φ => p Φ + p' Φ) (ann μ (χ a) Φ)
  obtain ⟨a, b⟩ := h A χ Φ o g; obtain ⟨c, d⟩ := h' A χ Φ o g
  --> a : Bdd fun t => p (Qop μ A χ Φ t)
  --> b : ∫ (t : Space), p (Qop μ A χ Φ t) ∂μ = q Φ - ∑ a ∈ A, p (ann μ (χ a) Φ)
  --> c : Bdd fun t => p' (Qop μ A χ Φ t)
  --> d : ∫ (t : Space), p' (Qop μ A χ Φ t) ∂μ = q' Φ - ∑ a ∈ A, p' (ann μ (χ a) Φ)
  exact ⟨a.add c, by rw [badd a c, b, d, sum_add_distrib]; /-> ⊢ q Φ - ∑ a ∈ A, p (ann μ (χ a) Φ) + (q' Φ - ∑ a ∈ A, p' (ann μ (χ a) Φ)) = (fun Φ => q Φ + q' Φ) Φ - (∑ x ∈ A, p (ann μ (χ x) Φ) + ∑ x ∈ A, p' (ann μ (χ x) Φ)) -/ ring⟩
lemma Lifts.smul {q : St (n + 1) → ℝ} {p} (c : ℝ) (h : Lifts μ q p) : Lifts μ (fun Φ => c * q Φ) fun Φ => c * p Φ := fun A χ Φ o g => by
  --> ⊢ (Bdd fun t => (fun Φ => c * p Φ) (Qop μ A χ Φ t)) ∧ ∫ (t : Space), (fun Φ => c * p Φ) (Qop μ A χ Φ t) ∂μ = (fun Φ => c * q Φ) Φ - ∑ a ∈ A, (fun Φ => c * p Φ) (ann μ (χ a) Φ)
  obtain ⟨a, b⟩ := h A χ Φ o g
  --> a : Bdd fun t => p (Qop μ A χ Φ t)
  --> b : ∫ (t : Space), p (Qop μ A χ Φ t) ∂μ = q Φ - ∑ a ∈ A, p (ann μ (χ a) Φ)
  exact ⟨(Bdd.const c).mul a, by rw [integral_const_mul, b, mul_sub, mul_sum]⟩
lemma Lifts.sum {ι} (s : Finset ι) {q : ι → St (n + 1) → ℝ} {p : ι → St n → ℝ} (h : ∀ i, Lifts μ (q i) (p i)) :
    Lifts μ (fun Φ => ∑ i ∈ s, q i Φ) fun Φ => ∑ i ∈ s, p i Φ := fun A χ Φ o g => by
  --> ⊢ (Bdd fun t => (fun Φ => ∑ i ∈ s, p i Φ) (Qop μ A χ Φ t)) ∧ ∫ (t : Space), (fun Φ => ∑ i ∈ s, p i Φ) (Qop μ A χ Φ t) ∂μ = (fun Φ => ∑ i ∈ s, q i Φ) Φ - ∑ a ∈ A, (fun Φ => ∑ i ∈ s, p i Φ) (ann μ (χ a) Φ)
  choose a b using fun i => h i A χ Φ o g
  --> a : ∀ (i : ι), Bdd fun t => p i (Qop μ A χ Φ t)
  --> b : ∀ (i : ι), ∫ (t : Space), p i (Qop μ A χ Φ t) ∂μ = q i Φ - ∑ a ∈ A, p i (ann μ (χ a) Φ)
  exact ⟨Bdd.sum s a, by rw [bsum s a, sum_comm]; /-> ⊢ ∑ i ∈ s, ∫ (x : Space), p i (Qop μ A χ Φ x) ∂μ = (fun Φ => ∑ i ∈ s, q i Φ) Φ - ∑ y ∈ s, ∑ x ∈ A, p y (ann μ (χ x) Φ) -/ simp [b]⟩

lemma ON.lift (o : ON μ A χ) {Φ Ψ : St (n + 1)} (h : Bdd Φ) (h' : Bdd Ψ) : Bdd (fun t => ip μ (Qop μ A χ Φ t) (Qop μ A χ Ψ t)) ∧
    ∫ t, ip μ (Qop μ A χ Φ t) (Qop μ A χ Ψ t) ∂μ = ip μ Φ Ψ - ∑ a ∈ A, ip μ (ann μ (χ a) Φ) (ann μ (χ a) Ψ) := by
  have := o.bdd
  --> this : ∀ (a : Ix), Bdd (χ a)
  refine ⟨by unfold ip Qop; fun_prop, Eq.trans ?_ (o.ip_Q h h')⟩
  --> ⊢ … = ∫ (z : Fin n → Space), ∫ (t : Space), Qop μ A χ Φ t z * Qop μ A χ Ψ t z ∂μ ∂pm μ n
  exact integral_integral_swap (Bdd.int (by unfold Function.uncurry Qop; /-> ⊢ Bdd fun a => (fun t x => (Φ (cons t x) - ∑ a ∈ A, χ a t * ann μ (χ a) Φ x) * (Ψ (cons t x) - ∑ a ∈ A, χ a t * ann μ (χ a) Ψ x)) a.1 a.2 -/ fun_prop))

lemma Lifts.zero : Lifts μ (fun Φ : St (n + 1) => ip μ Φ Φ) fun Φ => ip μ Φ Φ := fun _ _ _ o g => o.lift g.bdd g.bdd
lemma Lifts.one (hf : Bdd f) (hg : Bdd g) :
    Lifts μ (fun Φ : St (n + 2) => ip μ (ann μ f Φ) (ann μ g Φ)) fun Φ => ip μ (ann μ f Φ) (ann μ g Φ) := fun _ _ _ o h => by
  --> ⊢ (Bdd fun t => (fun Φ => ip μ (ann μ f Φ) (ann μ g Φ)) (Qop μ x✝² x✝¹ x✝ t)) ∧ ∫ (t : Space), (fun Φ => ip μ (ann μ f Φ) (ann μ g Φ)) (Qop μ x✝² x✝¹ x✝ t) ∂μ = (fun Φ => ip μ (ann μ f Φ) (ann μ g Φ)) x✝ - ∑ a ∈ x✝², (fun Φ => ip μ (ann μ f Φ) (ann μ g Φ)) (ann μ (x✝¹ a) x✝)
  simp only [o.ann_Q h hf, o.ann_Q h hg, ann_comm h hf (o.bdd _), ann_comm h hg (o.bdd _)]
  --> ⊢ (Bdd fun t => ip μ (Qop μ x✝² x✝¹ (ann μ f x✝) t) (Qop μ x✝² x✝¹ (ann μ g x✝) t)) ∧ ∫ (t : Space), ip μ (Qop μ x✝² x✝¹ (ann μ f x✝) t) (Qop μ x✝² x✝¹ (ann μ g x✝) t) ∂μ = ip μ (ann μ f x✝) (ann μ g x✝) - ∑ x ∈ x✝², ip μ (ann μ (x✝¹ x) (ann μ f x✝)) (ann μ (x✝¹ x) (ann μ g x✝))
  exact o.lift (h.ann hf).bdd (h.ann hg).bdd
lemma Lifts.two {f' g'} (hf : Bdd f) (hg : Bdd g) (hf' : Bdd f') (hg' : Bdd g') :
    Lifts μ (fun Φ : St (n + 3) => ip μ (ann μ f' (ann μ f Φ)) (ann μ g' (ann μ g Φ)))
      fun Φ => ip μ (ann μ f' (ann μ f Φ)) (ann μ g' (ann μ g Φ)) := fun _ _ _ o h => by
  --> ⊢ (Bdd fun t => (fun Φ => ip μ (ann μ f' (ann μ f Φ)) (ann μ g' (ann μ g Φ))) (Qop μ x✝² x✝¹ x✝ t)) ∧ ∫ (t : Space), (fun Φ => ip μ (ann μ f' (ann μ f Φ)) (ann μ g' (ann μ g Φ))) (Qop μ x✝² x✝¹ x✝ t) ∂μ = (fun Φ => ip μ (ann μ f' (ann μ f Φ)) (ann μ g' (ann μ g Φ))) x✝ - ∑ a ∈ x✝², (fun Φ => ip μ (ann μ f' (ann μ f Φ)) (ann μ g' (ann μ g Φ))) (ann μ (x✝¹ a) x✝)
  have a := h.ann (μ := μ) hf; have b := h.ann (μ := μ) hg
  --> a : Good (ann μ f x✝);  b : Good (ann μ g x✝)
  simp only [o.ann_Q h hf, o.ann_Q h hg, ann_comm h hf (o.bdd _), ann_comm h hg (o.bdd _),
    o.ann_Q a hf', o.ann_Q b hg', ann_comm a hf' (o.bdd _), ann_comm b hg' (o.bdd _)]
  --> ⊢ (Bdd fun t => ip μ (Qop μ x✝² x✝¹ (ann μ f' (ann μ f x✝)) t) (Qop μ x✝² x✝¹ (ann μ g' (ann μ g x✝)) t)) ∧ ∫ (t : Space), ip μ (Qop μ x✝² x✝¹ (ann μ f' (ann μ f x✝)) t) (Qop μ x✝² x✝¹ (ann μ g' (ann μ g x✝)) t) ∂μ = ip μ (ann μ f' (ann μ f x✝)) (ann μ g' (ann μ g x✝)) - ∑ x ∈ x✝², ip μ (ann μ (x✝¹ x) (ann μ f' (ann μ f x✝))) (ann μ (x✝¹ x) (ann μ g' (ann μ g x✝)))
  exact o.lift (a.ann hf').bdd (b.ann hg').bdd

lemma Lifts.nonneg {q : St (n + 1) → ℝ} {p} (h : Lifts μ q p) (H : ∀ Φ, Good Φ → 0 ≤ p Φ) (o : ON μ A χ) {Φ} (g : Good Φ) :
    ∑ a ∈ A, p (ann μ (χ a) Φ) ≤ q Φ := by
  rw [← sub_nonneg, ← (h A χ Φ o g).2]; /-> ⊢ 0 ≤ ∫ (t : Space), p (Qop μ A χ Φ t) ∂μ -/ exact integral_nonneg fun t => H _ (o.good g t)

/-- The square that bounds the exchange term of two sources. -/
def wsq (μ : Measure Space) (A : Finset Ix) (χ : Ix → Space → ℝ) (s : ℝ) (a b : Space → ℝ) (Φ : St (n + 1)) (x : Cf n × Space × Space) : ℝ :=
  s * a x.2.1 * Φ (cons x.2.2 x.1) - Qop μ A χ Φ x.2.1 x.1 * (1 / 2 * a x.2.2 + b x.2.2)

lemma ON.exchange (o : ON μ A χ) {s : ℝ} (hs : 0 < s) {a a' : Space → ℝ} (ha : Bdd a) (ha' : Bdd a') (c c' : Ix → ℝ)
    (oa : ∀ q ∈ A, ∫ t, a t * χ q t ∂μ = 0) (oa' : ∀ q ∈ A, ∫ t, a' t * χ q t ∂μ = 0) {Φ Ψ : St (n + 1)} (hΦ : Good Φ) (hΨ : Good Ψ) :
    ip μ (cre (fun t => a t + ∑ q ∈ A, c q * χ q t) Φ) (cre (fun t => a' t + ∑ q ∈ A, c' q * χ q t) Ψ) =
      (n + 2) * ((∑ q ∈ A, c q * c' q + (1 + (n + 1) * s) * ∫ t, a t * a' t ∂μ) * ip μ Φ Ψ +
        (n + 1) * (∑ q ∈ A, ∑ q' ∈ A, c q * c' q' * ip μ (ann μ (χ q') Φ) (ann μ (χ q) Ψ) +
          1 / s * ((∑ q ∈ A, c q * c' q + 1 / 4 * ∫ t, a t * a' t ∂μ) * ipQ μ A χ Φ Ψ -
            ∫ x, wsq μ A χ s a (fun t => ∑ q ∈ A, c q * χ q t) Φ x * wsq μ A χ s a' (fun t => ∑ q ∈ A, c' q * χ q t) Ψ x ∂(pm μ n).prod (μ.prod μ)))) := by
  have bχ := o.bdd; have bΦ := hΦ.bdd; have bΨ := hΨ.bdd
  --> bχ : ∀ (a : Ix), Bdd (χ a);  bΦ : Bdd Φ;  bΨ : Bdd Ψ
  have z1 {a : Space → ℝ} (ha : Bdd a) (c : Ix → ℝ) : ∫ t, a t * ∑ q ∈ A, c q * χ q t ∂μ = ∑ q ∈ A, c q * ∫ t, a t * χ q t ∂μ := by
    simp only [mul_sum, mul_left_comm (a _)]; /-> ⊢ ∫ (t : Space), ∑ x ∈ A, c x * (a t * χ x t) ∂μ = ∑ q ∈ A, c q * ∫ (t : Space), a t * χ q t ∂μ -/ lin
  have z2 {a : Space → ℝ} (ha : Bdd a) (oa : ∀ q ∈ A, ∫ t, a t * χ q t ∂μ = 0) (c : Ix → ℝ) : ∫ t, a t * ∑ q ∈ A, c q * χ q t ∂μ = 0 := by
    rw [z1 ha]; /-> ⊢ ∑ q ∈ A, c q * ∫ (t : Space), a t * χ q t ∂μ = 0 -/ simp +contextual [oa]
  have z3 {a : Space → ℝ} (ha : Bdd a) (oa : ∀ q ∈ A, ∫ t, a t * χ q t ∂μ = 0) {Φ : St (n + 1)} (h : Bdd Φ) (z : Cf n) :
      ∫ t, a t * Qop μ A χ Φ t z ∂μ = ann μ a Φ z := by
    simp only [Qop, mul_sub, mul_comm (χ _ _)]; rw [bsub (by bdd) (by bdd), z2 ha oa, sub_zero]; /-> ⊢ ∫ (x : Space), a x * Φ (cons x z) ∂μ = ann μ a Φ z -/ simp only [ann, mul_comm]
  have e1 : ∫ t, (∑ q ∈ A, c q * χ q t) * ∑ q ∈ A, c' q * χ q t ∂μ = ∑ q ∈ A, c q * c' q := by
    simp only [sum_mul_sum, mul_mul_mul_comm (c _) (χ _ _)]; lin; /-> ⊢ ∑ x ∈ A, ∑ x_1 ∈ A, c x * c' x_1 * ∫ (a : Space), χ x a * χ x_1 a ∂μ = ∑ q ∈ A, c q * c' q -/ simp +contextual [o.orth]
  have e2 : ip μ (ann μ (fun t => ∑ q ∈ A, c q * χ q t) Ψ) (ann μ (fun t => ∑ q ∈ A, c' q * χ q t) Φ) =
      ∑ q ∈ A, ∑ q' ∈ A, c q * c' q' * ip μ (ann μ (χ q') Φ) (ann μ (χ q) Ψ) := by
    simp only [ip, sum_ann _ _ bχ bΦ, sum_ann _ _ bχ bΨ, sum_mul_sum, mul_mul_mul_comm (c _) (ann _ _ _ _), mul_comm (ann μ _ Ψ _)]; /-> ⊢ ∫ (x : Fin n → Space), ∑ x_1 ∈ A, ∑ x_2 ∈ A, c x_1 * c' x_2 * (ann μ (χ x_2) Φ x * ann μ (χ x_1) Ψ x) ∂pm μ n = ∑ q ∈ A, ∑ q' ∈ A, c q * c' q' * ∫ (x : Fin n → Space), ann μ (χ q') Φ x * ann μ (χ q) Ψ x ∂pm μ n -/ lin
  have e3 := z2 ha oa c'; have e4 := z2 ha' oa' c
  --> e3 : ∫ (t : Space), a t * ∑ q ∈ A, c' q * χ q t ∂μ = 0
  --> e4 : ∫ (t : Space), a' t * ∑ q ∈ A, c q * χ q t ∂μ = 0
  rw [← e1, ← e2]
  --> ⊢ … = (↑n + 2) * ((∫ (t : Space), (∑ q ∈ A, c q * χ q t) * ∑ q ∈ A, c' q * χ q t ∂μ + …) * ip μ Φ Ψ + (↑n + 1) * (ip μ (ann μ (fun t => ∑ q ∈ A, c q * χ q t) Ψ) (ann μ (fun t => ∑ q ∈ A, c' q * χ q t) Φ) + 1 / s * ((∫ (t : Space), (∑ q ∈ A, c q * χ q t) * ∑ q ∈ A, c' q * χ q t ∂μ + …) * ipQ μ A χ Φ Ψ - …)))
  obtain ⟨b, hb, e⟩ : ∃ b, Bdd b ∧ ∀ t, ∑ q ∈ A, c q * χ q t = b t := ⟨_, by bdd, fun _ => rfl⟩
  obtain ⟨b', hb', e'⟩ : ∃ b, Bdd b ∧ ∀ t, ∑ q ∈ A, c' q * χ q t = b t := ⟨_, by bdd, fun _ => rfl⟩
  simp only [e, e'] at e3 e4 ⊢
  --> e3 : ∫ (t : Space), a t * b' t ∂μ = 0;  e4 : ∫ (t : Space), a' t * b t ∂μ = 0
  --> ⊢ ip μ (cre (fun t => a t + b t) Φ) (cre (fun t => a' t + b' t) Ψ) = (↑n + 2) * ((∫ (t : Space), b t * b' t ∂μ + …) * ip μ Φ Ψ + (↑n + 1) * (ip μ (ann μ (fun t => b t) Ψ) (ann μ (fun t => b' t) Φ) + 1 / s * ((∫ (t : Space), b t * b' t ∂μ + …) * ipQ μ A χ Φ Ψ - ∫ (x : (Fin n → Space) × Space × Space), wsq μ A χ s a (fun t => b t) Φ x * wsq μ A χ s a' (fun t => b' t) Ψ x ∂(pm μ n).prod (μ.prod μ))))
  have e5 (k : ℝ) : ∫ t, (k * a t + b t) * (k * a' t + b' t) ∂μ = k ^ 2 * ∫ t, a t * a' t ∂μ + ∫ t, b t * b' t ∂μ := by
    have (t : Space) : (k * a t + b t) * (k * a' t + b' t) = k ^ 2 * (a t * a' t) + b t * b' t + k * (a t * b' t + a' t * b t) := by ring
    simp only [this]; lin; /-> ⊢ k ^ 2 * ∫ (a_1 : Space), a a_1 * a' a_1 ∂μ + ∫ (x : Space), b x * b' x ∂μ + k * (∫ (x : Space), a x * b' x ∂μ + ∫ (x : Space), a' x * b x ∂μ) = k ^ 2 * ∫ (a_1 : Space), a a_1 * a' a_1 ∂μ + ∫ (x : Space), b x * b' x ∂μ -/ simp [e3, e4]
  have e6 := e5 1; simp only [one_mul, one_pow] at e6
  --> e6 : ∫ (t : Space), (a t + b t) * (a' t + b' t) ∂μ = ∫ (t : Space), a t * a' t ∂μ + ∫ (t : Space), b t * b' t ∂μ
  have e7 {a b : Space → ℝ} (ha : Bdd a) (hb : Bdd b) {Φ : St (n + 1)} (h : Bdd Φ) (z : Cf n) :
      ∫ t, Φ (cons t z) * (1 / 2 * a t + b t) ∂μ = 1 / 2 * ann μ a Φ z + ann μ b Φ z := by
    simp only [ann, mul_add, mul_left_comm (Φ _)]; /-> ⊢ ∫ (t : Space), 1 / 2 * (Φ (cons t z) * a t) + Φ (cons t z) * b t ∂μ = 1 / 2 * ∫ (t : Space), Φ (cons t z) * a t ∂μ + ∫ (t : Space), Φ (cons t z) * b t ∂μ -/ lin
  have W (z : Cf n) : ∫ x, wsq μ A χ s a b Φ (z, x) * wsq μ A χ s a' b' Ψ (z, x) ∂μ.prod μ =
      (s ^ 2 * ∫ t, a t * a' t ∂μ) * ∫ t, Φ (cons t z) * Ψ (cons t z) ∂μ +
      (∫ t, (1 / 2 * a t + b t) * (1 / 2 * a' t + b' t) ∂μ) * ∫ t, Qop μ A χ Φ t z * Qop μ A χ Ψ t z ∂μ -
      s * (ann μ (fun t => a' t + b' t) Φ z * ann μ (fun t => a t + b t) Ψ z - ann μ b Ψ z * ann μ b' Φ z) := by
    have q1 : Bdd fun t => Qop μ A χ Φ t z := by unfold Qop; /-> ⊢ Bdd fun t => Φ (cons t z) - ∑ a ∈ A, χ a t * ann μ (χ a) Φ z -/ bdd
    have q2 : Bdd fun t => Qop μ A χ Ψ t z := by unfold Qop; /-> ⊢ Bdd fun t => Ψ (cons t z) - ∑ a ∈ A, χ a t * ann μ (χ a) Ψ z -/ bdd
    have (x y : Space) : wsq μ A χ s a b Φ (z, x, y) * wsq μ A χ s a' b' Ψ (z, x, y) = s ^ 2 * (a x * a' x) * (Φ (cons y z) * Ψ (cons y z)) +
        Qop μ A χ Φ x z * Qop μ A χ Ψ x z * ((1 / 2 * a y + b y) * (1 / 2 * a' y + b' y)) -
        s * (a x * Qop μ A χ Ψ x z * (Φ (cons y z) * (1 / 2 * a' y + b' y)) + a' x * Qop μ A χ Φ x z * (Ψ (cons y z) * (1 / 2 * a y + b y))) := by
      simp only [wsq]; /-> ⊢ (s * a x * Φ (cons y z) - Qop μ A χ Φ x z * (1 / 2 * a y + b y)) * (s * a' x * Ψ (cons y z) - Qop μ A χ Ψ x z * (1 / 2 * a' y + b' y)) = … -/ ring
    rw [integral_prod _ (Bdd.int (by unfold wsq Qop; /-> ⊢ Bdd fun x => (s * a (z, x).2.1 * Φ (cons (z, x).2.2 (z, x).1) - (Φ (cons (z, x).2.1 (z, x).1) - ∑ a ∈ A, χ a (z, x).2.1 * ann μ (χ a) Φ (z, x).1) * (1 / 2 * a (z, x).2.2 + b (z, x).2.2)) * (s * a' (z, x).2.1 * Ψ (cons (z, x).2.2 (z, x).1) - (Ψ (cons (z, x).2.1 (z, x).1) - ∑ a ∈ A, χ a (z, x).2.1 * ann μ (χ a) Ψ (z, x).1) * (1 / 2 * a' (z, x).2.2 + b' (z, x).2.2)) -/ bdd))]
    --> ⊢ ∫ (x : Space), ∫ (y : Space), wsq μ A χ s a b Φ (z, x, y) * wsq μ A χ s a' b' Ψ (z, x, y) ∂μ ∂μ = …
    simp only [this]; lin
    simp only [integral_mul_const, integral_const_mul, z3 ha oa bΨ, z3 ha' oa' bΦ, e7 ha hb bΨ, e7 ha' hb' bΦ, add_ann ha hb bΨ, add_ann ha' hb' bΦ]; ring
  have q : Bdd fun z => ∫ t, Qop μ A χ Φ t z * Qop μ A χ Ψ t z ∂μ := by unfold Qop; /-> ⊢ Bdd fun z => ∫ (t : Space), (Φ (cons t z) - ∑ a ∈ A, χ a t * ann μ (χ a) Φ z) * (Ψ (cons t z) - ∑ a ∈ A, χ a t * ann μ (χ a) Ψ z) ∂μ -/ bdd
  rw [cre_cre (by bdd) (by bdd) hΦ hΨ, integral_prod _ (Bdd.int (by unfold wsq Qop; /-> ⊢ Bdd fun x => (s * a x.2.1 * Φ (cons x.2.2 x.1) - (Φ (cons x.2.1 x.1) - ∑ a ∈ A, χ a x.2.1 * ann μ (χ a) Φ x.1) * (1 / 2 * a x.2.2 + (fun t => b t) x.2.2)) * (s * a' x.2.1 * Ψ (cons x.2.2 x.1) - (Ψ (cons x.2.1 x.1) - ∑ a ∈ A, χ a x.2.1 * ann μ (χ a) Ψ x.1) * (1 / 2 * a' x.2.2 + (fun t => b' t) x.2.2)) -/ bdd))]
  --> ⊢ (↑n + 2) * ((∫ (t : Space), (a t + b t) * (a' t + b' t) ∂μ) * ip μ Φ Ψ + (↑n + 1) * ip μ (ann μ (fun t => a' t + b' t) Φ) (ann μ (fun t => a t + b t) Ψ)) = (↑n + 2) * (… + (↑n + 1) * (… + 1 / s * (… - ∫ (x : Fin n → Space), ∫ (y : Space × Space), wsq μ A χ s a (fun t => b t) Φ (x, y) * wsq μ A χ s a' (fun t => b' t) Ψ (x, y) ∂μ.prod μ ∂pm μ n)))
  simp only [W]
  --> ⊢ … = (↑n + 2) * (… + (↑n + 1) * (… + 1 / s * (… - ∫ (x : Fin n → Space), (s ^ 2 * ∫ (t : Space), a t * a' t ∂μ) * ∫ (t : Space), Φ (cons t x) * Ψ (cons t x) ∂μ + (∫ (t : Space), (1 / 2 * a t + b t) * (1 / 2 * a' t + b' t) ∂μ) * ∫ (t : Space), Qop μ A χ Φ t x * Qop μ A χ Ψ t x ∂μ - s * (ann μ (fun t => a' t + b' t) Φ x * ann μ (fun t => a t + b t) Ψ x - ann μ b Ψ x * ann μ b' Φ x) ∂pm μ n)))
  rw [bsub (Bdd.add (by bdd) ((Bdd.const _).mul q)) (by bdd), badd (by bdd) ((Bdd.const _).mul q)]; lin
  --> ⊢ … = (↑n + 2) * (… + (↑n + 1) * (… + 1 / s * (… - (… * ∫ (a : Fin n → Space), ∫ (t : Space), Φ (cons t a) * Ψ (cons t a) ∂μ ∂pm μ n + … * ∫ (a : Fin n → Space), ∫ (t : Space), Qop μ A χ Φ t a * Qop μ A χ Ψ t a ∂μ ∂pm μ n - s * (∫ (x : Fin n → Space), … ∂pm μ n - ∫ (x : Fin n → Space), ann μ b Ψ x * ann μ b' Φ x ∂pm μ n)))))
  rw [o.ip_Q bΦ bΨ, ← int_cons (bΦ.mul bΨ), e5, e6]
  --> ⊢ (↑n + 2) * ((∫ (t : Space), a t * a' t ∂μ + ∫ (t : Space), b t * b' t ∂μ) * ip μ Φ Ψ + …) = (↑n + 2) * (… + (↑n + 1) * (… + 1 / s * (… - (… * ∫ (x : Fin (n + 1) → Space), Φ x * Ψ x ∂pm μ (n + 1) + ((1 / 2) ^ 2 * ∫ (t : Space), a t * a' t ∂μ + ∫ (t : Space), b t * b' t ∂μ) * ipQ μ A χ Φ Ψ - …))))
  simp only [← ip.eq_1]; field_simp; ring

/-- The expectation of a collective square, bounded by terms that involve at most three particles. -/
lemma ON.collective (o : ON μ A χ) {s : ℝ} (hs : 0 < s) {ι} {P : Finset ι} {G} (hG : Psd P G) {S : ι → Ix → Space → ℝ} (hS : ∀ p r, Bdd (S p r))
    (y f1 : ι → Ix → Ix → ℝ) (hf : ∀ p q r, ∫ t, S p r t * χ q t ∂μ = f1 p q r) {Φ : Ix → St (n + 1)} (hΦ : ∀ r, Good (Φ r)) (OP OQ : Ix → Ix → ℝ)
    (hP : ∀ r ∈ A, ∀ r' ∈ A, ∑ q ∈ A, tr P G (fun p p' => (f1 p q r + y p q r) * (f1 p' q r' + y p' q r')) = OP r r')
    (hQ : Psd A fun r r' => OQ r r' - (tr P G (fun p p' => ∫ t, S p r t * S p' r' t ∂μ) - ∑ q ∈ A, tr P G fun p p' => f1 p q r * f1 p' q r')) :
    ∫ z, qf P G (fun p => ∑ r ∈ A, cre (fun t => S p r t + ∑ q ∈ A, y p q r * χ q t) (Φ r) z) ∂pm μ (n + 2) ≤
      (n + 2) * (tr A (fun r r' => OP r r' + (1 + (n + 1) * s) * OQ r r') (fun r r' => ip μ (Φ r) (Φ r')) +
        (n + 1) * (∑ r ∈ A, ∑ r' ∈ A, ∑ q ∈ A, ∑ q' ∈ A, tr P G (fun p p' => (f1 p q r + y p q r) * (f1 p' q' r' + y p' q' r')) *
            ip μ (ann μ (χ q') (Φ r)) (ann μ (χ q) (Φ r')) +
          1 / s * tr A (fun r r' => OP r r' + 1 / 4 * OQ r r') fun r r' => ipQ μ A χ (Φ r) (Φ r'))) := by
  have bχ := o.bdd; have bΦ := fun r => (hΦ r).bdd
  --> bχ : ∀ (a : Ix), Bdd (χ a);  bΦ : ∀ (r : Ix), Bdd (Φ r)
  set a : ι → Ix → Space → ℝ := fun p r t => S p r t - ∑ q ∈ A, f1 p q r * χ q t with ha
  have ba (p : ι) (r : Ix) : Bdd (a p r) := by simp only [ha]; /-> ⊢ Bdd fun t => S p r t - ∑ q ∈ A, f1 p q r * χ q t -/ bdd
  have oa (p : ι) (r : Ix) : ∀ q ∈ A, ∫ t, a p r t * χ q t ∂μ = 0 := fun q hq => by
    --> p : ι;  r q : Ix;  hq : q ∈ A  ⊢ ∫ (t : Space), a p r t * χ q t ∂μ = 0
    simp only [ha, sub_mul, sum_mul, mul_assoc]; lin; /-> ⊢ ∫ (x : Space), S p r x * χ q x ∂μ - ∑ x ∈ A, f1 p x r * ∫ (a : Space), χ x a * χ q a ∂μ = 0 -/ simp +contextual [o.orth, hq, hf]
  have aa (p p' : ι) (r r' : Ix) : ∫ t, a p r t * a p' r' t ∂μ = ∫ t, S p r t * S p' r' t ∂μ - ∑ q ∈ A, f1 p q r * f1 p' q r' := by
    rw [dist_sum bχ o.orth (hS _ _) (hS _ _)]; simp only [hf]; congr! 2; /-> a✝ : x✝ ∈ A  ⊢ f1 p x✝ r * f1 p' x✝ r' + f1 p' x✝ r' * f1 p x✝ r - f1 p x✝ r * f1 p' x✝ r' = f1 p x✝ r * f1 p' x✝ r' -/ ring
  have e (p : ι) (r : Ix) (t : Space) : S p r t + ∑ q ∈ A, y p q r * χ q t = a p r t + ∑ q ∈ A, (f1 p q r + y p q r) * χ q t := by
    simp only [ha, add_mul, sum_add_distrib]; /-> ⊢ S p r t + ∑ q ∈ A, y p q r * χ q t = S p r t - ∑ q ∈ A, f1 p q r * χ q t + (∑ q ∈ A, f1 p q r * χ q t + ∑ q ∈ A, y p q r * χ q t) -/ ring
  clear_value a
  have h1 := hG.gram ((pm μ n).prod (μ.prod μ)) (w := fun p x => ∑ r ∈ A, wsq μ A χ s (a p r) (fun t => ∑ q ∈ A, (f1 p q r + y p q r) * χ q t) (Φ r) x)
    (by unfold wsq Qop; /-> ⊢ ∀ (i : ι), Bdd fun x => ∑ r ∈ A, (s * a i r x.2.1 * Φ r (cons x.2.2 x.1) - (Φ r (cons x.2.1 x.1) - ∑ a ∈ A, χ a x.2.1 * ann μ (χ a) (Φ r) x.1) * (1 / 2 * a i r x.2.2 + (fun t => ∑ q ∈ A, (f1 i q r + y i q r) * χ q t) x.2.2)) -/ bdd)
  --> h1 : 0 ≤ tr P G fun i j => ∫ (x : (Fin n → Space) × Space × Space), (∑ r ∈ A, wsq μ A χ s (a i r) (fun t => ∑ q ∈ A, (f1 i q r + y i q r) * χ q t) (Φ r) x) * ∑ r ∈ A, wsq μ A χ s (a j r) (fun t => ∑ q ∈ A, (f1 j q r + y j q r) * χ q t) (Φ r) x ∂(pm μ n).prod (μ.prod μ)
  simp (disch := (unfold wsq Qop; bdd)) only [int_sum_sum] at h1
  --> h1 : 0 ≤ tr P G fun i j => ∑ i_1 ∈ A, ∑ j_1 ∈ A, ∫ (x : (Fin n → Space) × Space × Space), wsq μ A χ s (a i i_1) (fun t => ∑ q ∈ A, (f1 i q i_1 + y i q i_1) * χ q t) (Φ i_1) x * wsq μ A χ s (a j j_1) (fun t => ∑ q ∈ A, (f1 j q j_1 + y j q j_1) * χ q t) (Φ j_1) x ∂(pm μ n).prod (μ.prod μ)
  have h2 : 0 ≤ tr A _ fun r r' => ip μ (Φ r) (Φ r') := hQ.gram (pm μ (n + 1)) bΦ
  --> h2 : 0 ≤ tr A (fun r r' => OQ r r' - ((tr P G fun p p' => ∫ (t : Space), S p r t * S p' r' t ∂μ) - ∑ q ∈ A, tr P G fun p p' => f1 p q r * f1 p' q r')) fun r r' => ip μ (Φ r) (Φ r')
  have h3 := o.ipQ_nonneg hQ bΦ
  --> h3 : 0 ≤ tr A (fun r r' => OQ r r' - ((tr P G fun p p' => ∫ (t : Space), S p r t * S p' r' t ∂μ) - ∑ q ∈ A, tr P G fun p p' => f1 p q r * f1 p' q r')) fun i j => ipQ μ A χ (Φ i) (Φ j)
  rw [← tr_int _ _ (by bdd)]
  --> ⊢ (tr P G fun i j => ∫ (x : Fin (n + 2) → Space), (∑ r ∈ A, cre (fun t => S i r t + ∑ q ∈ A, y i q r * χ q t) (Φ r) x) * ∑ r ∈ A, cre (fun t => S j r t + ∑ q ∈ A, y j q r * χ q t) (Φ r) x ∂pm μ (n + 2)) ≤ …
  simp (disch := bdd) only [e, int_sum_sum]
  --> ⊢ (tr P G fun i j => ∑ i_1 ∈ A, ∑ j_1 ∈ A, ∫ (x : Fin (n + 2) → Space), cre (fun t => a i i_1 t + ∑ q ∈ A, (f1 i q i_1 + y i q i_1) * χ q t) (Φ i_1) x * cre (fun t => a j j_1 t + ∑ q ∈ A, (f1 j q j_1 + y j q j_1) * χ q t) (Φ j_1) x ∂pm μ (n + 2)) ≤ …
  simp only [← ip.eq_1, o.exchange hs (ba _ _) (ba _ _) _ _ (oa _ _) (oa _ _) (hΦ _) (hΦ _), aa]
  simp only [tr_mul, tr_add, tr_sub, tr_mul', tr_sum] at h1 ⊢
  --> h1 : 0 ≤ ∑ x ∈ A, ∑ k ∈ A, tr P G fun i j => ∫ (x_1 : (Fin n → Space) × Space × Space), wsq μ A χ s (a i x) (fun t => ∑ q ∈ A, (f1 i q x + y i q x) * χ q t) (Φ x) x_1 * wsq μ A χ s (a j k) (fun t => ∑ q ∈ A, (f1 j q k + y j q k) * χ q t) (Φ k) x_1 ∂(pm μ n).prod (μ.prod μ)
  --> ⊢ (long)
  simp +contextual only [hP]
  simp only [tr.eq_1 A, add_mul _ _ (ip _ _ _), add_mul _ _ (ipQ _ _ _ _ _), sub_mul (OQ _ _), mul_assoc (1 + (n + 1) * s), mul_assoc (1 / 4 : ℝ),
    sum_add_distrib, sum_sub_distrib, ← mul_sum] at h2 h3 ⊢
  --> h2 : 0 ≤ ∑ x ∈ A, ∑ x_1 ∈ A, OQ x x_1 * ip μ (Φ x) (Φ x_1) - ∑ x ∈ A, ∑ x_1 ∈ A, ((tr P G fun p p' => ∫ (t : Space), S p x t * S p' x_1 t ∂μ) - ∑ q ∈ A, tr P G fun p p' => f1 p q x * f1 p' q x_1) * ip μ (Φ x) (Φ x_1)
  --> h3 : 0 ≤ ∑ x ∈ A, ∑ x_1 ∈ A, OQ x x_1 * ipQ μ A χ (Φ x) (Φ x_1) - ∑ x ∈ A, ∑ x_1 ∈ A, ((tr P G fun p p' => ∫ (t : Space), S p x t * S p' x_1 t ∂μ) - ∑ q ∈ A, tr P G fun p p' => f1 p q x * f1 p' q x_1) * ipQ μ A χ (Φ x) (Φ x_1)
  --> ⊢ (long)
  have k1 := mul_nonneg (show 0 ≤ (n + 2) * (n + 1) * (1 / s) by positivity) h1
  --> k1 : 0 ≤ (↑n + 2) * (↑n + 1) * (1 / s) * ∑ x ∈ A, ∑ k ∈ A, tr P G fun i j => ∫ (x_1 : (Fin n → Space) × Space × Space), wsq μ A χ s (a i x) (fun t => ∑ q ∈ A, (f1 i q x + y i q x) * χ q t) (Φ x) x_1 * wsq μ A χ s (a j k) (fun t => ∑ q ∈ A, (f1 j q k + y j q k) * χ q t) (Φ k) x_1 ∂(pm μ n).prod (μ.prod μ)
  --> ⊢ (long)
  have k2 := mul_nonneg (show 0 ≤ (n + 2) * (1 + (n + 1) * s) by positivity) h2
  --> k2 : 0 ≤ (↑n + 2) * (1 + (↑n + 1) * s) * (∑ x ∈ A, ∑ x_1 ∈ A, OQ x x_1 * ip μ (Φ x) (Φ x_1) - ∑ x ∈ A, ∑ x_1 ∈ A, ((tr P G fun p p' => ∫ (t : Space), S p x t * S p' x_1 t ∂μ) - ∑ q ∈ A, tr P G fun p p' => f1 p q x * f1 p' q x_1) * ip μ (Φ x) (Φ x_1))
  --> ⊢ (long)
  have k3 := mul_nonneg (show 0 ≤ (n + 2) * (n + 1) * (1 / s) by positivity) h3
  --> k3 : 0 ≤ (↑n + 2) * (↑n + 1) * (1 / s) * (∑ x ∈ A, ∑ x_1 ∈ A, OQ x x_1 * ipQ μ A χ (Φ x) (Φ x_1) - ∑ x ∈ A, ∑ x_1 ∈ A, ((tr P G fun p p' => ∫ (t : Space), S p x t * S p' x_1 t ∂μ) - ∑ q ∈ A, tr P G fun p p' => f1 p q x * f1 p' q x_1) * ipQ μ A χ (Φ x) (Φ x_1))
  --> ⊢ (long)
  linarith

end HP
end

/-! # Shells of orbitals, their moments, and the cluster Hamiltonians -/
noncomputable section
namespace HP
open Finset

lemma Y_neg (l u) (w : Sph) : ev (-w.1) (Yp l u) = (-1) ^ l * Y l u w := by
  set v : Sph := ⟨-w.1, by simp⟩ with hv
  change Y l u v = _
  --> ⊢ Y l u v = (-1) ^ l * Y l u w
  by_cases h : u < 2 * l + 1
  swap; /-> h : ¬u < 2 * l + 1 -/ · simp [Y_zero h]
  --> h : u < 2 * l + 1
  have d : dot w v = -1 := by rw [← dot_self w]; simp [dot, hv]; /-> ⊢ -((↑w).ofLp 0 * (↑w).ofLp 0) + -((↑w).ofLp 1 * (↑w).ofLp 1) + -((↑w).ofLp 2 * (↑w).ofLp 2) = -((↑w).ofLp 2 * (↑w).ofLp 2) + (-((↑w).ofLp 1 * (↑w).ofLp 1) + -((↑w).ofLp 0 * (↑w).ofLp 0)) -/ ring
  have : ∑ u ∈ range (2 * l + 1), (Y l u v - (-1) ^ l * Y l u w) ^ 2 = 0 := by
    have (u : ℕ) : (Y l u v - (-1) ^ l * Y l u w) ^ 2 = Y l u v * Y l u v - 2 * (-1) ^ l * (Y l u w * Y l u v) + ((-1) ^ l) ^ 2 * (Y l u w * Y l u w) := by ring
    simp only [this, sum_add_distrib, sum_sub_distrib, ← mul_sum, addition, d, dot_self, P_one, P_neg_one]
    --> ⊢ (2 * ↑l + 1) * 1 - 2 * (-1) ^ l * ((2 * ↑l + 1) * (-1) ^ l) + ((-1) ^ l) ^ 2 * ((2 * ↑l + 1) * 1) = 0
    rcases neg_one_pow_eq_or ℝ l with e | e <;> rw [e] <;> ring
  simpa [sub_eq_zero] using (sum_eq_zero_iff_of_nonneg fun _ _ => sq_nonneg _).1 this u (mem_range.2 h)

/-- The selection rule for multipoles. -/
abbrev Sel (a c k : ℕ) : Prop := k ≤ a + c ∧ a ≤ c + k ∧ c ≤ a + k ∧ (a + c + k) % 2 = 0

lemma Ga_sel {a c k} (h : ¬Sel a c k) (u v M) : Ga a u c v k M = 0 := by
  simp only [Sel, not_and_or, not_le] at h
  --> h : a + c < k ∨ c + k < a ∨ a + k < c ∨ ¬(a + c + k) % 2 = 0
  rcases h with h | h | h | h
  --> h : a + c < k
  · exact Ga_zero h ..
  --> h : c + k < a
  · rw [Ga_comm, Ga_swap, Ga_zero h]
  --> h : a + k < c
  · rw [Ga_swap, Ga_zero h]
  --> h : ¬(a + c + k) % 2 = 0
  have := rot_inv (.neg ℝ) (f := fun x => ev x (Yp a u) * ev x (Yp c v) * ev x (Yp k M)) (by fun_prop)
  --> this : ∫ (w : ↑Sph), (ev ((LinearIsometryEquiv.neg ℝ) ↑w)) (Yp a u) * (ev ((LinearIsometryEquiv.neg ℝ) ↑w)) (Yp c v) * (ev ((LinearIsometryEquiv.neg ℝ) ↑w)) (Yp k M) ∂σ = ∫ (w : ↑Sph), (ev ↑w) (Yp a u) * (ev ↑w) (Yp c v) * (ev ↑w) (Yp k M) ∂σ
  have e (x y z : ℝ) : (-1) ^ a * x * ((-1) ^ c * y) * ((-1) ^ k * z) = -(x * y * z) := by
    linear_combination x * y * z * (Odd.neg_one_pow (n := a + c + k) (Nat.odd_iff.2 (by omega)) : (-1 : ℝ) ^ _ = _)
  simp only [LinearIsometryEquiv.coe_neg, Y_neg, e, integral_neg] at this
  --> this : -∫ (a_1 : ↑Sph), Y a u a_1 * Y c v a_1 * Y k M a_1 ∂σ = …
  simp only [Ga, Y] at this ⊢; /-> this : -∫ (a_1 : ↑Sph), (ev ↑a_1) (Yp a u) * (ev ↑a_1) (Yp c v) * (ev ↑a_1) (Yp k M) ∂σ = ∫ (a_1 : ↑Sph), (ev ↑a_1) (Yp a u) * (ev ↑a_1) (Yp c v) * (ev ↑a_1) (Yp k M) ∂σ  ⊢ ∫ (w : ↑Sph), (ev ↑w) (Yp a u) * (ev ↑w) (Yp c v) * (ev ↑w) (Yp k M) ∂σ = 0 -/ linarith

lemma add_eq {a b c d : ℝ} (h : a = c) (k : b = d) : a + b = c + d := by rw [h, k]
lemma mul_eq {a b c : ℝ} (h : b = c) : a * b = a * c := by rw [h]

/-- `S` shells, with angular momenta `l` and radial polynomials of `d` coefficients `c`. -/
structure Basis where
  S : ℕ
  d : ℕ
  K : ℕ
  l : ℕ → ℕ
  c : ℕ → ℕ → ℝ

namespace Basis
variable (B : Basis) (R : ℝ) {n : ℕ}
def ρ (s : ℕ) : ℝ → ℝ := pf B.d (B.c s)
def χ (a : Ix) : Space → ℝ := orb (B.ρ a.1) (Y (B.l a.1) a.2)
abbrev m (s : ℕ) : Finset ℕ := range (2 * B.l s + 1)
def A : Finset Ix := (range B.S).sigma B.m
@[fun_prop] lemma ρ_cont (s) : Continuous (B.ρ s) := pf_cont _ _
@[fun_prop] lemma χ_bdd (a) : Bdd (B.χ a) := by unfold χ; /-> ⊢ Bdd (orb (B.ρ a.fst) (Y (B.l a.fst) a.snd)) -/ fun_prop

structure OK : Prop where
  pos : 0 < B.S
  l0 : B.l 0 = 0
  lK : ∀ s < B.S, 2 * B.l s < B.K
  low : ∀ s < B.S, ∀ i < B.l s, B.c s i = 0
  orth : ∀ s < B.S, ∀ t < B.S, B.l s = B.l t → rint (fun r => B.ρ s r * B.ρ t r) = if s = t then 1 else 0

def a1 (Ψ : St (n + 1)) (a : Ix) : St n := ann (mu R) (B.χ a) Ψ
def a2 (Ψ : St (n + 2)) (a b : Ix) : St n := B.a1 R (B.a1 R Ψ a) b
@[fun_prop] lemma a1_bdd {Ψ : St (n + 1)} (h : Bdd Ψ) (a) : Bdd (B.a1 R Ψ a) := ann_bdd (B.χ_bdd a) h
@[fun_prop] lemma a2_bdd {Ψ : St (n + 2)} (h : Bdd Ψ) (a b) : Bdd (B.a2 R Ψ a b) := B.a1_bdd R (B.a1_bdd R h a) b

/-- The sum over components that makes a rotational invariant of a function of two orbitals. -/
def inv1 (D : Ix → Ix → ℝ) (s u : ℕ) : ℝ := if B.l s = B.l u then ∑ i ∈ B.m s, D ⟨s, i⟩ ⟨u, i⟩ else 0
/-- The same for four orbitals. -/
def inv2 (D : Ix → Ix → Ix → Ix → ℝ) (k s t u v : ℕ) : ℝ := ∑ a ∈ B.m s, ∑ b ∈ B.m t, ∑ c ∈ B.m u, ∑ d ∈ B.m v,
  Ak k (B.l s) a (B.l t) b (B.l u) c (B.l v) d * D ⟨s, a⟩ ⟨t, b⟩ ⟨u, c⟩ ⟨v, d⟩
def M1 (Ψ : St (n + 1)) := B.inv1 fun a b => ip (mu R) (B.a1 R Ψ a) (B.a1 R Ψ b)
def M2 (Ψ : St (n + 2)) := B.inv2 fun a b c d => ip (mu R) (B.a2 R Ψ a b) (B.a2 R Ψ c d)
def tr2 (T M : ℕ → ℕ → ℕ → ℕ → ℕ → ℝ) : ℝ :=
  ∑ k ∈ range B.K, ∑ s ∈ range B.S, ∑ t ∈ range B.S, ∑ u ∈ range B.S, ∑ v ∈ range B.S, T k s t u v * M k s t u v
/-- The quadratic form of the pair operator with radial multipoles `T`. -/
def X (T : ℕ → ℕ → ℕ → ℕ → ℕ → ℝ) (x : Ix → Ix → ℝ) : ℝ := B.tr2 T (B.inv2 fun a b c d => x a b * x c d)

variable {B R}
lemma mem_A {a : Ix} : a ∈ B.A ↔ a.1 < B.S ∧ a.2 < 2 * B.l a.1 + 1 := by simp only [A, mem_sigma, mem_range]
lemma OK.on (h : B.OK) : ON (mu R) B.A B.χ := ⟨B.χ_bdd, fun a ha b hb => by
  --> ⊢ ∫ (t : Space), B.χ a t * B.χ b t ∂mu R = if a = b then 1 else 0
  rw [mem_A] at ha hb
  --> ha : a.fst < B.S ∧ a.snd < 2 * B.l a.fst + 1;  hb : b.fst < B.S ∧ b.snd < 2 * B.l b.fst + 1
  simp only [χ, orb_ip (B.ρ_cont _) (B.ρ_cont _), ha, Sigma.ext_iff, heq_eq_eq]
  --> ⊢ (if B.l a.fst = B.l b.fst ∧ a.snd = b.snd ∧ True then rint fun r => B.ρ a.fst r * B.ρ b.fst r else 0) = if a.fst = b.fst ∧ a.snd = b.snd then 1 else 0
  by_cases e : B.l a.1 = B.l b.1
  --> e : B.l a.fst = B.l b.fst
  · rw [h.orth _ ha.1 _ hb.1 e]; /-> ⊢ (if … then if a.fst = b.fst then 1 else 0 else 0) = … -/ grind
  --> e : ¬B.l a.fst = B.l b.fst
  · grind⟩
lemma OK.zero_mem (h : B.OK) : ⟨0, 0⟩ ∈ B.A := mem_A.2 ⟨h.pos, by simp⟩
lemma OK.Kpos (h : B.OK) : 0 < B.K := (Nat.zero_le _).trans_lt (h.lK 0 h.pos)
lemma a1_good {Ψ : St (n + 1)} (h : Good Ψ) (a) : Good (B.a1 R Ψ a) := h.ann (B.χ_bdd a)
lemma a2_comm {Ψ : St (n + 2)} (h : Good Ψ) (a b) : B.a2 R Ψ a b = B.a2 R Ψ b a := ann_comm h (B.χ_bdd b) (B.χ_bdd a)

lemma Ga_00 (l u k M) : Ga l u 0 0 k M = if l = k ∧ u = M ∧ u < 2 * l + 1 then 1 else 0 := by simp only [Ga, Y00, mul_one, Y_orth]
lemma Ak_zero {a u b v} (hu : u < 2 * a + 1) (hv : v < 2 * b + 1) (c u' d v') :
    Ak 0 a u b v c u' d v' = if v = v' then if u = u' then if a = c then if b = d then 1 else 0 else 0 else 0 else 0 := by
  simp only [Ak, mul_zero, zero_add, sum_range_one, Ga_swap _ _ _ _ 0 0, Ga_00, hu, hv]; /-> ⊢ ((if a = c ∧ u = u' ∧ True then 1 else 0) * if b = d ∧ v = v' ∧ True then 1 else 0) = … -/ grind

lemma inv2_zero (D s t u v) : B.inv2 D 0 s t u v = B.inv1 (fun a c => B.inv1 (fun b d => D a b c d) t v) s u := by
  rw [inv2, sum_congr rfl fun a ha => sum_congr rfl fun b hb => by simp only [Ak_zero (mem_range.1 ha) (mem_range.1 hb)]; /-> a : ℕ;  ha : a ∈ B.m s;  b : ℕ;  hb : b ∈ B.m t  ⊢ ∑ x ∈ B.m u, ∑ x_1 ∈ B.m v, (if b = x_1 then if a = x then if B.l s = B.l u then if B.l t = B.l v then 1 else 0 else 0 else 0 else 0) * D ⟨s, a⟩ ⟨t, b⟩ ⟨u, x⟩ ⟨v, x_1⟩ = ?m.52 a b -/ rfl]
  --> ⊢ ∑ a ∈ B.m s, ∑ b ∈ B.m t, ∑ x ∈ B.m u, ∑ x_1 ∈ B.m v, (if b = x_1 then if a = x then if B.l s = B.l u then if B.l t = B.l v then 1 else 0 else 0 else 0 else 0) * D ⟨s, a⟩ ⟨t, b⟩ ⟨u, x⟩ ⟨v, x_1⟩ = …
  by_cases e : B.l s = B.l u <;> by_cases f : B.l t = B.l v <;> simp +contextual [inv1, m, e, f, -mem_range]

lemma inv1_dual (W : ℕ → ℕ → ℝ) (D) : tr B.A (fun a b => if B.l a.1 = B.l b.1 ∧ a.2 = b.2 then W a.1 b.1 else 0) D = tr (range B.S) W (B.inv1 D) := by
  simp only [tr, A, sum_sigma]
  --> ⊢ ∑ x ∈ range B.S, ∑ x_1 ∈ B.m x, ∑ x_2 ∈ range B.S, ∑ x_3 ∈ B.m x_2, (if B.l x = B.l x_2 ∧ x_1 = x_3 then W x x_2 else 0) * D ⟨x, x_1⟩ ⟨x_2, x_3⟩ = ∑ i ∈ range B.S, ∑ j ∈ range B.S, W i j * B.inv1 D i j
  refine sum_congr rfl fun s _ => sum_comm.trans (sum_congr rfl fun u _ => ?_)
  --> s : ℕ;  x✝¹ : s ∈ range B.S;  u : ℕ;  x✝ : u ∈ range B.S
  --> ⊢ ∑ x ∈ B.m s, ∑ x_1 ∈ B.m u, (if B.l s = B.l u ∧ x = x_1 then W s u else 0) * D ⟨s, x⟩ ⟨u, x_1⟩ = W s u * B.inv1 D s u
  by_cases e : B.l s = B.l u <;> simp +contextual [inv1, m, e, -mem_range, mul_sum]

lemma inv2_dual (T : ℕ → ℕ → ℕ → ℕ → ℕ → ℝ) (D : Ix → Ix → Ix → Ix → ℝ) : ∑ a ∈ B.A, ∑ b ∈ B.A, ∑ c ∈ B.A, ∑ d ∈ B.A,
    (∑ k ∈ range B.K, Ak k (B.l a.1) a.2 (B.l b.1) b.2 (B.l c.1) c.2 (B.l d.1) d.2 * T k a.1 b.1 c.1 d.1) * D a b c d = B.tr2 T (B.inv2 D) := by
  simp only [sum_mul, sum_comm (s := B.A) (t := range B.K)]
  --> ⊢ ∑ y ∈ range B.K, ∑ x ∈ B.A, ∑ x_1 ∈ B.A, ∑ x_2 ∈ B.A, ∑ x_3 ∈ B.A, Ak y (B.l x.fst) x.snd (B.l x_1.fst) x_1.snd (B.l x_2.fst) x_2.snd (B.l x_3.fst) x_3.snd * T y x.fst x_1.fst x_2.fst x_3.fst * D x x_1 x_2 x_3 = B.tr2 T (B.inv2 D)
  refine sum_congr rfl fun k _ => ?_
  --> k : ℕ;  x✝ : k ∈ range B.K
  --> ⊢ ∑ x ∈ B.A, ∑ x_1 ∈ B.A, ∑ x_2 ∈ B.A, ∑ x_3 ∈ B.A, Ak k (B.l x.fst) x.snd (B.l x_1.fst) x_1.snd (B.l x_2.fst) x_2.snd (B.l x_3.fst) x_3.snd * T k x.fst x_1.fst x_2.fst x_3.fst * D x x_1 x_2 x_3 = ∑ s ∈ range B.S, ∑ t ∈ range B.S, ∑ u ∈ range B.S, ∑ v ∈ range B.S, T k s t u v * B.inv2 D k s t u v
  have (s : ℕ) (f : ℕ → ℕ → ℝ) : ∑ i ∈ B.m s, ∑ t ∈ range B.S, f i t = ∑ t ∈ range B.S, ∑ i ∈ B.m s, f i t := sum_comm
  simp only [A, sum_sigma, this, inv2, mul_sum]; congr! 8; ring

lemma tr2_add (T U M) : B.tr2 (fun k s t u v => T k s t u v + U k s t u v) M = B.tr2 T M + B.tr2 U M := by simp only [tr2, add_mul, sum_add_distrib]
lemma tr2_sub (T U M) : B.tr2 (fun k s t u v => T k s t u v - U k s t u v) M = B.tr2 T M - B.tr2 U M := by simp only [tr2, sub_mul, sum_sub_distrib]
lemma tr2_mul (c : ℝ) (T M) : B.tr2 (fun k s t u v => c * T k s t u v) M = c * B.tr2 T M := by simp only [tr2, mul_assoc, mul_sum]
end Basis

lemma add_tr {ι} (s : Finset ι) (K L M) : tr s (fun i j => K i j + L i j) M = tr s K M + tr s L M := by simp only [tr, add_mul, sum_add_distrib]
lemma sub_tr {ι} (s : Finset ι) (K L M) : tr s (fun i j => K i j - L i j) M = tr s K M - tr s L M := by simp only [tr, sub_mul, sum_sub_distrib]
lemma mul_tr {ι} (s : Finset ι) (c : ℝ) (K M) : tr s (fun i j => c * K i j) M = c * tr s K M := by simp only [tr, mul_assoc, mul_sum]
def kd (i j : ℕ) : ℝ := if i = j then 1 else 0

/-- Linear and quadratic forms in the amplitudes of pairs. -/
inductive LinF : ((Ix → Ix → ℝ) → ℝ) → Prop
  | mem (a b) : LinF fun x => x a b
  | add {f g} : LinF f → LinF g → LinF fun x => f x + g x
  | smul (c : ℝ) {f} : LinF f → LinF fun x => c * f x
inductive Quad : ((Ix → Ix → ℝ) → ℝ) → Prop
  | mem (a b c d) : Quad fun x => x a b * x c d
  | add {f g} : Quad f → Quad g → Quad fun x => f x + g x
  | smul (c : ℝ) {f} : Quad f → Quad fun x => c * f x

lemma Quad.of {f g} (h : Quad f) (e : ∀ w, g w = f w) : Quad g := funext e ▸ h
lemma LinF.sum {n} {f : ℕ → _} (h : ∀ i, LinF (f i)) : LinF fun x => ∑ i ∈ range n, f i x := by
  induction n with
  --> ⊢ LinF fun x => ∑ i ∈ range 0, f i x
  | zero => simpa using (h 0).smul 0
  --> H : LinF fun x => ∑ i ∈ range n, f i x  ⊢ LinF fun x => ∑ i ∈ range (n + 1), f i x
  | succ n H => simp only [sum_range_succ]; /-> ⊢ LinF fun x => ∑ i ∈ range n, f i x + f n x -/ exact H.add (h n)
lemma Quad.sum {n} {f : ℕ → _} (h : ∀ i, Quad (f i)) : Quad fun x => ∑ i ∈ range n, f i x := by
  induction n with
  --> ⊢ Quad fun x => ∑ i ∈ range 0, f i x
  | zero => simpa using (h 0).smul 0
  --> H : Quad fun x => ∑ i ∈ range n, f i x  ⊢ Quad fun x => ∑ i ∈ range (n + 1), f i x
  | succ n H => simp only [sum_range_succ]; /-> ⊢ Quad fun x => ∑ i ∈ range n, f i x + f n x -/ exact H.add (h n)
lemma LinF.mul {f g} (hf : LinF f) (hg : LinF g) : Quad fun x => f x * g x := by
  induction hf with
  | mem a b =>
    --> a b : Ix  ⊢ Quad fun x => (fun x => x a b) x * g x
    induction hg with
    --> c d : Ix  ⊢ Quad fun x => (fun x => x a b) x * (fun x => x c d) x
    | mem c d => exact .mem a b c d
    --> a✝¹ : LinF f✝;  a✝ : LinF g✝;  a : Quad fun x => (fun x => x a✝² b✝) x * f✝ x
    --> b : Quad fun x => (fun x => x a✝² b✝) x * g✝ x
    --> ⊢ Quad fun x => (fun x => x a✝² b✝) x * (fun x => f✝ x + g✝ x) x
    | add _ _ a b => exact (a.add b).of fun w => by ring
    --> c : ℝ;  a✝ : LinF f✝;  a : Quad fun x => (fun x => x a✝¹ b) x * f✝ x
    --> ⊢ Quad fun x => (fun x => x a✝¹ b) x * (fun x => c * f✝ x) x
    | smul c _ a => exact (a.smul c).of fun w => by ring
  --> a✝¹ : LinF f✝;  a✝ : LinF g✝;  a : Quad fun x => f✝ x * g x;  b : Quad fun x => g✝ x * g x
  --> ⊢ Quad fun x => (fun x => f✝ x + g✝ x) x * g x
  | add _ _ a b => exact (a.add b).of fun w => by ring
  --> c : ℝ;  a✝ : LinF f✝;  a : Quad fun x => f✝ x * g x  ⊢ Quad fun x => (fun x => c * f✝ x) x * g x
  | smul c _ a => exact (a.smul c).of fun w => by ring
lemma Quad.bdd {α} [MeasurableSpace α] {T} (h : Quad T) {x : α → Ix → Ix → ℝ} (hx : ∀ a b, Bdd (x · a b)) : Bdd fun z => T (x z) := by
  induction h with
  --> a b c d : Ix  ⊢ Bdd fun z => (fun x => x a b * x c d) (x z)
  | mem a b c d => exact (hx a b).mul (hx c d)
  --> a✝¹ : Quad f✝;  a✝ : Quad g✝;  a : Bdd fun z => f✝ (x z);  b : Bdd fun z => g✝ (x z)
  --> ⊢ Bdd fun z => (fun x => f✝ x + g✝ x) (x z)
  | add _ _ a b => exact a.add b
  --> c : ℝ;  a✝ : Quad f✝;  a : Bdd fun z => f✝ (x z)  ⊢ Bdd fun z => (fun x => c * f✝ x) (x z)
  | smul c _ a => exact (Bdd.const c).mul a

namespace Basis
variable (B : Basis) (R : ℝ) {n : ℕ}
def two (T : (Ix → Ix → ℝ) → ℝ) (Ψ : St (n + 2)) : ℝ := ∫ z, T (fun a b => B.a2 R Ψ a b z) ∂pm (mu R) n
/-- The expectation of a Hamiltonian for two of the particles, with two-body, one-body and constant terms. -/
def pair (T : (Ix → Ix → ℝ) → ℝ) (H : ℕ → ℕ → ℝ) (e : ℝ) (Ψ : St (n + 2)) : ℝ :=
  B.two R T Ψ + tr (range B.S) H (B.M1 R Ψ) + e * ip (mu R) Ψ Ψ
/-- A one-body term, written as a term for pairs. -/
def spread (H : ℕ → ℕ → ℝ) (k s t u v : ℕ) : ℝ := if t = v ∧ k = 0 then H s u else 0
/-- A one-body term that acts when the other particle is in orbital 0. -/
def beside (H : ℕ → ℕ → ℝ) (k s t u v : ℕ) : ℝ := if u = 0 ∧ s = 0 ∧ k = 0 then H t v else 0
variable {B R}

lemma X_quad (T) : Quad (B.X T) :=
  .sum fun _ => .sum fun _ => .sum fun _ => .sum fun _ => .sum fun _ => .smul _ <|
    .sum fun _ => .sum fun _ => .sum fun _ => .sum fun _ => .smul _ (.mem _ _ _ _)
lemma two_add {T U} (hT : Quad T) (hU : Quad U) {Ψ : St (n + 2)} (h : Bdd Ψ) : B.two R (fun x => T x + U x) Ψ = B.two R T Ψ + B.two R U Ψ :=
  badd (hT.bdd (B.a2_bdd R h)) (hU.bdd (B.a2_bdd R h))
lemma two_mul (c : ℝ) (T) (Ψ : St (n + 2)) : B.two R (fun x => c * T x) Ψ = c * B.two R T Ψ := integral_const_mul _ _
lemma two_X (T) {Ψ : St (n + 2)} (h : Bdd Ψ) : B.two R (B.X T) Ψ = B.tr2 T (B.M2 R Ψ) := by
  simp only [two, X, M2, ip, ← inv2_dual]; lin

lemma _root_.HP.Lifts.of {μ : Measure Space} [IsFiniteMeasure μ] {q q' : St (n + 1) → ℝ} {p p'} (h : Lifts μ q p)
    (e : ∀ Φ, Bdd Φ → q' Φ = q Φ) (e' : ∀ Φ, Bdd Φ → p' Φ = p Φ) : Lifts μ q' p' := fun A χ Φ o g => by
  --> ⊢ (Bdd fun t => p' (Qop μ A χ Φ t)) ∧ ∫ (t : Space), p' (Qop μ A χ Φ t) ∂μ = q' Φ - ∑ a ∈ A, p' (ann μ (χ a) Φ)
  simpa only [e _ g.bdd, e' _ (o.good g _).bdd, e' _ (g.ann (o.bdd _)).bdd] using h A χ Φ o g

lemma two_lifts {T} (h : Quad T) : Lifts (n := n + 2) (mu R) (B.two R T) (B.two R T) := by
  induction h with
  --> a b c d : Ix  ⊢ Lifts (mu R) (B.two R fun x => x a b * x c d) (B.two R fun x => x a b * x c d)
  | mem a b c d => exact Lifts.two (B.χ_bdd a) (B.χ_bdd c) (B.χ_bdd b) (B.χ_bdd d)
  --> f : Quad f✝;  g : Quad g✝;  a : Lifts (mu R) (B.two R f✝) (B.two R f✝)
  --> b : Lifts (mu R) (B.two R g✝) (B.two R g✝)
  --> ⊢ Lifts (mu R) (B.two R fun x => f✝ x + g✝ x) (B.two R fun x => f✝ x + g✝ x)
  | add f g a b => exact (a.add b).of (fun _ => two_add f g) fun _ => two_add f g
  --> c : ℝ;  a✝ : Quad f✝;  a : Lifts (mu R) (B.two R f✝) (B.two R f✝)
  --> ⊢ Lifts (mu R) (B.two R fun x => c * f✝ x) (B.two R fun x => c * f✝ x)
  | smul c _ a => exact (a.smul c).of (fun _ _ => two_mul ..) fun _ _ => two_mul ..
lemma one_lifts (H) : Lifts (n := n + 1) (mu R) (fun Ψ => tr (range B.S) H (B.M1 R Ψ)) fun Ψ => tr (range B.S) H (B.M1 R Ψ) := by
  simp only [tr, M1, inv1, ← boole_mul (B.l _ = B.l _) (∑ _ ∈ _, _)]
  --> ⊢ Lifts (mu R) (fun Ψ => ∑ x ∈ range B.S, ∑ x_1 ∈ range B.S, H x x_1 * ((if B.l x = B.l x_1 then 1 else 0) * ∑ x_2 ∈ B.m x, ip (mu R) (B.a1 R Ψ ⟨x, x_2⟩) (B.a1 R Ψ ⟨x_1, x_2⟩))) fun Ψ => ∑ x ∈ range B.S, ∑ x_1 ∈ range B.S, H x x_1 * ((if B.l x = B.l x_1 then 1 else 0) * ∑ x_2 ∈ B.m x, ip (mu R) (B.a1 R Ψ ⟨x, x_2⟩) (B.a1 R Ψ ⟨x_1, x_2⟩))
  exact .sum _ fun _ => .sum _ fun _ => .smul _ <| .smul _ <| .sum _ fun _ => .one (B.χ_bdd _) (B.χ_bdd _)
lemma pair_lifts {T} (h : Quad T) (H e) : Lifts (n := n + 2) (mu R) (B.pair R T H e) (B.pair R T H e) :=
  ((two_lifts h).add (one_lifts H)).add (Lifts.zero.smul e)

/-- A matrix over shells is positive within each angular momentum. -/
def Pos (B : Basis) (H : ℕ → ℕ → ℝ) : Prop := Psd (range B.S) fun s u => if B.l s = B.l u then H s u else 0

lemma Pos.psd (o : B.OK) {H} (h : B.Pos H) : Psd B.A fun a b => if B.l a.1 = B.l b.1 ∧ a.2 = b.2 then H a.1 b.1 else 0 := fun x => by
  --> ⊢ 0 ≤ qf B.A (fun a b => if B.l a.fst = B.l b.fst ∧ a.snd = b.snd then H a.fst b.fst else 0) x
  rw [← tr_qf, inv1_dual]
  --> ⊢ 0 ≤ tr (range B.S) H (B.inv1 fun i j => x i * x j)
  refine (sum_nonneg (s := range B.K) fun i _ => h fun s => if i ∈ B.m s then x ⟨s, i⟩ else 0).trans_eq ?_
  --> ⊢ (∑ i ∈ range B.K, qf (range B.S) (fun s u => if B.l s = B.l u then H s u else 0) fun s => if i ∈ B.m s then x ⟨s, i⟩ else 0) = …
  simp only [← tr_qf, ← tr_sum]
  --> ⊢ (tr (range B.S) … fun i j => ∑ k ∈ range B.K, (if k ∈ B.m i then x ⟨i, k⟩ else 0) * if k ∈ B.m j then x ⟨j, k⟩ else 0) = …
  refine sum_congr rfl fun s hs => sum_congr rfl fun u _ => ?_
  --> s : ℕ;  hs : s ∈ range B.S;  u : ℕ;  x✝ : u ∈ range B.S
  --> ⊢ … s u * (fun i j => …) s u = H s u * B.inv1 (fun i j => x i * x j) s u
  by_cases e : B.l s = B.l u
  --> e : B.l s = B.l u
  · simp only [inv1, if_pos e]; congr 1
    --> ⊢ (∑ k ∈ range B.K, (if k ∈ B.m s then x ⟨s, k⟩ else 0) * if k ∈ B.m u then x ⟨u, k⟩ else 0) = ∑ x_1 ∈ B.m s, x ⟨s, x_1⟩ * x ⟨u, x_1⟩
    rw [sum_cut (o.lK s (mem_range.1 hs)) fun i hi => by rw [if_neg (by simpa using hi), zero_mul]]
    --> ⊢ (∑ i ∈ range (2 * B.l s).succ, (if i ∈ B.m s then x ⟨s, i⟩ else 0) * if i ∈ B.m u then x ⟨u, i⟩ else 0) = …
    exact sum_congr rfl fun i hi => by rw [if_pos hi, if_pos (by rwa [m, ← e])]
  --> e : ¬B.l s = B.l u
  · simp [inv1, e]

lemma Pos.nonneg (o : B.OK) {H} (h : B.Pos H) {Ψ : St (n + 1)} (b : Bdd Ψ) : 0 ≤ tr (range B.S) H (B.M1 R Ψ) := by
  rw [M1, ← inv1_dual]; /-> ⊢ 0 ≤ tr B.A (fun a b => if B.l a.fst = B.l b.fst ∧ a.snd = b.snd then H a.fst b.fst else 0) fun a b => ip (mu R) (B.a1 R Ψ a) (B.a1 R Ψ b) -/ exact (h.psd o).gram _ (B.a1_bdd R b)

lemma tr_kd (Ψ : St (n + 1)) : tr (range B.S) kd (B.M1 R Ψ) = ∑ a ∈ B.A, ip (mu R) (B.a1 R Ψ a) (B.a1 R Ψ a) := by
  simp +contextual [tr, kd, -mem_range]; /-> ⊢ ∑ x ∈ range B.S, B.M1 R Ψ x x = ∑ a ∈ B.A, ip (mu R) (B.a1 R Ψ a) (B.a1 R Ψ a) -/ simp [M1, inv1, A, sum_sigma]

lemma tr_spread (o : B.OK) (H) (Ψ : St (n + 2)) : B.tr2 (spread H) (B.M2 R Ψ) = ∑ a ∈ B.A, tr (range B.S) H
    (B.inv1 fun b c => ip (mu R) (B.a2 R Ψ b a) (B.a2 R Ψ c a)) := by
  rw [tr2, sum_eq_single_of_mem 0 (mem_range.2 o.Kpos) fun k _ h => by simp [spread, h], ← tr_sum]
  --> ⊢ ∑ s ∈ range B.S, ∑ t ∈ range B.S, ∑ u ∈ range B.S, ∑ v ∈ range B.S, spread H 0 s t u v * B.M2 R Ψ 0 s t u v = tr (range B.S) H fun i j => ∑ k ∈ B.A, B.inv1 (fun b c => ip (mu R) (B.a2 R Ψ b k) (B.a2 R Ψ c k)) i j
  refine sum_congr rfl fun s _ => sum_comm.trans (sum_congr rfl fun u _ => ?_)
  --> s : ℕ;  x✝¹ : s ∈ range B.S;  u : ℕ;  x✝ : u ∈ range B.S
  --> ⊢ ∑ x ∈ range B.S, ∑ v ∈ range B.S, spread H 0 s x u v * B.M2 R Ψ 0 s x u v = H s u * (fun i j => …) s u
  simp +contextual [spread, -mem_range]; rw [← mul_sum]; refine mul_eq ?_
  --> ⊢ ∑ i ∈ range B.S, B.M2 R Ψ 0 s i u i = ∑ k ∈ B.A, B.inv1 … s u
  by_cases e : B.l s = B.l u <;> simp [M2, inv2_zero, inv1, A, sum_sigma, e]
  --> e : B.l s = B.l u
  --> ⊢ ∑ i ∈ range B.S, ∑ i_1 ∈ B.m s, ∑ x ∈ B.m i, ip (mu R) (B.a2 R Ψ ⟨s, i_1⟩ ⟨i, x⟩) (B.a2 R Ψ ⟨u, i_1⟩ ⟨i, x⟩) = ∑ a ∈ range B.S, ∑ s_1 ∈ B.m a, ∑ x ∈ B.m s, ip (mu R) (B.a2 R Ψ ⟨s, x⟩ ⟨a, s_1⟩) (B.a2 R Ψ ⟨u, x⟩ ⟨a, s_1⟩)
  exact sum_congr rfl fun _ _ => sum_comm

lemma tr_beside (o : B.OK) (H) (Ψ : St (n + 2)) : B.tr2 (beside H) (B.M2 R Ψ) = tr (range B.S) H (B.M1 R (B.a1 R Ψ ⟨0, 0⟩)) := by
  simp [tr2, beside, ite_and, o.pos, o.Kpos, M2, inv2_zero, tr, M1, inv1, o.l0, m, a2]

/-- A Hamiltonian for two particles is nonnegative if it is so with none, one or both of them in the orbitals. -/
theorem pair_nonneg (o : B.OK) {T H e} (q : Quad T) (he : 0 ≤ e) (hH : B.Pos fun s u => H s u + 2 * e * kd s u)
    (hT : ∀ x, (∀ a b, x a b = x b a) → 0 ≤ T x + B.X (spread fun s u => H s u + e * kd s u) x) (Ψ : St (n + 2)) (g : Good Ψ) :
    0 ≤ B.pair R T H e Ψ := by
  have h2 : 0 ≤ B.two R (fun x => T x + B.X (spread fun s u => H s u + e * kd s u) x) Ψ := integral_nonneg fun z => hT _ fun a b => by rw [a2_comm g]
  have h1 := (one_lifts _).nonneg (fun Φ g => hH.nonneg (R := R) o g.bdd) o.on g
  --> h1 : ∑ a ∈ B.A, tr (range B.S) (fun s u => H s u + 2 * e * kd s u) (B.M1 R (ann (mu R) (B.χ a) Ψ)) ≤ tr (range B.S) (fun s u => H s u + 2 * e * kd s u) (B.M1 R Ψ)
  have h0 := (Lifts.zero.add ((one_lifts (B := B) (R := R) kd).smul (-1))).nonneg (fun Φ g => by
    --> Φ : (Fin (n + 1) → Space) → ℝ;  g : Good Φ  ⊢ 0 ≤ ip (mu R) Φ Φ + -1 * tr (range B.S) kd (B.M1 R Φ)
    have := Lifts.zero.nonneg (fun Φ _ => integral_nonneg fun _ => mul_self_nonneg _) (o.on (R := R)) g
    --> this : ∑ a ∈ B.A, ip (mu R) (ann (mu R) (B.χ a) Φ) (ann (mu R) (B.χ a) Φ) ≤ ip (mu R) Φ Φ
    simp only [tr_kd, a1]; linarith) o.on g
  --> h0 : ∑ a ∈ B.A, (ip (mu R) (ann (mu R) (B.χ a) Ψ) (ann (mu R) (B.χ a) Ψ) + -1 * tr (range B.S) kd (B.M1 R (ann (mu R) (B.χ a) Ψ))) ≤ ip (mu R) Ψ Ψ + -1 * tr (range B.S) kd (B.M1 R Ψ)
  have sp (H : ℕ → ℕ → ℝ) : B.tr2 (spread H) (B.M2 R Ψ) = ∑ a ∈ B.A, tr (range B.S) H (B.M1 R (B.a1 R Ψ a)) := by
    rw [tr_spread o]; refine sum_congr rfl fun a _ => ?_; simp only [a2_comm g _ a]; /-> a : Ix;  x✝ : a ∈ B.A  ⊢ tr (range B.S) H (B.inv1 fun b c => ip (mu R) (B.a2 R Ψ a b) (B.a2 R Ψ a c)) = … -/ rfl
  rw [two_add q (X_quad _) g.bdd, two_X _ g.bdd, sp] at h2
  --> h2 : 0 ≤ B.two R T Ψ + ∑ a ∈ B.A, tr (range B.S) (fun s u => H s u + e * kd s u) (B.M1 R (B.a1 R Ψ a))
  simp only [← a1.eq_1, add_tr, mul_tr, sum_add_distrib, ← mul_sum, ← tr_kd] at h0 h1 h2
  --> h0 : tr (range B.S) kd (B.M1 R Ψ) + -1 * ∑ i ∈ B.A, tr (range B.S) kd (B.M1 R (B.a1 R Ψ i)) ≤ …
  --> h1 : ∑ x ∈ B.A, tr (range B.S) H (B.M1 R (B.a1 R Ψ x)) + 2 * e * ∑ i ∈ B.A, tr (range B.S) kd (B.M1 R (B.a1 R Ψ i)) ≤ tr (range B.S) H (B.M1 R Ψ) + 2 * e * tr (range B.S) kd (B.M1 R Ψ)
  --> h2 : 0 ≤ B.two R T Ψ + (∑ x ∈ B.A, tr (range B.S) H (B.M1 R (B.a1 R Ψ x)) + e * ∑ i ∈ B.A, tr (range B.S) kd (B.M1 R (B.a1 R Ψ i)))
  have := mul_le_mul_of_nonneg_left h0 he
  --> this : e * (tr (range B.S) kd (B.M1 R Ψ) + -1 * ∑ i ∈ B.A, tr (range B.S) kd (B.M1 R (B.a1 R Ψ i))) ≤ e * (ip (mu R) Ψ Ψ + -1 * tr (range B.S) kd (B.M1 R Ψ))
  rw [pair]; /-> ⊢ 0 ≤ B.two R T Ψ + tr (range B.S) H (B.M1 R Ψ) + e * ip (mu R) Ψ Ψ -/ linarith

/-- The collective transition from shell `r` to shell `q`, with multipole `k` and component `M`. -/
def op (B : Basis) (R : ℝ) (Ψ : St (n + 1)) (k M q r : ℕ) (x : Cf (n + 1)) : ℝ :=
  ∑ i ∈ B.m q, ∑ j ∈ B.m r, Ga (B.l q) i (B.l r) j k M * cre (B.χ ⟨q, i⟩) (B.a1 R Ψ ⟨r, j⟩) x
@[fun_prop] lemma op_bdd {Ψ : St (n + 1)} (h : Bdd Ψ) (k M q r) : Bdd (B.op R Ψ k M q r) := by unfold op; /-> ⊢ Bdd fun x => ∑ i ∈ B.m q, ∑ j ∈ B.m r, Ga (B.l q) i (B.l r) j k M * cre (B.χ ⟨q, i⟩) (B.a1 R Ψ ⟨r, j⟩) x -/ fun_prop

lemma ip_op {Ψ Φ : St (n + 1)} (h : Bdd Ψ) (h' : Bdd Φ) (k M q r) : ip (mu R) Φ (B.op R Ψ k M q r) =
    ∑ i ∈ B.m q, ∑ j ∈ B.m r, Ga (B.l q) i (B.l r) j k M * ip (mu R) (cre (B.χ ⟨q, i⟩) (B.a1 R Ψ ⟨r, j⟩)) Φ := by
  rw [ip_comm]; simp only [ip, op, sum_mul, mul_assoc]; /-> ⊢ ∫ (x : Fin (n + 1) → Space), ∑ x_1 ∈ B.m q, ∑ x_2 ∈ B.m r, Ga (B.l q) x_1 (B.l r) x_2 k M * (cre (B.χ ⟨q, x_1⟩) (B.a1 R Ψ ⟨r, x_2⟩) x * Φ x) ∂pm (mu R) (n + 1) = ∑ i ∈ B.m q, ∑ j ∈ B.m r, Ga (B.l q) i (B.l r) j k M * ∫ (x : Fin (n + 1) → Space), cre (B.χ ⟨q, i⟩) (B.a1 R Ψ ⟨r, j⟩) x * Φ x ∂pm (mu R) (n + 1) -/ lin

lemma op_op (o : B.OK) {Ψ : St (n + 2)} (g : Good Ψ) (k r r') {q q'} (hq : q < B.S) (hq' : q' < B.S) :
    ∑ M ∈ range (2 * k + 1), ip (mu R) (B.op R Ψ k M q r) (B.op R Ψ k M q' r') =
      (n + 2) * (if q = q' then gam (B.l q) (B.l r) k * B.M1 R Ψ r r' else 0) + (n + 2) * (n + 1) * B.M2 R Ψ k r q' q r' := by
  have b := g.bdd
  --> b : Bdd Ψ
  trans ∑ j ∈ B.m r, ∑ i' ∈ B.m q', ∑ i ∈ B.m q, ∑ j' ∈ B.m r', Ak k (B.l r) j (B.l q') i' (B.l q) i (B.l r') j' *
    ip (mu R) (cre (B.χ ⟨q, i⟩) (B.a1 R Ψ ⟨r, j⟩)) (cre (B.χ ⟨q', i'⟩) (B.a1 R Ψ ⟨r', j'⟩))
  --> ⊢ … = ∑ j ∈ B.m r, ∑ i' ∈ B.m q', ∑ i ∈ B.m q, ∑ j' ∈ B.m r', Ak k (B.l r) j (B.l q') i' (B.l q) i (B.l r') j' * ip (mu R) (cre (B.χ ⟨q, i⟩) (B.a1 R Ψ ⟨r, j⟩)) (cre (B.χ ⟨q', i'⟩) (B.a1 R Ψ ⟨r', j'⟩))
  · simp (disch := bdd) only [ip_op, mul_sum, Ak, sum_mul]
    simp only [← sum_product']
    refine sum_equiv ⟨fun ⟨M, i', j', i, j⟩ => (j, i', i, j', M), fun ⟨j, i', i, j', M⟩ => (M, i', j', i, j), fun _ => rfl, fun _ => rfl⟩ (by simp; tauto) fun x _ => ?_
    --> x : ℕ × ℕ × ℕ × ℕ × ℕ;  x✝ : x ∈ range (2 * k + 1) ×ˢ B.m q' ×ˢ B.m r' ×ˢ B.m q ×ˢ B.m r  ⊢ (long)
    simp only [Equiv.coe_fn_mk]; rw [Ga_comm (B.l r)]; /-> ⊢ Ga (B.l q') x.2.1 (B.l r') x.2.2.1 k x.1 * (Ga (B.l q) x.2.2.2.1 (B.l r) x.2.2.2.2 k x.1 * ip (mu R) (cre (B.χ ⟨q, x.2.2.2.1⟩) (B.a1 R Ψ ⟨r, x.2.2.2.2⟩)) (cre (B.χ ⟨q', x.2.1⟩) (B.a1 R Ψ ⟨r', x.2.2.1⟩))) = Ga (B.l q) x.2.2.2.1 (B.l r) x.2.2.2.2 k x.1 * Ga (B.l q') x.2.1 (B.l r') x.2.2.1 k x.1 * ip (mu R) (cre (B.χ ⟨q, x.2.2.2.1⟩) (B.a1 R Ψ ⟨r, x.2.2.2.2⟩)) (cre (B.χ ⟨q', x.2.1⟩) (B.a1 R Ψ ⟨r', x.2.2.1⟩)) -/ ring
  --> ⊢ ∑ j ∈ B.m r, ∑ i' ∈ B.m q', ∑ i ∈ B.m q, ∑ j' ∈ B.m r', Ak k (B.l r) j (B.l q') i' (B.l q) i (B.l r') j' * ip (mu R) (cre (B.χ ⟨q, i⟩) (B.a1 R Ψ ⟨r, j⟩)) (cre (B.χ ⟨q', i'⟩) (B.a1 R Ψ ⟨r', j'⟩)) = …
  simp only [cre_cre (B.χ_bdd _) (B.χ_bdd _) (a1_good g _) (a1_good g _), mul_left_comm (Ak ..) (_ + _), ← mul_sum]
  --> ⊢ (↑n + 2) * ∑ i ∈ B.m r, ∑ i_1 ∈ B.m q', ∑ i_2 ∈ B.m q, ∑ i_3 ∈ B.m r', Ak k (B.l r) i (B.l q') i_1 (B.l q) i_2 (B.l r') i_3 * ((∫ (t : Space), B.χ ⟨q, i_2⟩ t * B.χ ⟨q', i_1⟩ t ∂mu R) * ip (mu R) (B.a1 R Ψ ⟨r, i⟩) (B.a1 R Ψ ⟨r', i_3⟩) + (↑n + 1) * ip (mu R) (ann (mu R) (B.χ ⟨q', i_1⟩) (B.a1 R Ψ ⟨r, i⟩)) (ann (mu R) (B.χ ⟨q, i_2⟩) (B.a1 R Ψ ⟨r', i_3⟩))) = …
  rw [mul_assoc, ← mul_add]; refine mul_eq ?_
  --> ⊢ … = (if q = q' then … else 0) + (↑n + 1) * B.M2 R Ψ k r q' q r'
  simp only [mul_add (Ak ..), sum_add_distrib, mul_left_comm (Ak ..) (_ + _), ← mul_sum]
  --> ⊢ ∑ x ∈ B.m r, ∑ x_1 ∈ B.m q', ∑ x_2 ∈ B.m q, ∑ x_3 ∈ B.m r', Ak k (B.l r) x (B.l q') x_1 (B.l q) x_2 (B.l r') x_3 * ((∫ (t : Space), B.χ ⟨q, x_2⟩ t * B.χ ⟨q', x_1⟩ t ∂mu R) * ip (mu R) (B.a1 R Ψ ⟨r, x⟩) (B.a1 R Ψ ⟨r', x_3⟩)) + (↑n + 1) * ∑ i ∈ B.m r, ∑ i_1 ∈ B.m q', ∑ i_2 ∈ B.m q, ∑ i_3 ∈ B.m r', … * … = …
  refine add_eq ?_ (by simp only [M2, inv2, ← a1.eq_1, ← a2.eq_1]; exact mul_eq (sum_congr rfl fun _ _ => sum_congr rfl fun _ _ =>
    sum_congr rfl fun i _ => sum_congr rfl fun j _ => by rw [a2_comm g ⟨r', j⟩]))
  --> ⊢ … = if q = q' then … else 0
  have (i i' : ℕ) (h : i ∈ B.m q) (h' : i' ∈ B.m q') := (o.on (R := R)).orth ⟨q, i⟩ (mem_A.2 ⟨hq, mem_range.1 h⟩) ⟨q', i'⟩ (mem_A.2 ⟨hq', mem_range.1 h'⟩)
  --> this : ∀ (i i' : ℕ), i ∈ B.m q → i' ∈ B.m q' → ∫ (t : Space), B.χ ⟨q, i⟩ t * B.χ ⟨q', i'⟩ t ∂mu R = if ⟨q, i⟩ = ⟨q', i'⟩ then 1 else 0
  simp +contextual only [this]
  --> ⊢ ∑ x ∈ B.m r, ∑ x_1 ∈ B.m q', ∑ x_2 ∈ B.m q, ∑ x_3 ∈ B.m r', … * ((if ⟨q, x_2⟩ = ⟨q', x_1⟩ then 1 else 0) * …) = if q = q' then gam (B.l q') (B.l r) k * B.M1 R Ψ r r' else 0
  split_ifs with e
  swap; /-> e : ¬q = q'  ⊢ ∑ x ∈ B.m r, ∑ x_1 ∈ B.m q', ∑ x_2 ∈ B.m q, ∑ x_3 ∈ B.m r', Ak k (B.l r) x (B.l q') x_1 (B.l q) x_2 (B.l r') x_3 * ((if ⟨q, x_2⟩ = ⟨q', x_1⟩ then 1 else 0) * ip (mu R) (B.a1 R Ψ ⟨r, x⟩) (B.a1 R Ψ ⟨r', x_3⟩)) = 0 -/ · simp [e]
  --> e : q = q'
  --> ⊢ ∑ x ∈ B.m r, ∑ x_1 ∈ B.m q', ∑ x_2 ∈ B.m q, ∑ x_3 ∈ B.m r', Ak k (B.l r) x (B.l q') x_1 (B.l q) x_2 (B.l r') x_3 * ((if ⟨q, x_2⟩ = ⟨q', x_1⟩ then 1 else 0) * ip (mu R) (B.a1 R Ψ ⟨r, x⟩) (B.a1 R Ψ ⟨r', x_3⟩)) = gam (B.l q') (B.l r) k * B.M1 R Ψ r r'
  subst e
  --> hq' : q < B.S
  --> this : ∀ (i i' : ℕ), i ∈ B.m q → i' ∈ B.m q → ∫ (t : Space), B.χ ⟨q, i⟩ t * B.χ ⟨q, i'⟩ t ∂mu R = if ⟨q, i⟩ = ⟨q, i'⟩ then 1 else 0
  --> ⊢ ∑ x ∈ B.m r, ∑ x_1 ∈ B.m q, ∑ x_2 ∈ B.m q, ∑ x_3 ∈ B.m r', Ak k (B.l r) x (B.l q) x_1 (B.l q) x_2 (B.l r') x_3 * ((if ⟨q, x_2⟩ = ⟨q, x_1⟩ then 1 else 0) * …) = gam (B.l q) (B.l r) k * B.M1 R Ψ r r'
  trans ∑ j ∈ B.m r, ∑ j' ∈ B.m r', (if B.l r = B.l r' ∧ j = j' then gam (B.l q) (B.l r) k else 0) * ip (mu R) (B.a1 R Ψ ⟨r, j⟩) (B.a1 R Ψ ⟨r', j'⟩)
  --> ⊢ … = ∑ j ∈ B.m r, ∑ j' ∈ B.m r', (if B.l r = B.l r' ∧ j = j' then gam (B.l q) (B.l r) k else 0) * ip (mu R) (B.a1 R Ψ ⟨r, j⟩) (B.a1 R Ψ ⟨r', j'⟩)
  · refine sum_congr rfl fun j hj => ?_
    --> j : ℕ;  hj : j ∈ B.m r
    --> ⊢ ∑ x ∈ B.m q, ∑ x_1 ∈ B.m q, ∑ x_2 ∈ B.m r', Ak k (B.l r) j (B.l q) x (B.l q) x_1 (B.l r') x_2 * ((if ⟨q, x_1⟩ = ⟨q, x⟩ then 1 else 0) * ip (mu R) (B.a1 R Ψ ⟨r, j⟩) (B.a1 R Ψ ⟨r', x_2⟩)) = …
    simp only [← Ga_sum _ _ _ _ _ _ (mem_range.1 hj)]
    --> ⊢ … = ∑ x ∈ B.m r', (∑ u ∈ range (2 * B.l q + 1), ∑ M ∈ range (2 * k + 1), Ga (B.l q) u (B.l r) j k M * Ga (B.l q) u (B.l r') x k M) * ip (mu R) (B.a1 R Ψ ⟨r, j⟩) (B.a1 R Ψ ⟨r', x⟩)
    simp +contextual [-mem_range, Ak, sum_mul, Ga_comm (B.l r) j]; /-> ⊢ ∑ x ∈ B.m q, ∑ x_1 ∈ B.m r', ∑ i ∈ range (2 * k + 1), Ga (B.l q) x (B.l r) j k i * Ga (B.l q) x (B.l r') x_1 k i * ip (mu R) (B.a1 R Ψ ⟨r, j⟩) (B.a1 R Ψ ⟨r', x_1⟩) = ∑ x ∈ B.m r', ∑ x_1 ∈ range (2 * B.l q + 1), ∑ i ∈ range (2 * k + 1), Ga (B.l q) x_1 (B.l r) j k i * Ga (B.l q) x_1 (B.l r') x k i * … -/ exact sum_comm
  --> ⊢ ∑ j ∈ B.m r, ∑ j' ∈ B.m r', (if B.l r = B.l r' ∧ j = j' then gam (B.l q) (B.l r) k else 0) * ip (mu R) (B.a1 R Ψ ⟨r, j⟩) (B.a1 R Ψ ⟨r', j'⟩) = …
  by_cases e : B.l r = B.l r' <;> simp +contextual [M1, inv1, m, e, -mem_range, mul_sum]

/-- The two-body and one-body terms of the collective squares with multipliers `G`. -/
def sq2 (G : ℕ → ℕ → ℕ → ℕ → ℕ → ℝ) (k s t u v : ℕ) : ℝ := G k u s t v
def sq1 (B : Basis) (G : ℕ → ℕ → ℕ → ℕ → ℕ → ℝ) (r r' : ℕ) : ℝ := ∑ k ∈ range B.K, ∑ q ∈ range B.S, gam (B.l q) (B.l r) k * G k q r q r'

lemma op_sum (o : B.OK) {Ψ : St (n + 2)} (g : Good Ψ) (G : ℕ → ℕ → ℕ → ℕ → ℕ → ℝ) :
    B.tr2 G (fun k q r q' r' => ∑ M ∈ range (2 * k + 1), ip (mu R) (B.op R Ψ k M q r) (B.op R Ψ k M q' r')) =
      (n + 2) * tr (range B.S) (B.sq1 G) (B.M1 R Ψ) + (n + 2) * (n + 1) * B.tr2 (sq2 G) (B.M2 R Ψ) := by
  have (k r r' q q' : ℕ) (h : q ∈ range B.S) (h' : q' ∈ range B.S) := op_op (R := R) o g k r r' (mem_range.1 h) (mem_range.1 h')
  --> this : ∀ (k r r' q q' : ℕ), q ∈ range B.S → q' ∈ range B.S → ∑ M ∈ range (2 * k + 1), ip (mu R) (B.op R Ψ k M q r) (B.op R Ψ k M q' r') = ((↑n + 2) * if q = q' then gam (B.l q) (B.l r) k * B.M1 R Ψ r r' else 0) + (↑n + 2) * (↑n + 1) * B.M2 R Ψ k r q' q r'
  simp +contextual only [tr2, this]
  --> ⊢ ∑ x ∈ range B.K, ∑ x_1 ∈ range B.S, ∑ x_2 ∈ range B.S, ∑ x_3 ∈ range B.S, ∑ x_4 ∈ range B.S, G x x_1 x_2 x_3 x_4 * (((↑n + 2) * if x_1 = x_3 then gam (B.l x_3) (B.l x_2) x * B.M1 R Ψ x_2 x_4 else 0) + (↑n + 2) * (↑n + 1) * B.M2 R Ψ x x_2 x_3 x_1 x_4) = … + (↑n + 2) * (↑n + 1) * ∑ k ∈ range B.K, ∑ s ∈ range B.S, ∑ t ∈ range B.S, ∑ u ∈ range B.S, ∑ v ∈ range B.S, sq2 G k s t u v * B.M2 R Ψ k s t u v
  simp only [mul_add (G ..), sum_add_distrib, mul_left_comm (G ..), ← mul_sum]
  --> ⊢ ((↑n + 2) * ∑ i ∈ range B.K, ∑ i_1 ∈ range B.S, ∑ i_2 ∈ range B.S, ∑ i_3 ∈ range B.S, ∑ i_4 ∈ range B.S, G i i_1 i_2 i_3 i_4 * if i_1 = i_3 then gam (B.l i_3) (B.l i_2) i * B.M1 R Ψ i_2 i_4 else 0) + (↑n + 2) * (↑n + 1) * ∑ i ∈ range B.K, ∑ i_1 ∈ range B.S, ∑ i_2 ∈ range B.S, ∑ i_3 ∈ range B.S, ∑ i_4 ∈ range B.S, G i i_1 i_2 i_3 i_4 * B.M2 R Ψ i i_2 i_3 i_1 i_4 = …
  refine add_eq (mul_eq ?_) (mul_eq ?_)
  --> ⊢ (∑ i ∈ range B.K, …) = tr (range B.S) (B.sq1 G) (B.M1 R Ψ)
  · simp only [tr, sq1, sum_mul]; rw [eq_comm, sum_comm_cycle]
    --> ⊢ ∑ z ∈ range B.K, ∑ x ∈ range B.S, ∑ y ∈ range B.S, ∑ i ∈ range B.S, gam (B.l i) (B.l x) z * G z i x i y * B.M1 R Ψ x y = ∑ i ∈ range B.K, …
    refine sum_congr rfl fun k _ => sum_comm_cycle.trans (sum_congr rfl fun q hq => ?_)
    --> k : ℕ;  x✝ : k ∈ range B.K;  q : ℕ;  hq : q ∈ range B.S
    --> ⊢ ∑ x ∈ range B.S, ∑ y ∈ range B.S, gam (B.l q) (B.l x) k * G k q x q y * B.M1 R Ψ x y = ∑ i ∈ range B.S, ∑ i_1 ∈ range B.S, ∑ i_2 ∈ range B.S, G k q i i_1 i_2 * if q = i_1 then gam (B.l i_1) (B.l i) k * B.M1 R Ψ i i_2 else 0
    simp [-mem_range, hq]; congr! 2; /-> a✝¹ : x✝¹ ∈ range B.S;  a✝ : x✝ ∈ range B.S  ⊢ gam (B.l q) (B.l x✝¹) k * G k q x✝¹ q x✝ * B.M1 R Ψ x✝¹ x✝ = G k q x✝¹ q x✝ * (gam (B.l q) (B.l x✝¹) k * B.M1 R Ψ x✝¹ x✝) -/ ring
  --> ⊢ ∑ i ∈ range B.K, ∑ i_1 ∈ range B.S, ∑ i_2 ∈ range B.S, ∑ i_3 ∈ range B.S, ∑ i_4 ∈ range B.S, G i i_1 i_2 i_3 i_4 * B.M2 R Ψ i i_2 i_3 i_1 i_4 = ∑ k ∈ range B.K, ∑ s ∈ range B.S, ∑ t ∈ range B.S, ∑ u ∈ range B.S, ∑ v ∈ range B.S, sq2 G k s t u v * B.M2 R Ψ k s t u v
  · refine sum_congr rfl fun k _ => ?_; simp only [sq2]; /-> k : ℕ;  x✝ : k ∈ range B.K  ⊢ ∑ i ∈ range B.S, ∑ i_1 ∈ range B.S, ∑ i_2 ∈ range B.S, ∑ i_3 ∈ range B.S, G k i i_1 i_2 i_3 * B.M2 R Ψ k i_1 i_2 i i_3 = ∑ s ∈ range B.S, ∑ t ∈ range B.S, ∑ u ∈ range B.S, ∑ v ∈ range B.S, G k u s t v * B.M2 R Ψ k s t u v -/ rw [eq_comm, sum_comm_cycle]

lemma sq_nonneg' {ι} {s : Finset ι} {G : ι → ι → ℝ} (h : Psd s G) (k : ℕ) {w : ℕ → ι → St n} (hw : ∀ M i, Bdd (w M i)) :
    0 ≤ tr s G fun i j => ∑ M ∈ range (2 * k + 1), ip (mu R) (w M i) (w M j) := by
  rw [tr_sum]; /-> ⊢ 0 ≤ ∑ k ∈ range (2 * k + 1), tr s G fun i j => ip (mu R) (w k i) (w k j) -/ exact sum_nonneg fun M _ => h.gram _ (hw M)


def head1 (B : Basis) (G : ℕ → ℕ → ℕ → ℕ → ℕ → ℝ) (s u : ℕ) : ℝ := G (B.l s) s B.S u B.S
def head2 (B : Basis) (G : ℕ → ℕ → ℕ → ℕ → ℕ → ℝ) (k s t u v : ℕ) : ℝ := if u = 0 then G k s B.S t v + G k t v s B.S else 0

/-- The operator `(q, S)` takes the amplitude of shell `q`. It arises from the transition `(0, q)`. -/
def heads (B : Basis) (G : ℕ → ℕ → ℕ → ℕ → ℕ → ℝ) (k q r u v : ℕ) : ℝ :=
  G k (if r < B.S then q else 0) (if r < B.S then r else q) (if v < B.S then u else 0) (if v < B.S then v else u)

/-- Collective squares are nonnegative. Those of `F` have one more particle outside orbital 0, and those of `G + heads F` have it inside. -/
theorem squares (o : B.OK) {Ψ : St (n + 3)} (g : Good Ψ) {F G : ℕ → ℕ → ℕ → ℕ → ℕ → ℝ}
    (hF : ∀ k < B.K, Psd (range B.S ×ˢ range B.S) fun i j => F k i.1 i.2 j.1 j.2)
    (h : ∀ k < B.K, Psd (range B.S ×ˢ range (B.S + 1)) fun i j => G k i.1 i.2 j.1 j.2 + B.heads F k i.1 i.2 j.1 j.2) :
    0 ≤ (n + 2) * tr (range B.S) (B.sq1 G) (B.M1 R (B.a1 R Ψ ⟨0, 0⟩)) + (n + 2) * (n + 1) * B.tr2 (sq2 G) (B.M2 R (B.a1 R Ψ ⟨0, 0⟩)) +
      (n + 2) * B.tr2 (B.head2 G) (B.M2 R Ψ) + tr (range B.S) (B.head1 G) (B.M1 R Ψ) +
      (((n + 1 : ℕ) + 2) * tr (range B.S) (B.sq1 F) (B.M1 R Ψ) + ((n + 1 : ℕ) + 2) * ((n + 1 : ℕ) + 1) * B.tr2 (sq2 F) (B.M2 R Ψ)) := by
  have b := g.bdd
  --> b : Bdd Ψ
  rw [← op_sum o (a1_good g _), ← op_sum o g]
  --> ⊢ 0 ≤ (B.tr2 G fun k q r q' r' => ∑ M ∈ range (2 * k + 1), ip (mu R) (B.op R (B.a1 R Ψ ⟨0, 0⟩) k M q r) (B.op R (B.a1 R Ψ ⟨0, 0⟩) k M q' r')) + … + … + B.tr2 F fun k q r q' r' => ∑ M ∈ range (2 * k + 1), ip (mu R) (B.op R Ψ k M q r) (B.op R Ψ k M q' r')
  set H : ℕ → ℕ → ℕ → St (n + 2) := fun k M p x => kd (B.l p) k * B.a1 R Ψ ⟨p, M⟩ x with hH
  have ipH (k M p : ℕ) (Φ : St (n + 2)) : ip (mu R) (H k M p) Φ = kd (B.l p) k * ip (mu R) (B.a1 R Ψ ⟨p, M⟩) Φ := by
    simp only [hH, ip, mul_assoc, integral_const_mul]
  have e1 (k p q r : ℕ) : ∑ M ∈ range (2 * k + 1), ip (mu R) (H k M p) (B.op R (B.a1 R Ψ ⟨0, 0⟩) k M q r) = (n + 2) * B.M2 R Ψ k p q 0 r := by
    simp (disch := bdd) only [ipH, ip_op]
    --> ⊢ ∑ x ∈ range (2 * k + 1), kd (B.l p) k * ∑ i ∈ B.m q, ∑ j ∈ B.m r, Ga (B.l q) i (B.l r) j k x * ip (mu R) (cre (B.χ ⟨q, i⟩) (B.a1 R (B.a1 R Ψ ⟨0, 0⟩) ⟨r, j⟩)) (B.a1 R Ψ ⟨p, x⟩) = (↑n + 2) * B.M2 R Ψ k p q 0 r
    simp only [ip_cre (B.χ_bdd _) (B.a1_bdd R (B.a1_bdd R b _) _) (a1_good g _), M2, inv2, m, o.l0, mul_zero, zero_add, sum_range_one, Ak, Ga_00]
    by_cases e : B.l p = k
    --> e : B.l p = k  ⊢ (long)
    · subst e; simp only [mul_sum]
      refine sum_congr rfl fun M hM => sum_congr rfl fun i _ => sum_congr rfl fun j _ => ?_
      --> M : ℕ;  hM : M ∈ range (2 * B.l p + 1);  i : ℕ;  x✝¹ : i ∈ range (2 * B.l q + 1);  j : ℕ
      --> x✝ : j ∈ range (2 * B.l r + 1)
      --> ⊢ kd (B.l p) (B.l p) * (Ga (B.l q) i (B.l r) j (B.l p) M * ((↑(n + 1) + 1) * ip (mu R) (B.a1 R (B.a1 R Ψ ⟨0, 0⟩) ⟨r, j⟩) (ann (mu R) (B.χ ⟨q, i⟩) (B.a1 R Ψ ⟨p, M⟩)))) = (↑n + 2) * ((∑ x ∈ range (2 * B.l p + 1), (if True ∧ M = x ∧ M < 2 * B.l p + 1 then 1 else 0) * Ga (B.l q) i (B.l r) j (B.l p) x) * ip (mu R) (B.a2 R Ψ ⟨p, M⟩ ⟨q, i⟩) (B.a2 R Ψ ⟨0, 0⟩ ⟨r, j⟩))
      rw [ip_comm]; simp only [mem_range.1 hM]; simp [kd, hM, a2, a1]; /-> ⊢ Ga (B.l q) i (B.l r) j (B.l p) M * ((↑n + 1 + 1) * ip (mu R) (ann (mu R) (B.χ ⟨q, i⟩) (ann (mu R) (B.χ ⟨p, M⟩) Ψ)) (ann (mu R) (B.χ ⟨r, j⟩) (ann (mu R) (B.χ ⟨0, 0⟩) Ψ))) = (↑n + 2) * (Ga (B.l q) i (B.l r) j (B.l p) M * ip (mu R) (ann (mu R) (B.χ ⟨q, i⟩) (ann (mu R) (B.χ ⟨p, M⟩) Ψ)) (ann (mu R) (B.χ ⟨r, j⟩) (ann (mu R) (B.χ ⟨0, 0⟩) Ψ))) -/ ring
    --> e : ¬B.l p = k  ⊢ (long)
    · simp [kd, e]
  have e2 (k p q : ℕ) : ∑ M ∈ range (2 * k + 1), ip (mu R) (H k M p) (H k M q) = if B.l p = k then B.M1 R Ψ p q else 0 := by
    simp only [ipH, ip_comm (B.a1 R _ _) (H _ _ _)]
    --> ⊢ ∑ x ∈ range (2 * k + 1), kd (B.l p) k * (kd (B.l q) k * ip (mu R) (B.a1 R Ψ ⟨q, x⟩) (B.a1 R Ψ ⟨p, x⟩)) = …
    by_cases e : B.l p = k
    --> e : B.l p = k
    · subst e; /-> ⊢ ∑ x ∈ range (2 * B.l p + 1), kd (B.l p) (B.l p) * (kd (B.l q) (B.l p) * …) = if B.l p = B.l p then B.M1 R Ψ p q else 0 -/ simp [kd, M1, inv1, eq_comm (a := B.l q), ip_comm]
    --> e : ¬B.l p = k
    · simp [kd, e]
  obtain ⟨w, hw⟩ : ∃ w : ℕ → ℕ → ℕ × ℕ → St (n + 2), ∀ k M i, w k M i = if i.2 ∈ range B.S then B.op R (B.a1 R Ψ ⟨0, 0⟩) k M i.1 i.2 else H k M i.1 := ⟨_, fun _ _ _ => rfl⟩
  have e3 {k M q r : ℕ} (hM : M ∈ range (2 * k + 1)) (hq : q ∈ range B.S) (x : Cf (n + 2)) :
      ann (mu R) (B.χ ⟨0, 0⟩) (B.op R Ψ k M q r) x = B.op R (B.a1 R Ψ ⟨0, 0⟩) k M q r x + if q = 0 then H k M r x else 0 := by
    trans ∑ i ∈ B.m q, ∑ j ∈ B.m r, Ga (B.l q) i (B.l r) j k M * ann (mu R) (B.χ ⟨0, 0⟩) (cre (B.χ ⟨q, i⟩) (B.a1 R Ψ ⟨r, j⟩)) x
    --> ⊢ … = ∑ i ∈ B.m q, ∑ j ∈ B.m r, Ga (B.l q) i (B.l r) j k M * ann (mu R) (B.χ ⟨0, 0⟩) (cre (B.χ ⟨q, i⟩) (B.a1 R Ψ ⟨r, j⟩)) x
    · simp only [ann, op, sum_mul, mul_assoc]; /-> ⊢ ∫ (t : Space), ∑ x_1 ∈ B.m q, ∑ x_2 ∈ B.m r, Ga (B.l q) x_1 (B.l r) x_2 k M * (cre (B.χ ⟨q, x_1⟩) (B.a1 R Ψ ⟨r, x_2⟩) (cons t x) * B.χ ⟨0, 0⟩ t) ∂mu R = ∑ i ∈ B.m q, ∑ j ∈ B.m r, Ga (B.l q) i (B.l r) j k M * ∫ (t : Space), cre (B.χ ⟨q, i⟩) (B.a1 R Ψ ⟨r, j⟩) (cons t x) * B.χ ⟨0, 0⟩ t ∂mu R -/ lin
    --> ⊢ ∑ i ∈ B.m q, ∑ j ∈ B.m r, Ga (B.l q) i (B.l r) j k M * ann (mu R) (B.χ ⟨0, 0⟩) (cre (B.χ ⟨q, i⟩) (B.a1 R Ψ ⟨r, j⟩)) x = …
    simp only [ann_cre (B.χ_bdd _) (B.χ_bdd _) (B.a1_bdd R b _), mul_add, sum_add_distrib]
    --> ⊢ ∑ x_1 ∈ B.m q, ∑ x_2 ∈ B.m r, Ga (B.l q) x_1 (B.l r) x_2 k M * ((∫ (t : Space), B.χ ⟨0, 0⟩ t * B.χ ⟨q, x_1⟩ t ∂mu R) * B.a1 R Ψ ⟨r, x_2⟩ x) + ∑ x_1 ∈ B.m q, ∑ x_2 ∈ B.m r, Ga (B.l q) x_1 (B.l r) x_2 k M * cre (B.χ ⟨q, x_1⟩) (ann (mu R) (B.χ ⟨0, 0⟩) (B.a1 R Ψ ⟨r, x_2⟩)) x = …
    refine (add_comm _ _).trans (add_eq (by simp only [op, a1, ann_comm g (B.χ_bdd ⟨0, 0⟩) (B.χ_bdd ⟨r, _⟩)]) ?_)
    --> ⊢ … = if q = 0 then H k M r x else 0
    rw [sum_congr rfl fun i hi => by rw [o.on.orth _ o.zero_mem ⟨q, i⟩ (mem_sigma.2 ⟨hq, hi⟩)]]
    --> ⊢ ∑ i ∈ B.m q, ∑ x_1 ∈ B.m r, Ga (B.l q) i (B.l r) x_1 k M * ((if ⟨0, 0⟩ = ⟨q, i⟩ then 1 else 0) * B.a1 R Ψ ⟨r, x_1⟩ x) = if q = 0 then H k M r x else 0
    split_ifs with e
    swap; /-> e : ¬q = 0  ⊢ ∑ i ∈ B.m q, ∑ x_1 ∈ B.m r, Ga (B.l q) i (B.l r) x_1 k M * ((if ⟨0, 0⟩ = ⟨q, i⟩ then 1 else 0) * B.a1 R Ψ ⟨r, x_1⟩ x) = 0 -/ · simp [Ne.symm e]
    --> e : q = 0  ⊢ … = H k M r x
    subst e; simp only [m, o.l0, mul_zero, zero_add, sum_range_one, Ga_comm 0 0, Ga_00, hH, kd]
    --> hq : 0 ∈ range B.S
    --> ⊢ ∑ x_1 ∈ range (2 * B.l r + 1), (if B.l r = k ∧ x_1 = M ∧ x_1 < 2 * B.l r + 1 then 1 else 0) * ((if True then 1 else 0) * B.a1 R Ψ ⟨r, x_1⟩ x) = (if B.l r = k then 1 else 0) * B.a1 R Ψ ⟨r, M⟩ x
    by_cases e : B.l r = k
    --> e : B.l r = k
    · rw [e, sum_eq_single_of_mem M hM fun j _ h => by simp [h], if_pos ⟨rfl, rfl, mem_range.1 hM⟩]; /-> ⊢ 1 * ((if True then 1 else 0) * B.a1 R Ψ ⟨r, M⟩ x) = (if k = k then 1 else 0) * B.a1 R Ψ ⟨r, M⟩ x -/ simp
    --> e : ¬B.l r = k
    · simp [e]
  have key (k : ℕ) (hk : k ∈ range B.K) : 0 ≤ tr (range B.S ×ˢ range (B.S + 1)) (fun i j => G k i.1 i.2 j.1 j.2) (fun i j => ∑ M ∈ range (2 * k + 1), ip (mu R) (w k M i) (w k M j)) +
      tr (range B.S ×ˢ range B.S) (fun i j => F k i.1 i.2 j.1 j.2) fun i j => ∑ M ∈ range (2 * k + 1), ip (mu R) (B.op R Ψ k M i.1 i.2) (B.op R Ψ k M j.1 j.2) := by
    rw [tr_sum, tr_sum, ← sum_add_distrib]; refine sum_nonneg fun M hM => ?_
    --> M : ℕ;  hM : M ∈ range (2 * k + 1)
    --> ⊢ 0 ≤ (tr (range B.S ×ˢ range (B.S + 1)) (fun i j => G k i.1 i.2 j.1 j.2) fun i j => ip (mu R) (w k M i) (w k M j)) + tr (range B.S ×ˢ range B.S) (fun i j => F k i.1 i.2 j.1 j.2) fun i j => …
    have bw (i : ℕ × ℕ) : Bdd (w k M i) := by rw [hw]; /-> ⊢ Bdd (if i.2 ∈ range B.S then B.op R (B.a1 R Ψ ⟨0, 0⟩) k M i.1 i.2 else H k M i.1) -/ split_ifs <;> fun_prop
    have on : ON (mu R) {⟨0, 0⟩} B.χ := ⟨B.χ_bdd, by simpa using o.on.orth _ o.zero_mem _ o.zero_mem⟩
    have p := (h k (mem_range.1 hk)).gram (pm (mu R) _) bw
    --> p : 0 ≤ tr (range B.S ×ˢ range (B.S + 1)) (fun i j => G k i.1 i.2 j.1 j.2 + B.heads F k i.1 i.2 j.1 j.2) fun i j => ∫ (x : Fin (n + 2) → Space), w k M i x * w k M j x ∂pm (mu R) (n + 2)
    have q := on.ipQ_nonneg (hF k (mem_range.1 hk)) fun i => op_bdd (B := B) (R := R) b k M i.1 i.2
    --> q : 0 ≤ tr (range B.S ×ˢ range B.S) (fun i j => F k i.1 i.2 j.1 j.2) fun i j => ipQ (mu R) {⟨0, 0⟩} B.χ (B.op R Ψ k M i.1 i.2) (B.op R Ψ k M j.1 j.2)
    simp only [ipQ, sum_singleton, tr_sub] at q; rw [add_tr] at p
    --> p : 0 ≤ (tr (range B.S ×ˢ range (B.S + 1)) (fun i j => G k i.1 i.2 j.1 j.2) …) + tr (range B.S ×ˢ range (B.S + 1)) (fun i j => B.heads F k i.1 i.2 j.1 j.2) fun i j => ∫ (x : Fin (n + 2) → Space), w k M i x * w k M j x ∂pm (mu R) (n + 2)
    --> q : 0 ≤ (tr (range B.S ×ˢ range B.S) (fun i j => F k i.1 i.2 j.1 j.2) fun i j => ip (mu R) (B.op R Ψ k M i.1 i.2) (B.op R Ψ k M j.1 j.2)) - tr (range B.S ×ˢ range B.S) (fun i j => F k i.1 i.2 j.1 j.2) fun i j => ip (mu R) (ann (mu R) (B.χ ⟨0, 0⟩) (B.op R Ψ k M i.1 i.2)) (ann (mu R) (B.χ ⟨0, 0⟩) (B.op R Ψ k M j.1 j.2))
    have : tr (range B.S ×ˢ range (B.S + 1)) (fun i j => B.heads F k i.1 i.2 j.1 j.2) (fun i j => ip (mu R) (w k M i) (w k M j)) =
        tr (range B.S ×ˢ range B.S) (fun i j => F k i.1 i.2 j.1 j.2) fun i j =>
          ip (mu R) (ann (mu R) (B.χ ⟨0, 0⟩) (B.op R Ψ k M i.1 i.2)) (ann (mu R) (B.χ ⟨0, 0⟩) (B.op R Ψ k M j.1 j.2)) := by
      simp only [ip]; rw [tr_int _ _ bw, tr_int _ _ (by bdd)]; refine integral_congr_ae (.of_forall fun x => ?_)
      --> x : Fin (n + 2) → Space
      --> ⊢ (fun x => qf (range B.S ×ˢ range (B.S + 1)) … fun x_1 => w k M x_1 x) x = (fun x => qf (range B.S ×ˢ range B.S) (fun i j => F k i.1 i.2 j.1 j.2) fun x_1 => ann (mu R) (B.χ ⟨0, 0⟩) (B.op R Ψ k M x_1.1 x_1.2) x) x
      have s (f : ℕ → ℕ → ℝ) : ∑ i ∈ range B.S ×ˢ range (B.S + 1), w k M i x * f (if i.2 < B.S then i.1 else 0) (if i.2 < B.S then i.2 else i.1) =
          ∑ i ∈ range B.S ×ˢ range B.S, ann (mu R) (B.χ ⟨0, 0⟩) (B.op R Ψ k M i.1 i.2) x * f i.1 i.2 := by
        simp +contextual only [sum_product, sum_range_succ _ B.S, hw, ← mem_range, if_true, notMem_range_self, if_false, e3 hM, add_mul, sum_add_distrib]
        --> ⊢ ∑ x_1 ∈ range B.S, ∑ x_2 ∈ range B.S, B.op R (B.a1 R Ψ ⟨0, 0⟩) k M x_1 x_2 x * f x_1 x_2 + ∑ x_1 ∈ range B.S, H k M x_1 x * f 0 x_1 = ∑ x_1 ∈ range B.S, ∑ x_2 ∈ range B.S, B.op R (B.a1 R Ψ ⟨0, 0⟩) k M x_1 x_2 x * f x_1 x_2 + ∑ x_1 ∈ range B.S, ∑ x_2 ∈ range B.S, (if x_1 = 0 then H k M x_2 x else 0) * f x_1 x_2
        simp [o.pos]
      simp only [qf, mul_assoc, ← mul_sum, heads, mul_comm (F ..), s]
      --> ⊢ ∑ x_1 ∈ range B.S ×ˢ range (B.S + 1), w k M x_1 x * ∑ i ∈ range B.S ×ˢ range B.S, ann (mu R) (B.χ ⟨0, 0⟩) (B.op R Ψ k M i.1 i.2) x * F k (if x_1.2 < B.S then x_1.1 else 0) (if x_1.2 < B.S then x_1.2 else x_1.1) i.1 i.2 = ∑ x_1 ∈ range B.S ×ˢ range B.S, … * ∑ i ∈ range B.S ×ˢ range B.S, ann (mu R) (B.χ ⟨0, 0⟩) (B.op R Ψ k M i.1 i.2) x * F k x_1.1 x_1.2 i.1 i.2
      exact s fun q r => ∑ j ∈ range B.S ×ˢ range B.S, ann (mu R) (B.χ ⟨0, 0⟩) (B.op R Ψ k M j.1 j.2) x * F k q r j.1 j.2
    simp only [ip] at this q ⊢; linarith
  have := sum_nonneg key
  --> this : 0 ≤ ∑ i ∈ range B.K, ((tr (range B.S ×ˢ range (B.S + 1)) (fun i_1 j => G i i_1.1 i_1.2 j.1 j.2) fun i_1 j => ∑ M ∈ range (2 * i + 1), ip (mu R) (w i M i_1) (w i M j)) + tr (range B.S ×ˢ range B.S) (fun i_1 j => F i i_1.1 i_1.2 j.1 j.2) fun i_1 j => ∑ M ∈ range (2 * i + 1), ip (mu R) (B.op R Ψ i M i_1.1 i_1.2) (B.op R Ψ i M j.1 j.2))
  simp only [hw] at this
  simp +contextual only [tr, sum_product, sum_range_succ _ B.S, if_true, notMem_range_self, if_false, ip_comm (B.op R _ _ _ _ _) (H _ _ _), e1, e2, sum_add_distrib] at this
  refine this.trans_eq (add_eq ?_ rfl)
  rw [add_add_add_comm, ← add_assoc, add_assoc (∑ _ ∈ _, _)]; refine add_eq (add_eq rfl ?_) ?_
  --> ⊢ ∑ x ∈ range B.K, ∑ x_1 ∈ range B.S, ∑ x_2 ∈ range B.S, ∑ x_3 ∈ range B.S, G x x_1 x_2 x_3 B.S * ((↑n + 2) * B.M2 R Ψ x x_3 x_1 0 x_2) + ∑ x ∈ range B.K, ∑ x_1 ∈ range B.S, ∑ x_2 ∈ range B.S, ∑ x_3 ∈ range B.S, G x x_1 B.S x_2 x_3 * ((↑n + 2) * B.M2 R Ψ x x_1 x_2 0 x_3) = …
  · simp only [tr2, head2, ite_mul, zero_mul, sum_ite_irrel, sum_const_zero, sum_ite_eq', mem_range.2 o.pos, if_true, add_mul (G ..), sum_add_distrib,
      mul_left_comm (G ..), ← mul_sum, ← mul_add]
    refine mul_eq ((add_comm _ _).trans (add_eq rfl (sum_congr rfl fun k _ => ?_))); /-> k : ℕ;  x✝ : k ∈ range B.K  ⊢ ∑ i ∈ range B.S, ∑ i_1 ∈ range B.S, ∑ i_2 ∈ range B.S, G k i i_1 i_2 B.S * B.M2 R Ψ k i_2 i 0 i_1 = ∑ x ∈ range B.S, ∑ x_1 ∈ range B.S, ∑ x_2 ∈ range B.S, G k x_1 x_2 x B.S * B.M2 R Ψ k x x_1 0 x_2 -/ rw [sum_comm_cycle]
  --> ⊢ (∑ x ∈ range B.K, ∑ x_1 ∈ range B.S, ∑ x_2 ∈ range B.S, G x x_1 B.S x_2 B.S * if B.l x_1 = x then B.M1 R Ψ x_1 x_2 else 0) = …
  · rw [← sum_comm_cycle]
    --> ⊢ (∑ x ∈ range B.S, ∑ y ∈ range B.S, ∑ z ∈ range B.K, G z x B.S y B.S * if B.l x = z then B.M1 R Ψ x y else 0) = …
    refine sum_congr rfl fun s hs => ?_
    --> s : ℕ;  hs : s ∈ range B.S
    --> ⊢ (∑ y ∈ range B.S, ∑ z ∈ range B.K, G z s B.S y B.S * if B.l s = z then B.M1 R Ψ s y else 0) = ∑ j ∈ range B.S, B.head1 G s j * B.M1 R Ψ s j
    have := o.lK s (mem_range.1 hs)
    --> this : 2 * B.l s < B.K
    simp [head1, show B.l s < B.K by omega]

end Basis
end HP
end

/-! # Splitting pair operators into blocks of total angular momentum

The coupling coefficients are only checked numerically, so each step loses a tiny `η`. -/
noncomputable section
namespace HP
open Finset

def η : ℝ := 1 / 10 ^ 15

/-- `x` is at most `N / 10 ^ e`. -/
def Sm (e : ℕ) (N x : ℝ) : Prop := |x| ≤ |N| / 10 ^ e
lemma Sm.sum {e n N} {f : ℕ → ℝ} (hn : n ≤ 100) (h : ∀ i < n, Sm (e + 2) N (f i)) : Sm e N (∑ i ∈ range n, f i) := by
  refine (abs_sum_le_sum_abs _ _).trans ((sum_le_sum fun i hi => h i (mem_range.1 hi)).trans ?_)
  --> ⊢ ∑ i ∈ range n, |N| / 10 ^ (e + 2) ≤ |N| / 10 ^ e
  rw [sum_const, card_range, nsmul_eq_mul]
  --> ⊢ ↑n * (|N| / 10 ^ (e + 2)) ≤ |N| / 10 ^ e
  exact (mul_le_mul_of_nonneg_right (show (n : ℝ) ≤ 100 by exact_mod_cast hn) (by positivity)).trans_eq (by field_simp; /-> ⊢ 100 * |N| * 10 ^ e = |N| * 10 ^ (e + 2) -/ ring)
lemma Sm.zero {e N} : Sm e N 0 := by rw [Sm, abs_zero]; /-> ⊢ 0 ≤ |N| / 10 ^ e -/ positivity
lemma abs_mul_le' {a b c d : ℝ} (h : |a| ≤ c) (k : |b| ≤ d) : |a * b| ≤ c * d :=
  (abs_mul a b).trans_le (mul_le_mul h k (abs_nonneg _) ((abs_nonneg _).trans h))

structure Coupling where
  NB : ℕ
  U : ℕ → ℕ → ℕ → ℕ → ℕ → ℕ → ℝ
  x : ℕ → ℕ → ℕ → ℕ → ℕ → ℕ → ℝ
  nb : ℕ → ℕ
  s : ℕ → ℕ → ℕ
  t : ℕ → ℕ → ℕ

abbrev Val (a c b : ℕ) : Prop := b / 2 ≤ a + c ∧ a ≤ c + b / 2 ∧ c ≤ a + b / 2 ∧ (a + c + b) % 2 = 0
def sign (a c b : ℕ) : ℝ := if (a + c + b / 2) % 2 = 0 then 1 else -1
abbrev Ms (b : ℕ) := range (2 * (b / 2) + 1)

namespace Coupling
variable (C : Coupling) (B : Basis)

structure OK : Prop where
  size : B.S ≤ 100 ∧ B.K ≤ 100 ∧ C.NB ≤ 100
  swap : ∀ a u c v b M, C.U a u c v b M = sign a c b * C.U c v a u b M
  zero : ∀ a u c v b M, ¬Val a c b → C.U a u c v b M = 0
  recouple : ∀ a, 2 * a < B.K → ∀ b, 2 * b < B.K → ∀ c, 2 * c < B.K → ∀ d, 2 * d < B.K → ∀ k < B.K, Sel a c k ∧ Sel b d k →
    (∀ L < C.NB, |C.x k L a b c d| ≤ 100) ∧ ∀ u < 2 * a + 1, ∀ v < 2 * b + 1, ∀ u' < 2 * c + 1, ∀ v' < 2 * d + 1,
      |Ak k a u b v c u' d v' - ∑ L ∈ range C.NB, ∑ M ∈ Ms L, C.x k L a b c d * (C.U a u b v L M * C.U c u' d v' L M)| ≤ 1 / 10 ^ 50
  orth : ∀ a, 2 * a < B.K → ∀ c, 2 * c < B.K → ∀ b < C.NB, ∀ b' < C.NB, Val a c b ∧ Val a c b' → ∀ M < 2 * (b / 2) + 1, ∀ M' < 2 * (b' / 2) + 1,
    |∑ u ∈ range (2 * a + 1), ∑ v ∈ range (2 * c + 1), C.U a u c v b M * C.U a u c v b' M' - if M = M' ∧ b = b' then 1 else 0| ≤ 1 / 10 ^ 50
  rep : ∀ b < C.NB, ∀ i < C.nb b, C.s b i < B.S ∧ C.t b i < B.S ∧ Val (B.l (C.s b i)) (B.l (C.t b i)) b
  all : ∀ b < C.NB, ∀ s < B.S, ∀ t < B.S, ¬Val (B.l s) (B.l t) b ∨ (s = t ∧ b / 2 % 2 = 1) ∨
    ∑ i ∈ range (C.nb b), (if (C.s b i = s ∧ C.t b i = t) ∨ (C.t b i = s ∧ C.s b i = t) then 1 else 0) = 1

def Zc (c : Ix → Ix → ℝ) (b M s t : ℕ) : ℝ := ∑ u ∈ B.m s, ∑ v ∈ B.m t, C.U (B.l s) u (B.l t) v b M * c ⟨s, u⟩ ⟨t, v⟩
abbrev Sel4 (k s t u v : ℕ) : Prop := Sel (B.l s) (B.l u) k ∧ Sel (B.l t) (B.l v) k
def Tk (T : ℕ → ℕ → ℕ → ℕ → ℕ → ℝ) (b s t u v : ℕ) : ℝ :=
  ∑ k ∈ range B.K, if Sel4 B k s t u v then C.x k b (B.l s) (B.l t) (B.l u) (B.l v) * T k s t u v else 0
def q4 (F : ℕ → ℕ → ℕ → ℕ → ℝ) (z : ℕ → ℕ → ℝ) : ℝ :=
  ∑ s ∈ range B.S, ∑ t ∈ range B.S, z s t * ∑ u ∈ range B.S, ∑ v ∈ range B.S, z u v * F s t u v
def Bounded (T : ℕ → ℕ → ℕ → ℕ → ℕ → ℝ) : Prop :=
  ∀ s < B.S, ∀ t < B.S, ∀ u < B.S, ∀ v < B.S, ∀ k < B.K, Sel4 B k s t u v → |T k s t u v| ≤ 10 ^ 12
def wg (b i : ℕ) : ℝ := if C.s b i = C.t b i then 0 else sign (B.l (C.t b i)) (B.l (C.s b i)) b
def emb (b i s t : ℕ) : ℝ := (if C.t b i = t ∧ C.s b i = s then 1 else 0) + if C.s b i = t ∧ C.t b i = s then C.wg B b i else 0
def push (b i : ℕ) (F : ℕ → ℕ → ℝ) : ℝ := F (C.s b i) (C.t b i) + C.wg B b i * F (C.t b i) (C.s b i)
def blk (F : ℕ → ℕ → ℕ → ℕ → ℝ) (b i j : ℕ) : ℝ := C.push B b i fun s t => C.push B b j (F s t)
def vec (c : Ix → Ix → ℝ) (b M i : ℕ) : ℝ := C.Zc B c b M (C.s b i) (C.t b i)
def form (W : ℕ → ℕ → ℕ → ℝ) (c : Ix → Ix → ℝ) : ℝ := ∑ b ∈ range C.NB, ∑ M ∈ Ms b, qf (range (C.nb b)) (W b) (C.vec B c b M)

variable {C B}

lemma form_quad (W) : Quad (C.form B W) := by
  have (b M i : ℕ) : LinF fun c => C.vec B c b M i := .sum fun _ => .sum fun _ => .smul _ (.mem _ _)
  exact .sum fun b => .sum fun M => .sum fun i => .sum fun j => (((this b M i).mul (this b M j)).smul (W b i j)).of fun _ => by ring

lemma X_one (o : B.OK) (c) : B.X (Basis.spread kd) c = ∑ a ∈ B.A, ∑ b ∈ B.A, c a b ^ 2 := by
  simp +contextual [Basis.X, Basis.tr2, Basis.spread, kd, ite_and, -mem_range, mem_range.2 o.Kpos]
  --> ⊢ ∑ x ∈ range B.S, ∑ x_1 ∈ range B.S, B.inv2 (fun a b c_1 d => c a b * c c_1 d) 0 x x_1 x x_1 = ∑ a ∈ B.A, ∑ b ∈ B.A, c a b ^ 2
  simp [Basis.inv2_zero, Basis.inv1, Basis.A, sum_sigma, sq]
  --> ⊢ ∑ x ∈ range B.S, ∑ x_1 ∈ range B.S, ∑ i ∈ B.m x, ∑ x_2 ∈ B.m x_1, c ⟨x, i⟩ ⟨x_1, x_2⟩ * c ⟨x, i⟩ ⟨x_1, x_2⟩ = ∑ a ∈ range B.S, ∑ s ∈ B.m a, ∑ a_1 ∈ range B.S, ∑ s_1 ∈ B.m a_1, c ⟨a, s⟩ ⟨a_1, s_1⟩ * c ⟨a, s⟩ ⟨a_1, s_1⟩
  exact sum_congr rfl fun _ _ => sum_comm

lemma OK.close (h : C.OK B) (o : B.OK) {T} (hT : Bounded B T) (c) :
    |B.X T c - ∑ b ∈ range C.NB, ∑ M ∈ Ms b, q4 B (C.Tk B T b) (C.Zc B c b M)| ≤ η * B.X (Basis.spread kd) c := by
  rw [X_one o]
  --> ⊢ … ≤ η * ∑ a ∈ B.A, ∑ b ∈ B.A, c a b ^ 2
  set N := ∑ a ∈ B.A, ∑ b ∈ B.A, c a b ^ 2 with hN
  --> ⊢ |B.X T c - ∑ b ∈ range C.NB, ∑ M ∈ Ms b, q4 B (C.Tk B T b) (C.Zc B c b M)| ≤ η * N
  have N0 : 0 ≤ N := by positivity
  have hc {a b : Ix} (ha : a ∈ B.A) (hb : b ∈ B.A) : |c a b| ≤ √N := Real.abs_le_sqrt <|
    (single_le_sum (f := fun b => c a b ^ 2) (fun _ _ => sq_nonneg _) hb).trans (single_le_sum (f := fun a => ∑ b ∈ B.A, c a b ^ 2) (fun _ _ => by positivity) ha)
  obtain ⟨I, hI⟩ : ∃ I : Finset Ix, ∀ f : ℕ → ℕ → ℝ, ∑ b ∈ range C.NB, ∑ M ∈ Ms b, f b M = ∑ p ∈ I, f p.1 p.2 := ⟨_, fun f => sum_sigma' _ _ f⟩
  rw [show η * N = |N| / 10 ^ 15 by rw [abs_of_nonneg N0, η]; ring, hI]
  --> ⊢ |B.X T c - ∑ p ∈ I, q4 B (C.Tk B T p.fst) (C.Zc B c p.fst p.snd)| ≤ |N| / 10 ^ 15
  simp only [q4, Tk, mul_sum, sum_comm (s := I), Basis.X, Basis.tr2]
  have (f : ℕ → ℕ → ℝ) : ∑ k ∈ range B.K, ∑ s ∈ range B.S, f k s = ∑ s ∈ range B.S, ∑ k ∈ range B.K, f k s := sum_comm
  simp only [this, ← sum_sub_distrib]
  --> ⊢ |∑ x ∈ range B.S, ∑ x_1 ∈ range B.S, ∑ x_2 ∈ range B.S, ∑ x_3 ∈ range B.S, ∑ x_4 ∈ range B.K, (T x_4 x x_1 x_2 x_3 * B.inv2 (fun a b c_1 d => c a b * c c_1 d) x_4 x x_1 x_2 x_3 - ∑ x_5 ∈ I, C.Zc B c x_5.fst x_5.snd x x_1 * (C.Zc B c x_5.fst x_5.snd x_2 x_3 * if Sel4 B x_4 x x_1 x_2 x_3 then C.x x_4 x_5.fst (B.l x) (B.l x_1) (B.l x_2) (B.l x_3) * T x_4 x x_1 x_2 x_3 else 0))| ≤ |N| / 10 ^ 15
  obtain ⟨s1, s2, s3⟩ := h.size
  --> s1 : B.S ≤ 100;  s2 : B.K ≤ 100;  s3 : C.NB ≤ 100
  refine Sm.sum s1 fun s hs => .sum s1 fun t ht => .sum s1 fun u hu => .sum s1 fun v hv => .sum s2 fun k hk => ?_
  --> s : ℕ;  hs : s < B.S;  t : ℕ;  ht : t < B.S;  u : ℕ;  hu : u < B.S;  v : ℕ;  hv : v < B.S;  k : ℕ
  --> hk : k < B.K
  --> ⊢ Sm (15 + 2 + 2 + 2 + 2 + 2) N (T k s t u v * B.inv2 (fun a b c_1 d => c a b * c c_1 d) k s t u v - ∑ x ∈ I, C.Zc B c x.fst x.snd s t * (C.Zc B c x.fst x.snd u v * if Sel4 B k s t u v then C.x k x.fst (B.l s) (B.l t) (B.l u) (B.l v) * T k s t u v else 0))
  split_ifs with e
  swap
  --> e : ¬Sel4 B k s t u v
  --> ⊢ Sm (15 + 2 + 2 + 2 + 2 + 2) N (… - ∑ x ∈ I, C.Zc B c x.fst x.snd s t * (C.Zc B c x.fst x.snd u v * 0))
  · rcases not_and_or.1 e with e | e <;> simpa [Basis.inv2, Ak, Ga_sel e] using Sm.zero
  --> e : Sel4 B k s t u v
  --> ⊢ Sm (15 + 2 + 2 + 2 + 2 + 2) N (… - ∑ x ∈ I, C.Zc B c x.fst x.snd s t * (C.Zc B c x.fst x.snd u v * (… * T k s t u v)))
  have H := (h.recouple _ (o.lK s hs) _ (o.lK t ht) _ (o.lK u hu) _ (o.lK v hv) k hk e).2
  --> H : ∀ u_1 < 2 * B.l s + 1, ∀ v_1 < 2 * B.l t + 1, ∀ u' < 2 * B.l u + 1, ∀ v' < 2 * B.l v + 1, |Ak k (B.l s) u_1 (B.l t) v_1 (B.l u) u' (B.l v) v' - ∑ L ∈ range C.NB, ∑ M ∈ Ms L, C.x k L (B.l s) (B.l t) (B.l u) (B.l v) * (C.U (B.l s) u_1 (B.l t) v_1 L M * C.U (B.l u) u' (B.l v) v' L M)| ≤ 1 / 10 ^ 50
  simp only [hI] at H
  --> H : ∀ u_1 < 2 * B.l s + 1, ∀ v_1 < 2 * B.l t + 1, ∀ u' < 2 * B.l u + 1, ∀ v' < 2 * B.l v + 1, |… - ∑ p ∈ I, C.x k p.fst (B.l s) (B.l t) (B.l u) (B.l v) * (C.U (B.l s) u_1 (B.l t) v_1 p.fst p.snd * C.U (B.l u) u' (B.l v) v' p.fst p.snd)| ≤ 1 / 10 ^ 50
  simp only [Zc, sum_mul]
  --> ⊢ Sm (15 + 2 + 2 + 2 + 2 + 2) N (… - ∑ x ∈ I, ∑ x_1 ∈ B.m s, ∑ i ∈ B.m t, C.U (B.l s) x_1 (B.l t) i x.fst x.snd * c ⟨s, x_1⟩ ⟨t, i⟩ * ∑ x_2 ∈ B.m u, ∑ i ∈ B.m v, C.U (B.l u) x_2 (B.l v) i x.fst x.snd * c ⟨u, x_2⟩ ⟨v, i⟩ * …)
  simp only [Basis.inv2, mul_sum, sum_comm (s := I), ← sum_sub_distrib]
  --> ⊢ Sm (15 + 2 + 2 + 2 + 2 + 2) N (∑ x ∈ B.m s, ∑ x_1 ∈ B.m t, ∑ x_2 ∈ B.m u, ∑ x_3 ∈ B.m v, (T k s t u v * (Ak k (B.l s) x (B.l t) x_1 (B.l u) x_2 (B.l v) x_3 * (c ⟨s, x⟩ ⟨t, x_1⟩ * c ⟨u, x_2⟩ ⟨v, x_3⟩)) - ∑ x_4 ∈ I, C.U (B.l s) x (B.l t) x_1 x_4.fst x_4.snd * c ⟨s, x⟩ ⟨t, x_1⟩ * (C.U (B.l u) x_2 (B.l v) x_3 x_4.fst x_4.snd * c ⟨u, x_2⟩ ⟨v, x_3⟩ * (C.x k x_4.fst (B.l s) (B.l t) (B.l u) (B.l v) * T k s t u v))))
  have m {s} (hs : s < B.S) : 2 * B.l s + 1 ≤ 100 := le_trans (o.lK s hs) s2
  refine .sum (m hs) fun a ha => .sum (m ht) fun b hb => .sum (m hu) fun a' ha' => .sum (m hv) fun b' hb' => ?_
  --> a : ℕ;  ha : a < 2 * B.l s + 1;  b : ℕ;  hb : b < 2 * B.l t + 1;  a' : ℕ;  ha' : a' < 2 * B.l u + 1
  --> b' : ℕ;  hb' : b' < 2 * B.l v + 1
  --> ⊢ Sm (15 + 2 + 2 + 2 + 2 + 2 + 2 + 2 + 2 + 2) N (T k s t u v * (Ak k (B.l s) a (B.l t) b (B.l u) a' (B.l v) b' * (c ⟨s, a⟩ ⟨t, b⟩ * c ⟨u, a'⟩ ⟨v, b'⟩)) - ∑ x ∈ I, C.U (B.l s) a (B.l t) b x.fst x.snd * c ⟨s, a⟩ ⟨t, b⟩ * (C.U (B.l u) a' (B.l v) b' x.fst x.snd * c ⟨u, a'⟩ ⟨v, b'⟩ * (C.x k x.fst (B.l s) (B.l t) (B.l u) (B.l v) * T k s t u v)))
  have := abs_mul_le' (abs_mul_le' (hT s hs t ht u hu v hv k hk e) (H a ha b hb a' ha' b' hb'))
    (abs_mul_le' (hc (a := ⟨s, a⟩) (b := ⟨t, b⟩) (B.mem_A.2 ⟨hs, ha⟩) (B.mem_A.2 ⟨ht, hb⟩)) (hc (a := ⟨u, a'⟩) (b := ⟨v, b'⟩) (B.mem_A.2 ⟨hu, ha'⟩) (B.mem_A.2 ⟨hv, hb'⟩)))
  --> this : |T k s t u v * (Ak k (B.l s) a (B.l t) b (B.l u) a' (B.l v) b' - ∑ p ∈ I, C.x k p.fst (B.l s) (B.l t) (B.l u) (B.l v) * (C.U (B.l s) a (B.l t) b p.fst p.snd * C.U (B.l u) a' (B.l v) b' p.fst p.snd)) * (c ⟨s, a⟩ ⟨t, b⟩ * c ⟨u, a'⟩ ⟨v, b'⟩)| ≤ 10 ^ 12 * (1 / 10 ^ 50) * (√N * √N)
  refine le_trans (le_of_eq (congrArg _ ?_)) (this.trans (by rw [Real.mul_self_sqrt N0, abs_of_nonneg N0]; norm_num; /-> ⊢ 1 / 100000000000000000000000000000000000000 * N ≤ N / 1000000000000000000000000000000000 -/ linarith))
  --> ⊢ … - … = T k s t u v * (Ak k (B.l s) a (B.l t) b (B.l u) a' (B.l v) b' - ∑ p ∈ I, C.x k p.fst (B.l s) (B.l t) (B.l u) (B.l v) * (C.U (B.l s) a (B.l t) b p.fst p.snd * C.U (B.l u) a' (B.l v) b' p.fst p.snd)) * (c ⟨s, a⟩ ⟨t, b⟩ * c ⟨u, a'⟩ ⟨v, b'⟩)
  simp only [mul_sub, sub_mul, mul_sum, sum_mul]
  --> ⊢ … = T k s t u v * … * … - ∑ i ∈ I, T k s t u v * (C.x k i.fst (B.l s) (B.l t) (B.l u) (B.l v) * (C.U (B.l s) a (B.l t) b i.fst i.snd * C.U (B.l u) a' (B.l v) b' i.fst i.snd)) * (c ⟨s, a⟩ ⟨t, b⟩ * c ⟨u, a'⟩ ⟨v, b'⟩)
  exact congrArg₂ _ (by ring) (sum_congr rfl fun _ _ => by ring)

lemma OK.sum_emb (h : C.OK B) {b} (hb : b < C.NB) (v : ℕ → ℝ) (F : ℕ → ℕ → ℝ) :
    ∑ s ∈ range B.S, ∑ t ∈ range B.S, (∑ i ∈ range (C.nb b), v i * C.emb B b i s t) * F s t = ∑ i ∈ range (C.nb b), v i * C.push B b i F := by
  simp only [sum_mul]; rw [sum_comm_cycle]
  --> ⊢ ∑ z ∈ range (C.nb b), ∑ x ∈ range B.S, ∑ y ∈ range B.S, v z * C.emb B b z x y * F x y = …
  refine sum_congr rfl fun i hi => ?_
  --> i : ℕ;  hi : i ∈ range (C.nb b)
  --> ⊢ ∑ x ∈ range B.S, ∑ y ∈ range B.S, v i * C.emb B b i x y * F x y = v i * C.push B b i F
  obtain ⟨p, q, -⟩ := h.rep b hb i (mem_range.1 hi)
  --> p : C.s b i < B.S;  q : C.t b i < B.S
  simp only [mul_assoc, ← mul_sum]; refine mul_eq ?_
  --> ⊢ ∑ i_1 ∈ range B.S, ∑ i_2 ∈ range B.S, C.emb B b i i_1 i_2 * F i_1 i_2 = C.push B b i F
  simp [emb, push, add_mul, sum_add_distrib, ite_and, p, q]

lemma OK.q4_emb (h : C.OK B) {b} (hb : b < C.NB) (v : ℕ → ℝ) (F) :
    q4 B F (fun s t => ∑ i ∈ range (C.nb b), v i * C.emb B b i s t) = qf (range (C.nb b)) (C.blk B F b) v := by
  simp only [q4, h.sum_emb hb]
  --> ⊢ (∑ i ∈ range (C.nb b), v i * C.push B b i fun s t => ∑ i ∈ range (C.nb b), v i * C.push B b i (F s t)) = qf (range (C.nb b)) (C.blk B F b) v
  simp only [qf, blk, push, mul_sum, ← sum_add_distrib]; congr! 2; /-> a✝¹ : x✝¹ ∈ range (C.nb b);  a✝ : x✝ ∈ range (C.nb b)  ⊢ (long) -/ ring

lemma OK.Zc_eq (h : C.OK B) {c : Ix → Ix → ℝ} (hc : ∀ a b, c a b = c b a) {b} (hb : b < C.NB) (M) {s t} (hs : s ∈ range B.S) (ht : t ∈ range B.S) :
    ∑ i ∈ range (C.nb b), C.vec B c b M i * C.emb B b i s t = C.Zc B c b M s t := by
  have sw (s t : ℕ) : C.Zc B c b M s t = sign (B.l s) (B.l t) b * C.Zc B c b M t s := by
    simp only [Zc, mul_sum]; rw [sum_comm]
    --> ⊢ ∑ y ∈ B.m t, ∑ x ∈ B.m s, C.U (B.l s) x (B.l t) y b M * c ⟨s, x⟩ ⟨t, y⟩ = ∑ x ∈ B.m t, ∑ i ∈ B.m s, sign (B.l s) (B.l t) b * (C.U (B.l t) x (B.l s) i b M * c ⟨t, x⟩ ⟨s, i⟩)
    exact sum_congr rfl fun _ _ => sum_congr rfl fun _ _ => by rw [h.swap, hc, mul_assoc]
  have (i : ℕ) : C.vec B c b M i * C.emb B b i s t = (if (C.s b i = s ∧ C.t b i = t) ∨ (C.t b i = s ∧ C.s b i = t) then 1 else 0 : ℕ) * C.Zc B c b M s t := by
    simp only [vec, emb, wg]; have := sw s t; clear sw hc; push_cast; /-> this : C.Zc B c b M s t = sign (B.l s) (B.l t) b * C.Zc B c b M t s  ⊢ C.Zc B c b M (C.s b i) (C.t b i) * ((if C.t b i = t ∧ C.s b i = s then 1 else 0) + if C.s b i = t ∧ C.t b i = s then if C.s b i = C.t b i then 0 else sign (B.l (C.t b i)) (B.l (C.s b i)) b else 0) = … * C.Zc B c b M s t -/ grind
  simp only [this, ← sum_mul, ← Nat.cast_sum]
  --> ⊢ ↑(∑ x ∈ range (C.nb b), if C.s b x = s ∧ C.t b x = t ∨ C.t b x = s ∧ C.s b x = t then 1 else 0) * C.Zc B c b M s t = C.Zc B c b M s t
  rcases h.all b hb s (mem_range.1 hs) t (mem_range.1 ht) with e | ⟨rfl, e⟩ | e
  --> e : ¬Val (B.l s) (B.l t) b
  · simp [Zc, h.zero _ _ _ _ _ _ e]
  --> e : b / 2 % 2 = 1;  ht : s ∈ range B.S
  --> this : ∀ (i : ℕ), C.vec B c b M i * C.emb B b i s s = ↑(if C.s b i = s ∧ C.t b i = s ∨ C.t b i = s ∧ C.s b i = s then 1 else 0) * C.Zc B c b M s s
  --> ⊢ ↑(∑ x ∈ range (C.nb b), if C.s b x = s ∧ C.t b x = s ∨ C.t b x = s ∧ C.s b x = s then 1 else 0) * C.Zc B c b M s s = C.Zc B c b M s s
  · have := sw s s
    --> this : C.Zc B c b M s s = sign (B.l s) (B.l s) b * C.Zc B c b M s s
    rw [sign, if_neg (by omega)] at this
    --> this : C.Zc B c b M s s = -1 * C.Zc B c b M s s
    rw [show C.Zc B c b M s s = 0 by linarith, mul_zero]
  --> e : (∑ i ∈ range (C.nb b), if C.s b i = s ∧ C.t b i = t ∨ C.t b i = s ∧ C.s b i = t then 1 else 0) = 1
  · rw [e]; /-> ⊢ ↑1 * C.Zc B c b M s t = C.Zc B c b M s t -/ simp

/-- A pair operator is nonnegative if its blocks are. -/
theorem OK.nonneg (h : C.OK B) (o : B.OK) {T W} (hT : Bounded B T) (κ : ℝ)
    (hp : ∀ b < C.NB, Psd (range (C.nb b)) fun i j => κ * W b i j + C.blk B (C.Tk B T b) b i j) {c : Ix → Ix → ℝ} (hc : ∀ a b, c a b = c b a) :
    0 ≤ κ * C.form B W c + B.X T c + η * B.X (Basis.spread kd) c := by
  have : 0 ≤ ∑ b ∈ range C.NB, ∑ M ∈ Ms b, (κ * qf (range (C.nb b)) (W b) (C.vec B c b M) + q4 B (C.Tk B T b) (C.Zc B c b M)) := by
    refine sum_nonneg fun b hb => sum_nonneg fun M _ => ?_
    --> b : ℕ;  hb : b ∈ range C.NB;  M : ℕ;  x✝ : M ∈ Ms b
    --> ⊢ 0 ≤ κ * qf (range (C.nb b)) (W b) (C.vec B c b M) + q4 B (C.Tk B T b) (C.Zc B c b M)
    rw [mem_range] at hb
    --> hb : b < C.NB
    have := hp b hb (C.vec B c b M)
    --> this : 0 ≤ qf (range (C.nb b)) (fun i j => κ * W b i j + C.blk B (C.Tk B T b) b i j) (C.vec B c b M)
    rw [← tr_qf, add_tr, mul_tr, tr_qf, tr_qf, ← h.q4_emb hb] at this
    --> this : 0 ≤ κ * qf (range (C.nb b)) (W b) (C.vec B c b M) + q4 B (C.Tk B T b) fun s t => ∑ i ∈ range (C.nb b), C.vec B c b M i * C.emb B b i s t
    simpa +contextual only [q4, h.Zc_eq hc hb] using this
  simp only [sum_add_distrib, ← mul_sum] at this
  --> this : 0 ≤ κ * ∑ i ∈ range C.NB, ∑ i_1 ∈ Ms i, qf (range (C.nb i)) (W i) (C.vec B c i i_1) + ∑ x ∈ range C.NB, ∑ x_1 ∈ Ms x, q4 B (C.Tk B T x) (C.Zc B c x x_1)
  rw [form]; /-> ⊢ 0 ≤ κ * ∑ b ∈ range C.NB, ∑ M ∈ Ms b, qf (range (C.nb b)) (W b) (C.vec B c b M) + B.X T c + η * B.X (Basis.spread kd) c -/ linarith [(abs_le.1 (h.close o hT c)).1]

lemma OK.synth (h : C.OK B) (o : B.OK) {T} (hT : Bounded B T) (y : ℕ → ℕ → ℕ → ℕ → ℝ) (hy : ∀ b < C.NB, ∀ M s t, ¬Val (B.l s) (B.l t) b → y b M s t = 0) :
    ∃ d : Ix → Ix → ℝ, (∀ c : Ix → Ix → ℝ, tr B.A d c = ∑ b ∈ range C.NB, ∑ M ∈ Ms b, ∑ s ∈ range B.S, ∑ t ∈ range B.S, y b M s t * C.Zc B c b M s t) ∧
      B.X T d - η * B.X (Basis.spread kd) d ≤ ∑ b ∈ range C.NB, ∑ M ∈ Ms b, q4 B (fun s t u v => C.Tk B T b s t u v + if t = v ∧ s = u then η else 0) (y b M) := by
  obtain ⟨I, hI⟩ : ∃ I : Finset Ix, ∀ f : ℕ → ℕ → ℝ, ∑ b ∈ range C.NB, ∑ M ∈ Ms b, f b M = ∑ p ∈ I, f p.1 p.2 := ⟨_, fun f => sum_sigma' _ _ f⟩
  set d : Ix → Ix → ℝ := fun p q => ∑ b ∈ range C.NB, ∑ M ∈ Ms b, y b M p.1 q.1 * C.U (B.l p.1) p.2 (B.l q.1) q.2 b M with hd
  refine ⟨d, fun c => ?_, ?_⟩
  --> c : Ix → Ix → ℝ
  --> ⊢ tr B.A d c = ∑ b ∈ range C.NB, ∑ M ∈ Ms b, ∑ s ∈ range B.S, ∑ t ∈ range B.S, y b M s t * C.Zc B c b M s t
  · simp only [hd, hI, tr, Basis.A, sum_sigma, Zc, mul_sum, sum_mul, sum_comm (s := I), mul_assoc]
    --> ⊢ ∑ x ∈ range B.S, ∑ x_1 ∈ B.m x, ∑ x_2 ∈ range B.S, ∑ x_3 ∈ B.m x_2, ∑ x_4 ∈ I, y x_4.fst x_4.snd x x_2 * (C.U (B.l x) x_1 (B.l x_2) x_3 x_4.fst x_4.snd * c ⟨x, x_1⟩ ⟨x_2, x_3⟩) = ∑ x ∈ range B.S, ∑ x_1 ∈ range B.S, ∑ x_2 ∈ B.m x, ∑ y_1 ∈ B.m x_1, ∑ x_3 ∈ I, y x_3.fst x_3.snd x x_1 * (C.U (B.l x) x_2 (B.l x_1) y_1 x_3.fst x_3.snd * c ⟨x, x_2⟩ ⟨x_1, y_1⟩)
    exact sum_congr rfl fun _ _ => sum_comm
  --> ⊢ B.X T d - η * B.X (Basis.spread kd) d ≤ ∑ b ∈ range C.NB, ∑ M ∈ Ms b, q4 B (fun s t u v => C.Tk B T b s t u v + if t = v ∧ s = u then η else 0) (y b M)
  set N := ∑ b ∈ range C.NB, ∑ M ∈ Ms b, ∑ s ∈ range B.S, ∑ t ∈ range B.S, y b M s t ^ 2 with hN
  have N0 : 0 ≤ N := by rw [hN]; /-> ⊢ 0 ≤ ∑ b ∈ range C.NB, ∑ M ∈ Ms b, ∑ s ∈ range B.S, ∑ t ∈ range B.S, y b M s t ^ 2 -/ repeat first | refine sum_nonneg fun _ _ => ?_ | exact sq_nonneg _
  have N1 := Real.sqrt_nonneg N
  --> N1 : 0 ≤ √N
  obtain ⟨s1, s2, s3⟩ := h.size
  --> s1 : B.S ≤ 100;  s2 : B.K ≤ 100;  s3 : C.NB ≤ 100
  have one {n i : ℕ} {f : ℕ → ℝ} {x} (hi : i < n) (h0 : ∀ i, 0 ≤ f i) (h : x ≤ f i) : x ≤ ∑ i ∈ range n, f i := h.trans (single_le_sum (fun i _ => h0 i) (mem_range.2 hi))
  have y1 {b M s t : ℕ} (hb : b < C.NB) (hM : M < 2 * (b / 2) + 1) (hs : s < B.S) (ht : t < B.S) : |y b M s t| ≤ √N := Real.abs_le_sqrt <|
    by rw [hN]; refine one hb (fun _ => ?_) (one hM (fun _ => ?_) (one hs (fun _ => ?_) (one ht (fun _ => ?_) (le_refl (y b M s t ^ 2))))) <;>
      repeat first | refine sum_nonneg fun _ _ => ?_ | exact sq_nonneg _
  have y2 {b M s t : ℕ} (hb : b < C.NB) (hM : M < 2 * (b / 2) + 1) (hs : s < B.S) (ht : t < B.S) : Sm 46 √N (C.Zc B d b M s t - y b M s t) := by
    by_cases v : Val (B.l s) (B.l t) b
    swap; /-> v : ¬Val (B.l s) (B.l t) b -/ · simpa [Zc, h.zero _ _ _ _ _ _ v, hy b hb M s t v] using Sm.zero
    --> v : Val (B.l s) (B.l t) b
    have : C.Zc B d b M s t - y b M s t = ∑ b' ∈ range C.NB, ∑ M' ∈ Ms b', y b' M' s t *
        (∑ u ∈ B.m s, ∑ v ∈ B.m t, C.U (B.l s) u (B.l t) v b M * C.U (B.l s) u (B.l t) v b' M' - if M = M' ∧ b = b' then 1 else 0) := by
      simp only [mul_sub, sum_sub_distrib]; refine congrArg₂ _ ?_ ?_
      --> ⊢ C.Zc B d b M s t = ∑ x ∈ range C.NB, ∑ x_1 ∈ Ms x, y x x_1 s t * ∑ u ∈ B.m s, ∑ v ∈ B.m t, C.U (B.l s) u (B.l t) v b M * C.U (B.l s) u (B.l t) v x x_1
      · simp only [hd, hI, Zc, mul_sum, sum_comm (s := I), mul_left_comm (y ..)]
      --> ⊢ y b M s t = ∑ x ∈ range C.NB, ∑ x_1 ∈ Ms x, y x x_1 s t * if M = x_1 ∧ b = x then 1 else 0
      · simp only [and_comm (a := M = _)]; /-> ⊢ y b M s t = ∑ x ∈ range C.NB, ∑ x_1 ∈ Ms x, y x x_1 s t * if b = x ∧ M = x_1 then 1 else 0 -/ simp [ite_and, hb, -mem_range, mem_range.2 hb, mem_range.2 hM]
    rw [this]
    --> ⊢ Sm 46 (√N) (∑ b' ∈ range C.NB, ∑ M' ∈ Ms b', y b' M' s t * (∑ u ∈ B.m s, ∑ v ∈ B.m t, C.U (B.l s) u (B.l t) v b M * C.U (B.l s) u (B.l t) v b' M' - if M = M' ∧ b = b' then 1 else 0))
    refine .sum s3 fun b' hb' => .sum (by omega) fun M' hM' => ?_
    --> b' : ℕ;  hb' : b' < C.NB;  M' : ℕ;  hM' : M' < 2 * (b' / 2) + 1
    --> ⊢ Sm (46 + 2 + 2) (√N) (y b' M' s t * …)
    by_cases v' : Val (B.l s) (B.l t) b'
    swap; /-> v' : ¬Val (B.l s) (B.l t) b' -/ · simpa [hy b' hb' M' s t v'] using Sm.zero
    --> v' : Val (B.l s) (B.l t) b'
    exact (abs_mul_le' (y1 hb' hM' hs ht) (h.orth _ (o.lK s hs) _ (o.lK t ht) b hb b' hb' ⟨v, v'⟩ M hM M' hM')).trans_eq (by rw [abs_of_nonneg N1]; /-> ⊢ √N * (1 / 10 ^ 50) = √N / 10 ^ (46 + 2 + 2) -/ ring)
  have key : Sm 15 N (∑ b ∈ range C.NB, ∑ M ∈ Ms b, q4 B (C.Tk B T b) (C.Zc B d b M) - ∑ b ∈ range C.NB, ∑ M ∈ Ms b, q4 B (C.Tk B T b) (y b M)) := by
    simp only [q4, Tk, mul_sum, ← sum_sub_distrib]
    refine .sum s3 fun b hb => .sum (by omega) fun M hM => .sum s1 fun s hs => .sum s1 fun t ht => .sum s1 fun u hu => .sum s1 fun v hv => .sum s2 fun k hk => ?_
    --> b : ℕ;  hb : b < C.NB;  M : ℕ;  hM : M < 2 * (b / 2) + 1;  s : ℕ;  hs : s < B.S;  t : ℕ;  ht : t < B.S
    --> u : ℕ;  hu : u < B.S;  v : ℕ;  hv : v < B.S;  k : ℕ;  hk : k < B.K
    --> ⊢ Sm (15 + 2 + 2 + 2 + 2 + 2 + 2 + 2) N (C.Zc B d b M s t * (C.Zc B d b M u v * if Sel4 B k s t u v then C.x k b (B.l s) (B.l t) (B.l u) (B.l v) * T k s t u v else 0) - y b M s t * (y b M u v * if Sel4 B k s t u v then C.x k b (B.l s) (B.l t) (B.l u) (B.l v) * T k s t u v else 0))
    split_ifs with e
    swap; /-> e : ¬Sel4 B k s t u v  ⊢ Sm (15 + 2 + 2 + 2 + 2 + 2 + 2 + 2) N (C.Zc B d b M s t * (C.Zc B d b M u v * 0) - y b M s t * (y b M u v * 0)) -/ · simpa using Sm.zero
    --> e : Sel4 B k s t u v
    --> ⊢ Sm (15 + 2 + 2 + 2 + 2 + 2 + 2 + 2) N (C.Zc B d b M s t * (C.Zc B d b M u v * (… * T k s t u v)) - y b M s t * (y b M u v * (… * T k s t u v)))
    have H := (h.recouple _ (o.lK s hs) _ (o.lK t ht) _ (o.lK u hu) _ (o.lK v hv) k hk e).1 b hb
    --> H : |C.x k b (B.l s) (B.l t) (B.l u) (B.l v)| ≤ 100
    have := abs_mul_le' (abs_mul_le' H (hT s hs t ht u hu v hv k hk e)) ((abs_add_three _ _ _).trans (add_le_add_three
      (abs_mul_le' (y1 hb hM hs ht) (y2 hb hM hu hv)) (abs_mul_le' (y2 hb hM hs ht) (y1 hb hM hu hv)) (abs_mul_le' (y2 hb hM hs ht) (y2 hb hM hu hv))))
    --> this : |C.x k b (B.l s) (B.l t) (B.l u) (B.l v) * T k s t u v * (y b M s t * (C.Zc B d b M u v - y b M u v) + (C.Zc B d b M s t - y b M s t) * y b M u v + (C.Zc B d b M s t - y b M s t) * (C.Zc B d b M u v - y b M u v))| ≤ 100 * 10 ^ 12 * (√N * (|√N| / 10 ^ 46) + |√N| / 10 ^ 46 * √N + |√N| / 10 ^ 46 * (|√N| / 10 ^ 46))
    refine le_trans (le_of_eq (congrArg _ (by ring))) (this.trans ?_)
    --> ⊢ 100 * 10 ^ 12 * (√N * (|√N| / 10 ^ 46) + |√N| / 10 ^ 46 * √N + |√N| / 10 ^ 46 * (|√N| / 10 ^ 46)) ≤ |N| / 10 ^ (15 + 2 + 2 + 2 + 2 + 2 + 2 + 2)
    rw [abs_of_nonneg N0, abs_of_nonneg N1]; norm_num; /-> ⊢ 100000000000000 * (√N * (√N / 10000000000000000000000000000000000000000000000) + √N / 10000000000000000000000000000000000000000000000 * √N + √N / 10000000000000000000000000000000000000000000000 * (√N / 10000000000000000000000000000000000000000000000)) ≤ N / 100000000000000000000000000000 -/ linarith [Real.mul_self_sqrt N0]
  have e (b M : ℕ) : q4 B (fun s t u v => C.Tk B T b s t u v + if t = v ∧ s = u then η else 0) (y b M) =
      q4 B (C.Tk B T b) (y b M) + (∑ s ∈ range B.S, ∑ t ∈ range B.S, y b M s t ^ 2) * η := by
    simp only [q4, mul_add, sum_add_distrib, sum_mul]
    refine add_eq rfl (sum_congr rfl fun s hs => sum_congr rfl fun t ht => ?_)
    --> s : ℕ;  hs : s ∈ range B.S;  t : ℕ;  ht : t ∈ range B.S
    --> ⊢ (y b M s t * ∑ x ∈ range B.S, ∑ x_1 ∈ range B.S, y b M x x_1 * if t = x_1 ∧ s = x then η else 0) = y b M s t ^ 2 * η
    simp [ite_and, -mem_range, hs, ht]; /-> ⊢ y b M s t * (y b M s t * η) = y b M s t ^ 2 * η -/ ring
  simp only [e, sum_add_distrib, ← sum_mul, ← hN]
  --> ⊢ B.X T d - η * B.X (Basis.spread kd) d ≤ ∑ x ∈ range C.NB, ∑ x_1 ∈ Ms x, q4 B (C.Tk B T x) (y x x_1) + N * η
  rw [Sm, abs_of_nonneg N0] at key
  --> key : |… - …| ≤ N / 10 ^ 15
  have := (abs_le.1 (h.close o hT d)).2
  --> this : B.X T d - ∑ b ∈ range C.NB, ∑ M ∈ Ms b, q4 B (C.Tk B T b) (C.Zc B d b M) ≤ η * B.X (Basis.spread kd) d
  rw [η] at this ⊢; /-> this : … ≤ 1 / 10 ^ 15 * B.X (Basis.spread kd) d  ⊢ B.X T d - 1 / 10 ^ 15 * B.X (Basis.spread kd) d ≤ … + N * (1 / 10 ^ 15) -/ linarith [(abs_le.1 key).2]

/-- The amplitudes of the pair function that carries the value at coalescence. -/
def near (th w : ℕ → ℝ) (c : Ix → Ix → ℝ) (a b : Ix) : ℝ := (th a.1 * w b.1 * c ⟨0, 0⟩ b + th b.1 * w a.1 * c a ⟨0, 0⟩) / 2

def far (C : Coupling) (B : Basis) (th w : ℕ → ℝ) (b i j : ℕ) : ℝ :=
  C.push B b i fun s t => C.emb B b j s t - (th s * w t * C.emb B b j 0 t + th t * w s * C.emb B b j s 0) / 2

/-- The blocks of Bazley's lower bound on the repulsion. -/
def baz (C : Coupling) (B : Basis) (th w : ℕ → ℝ) (T : ℕ → ℕ → ℕ → ℕ → ℕ → ℝ) (Y : ℕ → ℕ → ℕ → ℝ) (b : ℕ) : ℕ → ℕ → ℝ :=
  extra (C.nb b) (Y b) (C.far B th w b) (C.blk B (fun s t u v => C.Tk B T b s t u v + if t = v ∧ s = u then η else 0) b)

theorem OK.bazley (h : C.OK B) (o : B.OK) {T} (hT : Bounded B T) {th : ℕ → ℝ} (hth : ∀ s < B.S, th s = 0 ∨ B.l s = 0) (w Y)
    {c : Ix → Ix → ℝ} (hc : ∀ a b, c a b = c b a) : ∃ d, C.form B (C.baz B th w T Y) c ≤
      2 * tr B.A d (fun a b => c a b - near th w c a b) - (B.X T d - η * B.X (Basis.spread kd) d) := by
  obtain ⟨d, h1, h2⟩ := h.synth o hT (fun b M s t => ∑ i ∈ range (C.nb b), (∑ j ∈ range (C.nb b), Y b i j * C.vec B c b M j) * C.emb B b i s t)
    fun b hb M s t v => sum_eq_zero fun i hi => mul_eq_zero_of_right _ (by
      --> b : ℕ;  hb : b < C.NB;  M s t : ℕ;  v : ¬Val (B.l s) (B.l t) b;  i : ℕ;  hi : i ∈ range (C.nb b)
      --> ⊢ C.emb B b i s t = 0
      have := (h.rep b hb i (mem_range.1 hi)).2.2
      --> this : Val (B.l (C.s b i)) (B.l (C.t b i)) b
      rw [emb, if_neg, if_neg, add_zero] <;> rintro ⟨rfl, rfl⟩ <;> unfold Val at * <;> omega)
  --> d : Ix → Ix → ℝ
  --> h1 : ∀ (c_1 : Ix → Ix → ℝ), tr B.A d c_1 = ∑ b ∈ range C.NB, ∑ M ∈ Ms b, ∑ s ∈ range B.S, ∑ t ∈ range B.S, (∑ i ∈ range (C.nb b), (∑ j ∈ range (C.nb b), Y b i j * C.vec B c b M j) * C.emb B b i s t) * C.Zc B c_1 b M s t
  --> h2 : B.X T d - η * B.X (Basis.spread kd) d ≤ ∑ b ∈ range C.NB, ∑ M ∈ Ms b, q4 B (fun s t u v => C.Tk B T b s t u v + if t = v ∧ s = u then η else 0) fun s t => ∑ i ∈ range (C.nb b), (∑ j ∈ range (C.nb b), Y b i j * C.vec B c b M j) * C.emb B b i s t
  refine ⟨d, le_trans (le_of_eq ?_) (sub_le_sub_left h2 _)⟩
  --> ⊢ C.form B (C.baz B th w T Y) c = … - ∑ b ∈ range C.NB, ∑ M ∈ Ms b, q4 B (fun s t u v => C.Tk B T b s t u v + if t = v ∧ s = u then η else 0) fun s t => ∑ i ∈ range (C.nb b), (∑ j ∈ range (C.nb b), Y b i j * C.vec B c b M j) * C.emb B b i s t
  rw [h1, mul_sum, ← sum_sub_distrib]; refine sum_congr rfl fun b hb => ?_
  --> b : ℕ;  hb : b ∈ range C.NB
  --> ⊢ ∑ M ∈ Ms b, qf (range (C.nb b)) (C.baz B th w T Y b) (C.vec B c b M) = 2 * ∑ M ∈ Ms b, ∑ s ∈ range B.S, ∑ t ∈ range B.S, (∑ i ∈ range (C.nb b), …) * C.Zc B (fun a b => c a b - near th w c a b) b M s t - ∑ M ∈ Ms b, q4 B (fun s t u v => C.Tk B T b s t u v + if t = v ∧ s = u then η else 0) fun s t => ∑ i ∈ range (C.nb b), (∑ j ∈ range (C.nb b), Y b i j * C.vec B c b M j) * C.emb B b i s t
  rw [mul_sum, ← sum_sub_distrib]; refine sum_congr rfl fun M _ => ?_
  --> M : ℕ;  x✝ : M ∈ Ms b
  --> ⊢ qf (range (C.nb b)) (C.baz B th w T Y b) (C.vec B c b M) = 2 * ∑ s ∈ range B.S, ∑ t ∈ range B.S, (∑ i ∈ range (C.nb b), (∑ j ∈ range (C.nb b), Y b i j * C.vec B c b M j) * C.emb B b i s t) * C.Zc B (fun a b => c a b - near th w c a b) b M s t - q4 B (fun s t u v => C.Tk B T b s t u v + if t = v ∧ s = u then η else 0) fun s t => ∑ i ∈ range (C.nb b), (∑ j ∈ range (C.nb b), Y b i j * C.vec B c b M j) * C.emb B b i s t
  rw [mem_range] at hb
  --> hb : b < C.NB
  rw [h.q4_emb hb, h.sum_emb hb, baz, extra_eq]
  refine congrArg₂ _ (mul_eq (sum_congr rfl fun i hi => mul_eq ?_)) (sum_congr rfl fun _ _ => sum_congr rfl fun _ _ => by ring)
  --> i : ℕ;  hi : i ∈ range (C.nb b)
  --> ⊢ ∑ i_1 ∈ range (C.nb b), C.far B th w b i i_1 * C.vec B c b M i_1 = C.push B b i (C.Zc B … b M)
  have key {s t : ℕ} (hs : s < B.S) (ht : t < B.S) : C.Zc B (fun a b => c a b - near th w c a b) b M s t =
      C.Zc B c b M s t - (th s * w t * C.Zc B c b M 0 t + th t * w s * C.Zc B c b M s 0) / 2 := by
    have a : th s * w t * C.Zc B c b M 0 t = th s * w t * C.Zc B (fun _ b => c ⟨0, 0⟩ b) b M s t := by
      rcases hth s hs with e | e <;> simp [Zc, e, Basis.m, o.l0]
    --> a : th s * w t * C.Zc B c b M 0 t = th s * w t * C.Zc B (fun x b => c ⟨0, 0⟩ b) b M s t
    have a' : th t * w s * C.Zc B c b M s 0 = th t * w s * C.Zc B (fun a _ => c a ⟨0, 0⟩) b M s t := by
      rcases hth t ht with e | e <;> simp [Zc, e, Basis.m, o.l0]
    --> a' : th t * w s * C.Zc B c b M s 0 = th t * w s * C.Zc B (fun a x => c a ⟨0, 0⟩) b M s t
    rw [a, a']; simp only [Zc, near, mul_sum, ← sum_add_distrib, sum_div, ← sum_sub_distrib]
    --> ⊢ ∑ u ∈ B.m s, ∑ v ∈ B.m t, C.U (B.l s) u (B.l t) v b M * (c ⟨s, u⟩ ⟨t, v⟩ - (th s * w t * c ⟨0, 0⟩ ⟨t, v⟩ + th t * w s * c ⟨s, u⟩ ⟨0, 0⟩) / 2) = ∑ x ∈ B.m s, ∑ x_1 ∈ B.m t, (C.U (B.l s) x (B.l t) x_1 b M * c ⟨s, x⟩ ⟨t, x_1⟩ - (th s * w t * (C.U (B.l s) x (B.l t) x_1 b M * c ⟨0, 0⟩ ⟨t, x_1⟩) + th t * w s * (C.U (B.l s) x (B.l t) x_1 b M * c ⟨s, x⟩ ⟨0, 0⟩)) / 2)
    exact sum_congr rfl fun _ _ => sum_congr rfl fun _ _ => by ring
  obtain ⟨p, q, -⟩ := h.rep b hb i (mem_range.1 hi)
  --> p : C.s b i < B.S;  q : C.t b i < B.S
  have z {s t : ℕ} (hs : s < B.S) (ht : t < B.S) := (h.Zc_eq hc hb M (mem_range.2 hs) (mem_range.2 ht)).symm
  --> z : ∀ {s t : ℕ}, s < B.S → t < B.S → C.Zc B c b M s t = ∑ i ∈ range (C.nb b), C.vec B c b M i * C.emb B b i s t
  simp only [far, push, key, p, q, z, o.pos, mul_sum, ← sum_add_distrib, sum_div, ← sum_sub_distrib]
  exact sum_congr rfl fun _ _ => by ring

end Coupling
end HP
end

/-! # Radial integrals, and Bazley's bound on the repulsion -/
noncomputable section
namespace HP
open Finset
variable {R : ℝ}

def conv (n m : ℕ) (a b : ℕ → ℝ) (k : ℕ) : ℝ := ∑ i ∈ range n, if i ≤ k ∧ k < i + m then a i * b (k - i) else 0

lemma sum_shift {m N : ℕ} (i : ℕ) (h : i + m ≤ N) (f : ℕ → ℝ) :
    ∑ k ∈ range N, (if i ≤ k ∧ k < i + m then f k else 0) = ∑ j ∈ range m, f (i + j) := by
  rw [← sum_filter, show {k ∈ range N | i ≤ k ∧ k < i + m} = Ico i (i + m) by ext; simp; omega, sum_Ico_eq_sum_range, Nat.add_sub_cancel_left]

lemma pf_mul (n m a b r) : pf n a r * pf m b r = pf (n + m) (conv n m a b) r := by
  simp only [pf, conv, sum_mul, ite_mul, zero_mul]; rw [sum_comm]
  --> ⊢ ∑ i ∈ range n, a i * r ^ i * ∑ i ∈ range m, b i * r ^ i = ∑ y ∈ range n, ∑ x ∈ range (n + m), if y ≤ x ∧ x < y + m then a y * b (x - y) * r ^ x else 0
  refine sum_congr rfl fun i hi => ?_
  --> i : ℕ;  hi : i ∈ range n
  --> ⊢ … = ∑ x ∈ range (n + m), if i ≤ x ∧ x < i + m then a i * b (x - i) * r ^ x else 0
  rw [sum_shift i (by simp at hi; omega), mul_sum]
  --> ⊢ ∑ i_1 ∈ range m, a i * r ^ i * (b i_1 * r ^ i_1) = ∑ j ∈ range m, a i * b (i + j - i) * r ^ (i + j)
  exact sum_congr rfl fun j _ => by rw [Nat.add_sub_cancel_left]; /-> j : ℕ;  x✝ : j ∈ range m  ⊢ a i * r ^ i * (b j * r ^ j) = a i * b j * r ^ (i + j) -/ ring

lemma conv_low {n m a b p q} (ha : ∀ i < p, a i = 0) (hb : ∀ i < q, b i = 0) : ∀ k < p + q, conv n m a b k = 0 := fun k hk =>
  sum_eq_zero fun i _ => by
    --> ⊢ (if i ≤ k ∧ k < i + m then a i * b (k - i) else 0) = 0
    split_ifs with h
    --> h : i ≤ k ∧ k < i + m  ⊢ a i * b (k - i) = 0
    · rcases lt_or_ge i p with e | e
      --> e : i < p
      · simp [ha i e]
      --> e : p ≤ i
      · simp [hb (k - i) (by omega)]
    --> h : ¬(i ≤ k ∧ k < i + m)  ⊢ 0 = 0
    · rfl

/-- The radial potential of a polynomial density. -/
def Vr (U : ℕ → ℕ → ℝ → ℝ) (n : ℕ) (c : ℕ → ℝ) (l : ℕ) (s : ℝ) : ℝ := ∑ i ∈ range n, c i * U l i s
@[fun_prop] lemma Vr_cont (n c l) : Continuous (Vr UV n c l) := by unfold Vr UV; /-> ⊢ Continuous fun s => ∑ i ∈ range n, c i * (1 / ((2 * ↑l + 1) * ↑(i + 2 - l)) * s ^ l + -1 / ((↑i + ↑l + 3) * ↑(i + 2 - l)) * s ^ (i + 2)) -/ fun_prop

lemma Vr_pl {n c l} (h : ∀ i < l, c i = 0) : Pl l (n + 2) (Vr UV n c l) := Pl.sum fun i hi =>
  (lt_or_ge i l).elim (fun e => Pl.zero.of (by simp [h i e])) fun e =>
    (((Pl.mem l le_rfl (by omega)).smul _).add ((Pl.mem (i + 2) (by omega) (by omega)).smul _)).smul _

lemma Vr_symm {n m a b l} (ha : ∀ i < l, a i = 0) (hb : ∀ i < l, b i = 0) :
    rint (fun s => pf m b s * Vr UV n a l s) = rint fun s => pf n a s * Vr UV m b l s := by
  have H {n m a b} (ha : ∀ i < l, a i = 0) : rint (fun s => pf m b s * Vr UV n a l s) = I2 0 (·⁻¹) fun x y => orb (pf n a) (Y l 0) x * orb (pf m b) (Y l 0) y := by
    have := orb_ip (R := 0) (pf_cont m b) (Vr_cont n a l) l 0 l 0
    --> this : ∫ (x : Space), orb (pf m b) (Y l 0) x * orb (Vr UV n a l) (Y l 0) x ∂mu 0 = if l = l ∧ 0 = 0 ∧ 0 < 2 * l + 1 then rint fun r => pf m b r * Vr UV n a l r else 0
    rw [if_pos (by simp)] at this
    --> this : ∫ (x : Space), orb (pf m b) (Y l 0) x * orb (Vr UV n a l) (Y l 0) x ∂mu 0 = rint fun r => pf m b r * Vr UV n a l r
    rw [kerV.prod (by bdd) (by bdd), ← this]
    --> ⊢ ∫ (x : Space), orb (pf m b) (Y l 0) x * orb (Vr UV n a l) (Y l 0) x ∂mu 0 = ∫ (y : Space), orb (pf m b) (Y l 0) y * pot 0 (fun x => x⁻¹) (orb (pf n a) (Y l 0)) y ∂mu 0
    refine integral_congr_ae (.of_forall fun y => ?_)
    --> y : Space  ⊢ (fun x => …) y = (fun y => …) y
    by_cases h : In y
    --> h : In y
    · simp only [potV.poly ha _ h]; /-> ⊢ orb (pf m b) (Y l 0) y * orb (Vr UV n a l) (Y l 0) y = orb (pf m b) (Y l 0) y * orb (fun s => ∑ i ∈ range n, a i * UV l i s) (Y l 0) y -/ rfl
    --> h : ¬In y
    · simp [orb, h]
  rw [H ha, H hb, I2_swap]; /-> ⊢ (I2 0 (fun x => x⁻¹) fun x y => orb (pf n a) (Y l 0) y * orb (pf m b) (Y l 0) x) = I2 0 (fun x => x⁻¹) fun x y => orb (pf m b) (Y l 0) x * orb (pf n a) (Y l 0) y -/ simp only [mul_comm]

def rad (U : ℕ → ℕ → ℝ → ℝ) (d k : ℕ) (a b c e : ℕ → ℝ) : ℝ := rint fun s => pf d b s * pf d e s * Vr U (d + d) (conv d d a c) k s

lemma Pot.four' {W U} (h : Pot W U) {d p q a c K} (hp : ∀ i < a, p i = 0) (hq : ∀ i < c, q i = 0) (hK : a + c < K) (p' q' u u' b v e v') :
    I2 R W (fun x y => orb (pf d p) (Y a u) x * orb (pf d p') (Y b v) y * (orb (pf d q) (Y c u') x * orb (pf d q') (Y e v') y)) =
      ∑ k ∈ range K, Ak k a u b v c u' e v' * rad U d k p p' q q' := by
  simp only [mul_mul_mul_comm (orb _ _ _), orb_mul, pf_mul d d p q]
  --> ⊢ (I2 R W fun x y => orb (fun r => pf (d + d) (conv d d p q) r) (fun w => Y a u w * Y c u' w) x * orb (fun r => pf d p' r * pf d q' r) (fun w => Y b v w * Y e v' w) y) = …
  exact h.four (conv_low hp hq) hK (by fun_prop) ..

section
variable {W : ℝ → ℝ} (h : Ker W) {f g : Space → Space → ℝ}
include h
lemma Ker.add (hf : Bdd fun p : Space × Space => f p.1 p.2) (hg : Bdd fun p : Space × Space => g p.1 p.2) :
    I2 R W (fun x y => f x y + g x y) = I2 R W f + I2 R W g := by simp only [I2, mul_add]; /-> ⊢ ∫ (p : Space × Space), W ‖p.1 - p.2‖ * f p.1 p.2 + W ‖p.1 - p.2‖ * g p.1 p.2 ∂(mu R).prod (mu R) = ∫ (p : Space × Space), W ‖p.1 - p.2‖ * f p.1 p.2 ∂(mu R).prod (mu R) + ∫ (p : Space × Space), W ‖p.1 - p.2‖ * g p.1 p.2 ∂(mu R).prod (mu R) -/ exact integral_add (h.int2 hf) (h.int2 hg)
lemma Ker.sum2 {ι} (s : Finset ι) {f : ι → Space → Space → ℝ} (hf : ∀ i, Bdd fun p : Space × Space => f i p.1 p.2) :
    I2 R W (fun x y => ∑ i ∈ s, f i x y) = ∑ i ∈ s, I2 R W (f i) := by simp only [I2, mul_sum]; /-> ⊢ ∫ (p : Space × Space), ∑ i ∈ s, W ‖p.1 - p.2‖ * f i p.1 p.2 ∂(mu R).prod (mu R) = ∑ i ∈ s, ∫ (p : Space × Space), W ‖p.1 - p.2‖ * f i p.1 p.2 ∂(mu R).prod (mu R) -/ exact integral_finsetSum _ fun i _ => h.int2 (hf i)
lemma Ker.bdd2 {β} [MeasurableSpace β] {F : β → Space → Space → ℝ} (hF : Bdd fun p : β × Space × Space => F p.1 p.2.1 p.2.2) :
    Bdd fun z => I2 R W (F z) :=
  Bdd.kernel (μ := (mu R).prod (mu R)) (W := fun _ (p : Space × Space) => W ‖p.1 - p.2‖) (F := fun z (p : Space × Space) => F z p.1 p.2) (h.meas.comp (by fun_prop)) _
    (fun _ => ⟨by simpa using h.int2 (R := R) (Bdd.const 1), le_rfl⟩) hF
lemma Ker.bdd {β} [MeasurableSpace β] {F : β → Space → ℝ} (hF : Bdd fun p : β × Space => F p.1 p.2) {y : β → Space} (hy : Measurable y)
    (b : ∀ z, ‖y z‖ ≤ 1) : Bdd fun z => pot R W (F z) (y z) := by
  obtain ⟨C, D, hD, H⟩ := h.bound R
  --> C D : ℝ;  hD : 0 ≤ D
  --> H : ∀ (y : Space), Integrable (fun x => W ‖x - y‖) (mu R) ∧ ∫ (x : Space), |W ‖x - y‖| ∂mu R ≤ C + D * ‖y‖
  exact Bdd.kernel (W := fun z x => W ‖x - y z‖) (h.meas.comp (by fun_prop)) (C + D * 1) (fun z => ⟨(H _).1, (H _).2.trans (by gcongr; exact b z)⟩) hF
lemma Ker.bdd_ind {β} [MeasurableSpace β] {F : β → Space → ℝ} (hF : Bdd fun p : β × Space => F p.1 p.2) {y : β → Space} (hy : Measurable y) :
    Bdd fun z => ind (y z) * pot R W (F z) (y z) := by
  convert (ind_bdd.comp hy).mul (h.bdd (R := R) hF (y := fun z => if ‖y z‖ < 1 then y z else 0)
    (Measurable.ite (measurableSet_lt hy.norm measurable_const) hy measurable_const) fun z => by split_ifs with e <;> simp [le_of_lt, e]) using 2 with z
  --> z : β  ⊢ ind (y z) * pot R W (F z) (y z) = ind (y z) * pot R W (F z) (if ‖y z‖ < 1 then y z else 0)
  split_ifs with e <;> simp [ind, orb, In, e]
end

lemma I2_mul (W) (c : ℝ) (f : Space → Space → ℝ) : I2 R W (fun x y => c * f x y) = c * I2 R W f := by
  simp only [I2, mul_left_comm _ c, integral_const_mul]
lemma orb_ind (ρ A x) (c : ℝ) : orb ρ A x * (ind x * c) = orb ρ A x * c := by by_cases h : In x <;> simp [ind, orb, h]

lemma bazley_ineq {g p q : Space → Space → ℝ} (hg : Bdd fun z : Space × Space => g z.1 z.2) (hp : Bdd fun z : Space × Space => p z.1 z.2)
    (hq : Bdd fun z : Space × Space => q z.1 z.2) :
    2 * I2 R (·⁻¹) (fun x y => p x y * g x y) - I2 R (·⁻¹) (fun x y => p x y * p x y) + 2 * I2 R (fun _ => 1) (fun x y => q x y * (g x y - p x y))
      - I2 R (fun r => r) (fun x y => q x y * q x y) ≤ I2 R (·⁻¹) fun x y => g x y ^ 2 := by
  have a := (kerV.int2 (R := R) (hp.mul hg)).const_mul 2
  --> a : Integrable (fun x => 2 * (‖x.1 - x.2‖⁻¹ * (p x.1 x.2 * g x.1 x.2))) ((mu R).prod (mu R))
  have b := kerV.int2 (R := R) (hp.mul hp)
  --> b : Integrable (fun p_1 => ‖p_1.1 - p_1.2‖⁻¹ * (p p_1.1 p_1.2 * p p_1.1 p_1.2)) ((mu R).prod (mu R))
  have c := (ker1.int2 (R := R) (hq.mul (hg.sub hp))).const_mul 2
  --> c : Integrable (fun x => 2 * (1 * (q x.1 x.2 * (g x.1 x.2 - p x.1 x.2)))) ((mu R).prod (mu R))
  have d := kerR.int2 (R := R) (hq.mul hq)
  --> d : Integrable (fun p => ‖p.1 - p.2‖ * (q p.1 p.2 * q p.1 p.2)) ((mu R).prod (mu R))
  simp only [I2, ← integral_const_mul]
  rw [← integral_sub a b, ← integral_add (a.sub' b) c, ← integral_sub ((a.sub' b).fun_add c) d]
  --> ⊢ ∫ (a : Space × Space), 2 * (‖a.1 - a.2‖⁻¹ * (p a.1 a.2 * g a.1 a.2)) - ‖a.1 - a.2‖⁻¹ * (p a.1 a.2 * p a.1 a.2) + 2 * (1 * (q a.1 a.2 * (g a.1 a.2 - p a.1 a.2))) - ‖a.1 - a.2‖ * (q a.1 a.2 * q a.1 a.2) ∂(mu R).prod (mu R) ≤ ∫ (p : Space × Space), ‖p.1 - p.2‖⁻¹ * g p.1 p.2 ^ 2 ∂(mu R).prod (mu R)
  refine integral_mono_ae (((a.sub' b).fun_add c).sub' d) (kerV.int2 (hg.pow 2)) ?_
  --> ⊢ (fun a => …) ≤ᵐ[(mu R).prod (mu R)] fun p => ‖p.1 - p.2‖⁻¹ * g p.1 p.2 ^ 2
  have : ∀ᵐ z : Space × Space ∂(mu R).prod (mu R), z.2 ≠ z.1 :=
    (Measure.ae_prod_iff_ae_ae (measurableSet_eq_fun measurable_snd measurable_fst).compl).2 (.of_forall fun x => ae_restrict_of_ae (ν.ae_ne x))
  refine this.mono fun z h => ?_
  --> z : Space × Space;  h : z.2 ≠ z.1  ⊢ … z ≤ (fun p => ‖p.1 - p.2‖⁻¹ * g p.1 p.2 ^ 2) z
  have : 0 < ‖z.1 - z.2‖ := norm_pos_iff.2 (sub_ne_zero.2 h.symm)
  exact sub_nonneg.1 ((show 0 ≤ (g z.1 z.2 - p z.1 z.2 - ‖z.1 - z.2‖ * q z.1 z.2) ^ 2 / ‖z.1 - z.2‖ by positivity).trans_eq (by field_simp; /-> ⊢ (g z.1 z.2 - p z.1 z.2 - ‖z.1 - z.2‖ * q z.1 z.2) ^ 2 = g z.1 z.2 ^ 2 - (p z.1 z.2 * (g z.1 z.2 * 2 - p z.1 z.2) + (g z.1 z.2 - p z.1 z.2) * ‖z.1 - z.2‖ * q z.1 z.2 * 2 - ‖z.1 - z.2‖ ^ 2 * q z.1 z.2 ^ 2) -/ ring))

namespace Basis
variable (B : Basis)
def radT (U : ℕ → ℕ → ℝ → ℝ) (k s t u v : ℕ) : ℝ := rad U B.d k (B.c s) (B.c t) (B.c u) (B.c v)
def thc (th : ℕ → ℝ) (i : ℕ) : ℝ := ∑ s ∈ range B.S, th s * B.c s i
def θ (th : ℕ → ℝ) : ℝ → ℝ := pf B.d (B.thc th)
@[fun_prop] lemma θ_cont (th) : Continuous (B.θ th) := pf_cont _ _
def pr (c : Ix → Ix → ℝ) (x y : Space) : ℝ := ∑ a ∈ B.A, ∑ b ∈ B.A, c a b * (B.χ a x * B.χ b y)
def VX (th w : ℕ → ℝ) (k s t u v : ℕ) : ℝ :=
  (if s = 0 ∧ u = 0 then w t * w v / 2 * rad UV B.d k (B.thc th) (B.c t) (B.thc th) (B.c v) else 0) +
  if s = 0 ∧ v = 0 then w t * w u / 2 * rad UV B.d k (B.thc th) (B.c t) (B.c u) (B.thc th) else 0
variable {B}

lemma OK.four (o : B.OK) {W U} (h : Pot W U) {a c} (ha : a ∈ B.A) (hc : c ∈ B.A) (b d) : I2 R W (fun x y => B.χ a x * B.χ b y * (B.χ c x * B.χ d y)) =
    ∑ k ∈ range B.K, Ak k (B.l a.1) a.2 (B.l b.1) b.2 (B.l c.1) c.2 (B.l d.1) d.2 * B.radT U k a.1 b.1 c.1 d.1 := by
  rw [mem_A] at ha hc
  --> ha : a.fst < B.S ∧ a.snd < 2 * B.l a.fst + 1;  hc : c.fst < B.S ∧ c.snd < 2 * B.l c.fst + 1
  exact h.four' (o.low _ ha.1) (o.low _ hc.1) (by linarith [o.lK _ ha.1, o.lK _ hc.1]) ..

lemma OK.sum_zero (o : B.OK) (f : Ix → ℝ) : ∑ a ∈ B.A, (if a.1 = 0 then f a else 0) = f ⟨0, 0⟩ := by
  rw [A, sum_sigma, sum_eq_single_of_mem 0 (mem_range.2 o.pos) fun s _ h => by simp [h]]; /-> ⊢ (∑ s ∈ B.m 0, if ⟨0, s⟩.fst = 0 then f ⟨0, s⟩ else 0) = f ⟨0, 0⟩ -/ simp [m, o.l0]

theorem OK.repulsion (o : B.OK) {th : ℕ → ℝ} (hth : ∀ s < B.S, th s = 0 ∨ B.l s = 0) (w : ℕ → ℝ) {g : Space → Space → ℝ}
    (hg : Bdd fun z : Space × Space => g z.1 z.2) (sg : ∀ x y, g x y = g y x) {c : Ix → Ix → ℝ}
    (hc : ∀ a b, c a b = ∫ y, (∫ x, g x y * B.χ a x ∂mu R) * B.χ b y ∂mu R) (sc : ∀ a b, c a b = c b a) (d : Ix → Ix → ℝ) :
    2 * ∑ r ∈ B.A, w r.1 * c ⟨0, 0⟩ r * ∫ y, B.χ r y * (ind y * pot R (·⁻¹) (fun x => orb (B.θ th) (Y 0 0) x * g x y) y) ∂mu R - B.X (B.VX th w) c
      + 2 * tr B.A d (fun a b => c a b - (th a.1 * w b.1 * c ⟨0, 0⟩ b + th b.1 * w a.1 * c a ⟨0, 0⟩) / 2) - B.X (B.radT UR) d
      ≤ I2 R (·⁻¹) fun x y => g x y ^ 2 := by
  obtain ⟨G, rfl⟩ : ∃ G : Space × Space → ℝ, g = fun x y => G (x, y) := ⟨fun z => g z.1 z.2, rfl⟩
  --> ⊢ (2 * ∑ r ∈ B.A, w r.fst * c ⟨0, 0⟩ r * ∫ (y : Space), B.χ r y * (ind y * pot R (fun x => x⁻¹) (fun x => orb (B.θ th) (Y 0 0) x * (fun x y => G (x, y)) x y) y) ∂mu R - B.X (B.VX th w) c + …) - B.X (B.radT UR) d ≤ I2 R (fun x => x⁻¹) fun x y => (fun x y => G (x, y)) x y ^ 2
  have hG : Bdd G := hg
  set e : Ix → Ix → ℝ := fun a b => (th a.1 * w b.1 * c ⟨0, 0⟩ b + th b.1 * w a.1 * c a ⟨0, 0⟩) / 2 with he
  set T := orb (B.θ th) (Y 0 0) with hT
  --> ⊢ (2 * ∑ r ∈ B.A, w r.fst * c ⟨0, 0⟩ r * ∫ (y : Space), B.χ r y * (ind y * pot R (fun x => x⁻¹) (fun x => T x * (fun x y => G (x, y)) x y) y) ∂mu R - B.X (B.VX th w) c + …) - B.X (B.radT UR) d ≤ …
  have bT : Bdd T := by rw [hT]; /-> ⊢ Bdd (orb (B.θ th) (Y 0 0)) -/ bdd
  have bp (c : Ix → Ix → ℝ) : Bdd fun z : Space × Space => B.pr c z.1 z.2 := by unfold pr; /-> ⊢ Bdd fun z => ∑ a ∈ B.A, ∑ b ∈ B.A, c a b * (B.χ a z.1 * B.χ b z.2) -/ bdd
  have eT (x : Space) : T x = ∑ a ∈ B.A, th a.1 * B.χ a x := by
    trans ∑ s ∈ range B.S, th s * orb (B.ρ s) (Y 0 0) x
    --> ⊢ T x = ∑ s ∈ range B.S, th s * orb (B.ρ s) (Y 0 0) x
    · by_cases h : In x <;> simp [hT, orb, h, θ, ρ, pf, thc, sum_mul, mul_sum, mul_assoc]; /-> h : In x  ⊢ ∑ i ∈ range B.d, ∑ x_1 ∈ range B.S, th x_1 * (B.c x_1 i * ‖x‖ ^ i) = ∑ x_1 ∈ range B.S, ∑ i ∈ range B.d, th x_1 * (B.c x_1 i * ‖x‖ ^ i) -/ exact sum_comm
    --> ⊢ ∑ s ∈ range B.S, th s * orb (B.ρ s) (Y 0 0) x = ∑ a ∈ B.A, th a.fst * B.χ a x
    rw [A, sum_sigma]; refine sum_congr rfl fun s hs => ?_
    --> s : ℕ;  hs : s ∈ range B.S
    --> ⊢ th s * orb (B.ρ s) (Y 0 0) x = ∑ s_1 ∈ B.m s, th ⟨s, s_1⟩.fst * B.χ ⟨s, s_1⟩ x
    rcases hth s (mem_range.1 hs) with e | e <;> simp [e, m, χ]
  have ep (x y : Space) : B.pr e x y = ∑ r ∈ B.A, w r.1 * c ⟨0, 0⟩ r / 2 * (T x * B.χ r y + B.χ r x * T y) := by
    simp only [pr, he, eT, add_div, add_mul, mul_add, sum_add_distrib, sum_mul, mul_sum]
    --> ⊢ ∑ x_1 ∈ B.A, ∑ x_2 ∈ B.A, th x_1.fst * w x_2.fst * c ⟨0, 0⟩ x_2 / 2 * (B.χ x_1 x * B.χ x_2 y) + ∑ x_1 ∈ B.A, ∑ x_2 ∈ B.A, th x_2.fst * w x_1.fst * c x_1 ⟨0, 0⟩ / 2 * (B.χ x_1 x * B.χ x_2 y) = ∑ x_1 ∈ B.A, ∑ i ∈ B.A, w x_1.fst * c ⟨0, 0⟩ x_1 / 2 * (th i.fst * B.χ i x * B.χ x_1 y) + ∑ x_1 ∈ B.A, ∑ i ∈ B.A, w x_1.fst * c ⟨0, 0⟩ x_1 / 2 * (B.χ x_1 x * (th i.fst * B.χ i y))
    exact add_eq (sum_comm.trans (sum_congr rfl fun _ _ => sum_congr rfl fun _ _ => by ring)) (sum_congr rfl fun a _ => sum_congr rfl fun _ _ => by rw [sc a]; /-> a : Ix;  x✝² : a ∈ B.A;  x✝¹ : Ix;  x✝ : x✝¹ ∈ B.A  ⊢ th x✝¹.fst * w a.fst * c ⟨0, 0⟩ a / 2 * (B.χ a x * B.χ x✝¹ y) = w a.fst * c ⟨0, 0⟩ a / 2 * (B.χ a x * (th x✝¹.fst * B.χ x✝¹ y)) -/ ring)
  refine le_of_eq_of_le (congrArg₂ _ (add_eq (congrArg₂ _ (mul_eq ?_) ?_) (mul_eq ?_)) ?_) (bazley_ineq hg (bp e) (bp d))
  --> ⊢ … = I2 R (fun x => x⁻¹) fun x y => B.pr e x y * G (x, y)
  · simp only [ep, sum_mul]
    --> ⊢ ∑ x ∈ B.A, w x.fst * c ⟨0, 0⟩ x * ∫ (y : Space), B.χ x y * (ind y * pot R (fun x => x⁻¹) (fun x => T x * G (x, y)) y) ∂mu R = I2 R (fun x => x⁻¹) fun x y => ∑ i ∈ B.A, w i.fst * c ⟨0, 0⟩ i / 2 * (T x * B.χ i y + B.χ i x * T y) * G (x, y)
    rw [kerV.sum2 _ (by bdd)]
    --> ⊢ … = ∑ i ∈ B.A, I2 R (fun x => x⁻¹) fun x y => …
    refine sum_congr rfl fun r _ => ?_
    --> r : Ix;  x✝ : r ∈ B.A
    --> ⊢ w r.fst * c ⟨0, 0⟩ r * ∫ (y : Space), B.χ r y * … ∂mu R = I2 R (fun x => x⁻¹) fun x y => w r.fst * c ⟨0, 0⟩ r / 2 * (T x * B.χ r y + B.χ r x * T y) * G (x, y)
    simp only [mul_assoc (w r.1 * c ⟨0, 0⟩ r / 2), add_mul]
    --> ⊢ … = I2 R (fun x => x⁻¹) fun x y => w r.fst * c ⟨0, 0⟩ r / 2 * (T x * B.χ r y * G (x, y) + B.χ r x * T y * G (x, y))
    rw [I2_mul, kerV.add (by bdd) (by bdd)]
    --> ⊢ … = w r.fst * c ⟨0, 0⟩ r / 2 * ((I2 R (fun x => x⁻¹) fun x y => T x * B.χ r y * G (x, y)) + I2 R (fun x => x⁻¹) fun x y => B.χ r x * T y * G (x, y))
    rw [I2_swap _ fun x y => B.χ r x * _ * _]
    --> ⊢ … = w r.fst * c ⟨0, 0⟩ r / 2 * (… + I2 R (fun x => x⁻¹) fun x y => B.χ r y * T x * G (y, x))
    have (x y : Space) : B.χ r y * T x * G (y, x) = T x * B.χ r y * G (x, y) := by rw [mul_comm (T x)]; /-> ⊢ B.χ r y * T x * G (y, x) = B.χ r y * T x * G (x, y) -/ exact mul_eq (sg y x)
    simp only [this]; rw [kerV.iter (by bdd)]
    --> ⊢ … = w r.fst * c ⟨0, 0⟩ r / 2 * (∫ (y : Space), pot R (fun x => x⁻¹) (fun x => T x * B.χ r y * G (x, y)) y ∂mu R + ∫ (y : Space), pot R (fun x => x⁻¹) (fun x => T x * B.χ r y * G (x, y)) y ∂mu R)
    have (y : Space) : B.χ r y * (ind y * pot R (·⁻¹) (fun x => T x * G (x, y)) y) = pot R (·⁻¹) (fun x => T x * B.χ r y * G (x, y)) y := by
      rw [χ, orb_ind, pot, ← integral_const_mul]; /-> ⊢ ∫ (a : Space), orb (B.ρ r.fst) (Y (B.l r.fst) r.snd) y * (‖a - y‖⁻¹ * (T a * G (a, y))) ∂mu R = pot R (fun x => x⁻¹) (fun x => T x * orb (B.ρ r.fst) (Y (B.l r.fst) r.snd) y * G (x, y)) y -/ exact integral_congr_ae (.of_forall fun x => by ring)
    simp only [this]; /-> ⊢ w r.fst * c ⟨0, 0⟩ r * … = w r.fst * c ⟨0, 0⟩ r / 2 * (… + ∫ (y : Space), pot R (fun x => x⁻¹) (fun x => T x * B.χ r y * G (x, y)) y ∂mu R) -/ ring
  --> ⊢ B.X (B.VX th w) c = I2 R (fun x => x⁻¹) fun x y => B.pr e x y * B.pr e x y
  · have key (r r' : Ix) : I2 R (·⁻¹) (fun x y => (T x * B.χ r y + B.χ r x * T y) * (T x * B.χ r' y + B.χ r' x * T y)) =
        2 * (I2 R (·⁻¹) (fun x y => T x * B.χ r y * (T x * B.χ r' y)) + I2 R (·⁻¹) fun x y => T x * B.χ r y * (B.χ r' x * T y)) := by
      simp only [add_mul]; rw [kerV.add (by bdd) (by bdd), I2_swap _ fun x y => B.χ r x * _ * _, ← kerV.add (f := fun x y => T x * B.χ r y * (T x * B.χ r' y)) (by bdd) (by bdd), _root_.two_mul]
      --> ⊢ ((I2 R (fun x => x⁻¹) fun x y => T x * B.χ r y * (T x * B.χ r' y + B.χ r' x * T y)) + I2 R (fun x => x⁻¹) fun x y => B.χ r y * T x * (T y * B.χ r' x + B.χ r' y * T x)) = (I2 R (fun x => x⁻¹) fun x y => T x * B.χ r y * (T x * B.χ r' y) + T x * B.χ r y * (B.χ r' x * T y)) + I2 R (fun x => x⁻¹) fun x y => T x * B.χ r y * (T x * B.χ r' y) + T x * B.χ r y * (B.χ r' x * T y)
      exact add_eq (congrArg _ (by ext; ring)) (congrArg _ (by ext; /-> x✝¹ x✝ : Space  ⊢ B.χ r x✝ * T x✝¹ * (T x✝ * B.χ r' x✝¹ + B.χ r' x✝ * T x✝¹) = T x✝¹ * B.χ r x✝ * (T x✝¹ * B.χ r' x✝) + T x✝¹ * B.χ r x✝ * (B.χ r' x✝¹ * T x✝) -/ ring))
    simp only [ep, sum_mul_sum, mul_mul_mul_comm (_ / 2 : ℝ) (_ + _)]
    --> ⊢ B.X (B.VX th w) c = I2 R (fun x => x⁻¹) fun x y => ∑ x_1 ∈ B.A, ∑ x_2 ∈ B.A, w x_1.fst * c ⟨0, 0⟩ x_1 / 2 * (w x_2.fst * c ⟨0, 0⟩ x_2 / 2) * ((T x * B.χ x_1 y + B.χ x_1 x * T y) * (T x * B.χ x_2 y + B.χ x_2 x * T y))
    simp (disch := bdd) only [kerV.sum2, I2_mul, key]
    --> ⊢ B.X (B.VX th w) c = ∑ x ∈ B.A, ∑ x_1 ∈ B.A, w x.fst * c ⟨0, 0⟩ x / 2 * (w x_1.fst * c ⟨0, 0⟩ x_1 / 2) * (2 * ((I2 R (fun x => x⁻¹) fun x_2 y => T x_2 * B.χ x y * (T x_2 * B.χ x_1 y)) + I2 R (fun x => x⁻¹) fun x_2 y => T x_2 * B.χ x y * (B.χ x_1 x_2 * T y)))
    rw [X, ← inv2_dual]
    --> ⊢ ∑ a ∈ B.A, ∑ b ∈ B.A, ∑ c_1 ∈ B.A, ∑ d ∈ B.A, (∑ k ∈ range B.K, Ak k (B.l a.fst) a.snd (B.l b.fst) b.snd (B.l c_1.fst) c_1.snd (B.l d.fst) d.snd * B.VX th w k a.fst b.fst c_1.fst d.fst) * (c a b * c c_1 d) = …
    simp only [VX, ite_and, mul_add, add_mul, sum_add_distrib, mul_ite, ite_mul, mul_zero, zero_mul, sum_ite_irrel, sum_const_zero, o.sum_zero]
    refine add_eq ?_ ?_ <;> refine sum_congr rfl fun r _ => sum_congr rfl fun r' h => ?_ <;> simp only [hT, θ, χ, ρ, o.l0]
    --> r : Ix;  x✝ : r ∈ B.A;  r' : Ix;  h : r' ∈ B.A  ⊢ (long)
    · rw [potV.four' (K := B.K) (by simp) (by simp) o.Kpos]; simp only [sum_mul, mul_sum]; /-> ⊢ ∑ i ∈ range B.K, Ak i 0 0 (B.l r.fst) r.snd 0 0 (B.l r'.fst) r'.snd * (w r.fst * w r'.fst / 2 * rad UV B.d i (B.thc th) (B.c r.fst) (B.thc th) (B.c r'.fst)) * (c ⟨0, 0⟩ r * c ⟨0, 0⟩ r') = ∑ i ∈ range B.K, w r.fst * c ⟨0, 0⟩ r / 2 * (w r'.fst * c ⟨0, 0⟩ r' / 2) * (2 * (Ak i 0 0 (B.l r.fst) r.snd 0 0 (B.l r'.fst) r'.snd * rad UV B.d i (B.thc th) (B.c r.fst) (B.thc th) (B.c r'.fst))) -/ exact sum_congr rfl fun _ _ => by ring
    --> r : Ix;  x✝ : r ∈ B.A;  r' : Ix;  h : r' ∈ B.A  ⊢ (long)
    · rw [mem_A] at h
      --> h : r'.fst < B.S ∧ r'.snd < 2 * B.l r'.fst + 1  ⊢ (long)
      rw [potV.four' (K := B.K) (by simp) (o.low _ h.1) (by have := o.lK _ h.1; omega), sc r']; simp only [sum_mul, mul_sum]; /-> ⊢ ∑ i ∈ range B.K, Ak i 0 0 (B.l r.fst) r.snd (B.l r'.fst) r'.snd 0 0 * (w r.fst * w r'.fst / 2 * rad UV B.d i (B.thc th) (B.c r.fst) (B.c r'.fst) (B.thc th)) * (c ⟨0, 0⟩ r * c ⟨0, 0⟩ r') = ∑ i ∈ range B.K, w r.fst * c ⟨0, 0⟩ r / 2 * (w r'.fst * c ⟨0, 0⟩ r' / 2) * (2 * (Ak i 0 0 (B.l r.fst) r.snd (B.l r'.fst) r'.snd 0 0 * rad UV B.d i (B.thc th) (B.c r.fst) (B.c r'.fst) (B.thc th))) -/ exact sum_congr rfl fun _ _ => by ring
  --> ⊢ (tr B.A d …) = I2 R (fun x => 1) fun x y => B.pr d x y * (G (x, y) - B.pr e x y)
  · have bq := hG.sub (bp e)
    --> bq : Bdd fun x => G x - B.pr e x.1 x.2
    simp only [pr.eq_1 B d, sum_mul, mul_assoc (d _ _)]
    --> ⊢ … = I2 R (fun x => 1) fun x y => ∑ x_1 ∈ B.A, ∑ x_2 ∈ B.A, d x_1 x_2 * (B.χ x_1 x * B.χ x_2 y * (G (x, y) - B.pr e x y))
    simp (disch := (unfold pr; bdd)) only [ker1.sum2, I2_mul]
    --> ⊢ … = ∑ x ∈ B.A, ∑ x_1 ∈ B.A, d x x_1 * I2 R (fun x => 1) fun x_2 y => B.χ x x_2 * B.χ x_1 y * (G (x_2, y) - B.pr e x_2 y)
    refine sum_congr rfl fun a ha => sum_congr rfl fun b hb => mul_eq ?_
    --> a : Ix;  ha : a ∈ B.A;  b : Ix;  hb : b ∈ B.A
    --> ⊢ (fun a b => …) a b = I2 R (fun x => 1) fun x y => B.χ a x * B.χ b y * (G (x, y) - B.pr e x y)
    rw [ker1.iter (by unfold pr; /-> ⊢ Bdd fun p => B.χ a p.1 * B.χ b p.2 * (G (p.1, p.2) - ∑ a ∈ B.A, ∑ b ∈ B.A, e a b * (B.χ a p.1 * B.χ b p.2)) -/ bdd)]
    --> ⊢ … = ∫ (y : Space), pot R (fun x => 1) (fun x => …) y ∂mu R
    have (x y : Space) : B.χ a x * B.χ b y * (G (x, y) - B.pr e x y) = B.χ b y * (G (x, y) * B.χ a x) -
        ∑ p ∈ B.A, ∑ q ∈ B.A, e p q * (B.χ b y * B.χ q y) * (B.χ a x * B.χ p x) := by
      simp only [pr, mul_sub, mul_sum]; /-> ⊢ B.χ a x * B.χ b y * G (x, y) - ∑ x_1 ∈ B.A, ∑ i ∈ B.A, B.χ a x * B.χ b y * (e x_1 i * (B.χ x_1 x * B.χ i y)) = … -/ exact congrArg₂ _ (by ring) (sum_congr rfl fun _ _ => sum_congr rfl fun _ _ => by ring)
    simp only [pot, one_mul, this]; lin
    --> ⊢ … = ∫ (x : Space), B.χ b x * ∫ (a_1 : Space), G (a_1, x) * B.χ a a_1 ∂mu R ∂mu R - ∑ x ∈ B.A, ∑ i ∈ B.A, ∫ (x_1 : Space), e x i * (B.χ b x_1 * B.χ i x_1) * ∫ (a_1 : Space), B.χ a a_1 * B.χ x a_1 ∂mu R ∂mu R
    simp only [integral_mul_const, integral_const_mul]
    --> ⊢ … = … - ∑ x ∈ B.A, ∑ x_1 ∈ B.A, (e x x_1 * ∫ (a : Space), B.χ b a * B.χ x_1 a ∂mu R) * …
    simp +contextual [o.on.orth, ha, hb, he]; rw [hc]; /-> ⊢ ∫ (y : Space), (∫ (x : Space), (fun x y => G (x, y)) x y * B.χ a x ∂mu R) * B.χ b y ∂mu R = … -/ simp only [mul_comm]
  --> ⊢ B.X (B.radT UR) d = I2 R (fun r => r) fun x y => B.pr d x y * B.pr d x y
  · rw [X, ← inv2_dual]
    --> ⊢ ∑ a ∈ B.A, ∑ b ∈ B.A, ∑ c ∈ B.A, ∑ d_1 ∈ B.A, (∑ k ∈ range B.K, Ak k (B.l a.fst) a.snd (B.l b.fst) b.snd (B.l c.fst) c.snd (B.l d_1.fst) d_1.snd * B.radT UR k a.fst b.fst c.fst d_1.fst) * (d a b * d c d_1) = …
    have (x y : Space) : B.pr d x y * B.pr d x y = ∑ a ∈ B.A, ∑ b ∈ B.A, ∑ p ∈ B.A, ∑ q ∈ B.A, d a b * d p q * (B.χ a x * B.χ b y * (B.χ p x * B.χ q y)) := by
      simp only [pr, sum_mul]; /-> ⊢ ∑ x_1 ∈ B.A, ∑ i ∈ B.A, d x_1 i * (B.χ x_1 x * B.χ i y) * ∑ a ∈ B.A, ∑ b ∈ B.A, d a b * (B.χ a x * B.χ b y) = … -/ simp only [mul_sum, mul_mul_mul_comm (d _ _) (_ * _)]
    simp (disch := bdd) only [this, kerR.sum2, I2_mul (c := d _ _ * d _ _)]
    --> ⊢ … = ∑ x ∈ B.A, ∑ x_1 ∈ B.A, ∑ x_2 ∈ B.A, ∑ i ∈ B.A, I2 R (fun r => r) fun x_3 y => d x x_1 * d x_2 i * (B.χ x x_3 * B.χ x_1 y * (B.χ x_2 x_3 * B.χ i y))
    exact sum_congr rfl fun a ha => sum_congr rfl fun _ _ => sum_congr rfl fun p hp => sum_congr rfl fun _ _ => by rw [I2_mul, o.four potR ha hp, mul_comm]

end Basis
end HP
end

/-! # The kinetic energy outside the orbitals absorbs the cusp of the repulsion -/
noncomputable section
namespace HP
open Finset

def re (l j : ℕ) (ρ : ℝ → ℝ) : ℝ := rint fun r => ρ r * E l j r
lemma re_eq (l j ρ) : re l j ρ = rm l j fun r => r * ρ r := by rw [rm, u01_eq, re, rint]; congr 1; ext r; /-> r : ℝ  ⊢ r ^ 2 * (ρ r * E l j r) = r * (r * ρ r * E l j r) -/ ring
lemma Pl.shift {l n f} (h : Pl l n f) : Pl l (n + 1) fun r => r * f r :=
  (((Pl.mem (a := 0) (b := 2) 1 (by omega) (by omega)).mul h).mono (by omega) (by omega)).of (by simp)
lemma Pl.re_zero {l n f j} (h : Pl l n f) (e : n < l + j) : re l j f = 0 := by rw [re_eq, h.shift.orth e]

variable {R : ℝ}
lemma Pl.moment {l n ρ n'} (h : Pl l n ρ) (e : n < n') {u} (hu : Bdd u) (m) :
    ∫ x, u x * orb ρ (Y l m) x ∂mu R = ∑ j ∈ range (n' - l), re l j ρ * mo R u ⟨⟨l, m⟩, j⟩ := by
  trans ∫ x, ∑ j ∈ range (n' - l), re l j ρ * (u x * eb ⟨⟨l, m⟩, j⟩ x) ∂mw R
  swap; /-> ⊢ ∫ (x : Space), ∑ j ∈ range (n' - l), re l j ρ * (u x * eb ⟨⟨l, m⟩, j⟩ x) ∂mw R = … -/ · lin; /-> ⊢ ∑ x ∈ range (n' - l), re l x ρ * ∫ (a : Space), u a * eb ⟨⟨l, m⟩, x⟩ a ∂mw R = … -/ rfl
  --> ⊢ … = ∫ (x : Space), ∑ j ∈ range (n' - l), re l j ρ * (u x * eb ⟨⟨l, m⟩, j⟩ x) ∂mw R
  rw [mw_eq]; refine integral_congr_ae (.of_forall fun x => ?_)
  --> x : Space  ⊢ (fun x => u x * orb ρ (Y l m) x) x = (fun x => wt x * …) x
  by_cases i : In x
  swap; /-> i : ¬In x -/ · simp [wt, orb, i]
  --> i : In x
  simp only [wt, eb, orb, if_pos i, re_eq]
  --> ⊢ u x * (ρ ‖x‖ * Y l m (dir x)) = ‖x‖⁻¹ * 1 * ∑ x_1 ∈ range (n' - l), (rm l x_1 fun r => r * ρ r) * (u x * (E l x_1 ‖x‖ * Y l m (dir x)))
  rw [← inv_mul_cancel_left₀ i.1.ne' (ρ _), (h.shift.mono le_rfl e).expand ‖x‖]
  --> ⊢ u x * ((‖x‖⁻¹ * ∑ i ∈ range (n' - l), (rm l i fun r => r * ρ r) * E l i ‖x‖) * Y l m (dir x)) = …
  simp only [mul_sum, sum_mul]; /-> ⊢ ∑ i ∈ range (n' - l), u x * (‖x‖⁻¹ * ((rm l i fun r => r * ρ r) * E l i ‖x‖) * Y l m (dir x)) = ∑ i ∈ range (n' - l), ‖x‖⁻¹ * 1 * ((rm l i fun r => r * ρ r) * (u x * (E l i ‖x‖ * Y l m (dir x)))) -/ exact sum_congr rfl fun _ _ => by ring

lemma sum_Pn (n) (f : Px → ℝ) : ∑ p ∈ Pn n, f p = ∑ l ∈ range n, ∑ m ∈ range (2 * l + 1), ∑ j ∈ range (n - l), f ⟨⟨l, m⟩, j⟩ := by
  simp only [Pn, Ln, sum_sigma]

lemma Pl.moment2 {a b n ρ n'} (h : Pl (a + b) n ρ) (e : n < n') (e' : a + b < n') {u} (hu : Bdd u) (i j) :
    ∫ x, u x * orb ρ (fun w => Y a i w * Y b j w) x ∂mu R = ∑ p ∈ Pn n', Ga a i b j p.1.1 p.1.2 * re p.1.1 p.2 ρ * mo R u p := by
  have c := h.cont
  --> c : Continuous ρ
  have (x : Space) : u x * orb ρ (fun w => Y a i w * Y b j w) x = ∑ k ∈ range n', ∑ M ∈ range (2 * k + 1), Ga a i b j k M * (u x * orb ρ (Y k M) x) := by
    by_cases i : In x
    --> i : In x
    --> ⊢ u x * orb ρ (fun w => Y a i✝ w * Y b j w) x = ∑ k ∈ range n', ∑ M ∈ range (2 * k + 1), Ga a i✝ b j k M * (u x * orb ρ (Y k M) x)
    · simp only [orb, if_pos i, Y_mul e', mul_sum]; /-> ⊢ ∑ x_1 ∈ range n', ∑ i ∈ range (2 * x_1 + 1), u x * (ρ ‖x‖ * (Ga a i✝ b j x_1 i * Y x_1 i (dir x))) = ∑ x_1 ∈ range n', ∑ x_2 ∈ range (2 * x_1 + 1), Ga a i✝ b j x_1 x_2 * (u x * (ρ ‖x‖ * Y x_1 x_2 (dir x))) -/ exact sum_congr rfl fun _ _ => sum_congr rfl fun _ _ => by ring
    --> i : ¬In x
    --> ⊢ u x * orb ρ (fun w => Y a i✝ w * Y b j w) x = ∑ k ∈ range n', ∑ M ∈ range (2 * k + 1), Ga a i✝ b j k M * (u x * orb ρ (Y k M) x)
    · simp [orb, i]
  simp only [this, sum_Pn]; lin
  --> ⊢ ∑ x ∈ range n', ∑ x_1 ∈ range (2 * x + 1), Ga a i b j x x_1 * ∫ (a : Space), u a * orb ρ (Y x x_1) a ∂mu R = ∑ x ∈ range n', ∑ x_1 ∈ range (2 * x + 1), ∑ x_2 ∈ range (n' - x), Ga a i b j x x_1 * re x x_2 ρ * mo R u ⟨⟨x, x_1⟩, x_2⟩
  refine sum_congr rfl fun k _ => sum_congr rfl fun M _ => ?_
  --> k : ℕ;  x✝¹ : k ∈ range n';  M : ℕ;  x✝ : M ∈ range (2 * k + 1)
  --> ⊢ Ga a i b j k M * ∫ (a : Space), u a * orb ρ (Y k M) a ∂mu R = ∑ x ∈ range (n' - k), Ga a i b j k M * re k x ρ * mo R u ⟨⟨k, M⟩, x⟩
  rcases lt_or_ge (a + b) k with g | g
  --> g : a + b < k
  · simp [Ga_zero g]
  --> g : k ≤ a + b
  · simp only [(h.mono g le_rfl).moment e hu, mul_sum, mul_assoc]

/-- The data of the one-particle bound. -/
structure Src where
  B : Basis
  z : ℝ
  ε : ℝ
  n : ℕ
  nd : ℕ
  th : ℕ → ℝ
  κ : ℕ → ℝ
  T1 : ℕ → ℕ → ℕ → ℝ
  T2 : ℕ → ℕ → ℕ → ℝ
  Gd : ℕ → ℕ → ℕ → ℝ
  Phi : ℕ → ℕ → ℝ
  H : ℕ → ℕ → ℝ

namespace Src
variable (D : Src)
def Λ (j : ℕ) : ℝ := lam j / 2 - D.z
def dd (l : ℕ) : ℕ := if l < D.nd then D.B.d + 1 - l else 0
/-- An upper bound on the resolvent outside the orbitals. -/
def Gv (l : ℕ) (f : ℕ → ℝ) (j : ℕ) : ℝ := if j < D.dd l then ∑ i ∈ range (D.dd l), D.Gd l j i * f i else f j / D.Λ (min (l + j) D.n)
def Cm (s i : ℕ) : ℝ := re (D.B.l s) i (D.B.ρ s)
def Km (l i j : ℕ) : ℝ := (if i = j then D.Λ (l + i) else 0) + 1 / 2 * extra1 (D.B.d + 1) l (D.T1 l) i j + D.ε * extra2 (D.B.d + 1) l (D.T2 l) i j
def Cl (l s i : ℕ) : ℝ := if D.B.l s = l then D.Cm s i else 0
def CAC (l i j : ℕ) : ℝ := ∑ s ∈ range D.B.S, D.Cl l s i * ∑ u ∈ range D.B.S, D.H s u * D.Cl l u j
def rest (l j i : ℕ) : ℝ := kd j i - ∑ s ∈ range D.B.S, D.Phi s j * D.Cl l s i
def Ur (l j : ℕ) : ℝ → ℝ := Vr UV (D.B.d + (l + j + 1)) (conv D.B.d (l + j + 1) (D.B.thc D.th) (ec l j)) l
def Ut (q : ℕ) (r : ℝ) : ℝ := ∑ j ∈ range (D.B.d + 1 - D.B.l q), D.Phi q j * D.Ur (D.B.l q) j r
@[fun_prop] lemma Ur_cont (l j) : Continuous (D.Ur l j) := Vr_cont _ _ _
@[fun_prop] lemma Ut_cont (q) : Continuous (D.Ut q) := by unfold Ut; /-> ⊢ Continuous fun r => ∑ j ∈ range (D.B.d + 1 - D.B.l q), D.Phi q j * D.Ur (D.B.l q) j r -/ fun_prop
def F1 (k q r j : ℕ) : ℝ := if Sel (D.B.l q) (D.B.l r) k then
  D.κ r * re k j fun s => D.B.θ D.th s * Vr UV (D.B.d + D.B.d) (conv D.B.d D.B.d (D.B.c q) (D.B.c r)) k s else 0
def F2 (k q r j : ℕ) : ℝ := if Sel (D.B.l q) (D.B.l r) k then D.κ r * re k j fun s => D.Ut q s * D.B.ρ r s else 0
def F (k q r j : ℕ) : ℝ := D.F1 k q r j + D.F2 k q r j
def top : ℕ := 3 * D.B.d + 3
def GF (F : ℕ → ℕ → ℕ → ℕ → ℝ) (k q r q' r' : ℕ) : ℝ := ∑ j ∈ range (D.top - k), F k q r j * D.Gv k (F k q' r') j
def ω (s : ℝ) : ℝ := ∑ l ∈ range D.n, (2 * l + 1) * ∑ j ∈ range (D.n - l), D.Ur l j s * (D.Gv l (D.Ur l · s) j - D.Ur l j s / D.Λ D.n)
def Loc (r r' : ℕ) : ℝ := ∑ j ∈ range (D.B.d + D.B.d), conv D.B.d D.B.d (D.B.c r) (D.B.c r') j *
  ∑ i ∈ range (D.B.d + D.B.d), conv D.B.d D.B.d (D.B.thc D.th) (D.B.thc D.th) i * (Lg (i + 2) + Lg (j + 1)) / (2 * (i + j + 5))
def OS (r r' : ℕ) : ℝ := D.κ r * D.κ r' * (D.Loc r r' / D.Λ D.n + rint fun s => D.B.ρ r s * D.B.ρ r' s * D.ω s)
def OP : ℕ → ℕ → ℝ := D.B.sq1 (D.GF D.F)
def OQ (r r' : ℕ) : ℝ := D.OS r r' - D.B.sq1 (D.GF D.F1) r r'
def PP (k s t u v : ℕ) : ℝ := if u = 0 then ∑ j ∈ range (D.B.d + 1 - D.B.l s), D.Phi s j * D.F2 (D.B.l s) t v j else 0

structure OK : Prop where
  B : D.B.OK
  z : 0 ≤ D.z ∧ D.z ≤ D.ε ∧ 0 < D.Λ D.nd
  size : D.B.K ≤ D.nd ∧ D.nd ≤ D.B.d ∧ D.B.d < D.n
  psd : ∀ l < D.nd, ∀ m f : ℕ → ℝ, 0 ≤ qf (range (D.B.d + 1 - l)) (fun i j => D.Km l i j - D.CAC l i j) m +
    2 * tr (range (D.B.d + 1 - l)) (D.rest l) (fun j i => f j * m i) + qf (range (D.B.d + 1 - l)) (D.Gd l) f

def G (p q : Px) : ℝ := if p.1 = q.1 then D.Gv p.1.1 (kd · q.2) p.2 else 0
def Ph (p : Px) (a : Ix) : ℝ := if p.1 = ⟨D.B.l a.1, a.2⟩ then if p.2 < D.B.d + 1 - D.B.l a.1 then D.Phi a.1 p.2 else 0 else 0
def Uo (p : Px) : Space → ℝ := orb (D.Ur p.1.1 p.2) (Y p.1.1 p.1.2)
@[fun_prop] lemma Uo_bdd (p) : Bdd (D.Uo p) := by unfold Uo; /-> ⊢ Bdd (orb (D.Ur p.fst.fst p.snd) (Y p.fst.fst p.fst.snd)) -/ fun_prop
@[fun_prop] lemma ω_cont : Continuous D.ω := by
  have (l j : ℕ) : Continuous fun s => D.Gv l (D.Ur l · s) j := by unfold Gv; /-> ⊢ Continuous fun s => if j < D.dd l then ∑ i ∈ range (D.dd l), D.Gd l j i * (fun x => D.Ur l x s) i else (fun x => D.Ur l x s) j / D.Λ (min (l + j) D.n) -/ split_ifs <;> fun_prop
  exact continuous_finset_sum _ fun l _ => continuous_const.mul (continuous_finset_sum _ fun j _ => (D.Ur_cont l j).mul ((this l j).sub (by fun_prop)))
variable {D}

lemma _root_.HP.sum_lt {n m : ℕ} (h : n ≤ m) (f : ℕ → ℝ) : ∑ i ∈ range m, (if i < n then f i else 0) = ∑ i ∈ range n, f i := by
  simpa using sum_shift 0 (by omega : 0 + n ≤ m) f

lemma dd_le (l) : D.dd l ≤ D.B.d + 1 - l := by unfold dd; /-> ⊢ (if l < D.nd then D.B.d + 1 - l else 0) ≤ D.B.d + 1 - l -/ split_ifs <;> omega
lemma Λ_mono {i j} (h : i ≤ j) : D.Λ i ≤ D.Λ j := by unfold Λ; /-> ⊢ lam i / 2 - D.z ≤ lam j / 2 - D.z -/ linarith [lam_mono.monotone h]
lemma OK.Λ_pos (o : D.OK) {j} (h : D.nd ≤ j) : 0 < D.Λ j := o.z.2.2.trans_le (Λ_mono h)

lemma tr_G {n} (h : D.B.d < n) (f g : Px → ℝ) : tr (Pn n) D.G (fun p q => f p * g q) = ∑ p ∈ Pn n, f p * D.Gv p.1.1 (g ⟨p.1, ·⟩) p.2 := by
  refine sum_congr rfl fun p hp => ?_
  --> p : Px;  hp : p ∈ Pn n
  --> ⊢ ∑ j ∈ Pn n, D.G p j * (fun p q => f p * g q) p j = f p * D.Gv p.fst.fst (fun x => g ⟨p.fst, x⟩) p.snd
  obtain ⟨a, b⟩ := mem_sigma.1 hp
  --> a : p.fst ∈ Ln n;  b : p.snd ∈ range (n - p.fst.fst)
  simp only [mul_left_comm (D.G _ _), ← mul_sum]; refine mul_eq ?_
  --> ⊢ ∑ i ∈ Pn n, D.G p i * g i = D.Gv p.fst.fst (fun x => g ⟨p.fst, x⟩) p.snd
  rw [Pn, sum_sigma, sum_eq_single_of_mem p.1 a fun q _ h => by simp [G, h.symm]]
  --> ⊢ ∑ s ∈ range (n - p.fst.fst), D.G p ⟨p.fst, s⟩ * g ⟨p.fst, s⟩ = D.Gv p.fst.fst (fun x => g ⟨p.fst, x⟩) p.snd
  simp only [G, Gv, if_true, kd]; split_ifs
  --> h✝ : p.snd < D.dd p.fst.fst
  --> ⊢ ∑ x ∈ range (n - p.fst.fst), (∑ i ∈ range (D.dd p.fst.fst), D.Gd p.fst.fst p.snd i * if i = x then 1 else 0) * g ⟨p.fst, x⟩ = ∑ x ∈ range (D.dd p.fst.fst), D.Gd p.fst.fst p.snd x * g ⟨p.fst, x⟩
  · simp; /-> ⊢ (∑ x ∈ range (n - p.fst.fst), if x < D.dd p.fst.fst then … else 0) = ∑ x ∈ range (D.dd p.fst.fst), D.Gd p.fst.fst p.snd x * g ⟨p.fst, x⟩ -/ exact sum_lt ((dd_le _).trans (by omega)) _
  --> h✝ : ¬p.snd < D.dd p.fst.fst
  --> ⊢ ∑ x ∈ range (n - p.fst.fst), (if p.snd = x then 1 else 0) / D.Λ (min (p.fst.fst + p.snd) D.n) * g ⟨p.fst, x⟩ = g ⟨p.fst, p.snd⟩ / D.Λ (min (p.fst.fst + p.snd) D.n)
  · simp [ite_div, -mem_range, b]; /-> ⊢ (D.Λ (min (p.fst.fst + p.snd) D.n))⁻¹ * g p = g p / D.Λ (min (p.fst.fst + p.snd) D.n) -/ ring

lemma OK.sum_Ph (o : D.OK) {n} (h : D.B.d < n) {a} (ha : a ∈ D.B.A) (f : Px → ℝ) :
    ∑ p ∈ Pn n, D.Ph p a * f p = ∑ j ∈ range (D.B.d + 1 - D.B.l a.1), D.Phi a.1 j * f ⟨⟨D.B.l a.1, a.2⟩, j⟩ := by
  rw [Basis.mem_A] at ha; have := o.B.lK _ ha.1; have := o.size
  --> ha : a.fst < D.B.S ∧ a.snd < 2 * D.B.l a.fst + 1;  this✝ : 2 * D.B.l a.fst < D.B.K
  --> this : D.B.K ≤ D.nd ∧ D.nd ≤ D.B.d ∧ D.B.d < D.n
  rw [Pn, sum_sigma, sum_eq_single_of_mem ⟨D.B.l a.1, a.2⟩ (by simp [Ln]; omega) fun q _ h => by simp [Ph, h]]
  --> ⊢ ∑ s ∈ range (n - ⟨D.B.l a.fst, a.snd⟩.fst), D.Ph ⟨⟨D.B.l a.fst, a.snd⟩, s⟩ a * f ⟨⟨D.B.l a.fst, a.snd⟩, s⟩ = …
  simp only [Ph, if_true, ite_mul, zero_mul]; /-> ⊢ (∑ x ∈ range (n - D.B.l a.fst), if x < D.B.d + 1 - D.B.l a.fst then D.Phi a.fst x * f ⟨⟨D.B.l a.fst, a.snd⟩, x⟩ else 0) = … -/ exact sum_lt (by omega) _

/-- The matrix inequality, in one channel. -/
lemma OK.channel (o : D.OK) {n} (h : D.B.d < n) (l) (m f : ℕ → ℝ) :
    0 ≤ ∑ j ∈ range (n - l), (D.Λ (l + j) * m j ^ 2 + 2 * (f j * m j) + f j * D.Gv l f j) +
      if l < D.nd then qf (range (D.B.d + 1 - l)) (extra1 (D.B.d + 1) l (D.T1 l)) m / 2 + D.ε * qf (range (D.B.d + 1 - l)) (extra2 (D.B.d + 1) l (D.T2 l)) m -
        ∑ s ∈ range D.B.S, (∑ i ∈ range (D.B.d + 1 - l), D.Cl l s i * m i) * (∑ u ∈ range D.B.S, D.H s u * ∑ i ∈ range (D.B.d + 1 - l), D.Cl l u i * m i +
          2 * ∑ j ∈ range (D.B.d + 1 - l), D.Phi s j * f j) else 0 := by
  have sz := o.size
  --> sz : D.B.K ≤ D.nd ∧ D.nd ≤ D.B.d ∧ D.B.d < D.n
  refine le_trans ?_ (add_le_add (sum_le_sum_of_subset_of_nonneg (range_mono ((dd_le (D := D) l).trans (by omega))) fun j _ hj => ?_) le_rfl)
  swap
  --> j : ℕ;  x✝ : j ∈ range (n - l);  hj : j ∉ range (D.dd l)
  --> ⊢ 0 ≤ D.Λ (l + j) * m j ^ 2 + 2 * (f j * m j) + f j * D.Gv l f j
  · rw [mem_range] at hj; rw [Gv, if_neg hj]
    --> hj : ¬j < D.dd l  ⊢ 0 ≤ D.Λ (l + j) * m j ^ 2 + 2 * (f j * m j) + f j * (f j / D.Λ (min (l + j) D.n))
    have p := o.Λ_pos (j := min (l + j) D.n) (by unfold dd at hj; /-> hj : ¬j < if l < D.nd then D.B.d + 1 - l else 0  ⊢ D.nd ≤ min (l + j) D.n -/ split_ifs at hj <;> omega)
    --> p : 0 < D.Λ (min (l + j) D.n)
    have q := sub_nonneg.2 (Λ_mono (D := D) (min_le_left (l + j) D.n))
    --> q : 0 ≤ D.Λ (l + j) - D.Λ (min (l + j) D.n)
    generalize D.Λ (min (l + j) D.n) = a at *
    --> a : ℝ;  p : 0 < a;  q : 0 ≤ D.Λ (l + j) - a
    --> ⊢ 0 ≤ D.Λ (l + j) * m j ^ 2 + 2 * (f j * m j) + f j * (f j / a)
    exact (add_nonneg (mul_nonneg q (sq_nonneg (m j))) (div_nonneg (sq_nonneg (a * m j + f j)) p.le)).trans_eq (by field_simp; /-> ⊢ a * (D.Λ (l + j) - a) * m j ^ 2 + (a * m j + f j) ^ 2 = a * m j * (D.Λ (l + j) * m j + f j * 2) + f j ^ 2 -/ ring)
  --> ⊢ 0 ≤ ∑ i ∈ range (D.dd l), (D.Λ (l + i) * m i ^ 2 + 2 * (f i * m i) + f i * D.Gv l f i) + …
  rw [sum_congr rfl fun j hj => by rw [Gv, if_pos (mem_range.1 hj)]]
  --> ⊢ 0 ≤ ∑ j ∈ range (D.dd l), (D.Λ (l + j) * m j ^ 2 + 2 * (f j * m j) + f j * ∑ i ∈ range (D.dd l), D.Gd l j i * f i) + …
  unfold dd; split_ifs with e
  swap; /-> e : ¬l < D.nd  ⊢ 0 ≤ ∑ x ∈ range 0, (D.Λ (l + x) * m x ^ 2 + 2 * (f x * m x) + f x * ∑ x_1 ∈ range 0, D.Gd l x x_1 * f x_1) + 0 -/ · simp
  --> e : l < D.nd
  --> ⊢ 0 ≤ ∑ x ∈ range (D.B.d + 1 - l), (D.Λ (l + x) * m x ^ 2 + 2 * (f x * m x) + f x * ∑ x_1 ∈ range (D.B.d + 1 - l), D.Gd l x x_1 * f x_1) + (… - …)
  refine (o.psd l e m f).trans_eq ?_
  --> ⊢ (qf (range (D.B.d + 1 - l)) (fun i j => D.Km l i j - D.CAC l i j) m + 2 * tr (range (D.B.d + 1 - l)) (D.rest l) fun j i => f j * m i) + qf (range (D.B.d + 1 - l)) (D.Gd l) f = …
  generalize range (D.B.d + 1 - l) = J
  --> J : Finset ℕ
  --> ⊢ (qf J … m + 2 * tr J (D.rest l) fun j i => f j * m i) + qf J (D.Gd l) f = ∑ x ∈ J, (… + f x * ∑ x_1 ∈ J, D.Gd l x x_1 * f x_1) + (qf J (extra1 (D.B.d + 1) l (D.T1 l)) m / 2 + D.ε * qf J (extra2 (D.B.d + 1) l (D.T2 l)) m - ∑ s ∈ range D.B.S, (∑ i ∈ J, D.Cl l s i * m i) * (∑ u ∈ range D.B.S, D.H s u * ∑ i ∈ J, D.Cl l u i * m i + 2 * ∑ j ∈ J, D.Phi s j * f j))
  have a : qf J (D.CAC l) m = ∑ s ∈ range D.B.S, (∑ i ∈ J, D.Cl l s i * m i) * ∑ u ∈ range D.B.S, D.H s u * ∑ i ∈ J, D.Cl l u i * m i := by
    simp only [qf, CAC, sum_mul J]; simp only [mul_sum, sum_mul]; rw [sum_comm_cycle]
    --> ⊢ ∑ z ∈ range D.B.S, ∑ x ∈ J, ∑ y ∈ J, ∑ i ∈ range D.B.S, m x * (D.Cl l z x * (D.H z i * D.Cl l i y)) * m y = ∑ x ∈ range D.B.S, ∑ x_1 ∈ J, ∑ x_2 ∈ range D.B.S, ∑ i ∈ J, D.Cl l x x_1 * m x_1 * (D.H x x_2 * (D.Cl l x_2 i * m i))
    exact sum_congr rfl fun _ _ => sum_congr rfl fun _ _ => sum_comm.trans (sum_congr rfl fun _ _ => sum_congr rfl fun _ _ => by ring)
  have b : tr J (D.rest l) (fun j i => f j * m i) = ∑ j ∈ J, f j * m j - ∑ s ∈ range D.B.S, (∑ i ∈ J, D.Cl l s i * m i) * ∑ j ∈ J, D.Phi s j * f j := by
    unfold rest; rw [sub_tr]; refine congrArg₂ _ (by simp +contextual [tr, kd]) ?_
    --> ⊢ (tr J (fun j i => ∑ s ∈ range D.B.S, D.Phi s j * D.Cl l s i) fun j i => f j * m i) = …
    simp only [tr, mul_sum, sum_mul]; rw [sum_comm_cycle]
    --> ⊢ ∑ z ∈ range D.B.S, ∑ x ∈ J, ∑ y ∈ J, D.Phi z x * D.Cl l z y * (f x * m y) = ∑ x ∈ range D.B.S, ∑ x_1 ∈ J, ∑ i ∈ J, D.Cl l x i * m i * (D.Phi x x_1 * f x_1)
    exact sum_congr rfl fun _ _ => sum_congr rfl fun _ _ => sum_congr rfl fun _ _ => by ring
  have c : qf J (D.Gd l) f = ∑ j ∈ J, f j * ∑ i ∈ J, D.Gd l j i * f i := by simp only [qf, mul_sum, mul_assoc]
  have d : qf J (fun i j => if i = j then D.Λ (l + i) else 0) m = ∑ j ∈ J, D.Λ (l + j) * m j ^ 2 :=
    sum_congr rfl fun j hj => by simp [hj]; /-> j : ℕ;  hj : j ∈ J  ⊢ m j * D.Λ (l + j) * m j = D.Λ (l + j) * m j ^ 2 -/ ring
  rw [← tr_qf]; simp only [Km, sub_tr, add_tr, mul_tr]; simp only [tr_qf, a, b, c, d, mul_add, mul_left_comm _ (2 : ℝ), sum_add_distrib, ← mul_sum _ _ (2 : ℝ)]; ring

lemma OK.G_psd (o : D.OK) {n} (h : D.B.d < n) : Psd (Pn n) D.G := fun f => by
  --> ⊢ 0 ≤ qf (Pn n) D.G f
  rw [← tr_qf, tr_G h, Pn, sum_sigma]
  --> ⊢ 0 ≤ ∑ a ∈ Ln n, ∑ s ∈ range (n - a.fst), f ⟨a, s⟩ * D.Gv ⟨a, s⟩.fst.fst (fun x => f ⟨⟨a, s⟩.fst, x⟩) ⟨a, s⟩.snd
  exact sum_nonneg fun p _ => by simpa [qf] using o.channel h p.1 0 (f ⟨p, ·⟩)

theorem OK.one (o : D.OK) {n} (h : D.B.d < n) {u} (hu : ContDiff ℝ 1 u) (hs : HasCompactSupport u) {c : Ix → ℝ}
    (hc : ∀ a, c a = ∫ x, u x * D.B.χ a x ∂mu R) (f : Px → ℝ) :
    D.Λ n * tail R n u + tr (range D.B.S) D.H (D.B.inv1 fun a b => c a * c b) ≤
      K1 R D.z D.ε u + 2 * ∑ p ∈ Pn n, f p * (mo R u p - ∑ a ∈ D.B.A, D.Ph p a * c a) + qf (Pn n) D.G f := by
  have sz := o.size
  --> sz : D.B.K ≤ D.nd ∧ D.nd ≤ D.B.d ∧ D.B.d < D.n
  have h1 := one_body (R := R) o.z.1 o.z.2.1 hu hs (D.B.d + 1) n (fun l => if l < D.nd then D.T1 l else 0) fun l => if l < D.nd then D.T2 l else 0
  --> h1 : ∑ p ∈ Pn n, (lam (p.fst.fst + p.snd) / 2 - D.z) * mo R u p ^ 2 + (lam n / 2 - D.z) * tail R n u + ∑ p ∈ Ln n, ((qf (range (D.B.d + 1 - p.fst)) (extra1 (D.B.d + 1) p.fst (if p.fst < D.nd then D.T1 p.fst else 0)) fun x => mo R u ⟨p, x⟩) / 2 + D.ε * qf (range (D.B.d + 1 - p.fst)) (extra2 (D.B.d + 1) p.fst (if p.fst < D.nd then D.T2 p.fst else 0)) fun x => mo R u ⟨p, x⟩) ≤ K1 R D.z D.ε u
  have cl (p : Ix) (s : ℕ) (h : s ∈ range D.B.S) : ∑ i ∈ range (D.B.d + 1 - p.1), D.Cl p.1 s i * mo R u ⟨p, i⟩ = if D.B.l s = p.1 then c ⟨s, p.2⟩ else 0 := by
    obtain ⟨l, m⟩ := p; simp only [Cl]; split_ifs with e
    --> l m : ℕ;  e : D.B.l s = l  ⊢ ∑ x ∈ range (D.B.d + 1 - l), D.Cm s x * mo R u ⟨⟨l, m⟩, x⟩ = c ⟨s, m⟩
    · subst e; rw [hc]; /-> ⊢ ∑ x ∈ range (D.B.d + 1 - D.B.l s), D.Cm s x * mo R u ⟨⟨D.B.l s, m⟩, x⟩ = ∫ (x : Space), u x * D.B.χ ⟨s, m⟩ x ∂mu R -/ exact ((Pl.pf (o.B.low s (mem_range.1 h))).moment (Nat.lt_succ_self _) (.of_cont hu.continuous hs) m).symm
    --> l m : ℕ;  e : ¬D.B.l s = l  ⊢ ∑ x ∈ range (D.B.d + 1 - l), 0 * mo R u ⟨⟨l, m⟩, x⟩ = 0
    · simp
  set X : Ix → ℝ := fun p => ∑ s ∈ range D.B.S, (if D.B.l s = p.1 then c ⟨s, p.2⟩ else 0) *
    (∑ t ∈ range D.B.S, D.H s t * (if D.B.l t = p.1 then c ⟨t, p.2⟩ else 0) + 2 * ∑ j ∈ range (D.B.d + 1 - p.1), D.Phi s j * f ⟨p, j⟩) with hX
  have h3 : ∑ p ∈ Ln n, X p = tr (range D.B.S) D.H (D.B.inv1 fun a b => c a * c b) + 2 * ∑ p ∈ Pn n, f p * ∑ a ∈ D.B.A, D.Ph p a * c a := by
    have : ∑ p ∈ Pn n, f p * ∑ a ∈ D.B.A, D.Ph p a * c a = ∑ a ∈ D.B.A, c a * ∑ p ∈ Pn n, D.Ph p a * f p := by
      simp only [mul_sum]; /-> ⊢ ∑ x ∈ Pn n, ∑ i ∈ D.B.A, f x * (D.Ph x i * c i) = ∑ x ∈ D.B.A, ∑ i ∈ Pn n, c x * (D.Ph i x * f i) -/ exact sum_comm.trans (sum_congr rfl fun _ _ => sum_congr rfl fun _ _ => by ring)
    rw [this, hX, sum_comm]; simp +contextual only [o.sum_Ph h]
    --> ⊢ ∑ y ∈ range D.B.S, ∑ x ∈ Ln n, (if D.B.l y = x.fst then c ⟨y, x.snd⟩ else 0) * ((∑ t ∈ range D.B.S, D.H y t * if D.B.l t = x.fst then c ⟨t, x.snd⟩ else 0) + 2 * ∑ j ∈ range (D.B.d + 1 - x.fst), D.Phi y j * f ⟨x, j⟩) = … + 2 * ∑ x ∈ D.B.A, c x * ∑ j ∈ range (D.B.d + 1 - D.B.l x.fst), D.Phi x.fst j * f ⟨⟨D.B.l x.fst, x.snd⟩, j⟩
    rw [Basis.A, sum_sigma, mul_sum, tr, ← sum_add_distrib]
    --> ⊢ … = ∑ x ∈ range D.B.S, (∑ j ∈ range D.B.S, D.H x j * D.B.inv1 (fun a b => c a * c b) x j + 2 * ∑ s ∈ D.B.m x, c ⟨x, s⟩ * ∑ j ∈ range (D.B.d + 1 - D.B.l ⟨x, s⟩.fst), D.Phi ⟨x, s⟩.fst j * f ⟨⟨D.B.l ⟨x, s⟩.fst, ⟨x, s⟩.snd⟩, j⟩)
    refine sum_congr rfl fun s hs => ?_
    --> s : ℕ;  hs : s ∈ range D.B.S
    --> ⊢ ∑ x ∈ Ln n, (if D.B.l s = x.fst then c ⟨s, x.snd⟩ else 0) * ((∑ t ∈ range D.B.S, D.H s t * …) + 2 * ∑ j ∈ range (D.B.d + 1 - x.fst), D.Phi s j * f ⟨x, j⟩) = ∑ j ∈ range D.B.S, D.H s j * D.B.inv1 (fun a b => c a * c b) s j + 2 * ∑ s_1 ∈ D.B.m s, c ⟨s, s_1⟩ * ∑ j ∈ range (D.B.d + 1 - D.B.l ⟨s, s_1⟩.fst), D.Phi ⟨s, s_1⟩.fst j * f ⟨⟨D.B.l ⟨s, s_1⟩.fst, ⟨s, s_1⟩.snd⟩, j⟩
    have := o.B.lK s (mem_range.1 hs)
    --> this : 2 * D.B.l s < D.B.K
    rw [Ln, sum_sigma, sum_eq_single_of_mem (D.B.l s) (mem_range.2 (by omega)) fun q _ h => by simp [h.symm]]
    --> ⊢ ∑ s_1 ∈ range (2 * D.B.l s + 1), (if D.B.l s = ⟨D.B.l s, s_1⟩.fst then c ⟨s, ⟨D.B.l s, s_1⟩.snd⟩ else 0) * ((∑ t ∈ range D.B.S, D.H s t * if D.B.l t = ⟨D.B.l s, s_1⟩.fst then c ⟨t, ⟨D.B.l s, s_1⟩.snd⟩ else 0) + 2 * ∑ j ∈ range (D.B.d + 1 - ⟨D.B.l s, s_1⟩.fst), D.Phi s j * f ⟨⟨D.B.l s, s_1⟩, j⟩) = …
    simp only [if_true, mul_add (c _), sum_add_distrib, mul_left_comm _ (2 : ℝ), ← mul_sum _ _ (2 : ℝ)]; refine add_eq ?_ rfl
    --> ⊢ (∑ x ∈ range (2 * D.B.l s + 1), c ⟨s, x⟩ * ∑ x_1 ∈ range D.B.S, D.H s x_1 * if D.B.l x_1 = D.B.l s then c ⟨x_1, x⟩ else 0) = …
    simp only [mul_sum]; refine sum_comm.trans (sum_congr rfl fun t _ => ?_)
    --> t : ℕ;  x✝ : t ∈ range D.B.S
    --> ⊢ ∑ x ∈ range (2 * D.B.l s + 1), c ⟨s, x⟩ * (D.H s t * if D.B.l t = D.B.l s then c ⟨t, x⟩ else 0) = D.H s t * D.B.inv1 (fun a b => c a * c b) s t
    by_cases e : D.B.l s = D.B.l t
    --> e : D.B.l s = D.B.l t
    · simp only [Basis.inv1, if_pos e, if_pos e.symm, mul_sum, mul_left_comm]
    --> e : ¬D.B.l s = D.B.l t
    · simp [Basis.inv1, e, Ne.symm e]
  have h2 : ∑ p ∈ Ln n, X p ≤ ∑ p ∈ Pn n, (D.Λ (p.1.1 + p.2) * mo R u p ^ 2 + 2 * (f p * mo R u p) + f p * D.Gv p.1.1 (f ⟨p.1, ·⟩) p.2) +
      ∑ p ∈ Ln n, (qf (range (D.B.d + 1 - p.1)) (extra1 (D.B.d + 1) p.1 (if p.1 < D.nd then D.T1 p.1 else 0)) (mo R u ⟨p, ·⟩) / 2 +
        D.ε * qf (range (D.B.d + 1 - p.1)) (extra2 (D.B.d + 1) p.1 (if p.1 < D.nd then D.T2 p.1 else 0)) (mo R u ⟨p, ·⟩)) := by
    rw [Pn, sum_sigma, ← sum_add_distrib]; refine sum_le_sum fun p _ => ?_
    --> p : Ix;  x✝ : p ∈ Ln n
    --> ⊢ X p ≤ ∑ s ∈ range (n - p.fst), (D.Λ (⟨p, s⟩.fst.fst + ⟨p, s⟩.snd) * mo R u ⟨p, s⟩ ^ 2 + 2 * (f ⟨p, s⟩ * mo R u ⟨p, s⟩) + f ⟨p, s⟩ * D.Gv ⟨p, s⟩.fst.fst (fun x => f ⟨⟨p, s⟩.fst, x⟩) ⟨p, s⟩.snd) + …
    have := o.channel h p.1 (mo R u ⟨p, ·⟩) (f ⟨p, ·⟩)
    by_cases e : p.1 < D.nd
    --> e : p.fst < D.nd
    · simp +contextual only [cl, if_pos e, hX] at this ⊢; linarith
    --> e : ¬p.fst < D.nd
    · rw [show X p = 0 from sum_eq_zero fun s hs => by have := o.B.lK s (mem_range.1 hs); /-> s : ℕ;  hs : s ∈ range D.B.S;  this : 2 * D.B.l s < D.B.K  ⊢ (if D.B.l s = p.fst then c ⟨s, p.snd⟩ else 0) * ((∑ t ∈ range D.B.S, D.H s t * if D.B.l t = p.fst then c ⟨t, p.snd⟩ else 0) + 2 * ∑ j ∈ range (D.B.d + 1 - p.fst), D.Phi s j * f ⟨p, j⟩) = 0 -/ rw [if_neg (by omega), zero_mul]]
      simpa [e, qf, extra1, extra2, extra] using this
  rw [sum_add_distrib (s := Pn n), sum_add_distrib (s := Pn n), ← mul_sum] at h2
  --> h2 : ∑ p ∈ Ln n, X p ≤ ∑ x ∈ Pn n, D.Λ (x.fst.fst + x.snd) * mo R u x ^ 2 + 2 * ∑ i ∈ Pn n, f i * mo R u i + ∑ x ∈ Pn n, f x * D.Gv x.fst.fst (fun x_1 => f ⟨x.fst, x_1⟩) x.snd + …
  rw [← tr_qf, tr_G h]; simp only [mul_sub (f _), sum_sub_distrib, Λ] at h2 ⊢; /-> h2 : ∑ p ∈ Ln n, X p ≤ ∑ x ∈ Pn n, (lam (x.fst.fst + x.snd) / 2 - D.z) * mo R u x ^ 2 + 2 * ∑ i ∈ Pn n, f i * mo R u i + … + …  ⊢ (lam n / 2 - D.z) * tail R n u + … ≤ K1 R D.z D.ε u + 2 * (∑ x ∈ Pn n, f x * mo R u x - ∑ x ∈ Pn n, f x * ∑ a ∈ D.B.A, D.Ph x a * c a) + ∑ p ∈ Pn n, f p * D.Gv p.fst.fst (fun x => f ⟨p.fst, x⟩) p.snd -/ linarith

lemma ec_low (l j) : ∀ i < l, ec l j i = 0 := fun i h => by simp [ec, ec0_lo h]
lemma Ur_low (l j) : ∀ i < l, conv D.B.d (l + j + 1) (D.B.thc D.th) (ec l j) i = 0 := fun i h =>
  conv_low (p := 0) (by simp) (ec_low l j) i (by omega)

lemma Uo_eq (p) {y} (h : In y) : D.Uo p y = Up R (D.B.θ D.th) p y := by
  simp only [Up, eb, orb_mul, Y00, one_mul, Basis.θ, E, pf_mul]; /-> ⊢ D.Uo p y = pot R (fun x => x⁻¹) (fun x => orb (fun r => pf (D.B.d + (p.fst.fst + p.snd + 1)) (conv D.B.d (p.fst.fst + p.snd + 1) (D.B.thc D.th) (ec p.fst.fst p.snd)) r) (fun w => Y p.fst.fst p.fst.snd w) x) y -/ exact (potV.poly (Ur_low _ _) _ h).symm

lemma Ut_pl (q) : Pl (D.B.l q) (2 * D.B.d + 3) (D.Ut q) := Pl.sum fun j hj => ((Vr_pl (Ur_low _ j)).mono le_rfl (by omega)).smul _

lemma OK.dens_low (o : D.OK) {k q r} (hq : q < D.B.S) (hr : r < D.B.S) (h : k ≤ D.B.l q + D.B.l r) : ∀ i < k, conv D.B.d D.B.d (D.B.c q) (D.B.c r) i = 0 :=
  fun i hi => conv_low (o.B.low q hq) (o.B.low r hr) i (by omega)

lemma OK.F_zero (o : D.OK) {k q r j} (hq : q < D.B.S) (hr : r < D.B.S) (h : D.top - k ≤ j) : D.F1 k q r j = 0 ∧ D.F2 k q r j = 0 := by
  unfold F1 F2; unfold top at h; split_ifs with e
  --> h : 3 * D.B.d + 3 - k ≤ j;  e : Sel (D.B.l q) (D.B.l r) k
  --> ⊢ (D.κ r * re k j fun s => D.B.θ D.th s * Vr UV (D.B.d + D.B.d) (conv D.B.d D.B.d (D.B.c q) (D.B.c r)) k s) = 0 ∧ (D.κ r * re k j fun s => D.Ut q s * D.B.ρ r s) = 0
  · rw [(((Pl.pf (a := 0) (by simp) : Pl 0 _ (D.B.θ D.th)).mul (Vr_pl (o.dens_low hq hr e.1))).mono (c := k) (by omega) le_rfl).re_zero (f := fun s => D.B.θ D.th s * _) (by omega),
      (((Ut_pl (D := D) q).mul (Pl.pf (n := D.B.d) (o.B.low r hr))).mono e.1 le_rfl).re_zero (f := fun s => D.Ut q s * D.B.ρ r s) (by omega)]; /-> ⊢ D.κ r * 0 = 0 ∧ D.κ r * 0 = 0 -/ simp
  --> h : 3 * D.B.d + 3 - k ≤ j;  e : ¬Sel (D.B.l q) (D.B.l r) k  ⊢ 0 = 0 ∧ 0 = 0
  · simp

def ang (D : Src) (F : ℕ → ℕ → ℕ → ℕ → ℝ) (p : Px) (q r : Ix) : ℝ := Ga (D.B.l q.1) q.2 (D.B.l r.1) r.2 p.1.1 p.1.2 * F p.1.1 q.1 r.1 p.2

lemma OK.f1_eq (o : D.OK) (p) {q r} (hq : q ∈ D.B.A) (hr : r ∈ D.B.A) : ∫ t, D.κ r.1 * (D.B.χ r t * D.Uo p t) * D.B.χ q t ∂mu R = D.ang D.F1 p q r := by
  have (t : Space) : D.κ r.1 * (D.B.χ r t * D.Uo p t) * D.B.χ q t = D.κ r.1 * (D.B.χ q t * D.B.χ r t * D.Uo p t) := by ring
  simp only [this]; simp only [integral_const_mul, Basis.χ, Uo, orb_ip3 (D.B.ρ_cont _) (D.B.ρ_cont _) (D.Ur_cont _ _), ang, F1]
  --> ⊢ D.κ r.fst * ((rint fun r_1 => D.B.ρ q.fst r_1 * D.B.ρ r.fst r_1 * D.Ur p.fst.fst p.snd r_1) * Ga (D.B.l q.fst) q.snd (D.B.l r.fst) r.snd p.fst.fst p.fst.snd) = Ga (D.B.l q.fst) q.snd (D.B.l r.fst) r.snd p.fst.fst p.fst.snd * if Sel (D.B.l q.fst) (D.B.l r.fst) p.fst.fst then D.κ r.fst * re p.fst.fst p.snd fun s => D.B.θ D.th s * Vr UV (D.B.d + D.B.d) (conv D.B.d D.B.d (D.B.c q.fst) (D.B.c r.fst)) p.fst.fst s else 0
  split_ifs with e
  swap; /-> e : ¬Sel (D.B.l q.fst) (D.B.l r.fst) p.fst.fst  ⊢ D.κ r.fst * ((rint fun r_1 => D.B.ρ q.fst r_1 * D.B.ρ r.fst r_1 * D.Ur p.fst.fst p.snd r_1) * Ga (D.B.l q.fst) q.snd (D.B.l r.fst) r.snd p.fst.fst p.fst.snd) = Ga (D.B.l q.fst) q.snd (D.B.l r.fst) r.snd p.fst.fst p.fst.snd * 0 -/ · simp [Ga_sel e]
  --> e : Sel (D.B.l q.fst) (D.B.l r.fst) p.fst.fst  ⊢ … = … * (D.κ r.fst * …)
  simp only [Basis.ρ, pf_mul, Ur]
  rw [Vr_symm (Ur_low _ _) (o.dens_low (Basis.mem_A.1 hq).1 (Basis.mem_A.1 hr).1 e.1)]
  --> ⊢ D.κ r.fst * ((rint fun s => pf (D.B.d + (p.fst.fst + p.snd + 1)) (conv D.B.d (p.fst.fst + p.snd + 1) (D.B.thc D.th) (ec p.fst.fst p.snd)) s * …) * Ga (D.B.l q.fst) q.snd (D.B.l r.fst) r.snd p.fst.fst p.fst.snd) = Ga (D.B.l q.fst) q.snd (D.B.l r.fst) r.snd p.fst.fst p.fst.snd * (D.κ r.fst * re p.fst.fst p.snd fun s => D.B.θ D.th s * Vr UV (D.B.d + D.B.d) (conv D.B.d D.B.d (D.B.c q.fst) (D.B.c r.fst)) p.fst.fst s)
  simp only [← pf_mul, re, Basis.θ, E, mul_right_comm _ (Vr ..)]; /-> ⊢ D.κ r.fst * ((rint fun s => pf D.B.d (D.B.thc D.th) s * pf (p.fst.fst + p.snd + 1) (ec p.fst.fst p.snd) s * …) * …) = … * (D.κ r.fst * rint fun r_1 => pf D.B.d (D.B.thc D.th) r_1 * pf (p.fst.fst + p.snd + 1) (ec p.fst.fst p.snd) r_1 * Vr UV (D.B.d + D.B.d) … p.fst.fst r_1) -/ ring

lemma OK.tr_ang (o : D.OK) {n} (h : D.top ≤ n) {F : ℕ → ℕ → ℕ → ℕ → ℝ} (hF : ∀ {k q r j}, q < D.B.S → r < D.B.S → D.top - k ≤ j → F k q r j = 0)
    {q r} (hq : q ∈ D.B.A) (hr : r ∈ D.B.A) (q' r') : tr (Pn n) D.G (fun p p' => D.ang F p q r * D.ang F p' q' r') =
      ∑ k ∈ range D.B.K, Ak k (D.B.l r.1) r.2 (D.B.l q'.1) q'.2 (D.B.l q.1) q.2 (D.B.l r'.1) r'.2 * D.GF F k q.1 r.1 q'.1 r'.1 := by
  rw [Basis.mem_A] at hq hr
  --> hq : q.fst < D.B.S ∧ q.snd < 2 * D.B.l q.fst + 1;  hr : r.fst < D.B.S ∧ r.snd < 2 * D.B.l r.fst + 1
  have sz := o.size; have := o.B.lK _ hq.1; have := o.B.lK _ hr.1; have : D.top = _ := top.eq_1 D
  --> sz : D.B.K ≤ D.nd ∧ D.nd ≤ D.B.d ∧ D.B.d < D.n;  this✝¹ : 2 * D.B.l q.fst < D.B.K
  --> this✝ : 2 * D.B.l r.fst < D.B.K;  this : D.top = 3 * D.B.d + 3
  rw [tr_G (by omega), sum_Pn, sum_cut (n := D.B.K) (by omega) fun k hk => by simp [ang, Ga_zero (show D.B.l q.1 + D.B.l r.1 < k by omega)]]
  --> ⊢ ∑ i ∈ range D.B.K, ∑ m ∈ range (2 * i + 1), ∑ j ∈ range (n - i), D.ang F ⟨⟨i, m⟩, j⟩ q r * D.Gv ⟨⟨i, m⟩, j⟩.fst.fst (fun x => D.ang F ⟨⟨⟨i, m⟩, j⟩.fst, x⟩ q' r') ⟨⟨i, m⟩, j⟩.snd = …
  refine sum_congr rfl fun k _ => ?_
  --> k : ℕ;  x✝ : k ∈ range D.B.K
  --> ⊢ ∑ m ∈ range (2 * k + 1), ∑ j ∈ range (n - k), D.ang F ⟨⟨k, m⟩, j⟩ q r * D.Gv ⟨⟨k, m⟩, j⟩.fst.fst (fun x => D.ang F ⟨⟨⟨k, m⟩, j⟩.fst, x⟩ q' r') ⟨⟨k, m⟩, j⟩.snd = …
  rw [Ak, sum_mul]; refine sum_congr rfl fun M _ => ?_
  --> M : ℕ;  x✝ : M ∈ range (2 * k + 1)
  --> ⊢ ∑ j ∈ range (n - k), D.ang F ⟨⟨k, M⟩, j⟩ q r * D.Gv ⟨⟨k, M⟩, j⟩.fst.fst (fun x => D.ang F ⟨⟨⟨k, M⟩, j⟩.fst, x⟩ q' r') ⟨⟨k, M⟩, j⟩.snd = Ga (D.B.l r.fst) r.snd (D.B.l q.fst) q.snd k M * Ga (D.B.l q'.fst) q'.snd (D.B.l r'.fst) r'.snd k M * D.GF F k q.fst r.fst q'.fst r'.fst
  rw [sum_cut (n := D.top - k) (by omega) fun j hj => by simp [ang, hF hq.1 hr.1 hj], GF, mul_sum, Ga_comm (D.B.l r.1)]
  --> ⊢ ∑ i ∈ range (D.top - k), D.ang F ⟨⟨k, M⟩, i⟩ q r * D.Gv ⟨⟨k, M⟩, i⟩.fst.fst (fun x => D.ang F ⟨⟨⟨k, M⟩, i⟩.fst, x⟩ q' r') ⟨⟨k, M⟩, i⟩.snd = ∑ i ∈ range (D.top - k), Ga (D.B.l q.fst) q.snd (D.B.l r.fst) r.snd k M * … * (F k q.fst r.fst i * D.Gv k (F k q'.fst r'.fst) i)
  refine sum_congr rfl fun j _ => ?_
  --> j : ℕ;  x✝ : j ∈ range (D.top - k)
  --> ⊢ D.ang F ⟨⟨k, M⟩, j⟩ q r * D.Gv ⟨⟨k, M⟩, j⟩.fst.fst (fun x => D.ang F ⟨⟨⟨k, M⟩, j⟩.fst, x⟩ q' r') ⟨⟨k, M⟩, j⟩.snd = … * (F k q.fst r.fst j * D.Gv k (F k q'.fst r'.fst) j)
  simp only [ang, Gv, mul_left_comm (D.Gd _ _ _), ← mul_sum]; split_ifs <;> ring

def lift (D : Src) (W : ℕ → ℕ → ℝ) (a b : Ix) : ℝ := if D.B.l a.1 = D.B.l b.1 ∧ a.2 = b.2 then W a.1 b.1 else 0

lemma sum_Ak (T : ℕ → ℕ → ℕ → ℕ → ℕ → ℝ) {r : Ix} (hr : r ∈ D.B.A) (r' : Ix) : ∑ q ∈ D.B.A, ∑ k ∈ range D.B.K,
    Ak k (D.B.l r.1) r.2 (D.B.l q.1) q.2 (D.B.l q.1) q.2 (D.B.l r'.1) r'.2 * T k q.1 r.1 q.1 r'.1 = D.lift (D.B.sq1 T) r r' := by
  rw [sum_comm]; simp only [Basis.A, sum_sigma, ← sum_mul, Ak, Ga_comm (D.B.l r.1) r.2, Ga_sum _ _ _ _ _ _ (Basis.mem_A.1 hr).2, lift]
  --> ⊢ ∑ y ∈ range D.B.K, ∑ x ∈ range D.B.S, (if D.B.l r.fst = D.B.l r'.fst ∧ r.snd = r'.snd then gam (D.B.l x) (D.B.l r.fst) y else 0) * T y x r.fst x r'.fst = if D.B.l r.fst = D.B.l r'.fst ∧ r.snd = r'.snd then D.B.sq1 T r.fst r'.fst else 0
  split_ifs <;> simp [Basis.sq1]

lemma OK.OS_le (o : D.OK) {n} (h : D.n ≤ n) : Psd D.B.A fun r r' => D.lift D.OS r r' -
    tr (Pn n) D.G fun p p' => ∫ t, D.κ r.1 * (D.B.χ r t * D.Uo p t) * (D.κ r'.1 * (D.B.χ r' t * D.Uo p' t)) ∂mu R := fun x => by
  --> ⊢ 0 ≤ qf D.B.A (fun r r' => D.lift D.OS r r' - tr (Pn n) D.G fun p p' => ∫ (t : Space), D.κ r.fst * (D.B.χ r t * D.Uo p t) * (D.κ r'.fst * (D.B.χ r' t * D.Uo p' t)) ∂mu R) x
  have sz := o.size
  --> sz : D.B.K ≤ D.nd ∧ D.nd ≤ D.B.d ∧ D.B.d < D.n
  obtain ⟨L, bL, hL⟩ : ∃ L, Bdd L ∧ ∀ t, L t = ind t * loc R (D.B.θ D.th) t := ⟨_, ker2.bdd_ind (F := fun _ => orb (fun r => r * (D.B.θ D.th r * D.B.θ D.th r)) (Y 0 0)) (by bdd) measurable_id, fun _ => rfl⟩
  obtain ⟨W, bW, hW⟩ : ∃ W, Bdd W ∧ ∀ t, W t = (D.Λ D.n)⁻¹ * L t + orb D.ω (fun _ => 1) t - ∑ p ∈ Pn n, ∑ q ∈ Pn n, D.G p q * (D.Uo p t * D.Uo q t) := ⟨_, by bdd, fun _ => rfl⟩
  --> W : Space → ℝ;  bW : Bdd W
  --> hW : ∀ (t : Space), W t = (D.Λ D.n)⁻¹ * L t + orb D.ω (fun x => 1) t - ∑ p ∈ Pn n, ∑ q ∈ Pn n, D.G p q * (D.Uo p t * D.Uo q t)
  have W0 (t : Space) : 0 ≤ W t := by
    rw [hW, hL]
    --> ⊢ 0 ≤ (D.Λ D.n)⁻¹ * (ind t * loc R (D.B.θ D.th) t) + orb D.ω (fun x => 1) t - ∑ p ∈ Pn n, ∑ q ∈ Pn n, D.G p q * (D.Uo p t * D.Uo q t)
    by_cases i : In t
    swap; /-> i : ¬In t -/ · simp [ind, Uo, orb, i]
    --> i : In t
    have b := mul_le_mul_of_nonneg_left (Up_bessel (R := R) (D.B.θ_cont D.th) n t) (inv_pos.2 (o.Λ_pos (j := D.n) (by omega))).le
    --> b : (D.Λ D.n)⁻¹ * ∑ p ∈ Pn n, Up R (D.B.θ D.th) p t ^ 2 ≤ (D.Λ D.n)⁻¹ * loc R (D.B.θ D.th) t
    have e : ∑ p ∈ Pn n, (D.Uo p t * D.Gv p.1.1 (D.Uo ⟨p.1, ·⟩ t) p.2 - (D.Λ D.n)⁻¹ * D.Uo p t ^ 2) = D.ω ‖t‖ := by
      rw [← sum_subset (s₁ := Pn D.n) (fun p => by simp only [mem_Pn]; omega) fun p a b => by
        --> p : Px;  a : p ∈ Pn n;  b : p ∉ Pn D.n
        --> ⊢ D.Uo p t * D.Gv p.fst.fst (fun x => D.Uo ⟨p.fst, x⟩ t) p.snd - (D.Λ D.n)⁻¹ * D.Uo p t ^ 2 = 0
        rw [mem_Pn] at a b; have := dd_le (D := D) p.1.1; rw [Gv, if_neg (by omega), min_eq_right (by omega)]; ring, sum_Pn]
      --> ⊢ ∑ l ∈ range D.n, ∑ m ∈ range (2 * l + 1), ∑ j ∈ range (D.n - l), (D.Uo ⟨⟨l, m⟩, j⟩ t * D.Gv ⟨⟨l, m⟩, j⟩.fst.fst (fun x => D.Uo ⟨⟨⟨l, m⟩, j⟩.fst, x⟩ t) ⟨⟨l, m⟩, j⟩.snd - (D.Λ D.n)⁻¹ * D.Uo ⟨⟨l, m⟩, j⟩ t ^ 2) = D.ω ‖t‖
      refine sum_congr rfl fun l _ => ?_
      --> l : ℕ;  x✝ : l ∈ range D.n
      --> ⊢ … = (2 * ↑l + 1) * ∑ j ∈ range (D.n - l), D.Ur l j ‖t‖ * (D.Gv l (fun x => D.Ur l x ‖t‖) j - D.Ur l j ‖t‖ / D.Λ D.n)
      have := addition l (dir t) (dir t); rw [dot_self, P_one, mul_one] at this
      --> this : ∑ u ∈ range (2 * l + 1), Y l u (dir t) * Y l u (dir t) = 2 * ↑l + 1
      rw [← this, sum_mul_sum]; refine sum_congr rfl fun m _ => sum_congr rfl fun j _ => ?_
      --> m : ℕ;  x✝¹ : m ∈ range (2 * l + 1);  j : ℕ;  x✝ : j ∈ range (D.n - l)
      --> ⊢ … - … = Y l m (dir t) * Y l m (dir t) * (D.Ur l j ‖t‖ * …)
      simp only [Uo, orb, if_pos i, Gv, ← mul_assoc (D.Gd _ _ _), ← sum_mul]; /-> ⊢ (D.Ur l j ‖t‖ * Y l m (dir t) * if j < D.dd l then (∑ i ∈ range (D.dd l), D.Gd l j i * D.Ur l i ‖t‖) * Y l m (dir t) else D.Ur l j ‖t‖ * Y l m (dir t) / D.Λ (min (l + j) D.n)) - (D.Λ D.n)⁻¹ * (D.Ur l j ‖t‖ * Y l m (dir t)) ^ 2 = Y l m (dir t) * Y l m (dir t) * (D.Ur l j ‖t‖ * ((if j < D.dd l then ∑ x ∈ range (D.dd l), D.Gd l j x * D.Ur l x ‖t‖ else D.Ur l j ‖t‖ / D.Λ (min (l + j) D.n)) - D.Ur l j ‖t‖ / D.Λ D.n)) -/ split_ifs <;> ring
    rw [sum_sub_distrib, ← mul_sum, ← tr_G (by omega) (D.Uo · t) (D.Uo · t), tr] at e
    --> e : ∑ i ∈ Pn n, ∑ j ∈ Pn n, D.G i j * (D.Uo i t * D.Uo j t) - (D.Λ D.n)⁻¹ * ∑ i ∈ Pn n, D.Uo i t ^ 2 = D.ω ‖t‖
    simp only [← Uo_eq _ i] at b; simp only [ind, orb, if_pos i]; /-> b : (D.Λ D.n)⁻¹ * ∑ x ∈ Pn n, D.Uo x t ^ 2 ≤ (D.Λ D.n)⁻¹ * loc R (D.B.θ D.th) t  ⊢ 0 ≤ (D.Λ D.n)⁻¹ * (1 * 1 * loc R (D.B.θ D.th) t) + D.ω ‖t‖ * 1 - … -/ linarith
  refine (integral_nonneg (μ := mu R) fun t => mul_nonneg (mul_self_nonneg (∑ r ∈ D.B.A, x r * D.κ r.1 * D.B.χ r t)) (W0 t)).trans_eq ?_
  --> ⊢ ∫ (x_1 : Space), ((∑ r ∈ D.B.A, x r * D.κ r.fst * D.B.χ r x_1) * ∑ r ∈ D.B.A, x r * D.κ r.fst * D.B.χ r x_1) * W x_1 ∂mu R = …
  simp only [sum_mul_sum]; simp only [sum_mul, mul_mul_mul_comm (x _ * _) (D.B.χ _ _), mul_assoc (x _ * _ * _)]; lin
  --> ⊢ ∑ x_1 ∈ D.B.A, ∑ x_2 ∈ D.B.A, x x_1 * D.κ x_1.fst * (x x_2 * D.κ x_2.fst) * ∫ (a : Space), D.B.χ x_1 a * D.B.χ x_2 a * W a ∂mu R = …
  refine sum_congr rfl fun r hr => sum_congr rfl fun r' _ => ?_
  --> r : Ix;  hr : r ∈ D.B.A;  r' : Ix;  x✝ : r' ∈ D.B.A
  --> ⊢ x r * D.κ r.fst * (x r' * D.κ r'.fst) * ∫ (a : Space), D.B.χ r a * D.B.χ r' a * W a ∂mu R = x r * … r r' * x r'
  have a : ∫ t, D.B.χ r t * D.B.χ r' t * L t ∂mu R = D.Loc r.1 r'.1 * ∫ w, Y (D.B.l r.1) r.2 w * Y (D.B.l r'.1) r'.2 w ∂σ := by
    rw [Loc, ← inv_sq_int (R := R) _ _ _ _ (by fun_prop), ker2.prod (by bdd) (by bdd)]
    --> ⊢ … = ∫ (y : Space), orb (pf (D.B.d + D.B.d) (conv D.B.d D.B.d (D.B.c r.fst) (D.B.c r'.fst))) (fun w => …) y * pot R (fun x => x⁻¹ ^ 2) (orb (fun r => r * pf (D.B.d + D.B.d) (conv D.B.d D.B.d (D.B.thc D.th) (D.B.thc D.th)) r) (Y 0 0)) y ∂mu R
    simp only [hL, Basis.χ, orb_mul, orb_ind, loc, Basis.ρ, Basis.θ, pf_mul]
  have b : ∫ t, D.B.χ r t * D.B.χ r' t * orb D.ω (fun _ => 1) t ∂mu R = (rint fun s => D.B.ρ r.1 s * D.B.ρ r'.1 s * D.ω s) * ∫ w, Y (D.B.l r.1) r.2 w * Y (D.B.l r'.1) r'.2 w ∂σ := by
    simp only [Basis.χ, orb_mul, mul_one]; /-> ⊢ ∫ (t : Space), orb (fun r_1 => D.B.ρ r.fst r_1 * D.B.ρ r'.fst r_1 * D.ω r_1) (fun w => …) t ∂mu R = (rint fun r_1 => D.B.ρ r.fst r_1 * D.B.ρ r'.fst r_1 * D.ω r_1) * ∫ (w : ↑Sph), Y (D.B.l r.fst) r.snd w * Y (D.B.l r'.fst) r'.snd w ∂σ -/ exact int_orb' (Bdd.int (by bdd))
  --> b : ∫ (t : Space), D.B.χ r t * D.B.χ r' t * orb D.ω (fun x => 1) t ∂mu R = (rint fun s => D.B.ρ r.fst s * D.B.ρ r'.fst s * D.ω s) * ∫ (w : ↑Sph), Y (D.B.l r.fst) r.snd w * Y (D.B.l r'.fst) r'.snd w ∂σ
  have c (p p' : Px) (t : Space) : D.κ r.1 * (D.B.χ r t * D.Uo p t) * (D.κ r'.1 * (D.B.χ r' t * D.Uo p' t)) =
    D.κ r.1 * D.κ r'.1 * (D.B.χ r t * D.B.χ r' t * (D.Uo p t * D.Uo p' t)) := by ring
  simp only [c, integral_const_mul, tr_mul]
  --> ⊢ … = x r * (D.lift D.OS r r' - D.κ r.fst * D.κ r'.fst * tr (Pn n) D.G fun i j => ∫ (a : Space), D.B.χ r a * D.B.χ r' a * (D.Uo i a * D.Uo j a) ∂mu R) * x r'
  simp only [hW, mul_sub (_ * D.B.χ r' _), mul_add, mul_sum, mul_left_comm (_ * D.B.χ r' _) (D.G _ _), mul_left_comm (_ * D.B.χ r' _) (D.Λ D.n)⁻¹]; lin
  --> ⊢ … * ((D.Λ D.n)⁻¹ * ∫ (a : Space), D.B.χ r a * D.B.χ r' a * L a ∂mu R + ∫ (x : Space), D.B.χ r x * D.B.χ r' x * orb D.ω (fun x => 1) x ∂mu R - ∑ x ∈ Pn n, ∑ x_1 ∈ Pn n, D.G x x_1 * ∫ (a : Space), D.B.χ r a * D.B.χ r' a * (D.Uo x a * D.Uo x_1 a) ∂mu R) = …
  simp only [a, b, Y_orth, (Basis.mem_A.1 hr).2, and_true, lift, OS, tr]; split_ifs <;> ring

end Src
end HP
end

/-! # The energy of a symmetric state, in terms of its first two particles -/
noncomputable section
namespace HP
open Finset
variable {R : ℝ} {n : ℕ}

lemma V_bound (R) : ∃ C, ∀ y : Space, Integrable (fun x => ‖x - y‖⁻¹) (mu R) ∧ ∫ x, |‖x - y‖⁻¹| ∂mu R ≤ C := by
  obtain ⟨C, D, hD, H⟩ := kerV.bound R
  --> C D : ℝ;  hD : 0 ≤ D
  --> H : ∀ (y : Space), Integrable (fun x => ‖x - y‖⁻¹) (mu R) ∧ ∫ (x : Space), |‖x - y‖⁻¹| ∂mu R ≤ C + D * ‖y‖
  refine ⟨max (C + D * (2 + |R|)) (∫ _, 1 ∂mu R), fun y => ⟨(H y).1, ?_⟩⟩
  --> y : Space  ⊢ ∫ (x : Space), |‖x - y‖⁻¹| ∂mu R ≤ max (C + D * (2 + |R|)) (∫ (x : Space), 1 ∂mu R)
  rcases le_total ‖y‖ (2 + |R|) with h | h
  --> h : ‖y‖ ≤ 2 + |R|
  · exact le_max_of_le_left ((H y).2.trans (by gcongr))
  --> h : 2 + |R| ≤ ‖y‖
  refine le_max_of_le_right (integral_mono_ae (H y).1.abs (integrable_const _) ((ae_restrict_mem measurableSet_ball).mono fun x hx => ?_))
  --> x : Space;  hx : x ∈ Metric.ball 0 (1 + |R|)  ⊢ (fun x => |‖x - y‖⁻¹|) x ≤ (fun x => 1) x
  rw [mem_ball_zero_iff] at hx
  --> hx : ‖x‖ < 1 + |R|
  simp only [abs_inv, abs_norm]; /-> ⊢ ‖x - y‖⁻¹ ≤ 1 -/ exact inv_le_one_of_one_le₀ (by rw [norm_sub_rev]; /-> ⊢ 1 ≤ ‖y - x‖ -/ linarith [norm_sub_norm_le y x])

lemma V_bdd {β} [MeasurableSpace β] {F : β → Space → ℝ} (hF : Bdd fun p : β × Space => F p.1 p.2) {y : β → Space} (hy : Measurable y) :
    Bdd fun z => pot R (·⁻¹) (F z) (y z) :=
  let ⟨C, H⟩ := V_bound R; Bdd.kernel (W := fun z x => ‖x - y z‖⁻¹) (by fun_prop) C (fun _ => H _) hF

lemma Good.ins {ψ : St (n + 1)} (h : Good ψ) (j : Fin (n + 1)) (t z) : ψ (j.insertNth t z) = ψ (cons t z) := by
  obtain ⟨_, G, rfl⟩ := h; simp only [ms_cons]; /-> G : Multiset Space → ℝ;  bdd✝ : Bdd fun x => G (ms x)  ⊢ G (ms (j.insertNth t z)) = G (t ::ₘ ms z) -/ simp [ms, Fin.sum_univ_succAbove _ j]
lemma Good.slice {ψ : St (n + 1)} (h : Good ψ) (t) : Good fun z => ψ (cons t z) := by
  refine ⟨h.bdd.comp (by fun_prop), ?_⟩
  --> ⊢ ∃ G, (fun z => ψ (cons t z)) = fun x => G (ms x)
  obtain ⟨_, G, rfl⟩ := h; exact ⟨fun m => G (t ::ₘ m), by simp⟩

lemma Good.sing {ψ : St (n + 1)} (h : Good ψ) (j : Fin (n + 1)) {y : Cf n → Space} (hy : Measurable y) :
    Integrable (fun x => ‖x j - y (j.removeNth x)‖⁻¹ * ψ x ^ 2) (pm (mu R) (n + 1)) ∧
    ∫ x, ‖x j - y (j.removeNth x)‖⁻¹ * ψ x ^ 2 ∂pm (mu R) (n + 1) = ∫ z, pot R (·⁻¹) (fun t => ψ (cons t z) ^ 2) (y z) ∂pm (mu R) n := by
  have b := h.bdd
  --> b : Bdd ψ
  obtain ⟨C, H⟩ := V_bound R
  --> C : ℝ
  --> H : ∀ (y : Space), Integrable (fun x => ‖x - y‖⁻¹) (mu R) ∧ ∫ (x : Space), |‖x - y‖⁻¹| ∂mu R ≤ C
  have i : Integrable (fun p : Space × Cf n => ‖p.1 - y p.2‖⁻¹ * ψ (cons p.1 p.2) ^ 2) ((mu R).prod (pm (mu R) n)) := by
    refine Bdd.int_mul (by bdd) ((integrable_prod_iff' (Measurable.aestronglyMeasurable (by fun_prop))).2 ⟨.of_forall fun z => (H (y z)).1, ?_⟩)
    --> ⊢ Integrable (fun y_1 => ∫ (x : Space), ‖‖(x, y_1).1 - y (x, y_1).2‖⁻¹‖ ∂mu R) (pm (mu R) n)
    simpa [pot] using (V_bdd (R := R) (F := fun _ _ => 1) (Bdd.const 1) hy).int
  have mp := (measurePreserving_piFinSuccAbove (fun _ => mu R) j).symm
  --> mp : MeasurePreserving (⇑(MeasurableEquiv.piFinSuccAbove (fun x => Space) j).symm) ((mu R).prod (Measure.pi fun j => mu R)) (Measure.pi fun x => mu R)
  have e (p : Space × Cf n) : (MeasurableEquiv.piFinSuccAbove (fun _ => Space) j).symm p = j.insertNth p.1 p.2 := rfl
  --> e : ∀ (p : Space × (Fin n → Space)), (MeasurableEquiv.piFinSuccAbove (fun x => Space) j).symm p = j.insertNth p.1 p.2
  rw [← mp.integrable_comp_emb (MeasurableEquiv.measurableEmbedding _), ← mp.integral_comp']
  --> ⊢ Integrable (… ∘ ⇑(MeasurableEquiv.piFinSuccAbove (fun x => Space) j).symm) ((mu R).prod (Measure.pi fun j => mu R)) ∧ ∫ (x : Space × (Fin n → Space)), ‖(MeasurableEquiv.piFinSuccAbove (fun x => Space) j).symm x j - y (j.removeNth ((MeasurableEquiv.piFinSuccAbove (fun x => Space) j).symm x))‖⁻¹ * ψ ((MeasurableEquiv.piFinSuccAbove (fun x => Space) j).symm x) ^ 2 ∂(mu R).prod (Measure.pi fun j => mu R) = …
  simp only [Function.comp_def, e, h.ins, Fin.insertNth_apply_same, Fin.removeNth_insertNth]
  --> ⊢ Integrable (fun x => ‖x.1 - y x.2‖⁻¹ * ψ (cons x.1 x.2) ^ 2) … ∧ ∫ (x : Space × (Fin n → Space)), ‖x.1 - y x.2‖⁻¹ * ψ (cons x.1 x.2) ^ 2 ∂… = …
  exact ⟨i, integral_prod_symm _ i⟩

lemma slice_smooth {ψ : St (n + 1)} (h : ContDiff ℝ 1 ψ) (c : HasCompactSupport ψ) (z) :
    ContDiff ℝ 1 (fun t => ψ (cons t z)) ∧ HasCompactSupport fun t => ψ (cons t z) := by
  refine ⟨h.comp (contDiff_pi.2 fun i => by induction i using Fin.cases <;> simp [cons] <;> fun_prop), ?_⟩
  --> ⊢ HasCompactSupport fun t => ψ (cons t z)
  exact .intro (c.image (continuous_apply 0)) fun t ht => image_eq_zero_of_notMem_tsupport fun e => ht ⟨_, e, rfl⟩

def kin (ψ : St n) (i : Fin n) (x : Cf n) : ℝ := ∑ k, fderiv ℝ ψ x (Pi.single i (ee k)) ^ 2

lemma kin_bdd {ψ : St n} (h : ContDiff ℝ 1 ψ) (c : HasCompactSupport ψ) (i) : Bdd (kin ψ i) := by
  have := h.continuous_fderiv one_ne_zero
  --> this : Continuous (fderiv ℝ ψ)
  exact .of_cont (by unfold kin; fun_prop) ((c.fderiv ℝ).comp_left (g := fun D : Cf n →L[ℝ] ℝ => ∑ k, D (Pi.single i (ee k)) ^ 2) (by simp))

lemma Good.kin_eq {ψ : St (n + 1)} (g : Good ψ) (h : ContDiff ℝ 1 ψ) (i : Fin (n + 1)) (t z) :
    kin ψ i (i.insertNth t z) = gsq (fderiv ℝ (fun t => ψ (cons t z)) t) := by
  have := (h.differentiable one_ne_zero _).hasFDerivAt.comp t (hasFDerivAt_update (𝕜 := ℝ) (i := i) (i.insertNth (α := fun _ => Space) t z) t)
  --> this : HasFDerivAt (ψ ∘ Function.update (i.insertNth t z) i) (fderiv ℝ ψ (Function.update (i.insertNth t z) i t) ∘SL ContinuousLinearMap.pi (Pi.single i (ContinuousLinearMap.id ℝ Space))) t
  simp only [Function.comp_def, Fin.update_insertNth, g.ins] at this
  --> this : HasFDerivAt (fun x => ψ (cons x z)) (fderiv ℝ ψ (i.insertNth t z) ∘SL …) t
  rw [this.fderiv]; refine sum_congr rfl fun k _ => ?_
  --> k : Fin 3;  x✝ : k ∈ univ
  --> ⊢ (fderiv ℝ ψ (i.insertNth t z)) (Pi.single i (ee k)) ^ 2 = (fderiv ℝ ψ (i.insertNth t z) ∘SL ContinuousLinearMap.pi (Pi.single i (ContinuousLinearMap.id ℝ Space))) (ee k) ^ 2
  rw [ContinuousLinearMap.comp_apply]; congr 2; funext j
  --> j : Fin (n + 1)
  --> ⊢ Pi.single i (ee k) j = (ContinuousLinearMap.pi (Pi.single i (ContinuousLinearMap.id ℝ Space))) (ee k) j
  by_cases e : j = i <;> simp [e, Pi.single_apply]

lemma Good.K1_bdd {ψ : St (n + 1)} (g : Good ψ) (h : ContDiff ℝ 1 ψ) (c : HasCompactSupport ψ) (a ε) :
    Bdd fun z => K1 R a ε fun t => ψ (cons t z) := by
  have := kin_bdd h c 0; have := g.bdd
  --> this✝ : Bdd (kin ψ 0);  this : Bdd ψ
  simp only [K1, ← g.kin_eq h 0, Fin.insertNth_zero', ← cons.eq_1]
  --> ⊢ Bdd fun z => ∫ (x : Space), 1 / 2 * kin ψ 0 (cons x z) + ε * ψ (cons x z) ^ 2 ∂mu R - a * pot R (fun x => x⁻¹) (fun x => ψ (cons x z) ^ 2) 0
  exact Bdd.sub (by fun_prop) ((Bdd.const _).mul (V_bdd (by bdd) measurable_const))

/-- The energy per particle, with nuclear attraction `a`, repulsion `L` and shift `ε`. -/
def perParticle (R a L ε : ℝ) (ψ : St (n + 2)) : ℝ := ∫ z, K1 R a ε (fun t => ψ (cons t z)) ∂pm (mu R) (n + 1) +
  L * (n + 1) / 2 * ∫ z, I2 R (·⁻¹) (fun x y => ψ (cons x (cons y z)) ^ 2) ∂pm (mu R) n

lemma potential_eq (Z : ℝ) (x : Cf n) : potential [(Z, !₂[0, 0, 0])] x = ∑ i, (∑ j ∈ Iio i, ‖x i - x j‖⁻¹ - Z * ‖x i - 0‖⁻¹) := by
  rw [show (!₂[0, 0, 0] : Space) = 0 by ext i; fin_cases i <;> rfl]; /-> ⊢ potential [(Z, 0)] x = ∑ i, (∑ j < i, ‖x i - x j‖⁻¹ - Z * ‖x i - 0‖⁻¹) -/ simp [potential, div_eq_mul_inv]

lemma Good.energy {ψ : St (n + 2)} (g : Good ψ) (h : ContDiff ℝ 1 ψ) (c : HasCompactSupport ψ) (Z L ε : ℝ) :
    ∫ x, kinetic ψ x + L * potential [(Z, !₂[0, 0, 0])] x * ψ x ^ 2 ∂pm (mu R) (n + 2) = (n + 2) * (perParticle R (Z * L) L ε ψ - ε * ip (mu R) ψ ψ) := by
  have bk := kin_bdd h c; have b := g.bdd
  --> bk : ∀ (i : Fin (n + 2)), Bdd (kin ψ i);  b : Bdd ψ
  have s1 (i : Fin (n + 2)) := g.sing (R := R) i (y := fun _ => 0) measurable_const
  --> s1 : ∀ (i : Fin (n + 2)), Integrable (fun x => ‖x i - 0‖⁻¹ * ψ x ^ 2) (pm (mu R) (n + 1 + 1)) ∧ ∫ (x : Fin (n + 1 + 1) → Space), ‖x i - 0‖⁻¹ * ψ x ^ 2 ∂pm (mu R) (n + 1 + 1) = ∫ (z : Fin (n + 1) → Space), pot R (fun x => x⁻¹) (fun t => ψ (cons t z) ^ 2) 0 ∂pm (mu R) (n + 1)
  have s2 (i j : Fin (n + 2)) (e : j ∈ Iio i) : Integrable (fun x => ‖x i - x j‖⁻¹ * ψ x ^ 2) (pm (mu R) (n + 2)) ∧
      ∫ x, ‖x i - x j‖⁻¹ * ψ x ^ 2 ∂pm (mu R) (n + 2) = ∫ z, I2 R (·⁻¹) (fun x y => ψ (cons x (cons y z)) ^ 2) ∂pm (mu R) n := by
    obtain ⟨k, rfl⟩ := Fin.exists_succAbove_eq (mem_Iio.1 e).ne
    --> k : Fin (n + 1);  e : i.succAbove k ∈ Iio i
    --> ⊢ Integrable (fun x => ‖x i - x (i.succAbove k)‖⁻¹ * ψ x ^ 2) (pm (mu R) (n + 2)) ∧ ∫ (x : Fin (n + 2) → Space), ‖x i - x (i.succAbove k)‖⁻¹ * ψ x ^ 2 ∂pm (mu R) (n + 2) = …
    obtain ⟨p, q⟩ := g.sing (R := R) i (measurable_pi_apply k)
    --> p : Integrable (fun x => ‖x i - i.removeNth x k‖⁻¹ * ψ x ^ 2) (pm (mu R) (n + 1 + 1))
    --> q : ∫ (x : Fin (n + 1 + 1) → Space), ‖x i - i.removeNth x k‖⁻¹ * ψ x ^ 2 ∂pm (mu R) (n + 1 + 1) = ∫ (z : Fin (n + 1) → Space), pot R (fun x => x⁻¹) (fun t => ψ (cons t z) ^ 2) (z k) ∂pm (mu R) (n + 1)
    refine ⟨p, q.trans ?_⟩
    --> ⊢ ∫ (z : Fin (n + 1) → Space), pot R (fun x => x⁻¹) (fun t => ψ (cons t z) ^ 2) (z k) ∂pm (mu R) (n + 1) = …
    rw [int_ins (V_bdd (by bdd) (measurable_pi_apply k)) k]
    --> ⊢ ∫ (z : Fin n → Space), ∫ (t : Space), pot R (fun x => x⁻¹) (fun t_1 => ψ (cons t_1 (k.insertNth t z)) ^ 2) (k.insertNth t z k) ∂mu R ∂pm (mu R) n = …
    refine integral_congr_ae (.of_forall fun z => ?_)
    --> z : Fin n → Space  ⊢ (fun z => …) z = (fun z => …) z
    simp only [Fin.insertNth_apply_same, fun t => (g.slice t).ins k]; /-> ⊢ ∫ (t : Space), pot R (fun x => x⁻¹) (fun t_1 => ψ (cons t_1 (cons t z)) ^ 2) t ∂mu R = … -/ rw [kerV.iter (by bdd)]
  have i2 (i : Fin (n + 2)) := integrable_finsetSum (Iio i) fun j e => (s2 i j e).1
  --> i2 : ∀ (i : Fin (n + 2)), Integrable (fun a => ∑ i_1 < i, ‖a i - a i_1‖⁻¹ * ψ a ^ 2) (pm (mu R) (n + 2))
  have i3 (i : Fin (n + 2)) := ((i2 i).sub' ((s1 i).1.const_mul Z)).const_mul L
  --> i3 : ∀ (i : Fin (n + 2)), Integrable (fun x => L * (∑ i_1 < i, ‖x i - x i_1‖⁻¹ * ψ x ^ 2 - Z * (‖x i - 0‖⁻¹ * ψ x ^ 2))) (pm (mu R) (n + 2))
  have i1 (i : Fin (n + 2)) := ((bk i).int (μ := pm (mu R) (n + 2))).const_mul (1 / 2)
  --> i1 : ∀ (i : Fin (n + 2)), Integrable (fun x => 1 / 2 * kin ψ i x) (pm (mu R) (n + 2))
  trans ∫ x, ∑ i, (1 / 2 * kin ψ i x + L * (∑ j ∈ Iio i, ‖x i - x j‖⁻¹ * ψ x ^ 2 - Z * (‖x i - 0‖⁻¹ * ψ x ^ 2))) ∂pm (mu R) (n + 2)
  --> ⊢ … = ∫ (x : Fin (n + 2) → Space), ∑ i, (1 / 2 * kin ψ i x + L * (∑ j < i, ‖x i - x j‖⁻¹ * ψ x ^ 2 - Z * (‖x i - 0‖⁻¹ * ψ x ^ 2))) ∂pm (mu R) (n + 2)
  · refine integral_congr_ae (.of_forall fun x => ?_)
    --> x : Fin (n + 2) → Space  ⊢ (fun x => …) x = (fun x => …) x
    simp only [potential_eq, kinetic]; rw [mul_sum, sum_mul, ← sum_add_distrib]
    --> ⊢ ∑ x_1, (∑ k, (fderiv ℝ ψ x) (Pi.single x_1 (EuclideanSpace.single k 1)) ^ 2 / 2 + L * (∑ j < x_1, ‖x x_1 - x j‖⁻¹ - Z * ‖x x_1 - 0‖⁻¹) * ψ x ^ 2) = …
    exact sum_congr rfl fun i _ => by rw [← sum_div, ← sum_mul]; simp only [kin, ee]; /-> i : Fin (n + 2);  x✝ : i ∈ univ  ⊢ (∑ i_1, (fderiv ℝ ψ x) (Pi.single i (EuclideanSpace.single i_1 1)) ^ 2) / 2 + L * (∑ j < i, ‖x i - x j‖⁻¹ - Z * ‖x i - 0‖⁻¹) * ψ x ^ 2 = 1 / 2 * ∑ i_1, (fderiv ℝ ψ x) (Pi.single i (EuclideanSpace.single i_1 1)) ^ 2 + L * ((∑ j < i, ‖x i - x j‖⁻¹) * ψ x ^ 2 - Z * (‖x i - 0‖⁻¹ * ψ x ^ 2)) -/ ring
  --> ⊢ ∫ (x : Fin (n + 2) → Space), ∑ i, (1 / 2 * kin ψ i x + L * (∑ j < i, ‖x i - x j‖⁻¹ * ψ x ^ 2 - Z * (‖x i - 0‖⁻¹ * ψ x ^ 2))) ∂pm (mu R) (n + 2) = …
  rw [integral_finsetSum _ fun i _ => (i1 i).fun_add (i3 i), sum_congr rfl fun i _ => by
    --> i : Fin (n + 2);  x✝ : i ∈ univ
    --> ⊢ ∫ (a : Fin (n + 2) → Space), 1 / 2 * kin ψ i a + L * (∑ i_1 < i, ‖a i - a i_1‖⁻¹ * ψ a ^ 2 - Z * (‖a i - 0‖⁻¹ * ψ a ^ 2)) ∂pm (mu R) (n + 2) = ?m.821 i
    rw [integral_add (i1 i) (i3 i), integral_const_mul, integral_const_mul, integral_sub (i2 i) ((s1 i).1.const_mul Z), integral_const_mul, (s1 i).2,
      integral_finsetSum _ fun j e => (s2 i j e).1, sum_congr rfl fun j e => (s2 i j e).2, int_ins (bk i) i]]
  --> ⊢ ∑ i, (1 / 2 * ∫ (z : Fin (n + 1) → Space), ∫ (t : Space), kin ψ i (i.insertNth t z) ∂mu R ∂pm (mu R) (n + 1) + L * (∑ j < i, ∫ (z : Fin n → Space), I2 R (fun x => x⁻¹) fun x y => ψ (cons x (cons y z)) ^ 2 ∂pm (mu R) n - Z * ∫ (z : Fin (n + 1) → Space), pot R (fun x => x⁻¹) (fun t => ψ (cons t z) ^ 2) 0 ∂pm (mu R) (n + 1))) = …
  have cnt (m : ℕ) : ∑ i : Fin m, (i : ℝ) = m * (m - 1) / 2 := by
    induction m with
    --> ⊢ ∑ i, ↑↑i = ↑0 * (↑0 - 1) / 2
    | zero => simp
    --> H : ∑ i, ↑↑i = ↑m * (↑m - 1) / 2  ⊢ ∑ i, ↑↑i = ↑(m + 1) * (↑(m + 1) - 1) / 2
    | succ m H => simp [Fin.sum_univ_castSucc, H]; /-> ⊢ ↑m * (↑m - 1) / 2 + ↑m = (↑m + 1) * ↑m / 2 -/ ring
  simp only [g.kin_eq h, sum_const, Fin.card_Iio, nsmul_eq_mul, sum_add_distrib, ← mul_sum, sum_sub_distrib, ← sum_mul, cnt, card_univ, Fintype.card_fin]
  --> ⊢ ↑(n + 2) * (1 / 2 * ∫ (z : Fin (n + 1) → Space), ∫ (t : Space), gsq (fderiv ℝ (fun t => ψ (cons t z)) t) ∂mu R ∂pm (mu R) (n + 1)) + L * (↑(n + 2) * (↑(n + 2) - 1) / 2 * … - ↑(n + 2) * (Z * …)) = …
  simp only [perParticle, K1, ← g.kin_eq h 0, Fin.insertNth_zero', ← cons.eq_1, ip, ← sq]
  rw [bsub (by bdd) ((Bdd.const _).mul (V_bdd (by bdd) measurable_const)), int_cons (b.pow 2)]; lin; push_cast; ring

lemma good_of_swap {ψ : St n} (b : Bdd ψ) (h : ∀ i j x, ψ (x ∘ Equiv.swap i j) = ψ x) : Good ψ := by
  classical
  have p (π : Equiv.Perm (Fin n)) : ∀ x, ψ (x ∘ π) = ψ x := by
    induction π using Equiv.Perm.swap_induction_on with
    --> ⊢ ∀ (x : Fin n → Space), ψ (x ∘ ⇑1) = ψ x
    | one => simp
    --> i j : Fin n;  a✝ : i ≠ j;  H : ∀ (x : Fin n → Space), ψ (x ∘ ⇑π) = ψ x
    --> ⊢ ∀ (x : Fin n → Space), ψ (x ∘ ⇑(Equiv.swap i j * π)) = ψ x
    | swap_mul π i j _ H => exact fun x => (H (x ∘ Equiv.swap i j)).trans (h i j x)
  refine ⟨b, (Function.factorsThrough_iff (f := ms) ψ).1 fun x y e => ?_⟩
  --> x y : Fin n → Space;  e : ms x = ms y  ⊢ ψ x = ψ y
  have (t : Space) : {i // x i = t} ≃ {i // y i = t} := Fintype.equivOfCardEq (by
    --> t : Space  ⊢ Fintype.card { i // x i = t } = Fintype.card { i // y i = t }
    simpa [ms, Multiset.count_sum', Multiset.count_singleton, Fintype.card_subtype, eq_comm (a := t)] using congrArg (Multiset.count t) e)
  rw [← p (.ofFiberEquiv this) y]; /-> ⊢ ψ x = ψ (y ∘ ⇑(Equiv.ofFiberEquiv this)) -/ exact congrArg ψ (funext fun i => (Equiv.ofFiberEquiv_map this i).symm)

lemma rescale (n) {L : ℝ} (hL : 0 < L) : ∃ c > 0, ∀ F : St n, ∫ x, F x = c * ∫ x, F (L • x) ∂pm ν n := by
  have e := Measure.isAddLeftInvariant_eq_smul (volume : Measure (Cf n)) (pm ν n)
  --> e : volume = volume.addHaarScalarFactor (pm ν n) • pm ν n
  have p := Measure.addHaarScalarFactor_pos_of_isAddHaarMeasure (volume : Measure (Cf n)) (pm ν n)
  --> p : 0 < volume.addHaarScalarFactor (pm ν n)
  generalize Measure.addHaarScalarFactor (volume : Measure (Cf n)) (pm ν n) = k at e p
  --> k : NNReal;  e : volume = k • pm ν n;  p : 0 < k
  refine ⟨k * L ^ Module.finrank ℝ (Cf n), by positivity, fun F => ?_⟩
  --> F : (Fin n → Space) → ℝ  ⊢ ∫ (x : Fin n → Space), F x = ↑k * L ^ Module.finrank ℝ (Fin n → Space) * …
  rw [e, integral_smul_nnreal_measure, Measure.integral_comp_smul_of_nonneg _ _ _ (hR := hL.le), NNReal.smul_def]
  --> ⊢ ↑k • ∫ (x : Fin n → Space), F x ∂pm ν n = … * (L ^ Module.finrank ℝ (Fin n → Space))⁻¹ • ∫ (x : Fin n → Space), F x ∂pm ν n
  simp only [smul_eq_mul]; /-> ⊢ ↑k * ∫ (x : Fin n → Space), F x ∂pm ν n = … * (… * ∫ (x : Fin n → Space), F x ∂pm ν n) -/ field_simp

/-- The energy and norm of a state, from the state with lengths in units of `L`. -/
lemma energy_scaled (n) (Z : ℝ) {L : ℝ} (hL : 0 < L) : ∃ c > 0, ∀ (R ε : ℝ) (ψ φ : St (n + 2)), (φ = fun x => ψ (L • x)) → Good φ → ContDiff ℝ 1 φ →
    HasCompactSupport φ → tsupport φ ⊆ Metric.ball 0 (1 + |R|) → ∫ x, ψ x ^ 2 = c * ip (mu R) φ φ ∧
      energy [(Z, !₂[0, 0, 0])] ψ = c / L ^ 2 * ((n + 2) * (perParticle R (Z * L) L ε φ - ε * ip (mu R) φ φ)) := by
  obtain ⟨c, hc, H⟩ := rescale (n + 2) hL
  --> c : ℝ;  hc : c > 0
  --> H : ∀ (F : (Fin (n + 2) → Space) → ℝ), ∫ (x : Fin (n + 2) → Space), F x = c * ∫ (x : Fin (n + 2) → Space), F (L • x) ∂pm ν (n + 2)
  refine ⟨c, hc, fun R ε ψ φ e g h cs sub => ?_⟩
  --> R ε : ℝ;  ψ φ : (Fin (n + 2) → Space) → ℝ;  e : φ = fun x => ψ (L • x);  g : Good φ
  --> h : ContDiff ℝ 1 φ;  cs : HasCompactSupport φ;  sub : tsupport φ ⊆ Metric.ball 0 (1 + |R|)
  have cut (F : St (n + 2)) (h : ∀ x ∉ tsupport φ, F x = 0) : ∫ x, F x ∂pm (mu R) (n + 2) = ∫ x, F x ∂pm ν (n + 2) := by
    rw [pm, mu, ← Measure.restrict_pi_pi]
    --> ⊢ (∫ (x : Fin (n + 2) → Space) in Set.univ.pi fun i => Metric.ball 0 (1 + |R|), F x ∂Measure.pi fun x => ν) = …
    exact setIntegral_eq_integral_of_forall_compl_eq_zero fun x hx => h x fun k => hx (by have := sub k; /-> x : Fin (n + 2) → Space;  hx : x ∉ Set.univ.pi fun i => Metric.ball 0 (1 + |R|);  k : x ∈ tsupport φ;  this : x ∈ Metric.ball 0 (1 + |R|)  ⊢ x ∈ Set.univ.pi fun i => Metric.ball 0 (1 + |R|) -/ rwa [ball_pi _ (by positivity)] at this)
  rw [← g.energy h cs, ip, cut _ fun x hx => by simp [image_eq_zero_of_notMem_tsupport hx],
    cut _ fun x hx => by simp [kinetic, image_eq_zero_of_notMem_tsupport hx, fderiv_of_notMem_tsupport ℝ hx], energy, H, H (fun x => kinetic ψ x + _)]
  --> ⊢ c * ∫ (x : Fin (n + 2) → Space), ψ (L • x) ^ 2 ∂pm ν (n + 2) = c * ∫ (x : Fin (n + 2) → Space), φ x * φ x ∂pm ν (n + 2) ∧ c * ∫ (x : Fin (n + 2) → Space), kinetic ψ (L • x) + potential [(Z, !₂[0, 0, 0])] (L • x) * ψ (L • x) ^ 2 ∂pm ν (n + 2) = c / L ^ 2 * ∫ (x : Fin (n + 2) → Space), kinetic φ x + L * potential [(Z, !₂[0, 0, 0])] x * φ x ^ 2 ∂pm ν (n + 2)
  subst e
  --> g : Good fun x => ψ (L • x);  h : ContDiff ℝ 1 fun x => ψ (L • x)
  --> cs : HasCompactSupport fun x => ψ (L • x)
  --> sub : (tsupport fun x => ψ (L • x)) ⊆ Metric.ball 0 (1 + |R|)
  --> cut : ∀ (F : (Fin (n + 2) → Space) → ℝ), (∀ x ∉ tsupport fun x => ψ (L • x), F x = 0) → …
  --> ⊢ … = c * ∫ (x : Fin (n + 2) → Space), (fun x => ψ (L • x)) x * (fun x => ψ (L • x)) x ∂pm ν (n + 2) ∧ … = c / L ^ 2 * ∫ (x : Fin (n + 2) → Space), kinetic (fun x => ψ (L • x)) x + L * potential [(Z, !₂[0, 0, 0])] x * (fun x => ψ (L • x)) x ^ 2 ∂pm ν (n + 2)
  refine ⟨by simp only [sq], ?_⟩
  --> ⊢ c * ∫ (x : Fin (n + 2) → Space), kinetic ψ (L • x) + potential [(Z, !₂[0, 0, 0])] (L • x) * ψ (L • x) ^ 2 ∂pm ν (n + 2) = c / L ^ 2 * ∫ (x : Fin (n + 2) → Space), kinetic (fun x => ψ (L • x)) x + L * potential [(Z, !₂[0, 0, 0])] x * (fun x => ψ (L • x)) x ^ 2 ∂pm ν (n + 2)
  simp only [← integral_const_mul]; refine integral_congr_ae (.of_forall fun x => ?_)
  --> x : Fin (n + 2) → Space
  --> ⊢ (fun a => c * (kinetic ψ (L • a) + potential [(Z, !₂[0, 0, 0])] (L • a) * ψ (L • a) ^ 2)) x = (fun a => c / L ^ 2 * (kinetic (fun x => ψ (L • x)) a + L * potential [(Z, !₂[0, 0, 0])] a * ψ (L • a) ^ 2)) x
  have a : kinetic (fun x => ψ (L • x)) x = L ^ 2 * kinetic ψ (L • x) := by
    simp only [kinetic, fderiv_comp_smul, ContinuousLinearMap.smul_apply, smul_eq_mul, mul_pow, mul_sum, mul_div_assoc]
  have b : potential [(Z, !₂[0, 0, 0])] (L • x) = L⁻¹ * potential [(Z, !₂[0, 0, 0])] x := by
    simp only [potential_eq, Pi.smul_apply, ← smul_sub, sub_zero, norm_smul, Real.norm_of_nonneg hL.le, mul_inv, mul_sum, mul_sub, mul_left_comm Z]
  simp only [a, b]; /-> ⊢ c * (kinetic ψ (L • x) + L⁻¹ * potential [(Z, !₂[0, 0, 0])] x * ψ (L • x) ^ 2) = c / L ^ 2 * (L ^ 2 * kinetic ψ (L • x) + L * potential [(Z, !₂[0, 0, 0])] x * ψ (L • x) ^ 2) -/ field_simp

theorem lower_of (n) {Z L ε e : ℝ} (hL : 0 < L) (H : ∀ R (φ : St (n + 2)), Good φ → ContDiff ℝ 1 φ → HasCompactSupport φ →
    e * ip (mu R) φ φ ≤ perParticle R (Z * L) L ε φ) (ψ) (h : IsState (n + 2) ψ) : (n + 2) * (e - ε) / L ^ 2 ≤ energy [(Z, !₂[0, 0, 0])] ψ := by
  obtain ⟨c, hc, K⟩ := energy_scaled n Z hL
  --> c : ℝ;  hc : c > 0
  --> K : ∀ (R ε : ℝ) (ψ φ : (Fin (n + 2) → Space) → ℝ), (φ = fun x => ψ (L • x)) → Good φ → ContDiff ℝ 1 φ → HasCompactSupport φ → tsupport φ ⊆ Metric.ball 0 (1 + |R|) → ∫ (x : Fin (n + 2) → Space), ψ x ^ 2 = c * ip (mu R) φ φ ∧ energy [(Z, !₂[0, 0, 0])] ψ = c / L ^ 2 * ((↑n + 2) * (perParticle R (Z * L) L ε φ - ε * ip (mu R) φ φ))
  obtain ⟨h1, h2, h3, h4⟩ := h
  --> h1 : ContDiff ℝ (↑⊤) ψ;  h2 : HasCompactSupport ψ
  --> h3 : ∀ (i j : Fin (n + 2)) (x : Fin (n + 2) → Space), ψ (x ∘ ⇑(Equiv.swap i j)) = ψ x
  --> h4 : ∫ (x : Fin (n + 2) → Space), ψ x ^ 2 = 1
  have s : ContDiff ℝ 1 fun x : Cf (n + 2) => ψ (L • x) := (h1.of_le (by simp)).comp (by fun_prop)
  have cs := h2.comp_smul hL.ne'
  --> cs : HasCompactSupport fun x => ψ (L • x)
  have g := good_of_swap (.of_cont s.continuous cs) fun i j x => h3 i j (L • x)
  --> g : Good fun x => ψ (L • x)
  obtain ⟨R, hR⟩ := cs.isBounded.subset_ball 0
  --> R : ℝ;  hR : (tsupport fun x => ψ (L • x)) ⊆ Metric.ball 0 R
  obtain ⟨a, b⟩ := K R ε ψ _ rfl g s cs (hR.trans (Metric.ball_subset_ball (by linarith [le_abs_self R])))
  --> a : ∫ (x : Fin (n + 2) → Space), ψ x ^ 2 = c * ip (mu R) (fun x => ψ (L • x)) fun x => ψ (L • x)
  --> b : energy [(Z, !₂[0, 0, 0])] ψ = c / L ^ 2 * ((↑n + 2) * ((perParticle R (Z * L) L ε fun x => ψ (L • x)) - ε * ip (mu R) (fun x => ψ (L • x)) fun x => ψ (L • x)))
  rw [b, ← mul_one (_ / _), ← h4, a]
  --> ⊢ (↑n + 2) * (e - ε) / L ^ 2 * (c * ip (mu R) (fun x => ψ (L • x)) fun x => ψ (L • x)) ≤ c / L ^ 2 * ((↑n + 2) * ((perParticle R (Z * L) L ε fun x => ψ (L • x)) - ε * ip (mu R) (fun x => ψ (L • x)) fun x => ψ (L • x)))
  exact le_of_eq_of_le (by ring) (mul_le_mul_of_nonneg_left (mul_le_mul_of_nonneg_left (sub_le_sub_right (H R _ g s cs) _) (by positivity)) (by positivity))

end HP
end

/-! # The Hall-Post inequality for clusters of three particles -/
noncomputable section
namespace HP
open Finset Basis
variable {R : ℝ} {n : ℕ}

namespace Src
variable {D : Src}
def O1 (D : Src) (n : ℕ) (s : ℝ) (r r' : ℕ) : ℝ := D.OP r r' + (1 + (n + 1) * s) * D.OQ r r'
def O2 (D : Src) (r r' : ℕ) : ℝ := D.OP r r' + 1 / 4 * D.OQ r r'
def src (D : Src) (p : Px) (r : Ix) (t : Space) : ℝ := D.κ r.1 * (D.B.χ r t * D.Uo p t) + ∑ q ∈ D.B.A, D.ang D.F2 p q r * D.B.χ q t
@[fun_prop] lemma src_bdd (p r) : Bdd (D.src p r) := by unfold src; /-> ⊢ Bdd fun t => D.κ r.fst * (D.B.χ r t * D.Uo p t) + ∑ q ∈ D.B.A, D.ang D.F2 p q r * D.B.χ q t -/ fun_prop

/-- What completing the square of the kinetic energy costs. -/
def cost (D : Src) (R s : ℝ) (Ψ : St (n + 2)) : ℝ := (n + 2) * (tr (range D.B.S) (D.O1 n s) (D.B.M1 R Ψ) +
  (n + 1) * (D.B.tr2 (sq2 (D.GF D.F)) (D.B.M2 R Ψ) + 1 / s * (tr (range D.B.S) D.O2 (D.B.M1 R Ψ) - D.B.tr2 (spread D.O2) (D.B.M2 R Ψ))))

lemma OK.cost_le (o : D.OK) {s} (hs : 0 < s) {N} (h : D.top + D.n ≤ N) {Ψ : St (n + 2)} (g : Good Ψ) :
    ∫ z, qf (Pn N) D.G (fun p => ∑ r ∈ D.B.A, cre (D.src p r) (D.B.a1 R Ψ r) z) ∂pm (mu R) (n + 2) ≤ D.cost R s Ψ := by
  have sz := o.size
  --> sz : D.B.K ≤ D.nd ∧ D.nd ≤ D.B.d ∧ D.B.d < D.n
  have e (p : Px) (q r : Ix) : D.ang D.F1 p q r + D.ang D.F2 p q r = D.ang D.F p q r := (mul_add ..).symm
  have t1 := @OK.tr_ang D o N (by omega) D.F1 fun a b c => (o.F_zero a b c).1
  --> t1 : ∀ {q r : Ix}, q ∈ D.B.A → r ∈ D.B.A → ∀ (q' r' : Ix), (tr (Pn N) D.G fun p p' => D.ang D.F1 p q r * D.ang D.F1 p' q' r') = ∑ k ∈ range D.B.K, Ak k (D.B.l r.fst) r.snd (D.B.l q'.fst) q'.snd (D.B.l q.fst) q.snd (D.B.l r'.fst) r'.snd * D.GF D.F1 k q.fst r.fst q'.fst r'.fst
  have t2 := @OK.tr_ang D o N (by omega) D.F fun a b c => by simp [F, o.F_zero a b c]
  --> t2 : ∀ {q r : Ix}, q ∈ D.B.A → r ∈ D.B.A → ∀ (q' r' : Ix), (tr (Pn N) D.G fun p p' => D.ang D.F p q r * D.ang D.F p' q' r') = ∑ k ∈ range D.B.K, Ak k (D.B.l r.fst) r.snd (D.B.l q'.fst) q'.snd (D.B.l q.fst) q.snd (D.B.l r'.fst) r'.snd * D.GF D.F k q.fst r.fst q'.fst r'.fst
  refine ((o.B.on (R := R)).collective hs (o.G_psd (n := N) (by omega)) (S := fun p r t => D.κ r.1 * (D.B.χ r t * D.Uo p t)) (by bdd) (D.ang D.F2) _
    (fun _ _ _ => rfl) (a1_good (B := D.B) (R := R) g) (D.lift D.OP) (D.lift D.OQ) (fun r hr r' hr' => ?_) fun x => ?_).trans_eq ?_
  --> r : Ix;  hr : r ∈ D.B.A;  r' : Ix;  hr' : r' ∈ D.B.A
  --> ⊢ (∑ q ∈ D.B.A, tr (Pn N) D.G fun p p' => (∫ (t : Space), D.κ r.fst * (D.B.χ r t * D.Uo p t) * D.B.χ q t ∂mu R + D.ang D.F2 p q r) * (∫ (t : Space), D.κ r'.fst * (D.B.χ r' t * D.Uo p' t) * D.B.χ q t ∂mu R + D.ang D.F2 p' q r')) = D.lift D.OP r r'
  · simp +contextual only [o.f1_eq, hr, hr', e, t2]; /-> ⊢ ∑ x ∈ D.B.A, ∑ k ∈ range D.B.K, Ak k (D.B.l r.fst) r.snd (D.B.l x.fst) x.snd (D.B.l x.fst) x.snd (D.B.l r'.fst) r'.snd * D.GF D.F k x.fst r.fst x.fst r'.fst = D.lift D.OP r r' -/ exact sum_Ak _ hr r'
  --> x : Ix → ℝ
  --> ⊢ 0 ≤ qf D.B.A (fun r r' => D.lift D.OQ r r' - ((tr (Pn N) D.G fun p p' => ∫ (t : Space), D.κ r.fst * (D.B.χ r t * D.Uo p t) * (D.κ r'.fst * (D.B.χ r' t * D.Uo p' t)) ∂mu R) - ∑ q ∈ D.B.A, tr (Pn N) D.G fun p p' => (∫ (t : Space), D.κ r.fst * (D.B.χ r t * D.Uo p t) * D.B.χ q t ∂mu R) * ∫ (t : Space), D.κ r'.fst * (D.B.χ r' t * D.Uo p' t) * D.B.χ q t ∂mu R)) x
  · refine (o.OS_le (R := R) (n := N) (by omega) x).trans_eq (sum_congr rfl fun r hr => sum_congr rfl fun r' hr' => ?_)
    --> r : Ix;  hr : r ∈ D.B.A;  r' : Ix;  hr' : r' ∈ D.B.A
    --> ⊢ x r * (fun r r' => D.lift D.OS r r' - tr (Pn N) D.G …) r r' * x r' = x r * (fun r r' => D.lift D.OQ r r' - ((tr (Pn N) D.G fun p p' => ∫ (t : Space), D.κ r.fst * (D.B.χ r t * D.Uo p t) * (D.κ r'.fst * (D.B.χ r' t * D.Uo p' t)) ∂mu R) - …)) r r' * x r'
    simp +contextual only [o.f1_eq, hr, hr', t1, sum_Ak]; simp only [lift, OQ]; /-> ⊢ x r * ((if D.B.l r.fst = D.B.l r'.fst ∧ r.snd = r'.snd then D.OS r.fst r'.fst else 0) - …) * x r' = x r * ((if D.B.l r.fst = D.B.l r'.fst ∧ r.snd = r'.snd then D.OS r.fst r'.fst - D.B.sq1 (D.GF D.F1) r.fst r'.fst else 0) - (… - if D.B.l r.fst = D.B.l r'.fst ∧ r.snd = r'.snd then D.B.sq1 (D.GF D.F1) r.fst r'.fst else 0)) * x r' -/ split_ifs <;> ring
  have l (c : ℝ) (M) : tr D.B.A (fun r r' => D.lift D.OP r r' + c * D.lift D.OQ r r') M = tr (range D.B.S) (fun r r' => D.OP r r' + c * D.OQ r r') (D.B.inv1 M) := by
    rw [← inv1_dual]; refine congrArg (tr _ · _) ?_; ext; unfold lift; /-> x✝¹ x✝ : Ix  ⊢ ((if D.B.l x✝¹.fst = D.B.l x✝.fst ∧ x✝¹.snd = x✝.snd then D.OP x✝¹.fst x✝.fst else 0) + c * if D.B.l x✝¹.fst = D.B.l x✝.fst ∧ x✝¹.snd = x✝.snd then D.OQ x✝¹.fst x✝.fst else 0) = if D.B.l x✝¹.fst = D.B.l x✝.fst ∧ x✝¹.snd = x✝.snd then D.OP x✝¹.fst x✝.fst + c * D.OQ x✝¹.fst x✝.fst else 0 -/ split_ifs <;> simp
  refine mul_eq (add_eq (l _ _) (mul_eq (add_eq ?_ (mul_eq ?_))))
  --> ⊢ ∑ r ∈ D.B.A, ∑ r' ∈ D.B.A, ∑ q ∈ D.B.A, ∑ q' ∈ D.B.A, (tr (Pn N) D.G fun p p' => (∫ (t : Space), D.κ r.fst * (D.B.χ r t * D.Uo p t) * D.B.χ q t ∂mu R + D.ang D.F2 p q r) * (∫ (t : Space), D.κ r'.fst * (D.B.χ r' t * D.Uo p' t) * D.B.χ q' t ∂mu R + D.ang D.F2 p' q' r')) * ip (mu R) (ann (mu R) (D.B.χ q') (D.B.a1 R Ψ r)) (ann (mu R) (D.B.χ q) (D.B.a1 R Ψ r')) = D.B.tr2 (sq2 (D.GF D.F)) (D.B.M2 R Ψ)
  · simp +contextual only [o.f1_eq, e, t2]
    --> ⊢ ∑ x ∈ D.B.A, ∑ x_1 ∈ D.B.A, ∑ x_2 ∈ D.B.A, ∑ x_3 ∈ D.B.A, (∑ k ∈ range D.B.K, Ak k (D.B.l x.fst) x.snd (D.B.l x_3.fst) x_3.snd (D.B.l x_2.fst) x_2.snd (D.B.l x_1.fst) x_1.snd * D.GF D.F k x_2.fst x.fst x_3.fst x_1.fst) * ip (mu R) (ann (mu R) (D.B.χ x_3) (D.B.a1 R Ψ x)) (ann (mu R) (D.B.χ x_2) (D.B.a1 R Ψ x_1)) = …
    rw [M2, ← inv2_dual]; refine sum_congr rfl fun r _ => ?_
    --> r : Ix;  x✝ : r ∈ D.B.A  ⊢ (long)
    rw [← sum_comm_cycle, sum_comm]
    exact sum_congr rfl fun q' _ => sum_congr rfl fun q _ => sum_congr rfl fun r' _ => by rw [a2_comm g q r']; /-> q' : Ix;  x✝² : q' ∈ D.B.A;  q : Ix;  x✝¹ : q ∈ D.B.A;  r' : Ix;  x✝ : r' ∈ D.B.A  ⊢ (long) -/ rfl
  --> ⊢ (tr D.B.A (fun r r' => D.lift D.OP r r' + 1 / 4 * D.lift D.OQ r r') fun r r' => ipQ (mu R) D.B.A D.B.χ (D.B.a1 R Ψ r) (D.B.a1 R Ψ r')) = tr (range D.B.S) D.O2 (D.B.M1 R Ψ) - D.B.tr2 (spread D.O2) (D.B.M2 R Ψ)
  · simp only [ipQ, tr_sub, tr_sum, tr_spread o.B]; simp only [l]; rfl

lemma OK.pairing (o : D.OK) {N} (h : D.top + D.n ≤ N) {ψ : St (n + 2)} (g : Good ψ) {r} (hr : r ∈ D.B.A) (z) :
    ∑ p ∈ Pn N, ann (mu R) (D.src p r) (fun z => ann (mw R) (eb p) ψ z - ∑ a ∈ D.B.A, D.Ph p a * D.B.a1 R ψ a z) z =
      ∑ p ∈ Pn N, ann (mu R) (fun t => D.κ r.1 * (D.B.χ r t * D.Uo p t)) (ann (mw R) (eb p) ψ) z -
        ∑ b ∈ D.B.A, ∑ a ∈ D.B.A, (∑ p ∈ Pn N, D.Ph p b * D.ang D.F2 p a r) * D.B.a2 R ψ b a z := by
  have sz := o.size; have b := g.bdd; have : D.top = _ := top.eq_1 D
  --> sz : D.B.K ≤ D.nd ∧ D.nd ≤ D.B.d ∧ D.B.d < D.n;  b : Bdd ψ;  this : D.top = 3 * D.B.d + 3
  have key (a : Ix) (ha : a ∈ D.B.A) : ∑ p ∈ Pn N, D.ang D.F2 p a r * ann (mu R) (D.B.χ a) (ann (mw R) (eb p) ψ) z =
      ∑ p ∈ Pn N, D.Ph p a * ann (mu R) (fun t => D.κ r.1 * (D.B.χ r t * D.Uo p t)) (D.B.a1 R ψ a) z := by
    rw [← ann_sum _ _ (by bdd) (by bdd), ← sum_ann _ _ (by bdd) (by bdd), a1, ← ann_comm g (D.B.χ_bdd a) (by bdd)]
    --> ⊢ ann (mu R) (D.B.χ a) (fun z => ∑ i ∈ Pn N, D.ang D.F2 i a r * ann (mw R) (eb i) ψ z) z = ann (mu R) (D.B.χ a) (ann (mu R) (fun t => ∑ i ∈ Pn N, D.Ph i a * (D.κ r.fst * (D.B.χ r t * D.Uo i t))) ψ) z
    refine congrArg (ann _ _ · _) (funext fun z => ?_)
    --> z : Fin (n + 1) → Space  ⊢ … = ann (mu R) … ψ z
    have (t : Space) : ∑ p ∈ Pn N, D.Ph p a * (D.κ r.1 * (D.B.χ r t * D.Uo p t)) =
        D.κ r.1 * orb (fun s => D.Ut a.1 s * D.B.ρ r.1 s) (fun w => Y (D.B.l a.1) a.2 w * Y (D.B.l r.1) r.2 w) t := by
      rw [o.sum_Ph (by omega) ha]
      --> ⊢ ∑ j ∈ range (D.B.d + 1 - D.B.l a.fst), D.Phi a.fst j * (D.κ r.fst * (D.B.χ r t * D.Uo ⟨⟨D.B.l a.fst, a.snd⟩, j⟩ t)) = …
      by_cases i : In t
      --> i : In t
      · simp only [χ, Uo, orb, if_pos i, Ut, sum_mul, mul_sum]; /-> ⊢ ∑ x ∈ range (D.B.d + 1 - D.B.l a.fst), D.Phi a.fst x * (D.κ r.fst * (D.B.ρ r.fst ‖t‖ * Y (D.B.l r.fst) r.snd (dir t) * (D.Ur (D.B.l a.fst) x ‖t‖ * Y (D.B.l a.fst) a.snd (dir t)))) = ∑ i ∈ range (D.B.d + 1 - D.B.l a.fst), D.κ r.fst * (D.Phi a.fst i * D.Ur (D.B.l a.fst) i ‖t‖ * D.B.ρ r.fst ‖t‖ * (Y (D.B.l a.fst) a.snd (dir t) * Y (D.B.l r.fst) r.snd (dir t))) -/ exact sum_congr rfl fun _ _ => by ring
      --> i : ¬In t
      · simp [χ, orb, i]
    rw [mem_A] at ha hr; have := o.B.lK _ ha.1; have := o.B.lK _ hr.1
    --> hr : r.fst < D.B.S ∧ r.snd < 2 * D.B.l r.fst + 1;  ha : a.fst < D.B.S ∧ a.snd < 2 * D.B.l a.fst + 1
    --> this✝ : 2 * D.B.l a.fst < D.B.K;  this : 2 * D.B.l r.fst < D.B.K
    simp only [ann, *, mul_left_comm (ψ _) (D.κ _), integral_const_mul]
    --> ⊢ ∑ i ∈ Pn N, D.ang D.F2 i a r * ∫ (t : Space), ψ (cons t z) * eb i t ∂mw R = D.κ r.fst * ∫ (a_1 : Space), ψ (cons a_1 z) * orb (fun s => D.Ut a.fst s * D.B.ρ r.fst s) (fun w => Y (D.B.l a.fst) a.snd w * Y (D.B.l r.fst) r.snd w) a_1 ∂mu R
    rw [((Ut_pl (D := D) a.1).mul (Pl.pf (n := D.B.d) (o.B.low _ hr.1))).moment2 (ρ := fun s => D.Ut a.1 s * D.B.ρ r.1 s) (n' := N) (by omega) (by omega) (by bdd), mul_sum]
    --> ⊢ … = ∑ i ∈ Pn N, D.κ r.fst * ((Ga (D.B.l a.fst) a.snd (D.B.l r.fst) r.snd i.fst.fst i.fst.snd * re i.fst.fst i.snd fun s => D.Ut a.fst s * D.B.ρ r.fst s) * mo R (fun a => ψ (cons a z)) i)
    refine sum_congr rfl fun p _ => ?_
    --> p : Px;  x✝ : p ∈ Pn N
    --> ⊢ D.ang D.F2 p a r * ∫ (t : Space), ψ (cons t z) * eb p t ∂mw R = D.κ r.fst * ((Ga (D.B.l a.fst) a.snd (D.B.l r.fst) r.snd p.fst.fst p.fst.snd * re p.fst.fst p.snd …) * mo R (fun a => ψ (cons a z)) p)
    simp only [ang, F2, mo]; split_ifs with e
    --> e : Sel (D.B.l a.fst) (D.B.l r.fst) p.fst.fst
    --> ⊢ … * (D.κ r.fst * …) * ∫ (t : Space), ψ (cons t z) * eb p t ∂mw R = D.κ r.fst * ((Ga (D.B.l a.fst) a.snd (D.B.l r.fst) r.snd p.fst.fst p.fst.snd * re p.fst.fst p.snd fun s => D.Ut a.fst s * D.B.ρ r.fst s) * ∫ (t : Space), ψ (cons t z) * eb p t ∂mw R)
    · ring
    --> e : ¬Sel (D.B.l a.fst) (D.B.l r.fst) p.fst.fst
    --> ⊢ … * 0 * ∫ (t : Space), ψ (cons t z) * eb p t ∂mw R = D.κ r.fst * ((Ga (D.B.l a.fst) a.snd (D.B.l r.fst) r.snd p.fst.fst p.fst.snd * …) * ∫ (t : Space), ψ (cons t z) * eb p t ∂mw R)
    · simp [Ga_sel e]
  simp (disch := bdd) only [ann_comb]; unfold src
  --> ⊢ ∑ x ∈ Pn N, (ann (mu R) (fun t => D.κ r.fst * (D.B.χ r t * D.Uo x t) + ∑ q ∈ D.B.A, D.ang D.F2 x q r * D.B.χ q t) (ann (mw R) (eb x) ψ) z - ∑ i ∈ D.B.A, D.Ph x i * ann (mu R) (fun t => D.κ r.fst * (D.B.χ r t * D.Uo x t) + ∑ q ∈ D.B.A, D.ang D.F2 x q r * D.B.χ q t) (D.B.a1 R ψ i) z) = …
  simp (disch := bdd) only [add_ann, sum_ann]
  --> ⊢ ∑ x ∈ Pn N, (ann (mu R) (fun t => D.κ r.fst * (D.B.χ r t * D.Uo x t)) (ann (mw R) (eb x) ψ) z + ∑ i ∈ D.B.A, D.ang D.F2 x i r * ann (mu R) (D.B.χ i) (ann (mw R) (eb x) ψ) z - ∑ x_1 ∈ D.B.A, D.Ph x x_1 * (ann (mu R) (fun t => D.κ r.fst * (D.B.χ r t * D.Uo x t)) (D.B.a1 R ψ x_1) z + ∑ i ∈ D.B.A, D.ang D.F2 x i r * ann (mu R) (D.B.χ i) (D.B.a1 R ψ x_1) z)) = …
  simp only [mul_add, sum_add_distrib, sum_sub_distrib, mul_sum, sum_mul, sum_comm (s := Pn N) (t := D.B.A), sum_congr rfl key, mul_assoc]
  simp only [a2, a1]; ring

lemma OK.PP_eq (o : D.OK) {N} (h : D.B.d < N) (ψ : St (n + 2)) : D.B.tr2 D.PP (D.B.M2 R ψ) =
    ∑ r ∈ D.B.A, ∑ b ∈ D.B.A, ∑ a ∈ D.B.A, (∑ p ∈ Pn N, D.Ph p b * D.ang D.F2 p a r) * ip (mu R) (D.B.a2 R ψ ⟨0, 0⟩ r) (D.B.a2 R ψ b a) := by
  rw [M2, ← inv2_dual]; conv_rhs => rw [← sum_comm_cycle]
  --> ⊢ ∑ a ∈ D.B.A, ∑ b ∈ D.B.A, ∑ c ∈ D.B.A, ∑ d ∈ D.B.A, (∑ k ∈ range D.B.K, Ak k (D.B.l a.fst) a.snd (D.B.l b.fst) b.snd (D.B.l c.fst) c.snd (D.B.l d.fst) d.snd * D.PP k a.fst b.fst c.fst d.fst) * ip (mu R) (D.B.a2 R ψ a b) (D.B.a2 R ψ c d) = ∑ x ∈ D.B.A, ∑ y ∈ D.B.A, ∑ z ∈ D.B.A, (∑ p ∈ Pn N, D.Ph p x * D.ang D.F2 p y z) * ip (mu R) (D.B.a2 R ψ ⟨0, 0⟩ z) (D.B.a2 R ψ x y)
  simp only [PP, mul_ite, ite_mul, mul_zero, zero_mul, sum_ite_irrel, sum_const_zero, o.B.sum_zero]
  --> ⊢ ∑ x ∈ D.B.A, ∑ x_1 ∈ D.B.A, ∑ x_2 ∈ D.B.A, (∑ x_3 ∈ range D.B.K, Ak x_3 (D.B.l x.fst) x.snd (D.B.l x_1.fst) x_1.snd (D.B.l 0) 0 (D.B.l x_2.fst) x_2.snd * ∑ j ∈ range (D.B.d + 1 - D.B.l x.fst), D.Phi x.fst j * D.F2 (D.B.l x.fst) x_1.fst x_2.fst j) * ip (mu R) (D.B.a2 R ψ x x_1) (D.B.a2 R ψ ⟨0, 0⟩ x_2) = …
  refine sum_congr rfl fun b hb => sum_congr rfl fun a _ => sum_congr rfl fun r _ => ?_
  --> b : Ix;  hb : b ∈ D.B.A;  a : Ix;  x✝¹ : a ∈ D.B.A;  r : Ix;  x✝ : r ∈ D.B.A
  --> ⊢ (∑ x ∈ range D.B.K, Ak x (D.B.l b.fst) b.snd (D.B.l a.fst) a.snd (D.B.l 0) 0 (D.B.l r.fst) r.snd * ∑ j ∈ range (D.B.d + 1 - D.B.l b.fst), D.Phi b.fst j * D.F2 (D.B.l b.fst) a.fst r.fst j) * ip (mu R) (D.B.a2 R ψ b a) (D.B.a2 R ψ ⟨0, 0⟩ r) = (∑ p ∈ Pn N, D.Ph p b * D.ang D.F2 p a r) * ip (mu R) (D.B.a2 R ψ ⟨0, 0⟩ r) (D.B.a2 R ψ b a)
  rw [o.sum_Ph h hb, ip_comm]; refine congrArg (· * _) ?_
  --> ⊢ ∑ x ∈ range D.B.K, … = ∑ j ∈ range (D.B.d + 1 - D.B.l b.fst), D.Phi b.fst j * D.ang D.F2 ⟨⟨D.B.l b.fst, b.snd⟩, j⟩ a r
  rw [mem_A] at hb; have := o.B.lK _ hb.1
  --> hb : b.fst < D.B.S ∧ b.snd < 2 * D.B.l b.fst + 1;  this : 2 * D.B.l b.fst < D.B.K
  rw [sum_eq_single_of_mem (D.B.l b.1) (mem_range.2 (by omega)) fun k _ e => by simp [Ak, o.B.l0, Ga_00, e.symm]]
  --> ⊢ Ak (D.B.l b.fst) (D.B.l b.fst) b.snd (D.B.l a.fst) a.snd (D.B.l 0) 0 (D.B.l r.fst) r.snd * … = …
  simp only [Ak, o.B.l0, Ga_00, hb, true_and, and_true, ite_mul, one_mul, zero_mul, sum_ite_eq, mem_range, if_true, ang, mul_sum, mul_left_comm (D.Phi _ _)]

def cusp (D : Src) (R : ℝ) (ψ : St (n + 2)) (z : Cf n) (y : Space) : ℝ := ind y * pot R (·⁻¹) (fun x => orb (D.B.θ D.th) (Y 0 0) x * ψ (cons x (cons y z))) y
@[fun_prop] lemma cusp_bdd {ψ : St (n + 2)} (b : Bdd ψ) {α} [MeasurableSpace α] {z : α → Cf n} {y : α → Space} (hz : Measurable z) (hy : Measurable y) :
    Bdd fun a => D.cusp R ψ (z a) (y a) := kerV.bdd_ind (by bdd) hy

theorem OK.source (o : D.OK) {s} (hs : 0 < s) {ψ : St (n + 3)} (g : Good ψ) (h : ContDiff ℝ 1 ψ) (cs : HasCompactSupport ψ) :
    tr (range D.B.S) D.H (D.B.M1 R ψ) + 2 * (n + 2) * D.B.tr2 D.PP (D.B.M2 R ψ) - D.cost R s (D.B.a1 R ψ ⟨0, 0⟩) ≤
      ∫ z, K1 R D.z D.ε (fun t => ψ (cons t z)) ∂pm (mu R) (n + 2) +
        2 * (n + 2) * ∑ r ∈ D.B.A, D.κ r.1 * ∫ z, D.B.a2 R ψ ⟨0, 0⟩ r z * ∫ y, D.B.χ r y * D.cusp R ψ z y ∂mu R ∂pm (mu R) (n + 1) := by
  have sz := o.size; have b := g.bdd
  --> sz : D.B.K ≤ D.nd ∧ D.nd ≤ D.B.d ∧ D.B.d < D.n;  b : Bdd ψ
  obtain ⟨-, C, hC⟩ : Bdd fun p : Cf (n + 1) × Space => ((n + 2) * ∑ r ∈ D.B.A, D.κ r.1 * (D.B.a2 R ψ ⟨0, 0⟩ r p.1 * D.B.χ r p.2)) ^ 2 * (ind p.2 * loc R (D.B.θ D.th) p.2) :=
    Bdd.mul (by bdd) (ker2.bdd_ind (F := fun _ => orb (fun r => r * (D.B.θ D.th r * D.B.θ D.th r)) (Y 0 0)) (by bdd) measurable_snd)
  refine le_of_forall_pos_le_add fun e he => ?_
  --> e : ℝ;  he : 0 < e
  --> ⊢ tr (range D.B.S) D.H (D.B.M1 R ψ) + 2 * (↑n + 2) * D.B.tr2 D.PP (D.B.M2 R ψ) - D.cost R s (D.B.a1 R ψ ⟨0, 0⟩) ≤ ∫ (z : Fin (n + 2) → Space), K1 R D.z D.ε fun t => ψ (cons t z) ∂pm (mu R) (n + 2) + 2 * (↑n + 2) * ∑ r ∈ D.B.A, D.κ r.fst * ∫ (z : Fin (n + 1) → Space), D.B.a2 R ψ ⟨0, 0⟩ r z * ∫ (y : Space), D.B.χ r y * D.cusp R ψ z y ∂mu R ∂pm (mu R) (n + 1) + e
  obtain ⟨δ, hδ, hδe⟩ := exists_pos_mul_lt he (∫ _, ∫ _, (1 : ℝ) ∂mu R ∂pm (mu R) (n + 1))
  --> δ : ℝ;  hδ : 0 < δ
  --> hδe : (∫ (x : Fin (n + 1) → Space), ∫ (x : Space), 1 ∂mu R ∂pm (mu R) (n + 1)) * δ < e
  obtain ⟨N, hN, hΛ⟩ : ∃ N, D.top + D.n ≤ N ∧ C / δ ≤ D.Λ N := by
    obtain ⟨k, hk⟩ := exists_nat_ge (C / δ + D.z)
    --> k : ℕ;  hk : C / δ + D.z ≤ ↑k
    exact ⟨D.top + D.n + k, by omega, le_trans (by unfold Λ lam; nlinarith [mul_self_nonneg (k : ℝ)]) (Λ_mono (Nat.le_add_left k _))⟩
  have Λp := o.Λ_pos (j := N) (by omega)
  --> Λp : 0 < D.Λ N
  obtain ⟨Kz, bK, hK⟩ : ∃ K, Bdd K ∧ ∀ z, K1 R D.z D.ε (fun t => ψ (cons t z)) = K z := ⟨_, g.K1_bdd h cs _ _, fun _ => rfl⟩
  obtain ⟨τ, bτ, hτ⟩ : ∃ K : St (n + 2), Bdd K ∧ ∀ z, tail R N (fun t => ψ (cons t z)) = K z := ⟨fun z => tail R N (fun t => ψ (cons t z)), by unfold tail mo; bdd, fun _ => rfl⟩
  have hm (z : Cf (n + 2)) (p : Px) : mo R (fun t => ψ (cons t z)) p = ann (mw R) (eb p) ψ z := rfl
  have h1 (z : Cf (n + 2)) := o.one (R := R) (n := N) (by omega) (slice_smooth h cs z).1 (slice_smooth h cs z).2 (c := fun a => D.B.a1 R ψ a z) (fun _ => rfl)
    fun p => ∑ r ∈ D.B.A, cre (D.src p r) (D.B.a2 R ψ ⟨0, 0⟩ r) z
  --> h1 : ∀ (z : Fin (n + 2) → Space), (D.Λ N * tail R N fun t => ψ (cons t z)) + tr (range D.B.S) D.H (D.B.inv1 fun a b => D.B.a1 R ψ a z * D.B.a1 R ψ b z) ≤ (K1 R D.z D.ε fun t => ψ (cons t z)) + 2 * ∑ p ∈ Pn N, (∑ r ∈ D.B.A, cre (D.src p r) (D.B.a2 R ψ ⟨0, 0⟩ r) z) * (mo R (fun t => ψ (cons t z)) p - ∑ a ∈ D.B.A, D.Ph p a * D.B.a1 R ψ a z) + qf (Pn N) D.G fun p => ∑ r ∈ D.B.A, cre (D.src p r) (D.B.a2 R ψ ⟨0, 0⟩ r) z
  simp only [hK, hτ, hm, ← inv1_dual] at h1; simp only [tr, sum_mul] at h1
  --> h1 : ∀ (z : Fin (n + 2) → Space), D.Λ N * τ z + ∑ x ∈ D.B.A, ∑ x_1 ∈ D.B.A, (if D.B.l x.fst = D.B.l x_1.fst ∧ x.snd = x_1.snd then D.H x.fst x_1.fst else 0) * (D.B.a1 R ψ x z * D.B.a1 R ψ x_1 z) ≤ Kz z + 2 * ∑ x ∈ Pn N, ∑ i ∈ D.B.A, cre (D.src x i) (D.B.a2 R ψ ⟨0, 0⟩ i) z * (ann (mw R) (eb x) ψ z - ∑ a ∈ D.B.A, D.Ph x a * D.B.a1 R ψ a z) + …
  have bq : Bdd fun z => qf (Pn N) D.G fun p => ∑ r ∈ D.B.A, cre (D.src p r) (D.B.a2 R ψ ⟨0, 0⟩ r) z := by unfold qf; /-> ⊢ Bdd fun z => ∑ i ∈ Pn N, ∑ j ∈ Pn N, (fun p => …) i * D.G i j * (fun p => ∑ r ∈ D.B.A, cre (D.src p r) (D.B.a2 R ψ ⟨0, 0⟩ r) z) j -/ bdd
  have h1 := bmono (μ := pm (mu R) (n + 2)) (by bdd) (Bdd.add (by bdd) bq) h1
  rw [badd (by bdd) bq] at h1; lin at h1
  have h2 : ∑ p ∈ Pn N, ∑ r ∈ D.B.A, ip (mu R) (cre (D.src p r) (D.B.a2 R ψ ⟨0, 0⟩ r)) (fun z => ann (mw R) (eb p) ψ z - ∑ a ∈ D.B.A, D.Ph p a * D.B.a1 R ψ a z) =
      (n + 2) * (∑ r ∈ D.B.A, D.κ r.1 * ∫ z, D.B.a2 R ψ ⟨0, 0⟩ r z * ∑ p ∈ Pn N, ann (mu R) (fun t => D.B.χ r t * D.Uo p t) (ann (mw R) (eb p) ψ) z ∂pm (mu R) (n + 1)
        - D.B.tr2 D.PP (D.B.M2 R ψ)) := by
    rw [o.PP_eq (N := N) (by omega), ← sum_sub_distrib, mul_sum, sum_comm]; refine sum_congr rfl fun r hr => ?_
    --> r : Ix;  hr : r ∈ D.B.A
    --> ⊢ (∑ x ∈ Pn N, ip (mu R) (cre (D.src x r) (D.B.a2 R ψ ⟨0, 0⟩ r)) fun z => ann (mw R) (eb x) ψ z - ∑ a ∈ D.B.A, D.Ph x a * D.B.a1 R ψ a z) = (↑n + 2) * (… - ∑ b ∈ D.B.A, ∑ a ∈ D.B.A, (∑ p ∈ Pn N, D.Ph p b * D.ang D.F2 p a r) * ip (mu R) (D.B.a2 R ψ ⟨0, 0⟩ r) (D.B.a2 R ψ b a))
    simp only [ip_cre (src_bdd _ _) (D.B.a2_bdd R b _ _) (Good.comb _ _ (g.ann (eb_bdd _)) (a1_good g)), ← mul_sum]
    --> ⊢ (↑(n + 1) + 1) * ∑ i ∈ Pn N, ip (mu R) (D.B.a2 R ψ ⟨0, 0⟩ r) (ann (mu R) (D.src i r) fun z => ann (mw R) (eb i) ψ z - ∑ i_1 ∈ D.B.A, D.Ph i i_1 * D.B.a1 R ψ i_1 z) = …
    refine congrArg₂ _ (by push_cast; ring) ?_
    simp only [ip]; rw [← bsum _ (by bdd)]; simp only [← mul_sum, o.pairing hN g hr]
    have (f : Space → ℝ) (Φ : St (n + 2)) (z : Cf (n + 1)) : ann (mu R) (fun t => D.κ r.1 * f t) Φ z = D.κ r.1 * ann (mu R) f Φ z := by
      simp only [ann, mul_left_comm (Φ _), integral_const_mul]
    simp only [this, ← mul_sum, mul_sub, mul_left_comm _ (D.κ r.1)]
    simp only [mul_sum D.B.A, mul_left_comm (D.B.a2 R ψ _ _ _) (∑ _ ∈ _, _)]; /-> ⊢ ∫ (x : Fin (n + 1) → Space), D.κ r.fst * (D.B.a2 R ψ ⟨0, 0⟩ r x * ∑ i ∈ Pn N, ann (mu R) (fun t => D.B.χ r t * D.Uo i t) (ann (mw R) (eb i) ψ) x) - ∑ x_1 ∈ D.B.A, ∑ x_2 ∈ D.B.A, (∑ p ∈ Pn N, D.Ph p x_1 * D.ang D.F2 p x_2 r) * (D.B.a2 R ψ ⟨0, 0⟩ r x * D.B.a2 R ψ x_1 x_2 x) ∂pm (mu R) (n + 1) = … - ∑ b ∈ D.B.A, ∑ a ∈ D.B.A, … * ∫ (x : Fin (n + 1) → Space), D.B.a2 R ψ ⟨0, 0⟩ r x * D.B.a2 R ψ b a x ∂pm (mu R) (n + 1) -/ lin
  have h3 : 0 ≤ ∫ z, ∫ t, δ * 1 + D.Λ N * τ (cons t z) + 2 * (n + 2) * (∑ r ∈ D.B.A, D.κ r.1 * (D.B.a2 R ψ ⟨0, 0⟩ r z * (D.B.χ r t * D.cusp R ψ z t)) -
      ∑ r ∈ D.B.A, D.κ r.1 * (D.B.a2 R ψ ⟨0, 0⟩ r z * ∑ p ∈ Pn N, ann (mw R) (eb p) ψ (cons t z) * (D.B.χ r t * D.Uo p t))) ∂mu R ∂pm (mu R) (n + 1) := by
    refine integral_nonneg fun z => integral_nonneg fun t => ?_
    --> z : Fin (n + 1) → Space;  t : Space
    --> ⊢ 0 t ≤ δ * 1 + D.Λ N * τ (cons t z) + 2 * (↑n + 2) * (∑ r ∈ D.B.A, D.κ r.fst * (D.B.a2 R ψ ⟨0, 0⟩ r z * (D.B.χ r t * D.cusp R ψ z t)) - ∑ r ∈ D.B.A, D.κ r.fst * (D.B.a2 R ψ ⟨0, 0⟩ r z * ∑ p ∈ Pn N, ann (mw R) (eb p) ψ (cons t z) * (D.B.χ r t * D.Uo p t)))
    have k := source_le (R := R) (D.B.θ_cont D.th) (u := fun x => ψ (cons x (cons t z))) (by bdd) N t (fun p => ann (mw R) (eb p) ψ (cons t z))
    --> k : ∀ (a b : ℝ), 0 ≤ a ^ 2 * loc R (D.B.θ D.th) t + 2 * a * b * (pot R (fun x => x⁻¹) (fun x => orb (D.B.θ D.th) (Y 0 0) x * ψ (cons x (cons t z))) t - ∑ p ∈ Pn N, ann (mw R) (eb p) ψ (cons t z) * Up R (D.B.θ D.th) p t) + b ^ 2 * ((tail R N fun x => ψ (cons x (cons t z))) + ∑ p ∈ Pn N, (ann (mw R) (eb p) ψ (cons t z) - mo R (fun x => ψ (cons x (cons t z))) p) ^ 2)
    simp only [hm, hτ, sub_self, zero_pow two_ne_zero, sum_const_zero, add_zero] at k
    --> k : ∀ (a b : ℝ), 0 ≤ … + b ^ 2 * τ (cons t z)
    by_cases i : In t
    swap
    --> i : ¬In t
    · have := k 0 1; simp [χ, orb, i] at this ⊢; /-> this : 0 ≤ τ (cons t z)  ⊢ 0 ≤ δ + D.Λ N * τ (cons t z) -/ positivity
    --> i : In t
    have c := ((le_abs_self _).trans (hC (z, t))).trans ((div_le_iff₀ hδ).1 hΛ)
    --> c : (fun p => ((↑n + 2) * ∑ r ∈ D.B.A, D.κ r.fst * (D.B.a2 R ψ ⟨0, 0⟩ r p.1 * D.B.χ r p.2)) ^ 2 * (ind p.2 * loc R (D.B.θ D.th) p.2)) (z, t) ≤ D.Λ N * δ
    have i1 : ind t = 1 := by simp [ind, orb, i]
    simp only [Pi.zero_apply, mul_left_comm (ann ..), ← mul_sum, cusp, i1, one_mul, Uo_eq (R := R) _ i] at c ⊢
    --> c : ((↑n + 2) * ∑ x ∈ D.B.A, D.κ x.fst * (D.B.a2 R ψ ⟨0, 0⟩ x z * D.B.χ x t)) ^ 2 * loc R (D.B.θ D.th) t ≤ D.Λ N * δ
    --> ⊢ 0 ≤ δ * 1 + D.Λ N * τ (cons t z) + 2 * (↑n + 2) * (∑ x ∈ D.B.A, D.κ x.fst * (D.B.a2 R ψ ⟨0, 0⟩ x z * (D.B.χ x t * pot R (fun x => x⁻¹) (fun x => orb (D.B.θ D.th) (Y 0 0) x * ψ (cons x (cons t z))) t)) - ∑ x ∈ D.B.A, D.κ x.fst * (D.B.a2 R ψ ⟨0, 0⟩ x z * (D.B.χ x t * ∑ i ∈ Pn N, ann (mw R) (eb i) ψ (cons t z) * Up R (D.B.θ D.th) i t)))
    simp only [← mul_assoc, ← sum_mul] at c ⊢
    --> c : ((↑n + 2) * ∑ x ∈ D.B.A, D.κ x.fst * D.B.a2 R ψ ⟨0, 0⟩ x z * D.B.χ x t) ^ 2 * loc R (D.B.θ D.th) t ≤ D.Λ N * δ
    --> ⊢ 0 ≤ δ * 1 + D.Λ N * τ (cons t z) + 2 * (↑n + 2) * ((∑ i ∈ D.B.A, D.κ i.fst * D.B.a2 R ψ ⟨0, 0⟩ i z * D.B.χ i t) * … - (∑ i ∈ D.B.A, D.κ i.fst * D.B.a2 R ψ ⟨0, 0⟩ i z * D.B.χ i t) * …)
    generalize ∑ r ∈ D.B.A, D.κ r.1 * D.B.a2 R ψ ⟨0, 0⟩ r z * D.B.χ r t = ξ at c ⊢
    --> ξ : ℝ;  c : ((↑n + 2) * ξ) ^ 2 * loc R (D.B.θ D.th) t ≤ D.Λ N * δ
    --> ⊢ 0 ≤ δ * 1 + D.Λ N * τ (cons t z) + 2 * (↑n + 2) * (ξ * … - ξ * …)
    exact nonneg_of_mul_nonneg_right (by linarith [k ((n + 2) * ξ) (D.Λ N)]) Λp
  lin at h3
  have h4 := o.cost_le (R := R) hs hN (a1_good (B := D.B) (R := R) g ⟨0, 0⟩)
  --> h4 : ∫ (z : Fin (n + 2) → Space), qf (Pn N) D.G fun p => ∑ r ∈ D.B.A, cre (D.src p r) (D.B.a1 R (D.B.a1 R ψ ⟨0, 0⟩) r) z ∂pm (mu R) (n + 2) ≤ D.cost R s (D.B.a1 R ψ ⟨0, 0⟩)
  rw [M1, ← inv1_dual]
  --> ⊢ (tr D.B.A (fun a b => if D.B.l a.fst = D.B.l b.fst ∧ a.snd = b.snd then D.H a.fst b.fst else 0) fun a b => ip (mu R) (D.B.a1 R ψ a) (D.B.a1 R ψ b)) + … - D.cost R s (D.B.a1 R ψ ⟨0, 0⟩) ≤ …
  simp only [← a2.eq_1] at h4; simp only [← ann.eq_1 (mu R)] at h3; simp only [ip, tr] at h2 ⊢
  --> h2 : ∑ p ∈ Pn N, ∑ r ∈ D.B.A, ∫ (x : Fin (n + 1 + 1) → Space), cre (D.src p r) (D.B.a2 R ψ ⟨0, 0⟩ r) x * (ann (mw R) (eb p) ψ x - ∑ a ∈ D.B.A, D.Ph p a * D.B.a1 R ψ a x) ∂pm (mu R) (n + 1 + 1) = …
  --> h4 : ∫ (z : Fin (n + 2) → Space), qf (Pn N) D.G fun p => ∑ x ∈ D.B.A, cre (D.src p x) (D.B.a2 R ψ ⟨0, 0⟩ x) z ∂pm (mu R) (n + 2) ≤ D.cost R s (D.B.a1 R ψ ⟨0, 0⟩)
  --> ⊢ ∑ i ∈ D.B.A, ∑ j ∈ D.B.A, (if D.B.l i.fst = D.B.l j.fst ∧ i.snd = j.snd then D.H i.fst j.fst else 0) * ∫ (x : Fin (n + 2) → Space), D.B.a1 R ψ i x * D.B.a1 R ψ j x ∂pm (mu R) (n + 2) + … - D.cost R s (D.B.a1 R ψ ⟨0, 0⟩) ≤ …
  rw [int_cons bτ] at h1; simp only [hK]
  --> ⊢ … ≤ ∫ (z : Fin (n + 2) → Space), Kz z ∂pm (mu R) (n + 2) + … + e
  linear_combination h1 + 2 * h2 + h3 + h4 + hδe.le

end Src

/-- The free parameters of the cluster Hamiltonian. -/
structure Cluster where
  D : Src
  C : Coupling
  n : ℕ
  L : ℝ
  s : ℝ
  w : ℕ → ℝ
  Y : ℕ → ℕ → ℕ → ℝ
  GG : ℕ → ℕ → ℕ → ℕ → ℕ → ℝ
  GT : ℕ → ℕ → ℕ → ℕ → ℕ → ℝ
  link : ℕ → ℕ → ℝ
  zero : ℝ

namespace Cluster
variable (c : Cluster)
/-! In the following, `i` is 1 if the third particle is in orbital 0, and 0 if it is orthogonal to it. -/
def T (i : ℝ) (k s t u v : ℕ) : ℝ := 2 * (c.n + 2) * c.D.PP k s t u v - c.L * (c.n + 2) / 2 * c.D.B.VX c.D.th c.w k s t u v
  - (c.n + 3) * (c.n + 2) * sq2 c.GG k s t u v - (c.n + 2) * c.D.B.head2 c.GT k s t u v + beside c.link k s t u v
  - i * ((c.n + 2) * (c.n + 1) * (sq2 (c.D.GF c.D.F) k s t u v + sq2 c.GT k s t u v - 1 / c.s * spread c.D.O2 k s t u v))
def H (i : ℝ) (s u : ℕ) : ℝ := c.D.H s u - (c.n + 3) * c.D.B.sq1 c.GG s u - c.D.B.head1 c.GT s u + c.zero * (kd s 0 * kd u 0)
  - i * ((c.n + 2) * (c.D.O1 c.n c.s s u + (c.n + 1) / c.s * c.D.O2 s u + c.D.B.sq1 c.GT s u) + c.link s u)
def TR (k s t u v : ℕ) : ℝ := c.D.B.radT UR k s t u v + η * spread kd k s t u v
def W : ℕ → ℕ → ℕ → ℝ := c.C.baz c.D.B c.D.th c.w c.TR c.Y
def form (i : ℝ) (x : Ix → Ix → ℝ) : ℝ := c.L * (c.n + 2) / 2 * c.C.form c.D.B c.W x + c.D.B.X (c.T i) x
def part (R i e : ℝ) (Ψ : St (n + 2)) : ℝ := c.D.B.pair R (c.form i) (c.H i) (-(i * c.zero + e)) Ψ

/-- The expectation of the cluster Hamiltonian, less `e`, for the first three particles. -/
def expect (R e : ℝ) (ψ : St (n + 3)) : ℝ :=
  c.part R 1 e (c.D.B.a1 R ψ ⟨0, 0⟩) + (c.part R 0 e ψ - c.part R 0 e (c.D.B.a1 R ψ ⟨0, 0⟩))

def TT (i e : ℝ) (k s t u v : ℕ) : ℝ := c.T i k s t u v + spread (fun s u => c.H i s u + -(i * c.zero + e) * kd s u) k s t u v - η * spread kd k s t u v

structure OK : Prop where
  D : c.D.OK
  C : c.C.OK c.D.B
  pos : 0 < c.L ∧ 0 < c.s
  κ : ∀ r, c.D.κ r = c.L / 2 * c.w r
  th : ∀ s < c.D.B.S, c.D.th s = 0 ∨ c.D.B.l s = 0
  TR : Coupling.Bounded c.D.B c.TR
  GG : ∀ k < c.D.B.K, Psd (range c.D.B.S ×ˢ range c.D.B.S) fun i j => c.GG k i.1 i.2 j.1 j.2
  GT : ∀ k < c.D.B.K, Psd (range c.D.B.S ×ˢ range (c.D.B.S + 1)) fun i j => c.GT k i.1 i.2 j.1 j.2 + c.D.B.heads c.GG k i.1 i.2 j.1 j.2

/-- The finite conditions for the cluster's ground-state energy to be at least `e`. -/
structure Above (e i : ℝ) : Prop where
  none : 0 ≤ -(i * c.zero + e)
  one : c.D.B.Pos fun s u => c.H i s u + 2 * -(i * c.zero + e) * kd s u
  bounded : Coupling.Bounded c.D.B (c.TT i e)
  both : ∀ b < c.C.NB, Psd (range (c.C.nb b)) fun p q => c.L * (c.n + 2) / 2 * c.W b p q + c.C.blk c.D.B (c.C.Tk c.D.B (c.TT i e) b) b p q

variable {c}
lemma form_quad (i) : Quad (c.form i) := ((Coupling.form_quad _).smul _).add (X_quad _)

/-- **The Hall-Post inequality.** The Hamiltonian per particle is at least the average of the cluster Hamiltonians. -/
theorem OK.hall_post (o : c.OK) {ψ : St (c.n + 3)} (g : Good ψ) (h : ContDiff ℝ 1 ψ) (cs : HasCompactSupport ψ) (e : ℝ) :
    c.expect R e ψ ≤ perParticle R c.D.z c.L c.D.ε ψ - e * ip (mu R) ψ ψ := by
  have b := g.bdd; have oB := o.D.B
  --> b : Bdd ψ;  oB : c.D.B.OK
  have h1 := o.D.source (R := R) o.pos.2 g h cs
  --> h1 : tr (range c.D.B.S) c.D.H (c.D.B.M1 R ψ) + 2 * (↑c.n + 2) * c.D.B.tr2 c.D.PP (c.D.B.M2 R ψ) - c.D.cost R c.s (c.D.B.a1 R ψ ⟨0, 0⟩) ≤ ∫ (z : Fin (c.n + 2) → Space), K1 R c.D.z c.D.ε fun t => ψ (cons t z) ∂pm (mu R) (c.n + 2) + 2 * (↑c.n + 2) * ∑ r ∈ c.D.B.A, c.D.κ r.fst * ∫ (z : Fin (c.n + 1) → Space), c.D.B.a2 R ψ ⟨0, 0⟩ r z * ∫ (y : Space), c.D.B.χ r y * c.D.cusp R ψ z y ∂mu R ∂pm (mu R) (c.n + 1)
  have h2 (z : Cf (c.n + 1)) : c.C.form c.D.B c.W (fun a b => c.D.B.a2 R ψ a b z) - c.D.B.X (c.D.B.VX c.D.th c.w) (fun a b => c.D.B.a2 R ψ a b z) +
      2 * ∑ r ∈ c.D.B.A, c.w r.1 * (c.D.B.a2 R ψ ⟨0, 0⟩ r z * ∫ y, c.D.B.χ r y * c.D.cusp R ψ z y ∂mu R) ≤ I2 R (·⁻¹) fun x y => ψ (cons x (cons y z)) ^ 2 := by
    have sc (a b : Ix) : c.D.B.a2 R ψ a b z = c.D.B.a2 R ψ b a z := by rw [a2_comm g]
    obtain ⟨d, hd⟩ := o.C.bazley oB o.TR o.th c.w c.Y sc
    --> d : Ix → Ix → ℝ
    --> hd : (c.C.form c.D.B (c.C.baz c.D.B c.D.th c.w c.TR c.Y) fun a b => c.D.B.a2 R ψ a b z) ≤ (2 * tr c.D.B.A d fun a b => c.D.B.a2 R ψ a b z - Coupling.near c.D.th c.w (fun a b => c.D.B.a2 R ψ a b z) a b) - (c.D.B.X c.TR d - η * c.D.B.X (spread kd) d)
    have := oB.repulsion (R := R) o.th c.w (g := fun x y => ψ (cons x (cons y z))) (by bdd) (fun x y => g.swap x y z) (c := fun a b => c.D.B.a2 R ψ a b z) (fun _ _ => rfl) sc d
    have e : c.D.B.X c.TR d = c.D.B.X (c.D.B.radT UR) d + η * c.D.B.X (spread kd) d := by unfold Cluster.TR X; /-> ⊢ c.D.B.tr2 (fun k s t u v => c.D.B.radT UR k s t u v + η * spread kd k s t u v) (c.D.B.inv2 fun a b c d_1 => d a b * d c d_1) = c.D.B.tr2 (c.D.B.radT UR) (c.D.B.inv2 fun a b c d_1 => d a b * d c d_1) + η * c.D.B.tr2 (spread kd) (c.D.B.inv2 fun a b c d_1 => d a b * d c d_1) -/ rw [tr2_add, tr2_mul]
    unfold Coupling.near at hd; simp only [W, Src.cusp, ← mul_assoc (c.w _)]; linarith
  have q1 := (Coupling.form_quad (C := c.C) (B := c.D.B) c.W).bdd (c.D.B.a2_bdd R b)
  --> q1 : Bdd fun z => c.C.form c.D.B c.W fun a b => c.D.B.a2 R ψ a b z
  have q2 := (X_quad (B := c.D.B) (c.D.B.VX c.D.th c.w)).bdd (c.D.B.a2_bdd R b)
  --> q2 : Bdd fun z => c.D.B.X (c.D.B.VX c.D.th c.w) fun a b => c.D.B.a2 R ψ a b z
  have h2 := bmono (μ := pm (mu R) (c.n + 1)) ((q1.sub q2).add (by bdd)) (kerV.bdd2 (by bdd)) h2
  --> h2 : ∫ (x : Fin (c.n + 1) → Space), ((c.C.form c.D.B c.W fun a b => c.D.B.a2 R ψ a b x) - c.D.B.X (c.D.B.VX c.D.th c.w) fun a b => c.D.B.a2 R ψ a b x) + 2 * ∑ r ∈ c.D.B.A, c.w r.fst * (c.D.B.a2 R ψ ⟨0, 0⟩ r x * ∫ (y : Space), c.D.B.χ r y * c.D.cusp R ψ x y ∂mu R) ∂pm (mu R) (c.n + 1) ≤ ∫ (x : Fin (c.n + 1) → Space), I2 R (fun x => x⁻¹) fun x_1 y => ψ (cons x_1 (cons y x)) ^ 2 ∂pm (mu R) (c.n + 1)
  rw [badd (q1.sub q2) (by bdd), bsub q1 q2, ← two, ← two, two_X _ b] at h2; lin at h2
  --> h2 : c.D.B.two R (c.C.form c.D.B c.W) ψ - c.D.B.tr2 (c.D.B.VX c.D.th c.w) (c.D.B.M2 R ψ) + 2 * ∑ x ∈ c.D.B.A, c.w x.fst * ∫ (a : Fin (c.n + 1) → Space), c.D.B.a2 R ψ ⟨0, 0⟩ x a * ∫ (y : Space), c.D.B.χ x y * c.D.cusp R ψ a y ∂mu R ∂pm (mu R) (c.n + 1) ≤ …
  have h2 := mul_le_mul_of_nonneg_left h2 (show 0 ≤ c.L * (c.n + 2) / 2 by have := o.pos.1; /-> this : 0 < c.L -/ positivity)
  --> h2 : c.L * (↑c.n + 2) / 2 * (… + …) ≤ c.L * (↑c.n + 2) / 2 * …
  have h3 := squares (R := R) oB g o.GG o.GT
  have p {m : ℕ} (i : ℝ) {Ψ : St (m + 2)} (b : Bdd Ψ) : c.D.B.two R (c.form i) Ψ = c.L * (c.n + 2) / 2 * c.D.B.two R (c.C.form c.D.B c.W) Ψ + c.D.B.tr2 (c.T i) (c.D.B.M2 R Ψ) := by
    unfold form; /-> ⊢ c.D.B.two R (fun x => c.L * (↑c.n + 2) / 2 * c.C.form c.D.B c.W x + c.D.B.X (c.T i) x) Ψ = … -/ rw [two_add ((Coupling.form_quad _).smul _) (X_quad _) b, two_X _ b, Basis.two_mul]
  have z : tr (range c.D.B.S) (fun s u => kd s 0 * kd u 0) (c.D.B.M1 R ψ) = ip (mu R) (c.D.B.a1 R ψ ⟨0, 0⟩) (c.D.B.a1 R ψ ⟨0, 0⟩) := by
    simp [tr, kd, oB.pos]; /-> ⊢ c.D.B.M1 R ψ 0 0 = ip (mu R) (c.D.B.a1 R ψ ⟨0, 0⟩) (c.D.B.a1 R ψ ⟨0, 0⟩) -/ simp [M1, inv1, m, oB.l0]
  simp only [o.κ, mul_assoc (c.L / 2), ← mul_sum] at h1
  --> h1 : … ≤ … + 2 * (↑c.n + 2) * (c.L / 2 * ∑ i ∈ c.D.B.A, c.w i.fst * ∫ (z : Fin (c.n + 1) → Space), c.D.B.a2 R ψ ⟨0, 0⟩ i z * ∫ (y : Space), c.D.B.χ i y * c.D.cusp R ψ z y ∂mu R ∂pm (mu R) (c.n + 1))
  simp only [expect, part, pair, p _ b, p _ (c.D.B.a1_bdd R b _), perParticle]; unfold T H
  simp only [tr2_add, tr2_sub, tr2_mul, add_tr, sub_tr, mul_tr, tr_beside oB, z]
  simp only [Src.cost] at h1; push_cast at h3 ⊢
  --> h1 : … - (↑c.n + 2) * (tr (range c.D.B.S) (c.D.O1 c.n c.s) (c.D.B.M1 R (c.D.B.a1 R ψ ⟨0, 0⟩)) + (↑c.n + 1) * (c.D.B.tr2 (sq2 (c.D.GF c.D.F)) (c.D.B.M2 R (c.D.B.a1 R ψ ⟨0, 0⟩)) + 1 / c.s * (tr (range c.D.B.S) c.D.O2 (c.D.B.M1 R (c.D.B.a1 R ψ ⟨0, 0⟩)) - c.D.B.tr2 (spread c.D.O2) (c.D.B.M2 R (c.D.B.a1 R ψ ⟨0, 0⟩))))) ≤ …
  --> ⊢ (long)
  linear_combination h1 + h2 + h3
/-- **The cluster's ground-state energy** is at least `e`, whatever the number of spectators. -/
theorem OK.ground (o : c.OK) {e} (h0 : c.Above e 0) (h1 : c.Above e 1) {ψ : St (n + 3)} (g : Good ψ) : 0 ≤ c.expect R e ψ := by
  have H {i : ℝ} (h : c.Above e i) (Ψ : St (n + 2)) (g : Good Ψ) : 0 ≤ c.part R i e Ψ := by
    refine pair_nonneg o.D.B (form_quad i) h.none h.one (fun x hx => ?_) Ψ g
    --> x : Ix → Ix → ℝ;  hx : ∀ (a b : Ix), x a b = x b a
    --> ⊢ 0 ≤ c.form i x + c.D.B.X (spread fun s u => c.H i s u + -(i * c.zero + e) * kd s u) x
    have := o.C.nonneg o.D.B h.bounded _ h.both hx
    --> this : 0 ≤ c.L * (↑c.n + 2) / 2 * c.C.form c.D.B c.W x + c.D.B.X (c.TT i e) x + η * c.D.B.X (spread kd) x
    unfold TT at this; simp only [form, X, tr2_add, tr2_sub, tr2_mul] at this ⊢; linarith
  have on : ON (mu R) {⟨0, 0⟩} c.D.B.χ := ⟨c.D.B.χ_bdd, by simpa using o.D.B.on.orth _ o.D.B.zero_mem _ o.D.B.zero_mem⟩
  have := (pair_lifts (form_quad 0) _ _).nonneg (H h0) on g
  --> this : ∑ a ∈ {⟨0, 0⟩}, c.D.B.pair R (c.form 0) (c.H 0) (-(0 * c.zero + e)) (ann (mu R) (c.D.B.χ a) ψ) ≤ c.D.B.pair R (c.form 0) (c.H 0) (-(0 * c.zero + e)) ψ
  rw [sum_singleton] at this
  --> this : c.D.B.pair R (c.form 0) (c.H 0) (-(0 * c.zero + e)) (ann (mu R) (c.D.B.χ ⟨0, 0⟩) ψ) ≤ …
  exact add_nonneg (H h1 _ (a1_good g _)) (sub_nonneg.2 this)

theorem OK.lower (o : c.OK) {e Z} (h0 : c.Above e 0) (h1 : c.Above e 1) (hz : c.D.z = Z * c.L) (ψ) (h : IsState (c.n + 3) ψ) :
    (c.n + 3) * (e - c.D.ε) / c.L ^ 2 ≤ energy [(Z, !₂[0, 0, 0])] ψ := by
  refine le_of_eq_of_le (by push_cast; ring) (lower_of (c.n + 1) (e := e) (ε := c.D.ε) o.pos.1 (fun R φ g s cs => ?_) ψ h)
  --> R : ℝ;  φ : (Fin (c.n + 1 + 2) → Space) → ℝ;  g : Good φ;  s : ContDiff ℝ 1 φ
  --> cs : HasCompactSupport φ  ⊢ e * ip (mu R) φ φ ≤ perParticle R (Z * c.L) c.L c.D.ε φ
  rw [← hz]; /-> ⊢ e * ip (mu R) φ φ ≤ perParticle R c.D.z c.L c.D.ε φ -/ linarith [o.hall_post (R := R) g s cs e, o.ground (R := R) h0 h1 g]

end Cluster
end HP
end

/-! # Trial states built from orbitals, and their smooth approximations -/
noncomputable section
namespace HP
open Finset Filter Topology
variable {n : ℕ}

/-- The sum over all sequences of `n` orbitals. -/
def seqs (A : Finset Ix) : ℕ → (Multiset Ix → ℝ) → ℝ
  | 0, F => F 0
  | n + 1, F => ∑ a ∈ A, seqs A n fun m => F (a ::ₘ m)

section
variable (A : Finset Ix) (χ : Ix → Space → ℝ)
def put (C : Multiset Ix → ℝ) (t : Space) (m : Multiset Ix) : ℝ := ∑ a ∈ A, χ a t * C (a ::ₘ m)
instance : RightCommutative (put A χ) := ⟨fun C s t => funext fun m => by
  --> ⊢ put A χ (put A χ C s) t m = put A χ (put A χ C t) s m
  simp only [put, mul_sum]; /-> ⊢ ∑ a ∈ A, ∑ i ∈ A, χ a t * (χ i s * C (i ::ₘ a ::ₘ m)) = ∑ a ∈ A, ∑ i ∈ A, χ a s * (χ i t * C (i ::ₘ a ::ₘ m)) -/ exact sum_comm.trans (sum_congr rfl fun a _ => sum_congr rfl fun b _ => by rw [Multiset.cons_swap]; /-> a : Ix;  x✝¹ : a ∈ A;  b : Ix;  x✝ : b ∈ A  ⊢ χ b t * (χ a s * C (b ::ₘ a ::ₘ m)) = χ a s * (χ b t * C (b ::ₘ a ::ₘ m)) -/ ring)⟩
/-- The state with amplitudes `C`. -/
def st (C : Multiset Ix → ℝ) (x : Cf n) : ℝ := (ms x).foldl (put A χ) C 0
variable {A χ}

lemma st_zero (C) (x : Cf 0) : st A χ C x = C 0 := by simp [st, ms]
lemma st_cons (C t) (z : Cf n) : st A χ C (cons t z) = ∑ a ∈ A, st A χ (fun m => C (a ::ₘ m)) z * χ a t := by
  have (s : Multiset Space) : ∀ C : Ix → Multiset Ix → ℝ, s.foldl (put A χ) (fun m => ∑ a ∈ A, χ a t * C a m) 0 = ∑ a ∈ A, s.foldl (put A χ) (C a) 0 * χ a t := by
    induction s using Multiset.induction with
    --> ⊢ ∀ (C : Ix → Multiset Ix → ℝ), Multiset.foldl (put A χ) (fun m => ∑ a ∈ A, χ a t * C a m) 0 0 = ∑ a ∈ A, Multiset.foldl (put A χ) (C a) 0 0 * χ a t
    | empty => simp [mul_comm]
    | cons u s H =>
      --> u : Space
      --> H : ∀ (C : Ix → Multiset Ix → ℝ), Multiset.foldl (put A χ) (fun m => ∑ a ∈ A, χ a t * C a m) s 0 = ∑ a ∈ A, Multiset.foldl (put A χ) (C a) s 0 * χ a t
      --> ⊢ ∀ (C : Ix → Multiset Ix → ℝ), Multiset.foldl (put A χ) (fun m => ∑ a ∈ A, χ a t * C a m) (u ::ₘ s) 0 = ∑ a ∈ A, Multiset.foldl (put A χ) (C a) (u ::ₘ s) 0 * χ a t
      intro C; simp only [Multiset.foldl_cons, ← H]; refine congrArg (s.foldl (put A χ) · 0) (funext fun m => ?_)
      --> C : Ix → Multiset Ix → ℝ;  m : Multiset Ix
      --> ⊢ put A χ (fun m => ∑ a ∈ A, χ a t * C a m) u m = ∑ a ∈ A, χ a t * put A χ (C a) u m
      simp only [put, mul_sum]; /-> ⊢ ∑ x ∈ A, ∑ i ∈ A, χ x u * (χ i t * C i (x ::ₘ m)) = ∑ a ∈ A, ∑ i ∈ A, χ a t * (χ i u * C a (i ::ₘ m)) -/ exact sum_comm.trans (sum_congr rfl fun a _ => sum_congr rfl fun b _ => by ring)
  simp only [st, ms_cons, Multiset.foldl_cons]; /-> ⊢ Multiset.foldl (put A χ) (put A χ C t) (ms z) 0 = ∑ a ∈ A, Multiset.foldl (put A χ) (fun m => C (a ::ₘ m)) (ms z) 0 * χ a t -/ exact this _ _
lemma st_succ (C) (x : Cf (n + 1)) : st A χ C x = ∑ a ∈ A, st A χ (fun m => C (a ::ₘ m)) (fun i : Fin n => x i.succ) * χ a (x 0) := by
  rw [← st_cons]; /-> ⊢ st A χ C x = st A χ C (cons (x 0) fun i => x i.succ) -/ exact congrArg _ (Fin.cons_self_tail x).symm

@[fun_prop] lemma st_bdd (h : ∀ a, Bdd (χ a)) (C) : Bdd (st (n := n) A χ C) := by
  induction n generalizing C with
  | zero => rw [funext (st_zero C)]; /-> ⊢ Bdd fun x => C 0 -/ fun_prop
  --> H : ∀ (C : Multiset Ix → ℝ), Bdd (st A χ C)
  | succ n H => rw [funext (st_succ C)]; /-> ⊢ Bdd fun x => ∑ a ∈ A, (st A χ (fun m => C (a ::ₘ m)) fun i => x i.succ) * χ a (x 0) -/ exact Bdd.sum _ fun a => ((H _).comp (by fun_prop)).mul (by bdd)
lemma st_smooth (h : ∀ a, ContDiff ℝ (⊤ : ℕ∞) (χ a)) (C) : ContDiff ℝ (⊤ : ℕ∞) (st (n := n) A χ C) := by
  induction n generalizing C with
  | zero => rw [funext (st_zero C)]; /-> ⊢ ContDiff ℝ ↑⊤ fun x => C 0 -/ fun_prop
  --> H : ∀ (C : Multiset Ix → ℝ), ContDiff ℝ (↑⊤) (st A χ C)
  | succ n H => rw [funext (st_succ C)]; /-> ⊢ ContDiff ℝ ↑⊤ fun x => ∑ a ∈ A, (st A χ (fun m => C (a ::ₘ m)) fun i => x i.succ) * χ a (x 0) -/ exact ContDiff.sum fun a _ => ((H _).comp (by fun_prop)).mul ((h a).comp (by fun_prop))
lemma st_out (C) (x : Cf n) (i) (h : ∀ a, χ a (x i) = 0) : st A χ C x = 0 := by
  induction n generalizing C with
  --> x : Fin 0 → Space;  i : Fin 0
  | zero => exact i.elim0
  --> H : ∀ (C : Multiset Ix → ℝ) (x : Fin n → Space) (i : Fin n), (∀ (a : Ix), χ a (x i) = 0) → st A χ C x = 0
  --> x : Fin (n + 1) → Space;  i : Fin (n + 1)
  | succ n H => rw [st_succ]; induction i using Fin.cases with
    --> h : ∀ (a : Ix), χ a (x 0) = 0
    --> ⊢ ∑ a ∈ A, (st A χ (fun m => C (a ::ₘ m)) fun i => x i.succ) * χ a (x 0) = 0
    | zero => simp [h]
    --> i : Fin n;  h : ∀ (a : Ix), χ a (x i.succ) = 0
    --> ⊢ ∑ a ∈ A, (st A χ (fun m => C (a ::ₘ m)) fun i => x i.succ) * χ a (x 0) = 0
    | succ i => simp [H _ (fun i => x i.succ) i h]
lemma st_ip (o : ON (mu 0) A χ) (C D) : ∫ x, st A χ C x * st A χ D x ∂pm (mu 0) n = seqs A n fun m => C m * D m := by
  have := o.bdd
  --> this : ∀ (a : Ix), Bdd (χ a)
  induction n generalizing C D with
  --> ⊢ ∫ (x : Fin 0 → Space), st A χ C x * st A χ D x ∂pm (mu 0) 0 = seqs A 0 fun m => C m * D m
  | zero => simp [st_zero, seqs, Measure.real]
  | succ n H =>
    --> H : ∀ (C D : Multiset Ix → ℝ), ∫ (x : Fin n → Space), st A χ C x * st A χ D x ∂pm (mu 0) n = seqs A n fun m => C m * D m
    --> ⊢ ∫ (x : Fin (n + 1) → Space), st A χ C x * st A χ D x ∂pm (mu 0) (n + 1) = seqs A (n + 1) fun m => C m * D m
    rw [int_cons (by bdd)]; simp only [st_cons, sum_mul_sum, mul_mul_mul_comm (st ..) (χ _ _)]; lin
    --> ⊢ ∑ x ∈ A, ∑ i ∈ A, ∫ (x_1 : Fin n → Space), st A χ (fun m => C (x ::ₘ m)) x_1 * st A χ (fun m => D (i ::ₘ m)) x_1 * ∫ (a : Space), χ x a * χ i a ∂mu 0 ∂pm (mu 0) n = seqs A (n + 1) fun m => C m * D m
    simp +contextual [o.orth, integral_mul_const, H, seqs, -mul_ite]; /-> ⊢ (∑ x ∈ A, ∑ x_1 ∈ A, (seqs A n fun m => C (x ::ₘ m) * D (x_1 ::ₘ m)) * if x = x_1 then 1 else 0) = ∑ x ∈ A, seqs A n fun m => C (x ::ₘ m) * D (x ::ₘ m) -/ simp +contextual

def kin1 (a : ℝ) (f g : Space → ℝ) : ℝ := 1 / 2 * ∫ x, ∑ k, fderiv ℝ f x (ee k) * fderiv ℝ g x (ee k) ∂mu 0 - a * pot 0 (·⁻¹) (fun x => f x * g x) 0

lemma der_bdd {f : Space → ℝ} (h : ContDiff ℝ 1 f) (c : HasCompactSupport f) (v) : Bdd fun x => fderiv ℝ f x v :=
  .of_cont ((h.continuous_fderiv one_ne_zero).clm_apply continuous_const) (c.fderiv_apply ℝ v)

lemma st_energy (h : ∀ a, ContDiff ℝ 1 (χ a)) (cs : ∀ a, HasCompactSupport (χ a)) (C z L) : perParticle (n := n) 0 z L 0 (st A χ C) =
    ∑ a ∈ A, ∑ c ∈ A, kin1 z (χ a) (χ c) * ∫ x, st A χ (fun m => C (a ::ₘ m)) x * st A χ (fun m => C (c ::ₘ m)) x ∂pm (mu 0) (n + 1) +
    L * (n + 1) / 2 * ∑ a ∈ A, ∑ b ∈ A, ∑ c ∈ A, ∑ d ∈ A, I2 0 (·⁻¹) (fun x y => χ a x * χ b y * (χ c x * χ d y)) *
      ∫ x, st A χ (fun m => C (a ::ₘ b ::ₘ m)) x * st A χ (fun m => C (c ::ₘ d ::ₘ m)) x ∂pm (mu 0) n := by
  have b (a : Ix) : Bdd (χ a) := .of_cont (h a).continuous (cs a)
  obtain ⟨D, bD, hD⟩ : ∃ D : Ix → Fin 3 → Space → ℝ, (∀ a k, Bdd (D a k)) ∧ ∀ a k x, fderiv ℝ (χ a) x (ee k) = D a k x :=
    ⟨_, fun a k => der_bdd (h a) (cs a) (ee k), fun _ _ _ => rfl⟩
  have sq (c f : Ix → ℝ) : (∑ a ∈ A, c a * f a) ^ 2 = ∑ p ∈ A ×ˢ A, c p.1 * c p.2 * (f p.1 * f p.2) := by
    simp only [sq, sum_mul_sum, sum_product, mul_mul_mul_comm (c _) (f _)]
  have e1 (c : Ix → ℝ) : K1 0 z 0 (fun t => ∑ a ∈ A, c a * χ a t) = ∑ a ∈ A, ∑ b ∈ A, kin1 z (χ a) (χ b) * (c a * c b) := by
    have (x : Space) := (HasFDerivAt.fun_sum (u := A) fun a _ => ((h a).differentiable one_ne_zero x).hasFDerivAt.const_mul (c a)).fderiv
    --> this : ∀ (x : Space), fderiv ℝ (fun y => ∑ i ∈ A, c i * χ i y) x = ∑ i ∈ A, c i • fderiv ℝ (χ i) x
    simp only [K1, this, gsq, ContinuousLinearMap.sum_apply, ContinuousLinearMap.smul_apply, smul_eq_mul, sq, zero_mul, add_zero, hD, kin1, sum_comm (t := A ×ˢ A)]
    --> ⊢ ∫ (x : Space), 1 / 2 * ∑ y ∈ A ×ˢ A, ∑ x_1, c y.1 * c y.2 * (D y.1 x_1 x * D y.2 x_1 x) ∂mu 0 - z * pot 0 (fun x => x⁻¹) (fun x => ∑ p ∈ A ×ˢ A, c p.1 * c p.2 * (χ p.1 x * χ p.2 x)) 0 = ∑ x ∈ A, ∑ x_1 ∈ A, (1 / 2 * ∫ (x_2 : Space), ∑ x_3, D x x_3 x_2 * D x_1 x_3 x_2 ∂mu 0 - z * pot 0 (fun x => x⁻¹) (fun x_2 => χ x x_2 * χ x_1 x_2) 0) * (c x * c x_1)
    rw [kerV.sum _ _ (by bdd)]; lin; rw [mul_sum, mul_sum, ← sum_sub_distrib, sum_product]
    --> ⊢ ∑ x ∈ A, ∑ y ∈ A, (1 / 2 * ∑ x_1, c (x, y).1 * c (x, y).2 * ∫ (a : Space), D (x, y).1 x_1 a * D (x, y).2 x_1 a ∂mu 0 - z * (c (x, y).1 * c (x, y).2 * pot 0 (fun x => x⁻¹) (fun x_1 => χ (x, y).1 x_1 * χ (x, y).2 x_1) 0)) = ∑ x ∈ A, ∑ x_1 ∈ A, (1 / 2 * ∑ i, ∫ (x_2 : Space), D x i x_2 * D x_1 i x_2 ∂mu 0 - …) * (c x * c x_1)
    exact sum_congr rfl fun _ _ => sum_congr rfl fun _ _ => by rw [← mul_sum]; /-> x✝³ : Ix;  x✝² : x✝³ ∈ A;  x✝¹ : Ix;  x✝ : x✝¹ ∈ A  ⊢ 1 / 2 * (c (x✝³, x✝¹).1 * c (x✝³, x✝¹).2 * ∑ i, ∫ (a : Space), D (x✝³, x✝¹).1 i a * D (x✝³, x✝¹).2 i a ∂mu 0) - z * (c (x✝³, x✝¹).1 * c (x✝³, x✝¹).2 * pot 0 (fun x => x⁻¹) (fun x => χ (x✝³, x✝¹).1 x * χ (x✝³, x✝¹).2 x) 0) = (1 / 2 * ∑ i, ∫ (x : Space), D x✝³ i x * D x✝¹ i x ∂mu 0 - z * pot 0 (fun x => x⁻¹) (fun x => χ x✝³ x * χ x✝¹ x) 0) * (c x✝³ * c x✝¹) -/ ring
  have e2 (z : Cf n) : I2 0 (·⁻¹) (fun x y => st A χ C (cons x (cons y z)) ^ 2) = ∑ a ∈ A, ∑ b ∈ A, ∑ c ∈ A, ∑ d ∈ A,
      I2 0 (·⁻¹) (fun x y => χ a x * χ b y * (χ c x * χ d y)) * (st A χ (fun m => C (a ::ₘ b ::ₘ m)) z * st A χ (fun m => C (c ::ₘ d ::ₘ m)) z) := by
    simp only [mul_comm (I2 ..), ← I2_mul]; simp (disch := bdd) only [← kerV.sum2]
    --> ⊢ … = I2 0 (fun x => x⁻¹) fun x y => ∑ i ∈ A, ∑ i_1 ∈ A, ∑ i_2 ∈ A, ∑ i_3 ∈ A, st A χ (fun m => C (i ::ₘ i_1 ::ₘ m)) z * st A χ (fun m => C (i_2 ::ₘ i_3 ::ₘ m)) z * (χ i x * χ i_1 y * (χ i_2 x * χ i_3 y))
    refine congrArg _ (funext₂ fun x y => ?_)
    --> x y : Space  ⊢ st A χ C (cons x (cons y z)) ^ 2 = …
    simp only [pow_two, st_cons, sum_mul]; simp only [mul_sum]
    --> ⊢ ∑ x_1 ∈ A, ∑ x_2 ∈ A, ∑ x_3 ∈ A, ∑ i ∈ A, st A χ (fun m => C (x_1 ::ₘ x_2 ::ₘ m)) z * χ x_2 y * χ x_1 x * (st A χ (fun m => C (x_3 ::ₘ i ::ₘ m)) z * χ i y * χ x_3 x) = …
    exact sum_congr rfl fun _ _ => sum_congr rfl fun _ _ => sum_congr rfl fun _ _ => sum_congr rfl fun _ _ => by ring
  simp only [perParticle, e2]; simp only [st_cons, e1]; lin
end

/-- Bounded convergence, with eventual equality at each point. -/
def Conv {α} [MeasurableSpace α] (f : ℕ → α → ℝ) (g : α → ℝ) : Prop := Bdd (fun p : α × ℕ => f p.2 p.1) ∧ ∀ x, ∀ᶠ k in atTop, f k x = g x

section
variable {α β : Type*} [MeasurableSpace α] [MeasurableSpace β] {f f' : ℕ → α → ℝ} {g g' : α → ℝ}
lemma Conv.const (c : ℝ) : Conv (fun _ (_ : α) => c) fun _ => c := ⟨.const c, by simp⟩
lemma Conv.mul (h : Conv f g) (h' : Conv f' g') : Conv (fun k x => f k x * f' k x) fun x => g x * g' x :=
  ⟨h.1.mul h'.1, fun x => ((h.2 x).and (h'.2 x)).mono fun k e => by simp only [e]⟩
lemma Conv.add (h : Conv f g) (h' : Conv f' g') : Conv (fun k x => f k x + f' k x) fun x => g x + g' x :=
  ⟨h.1.add h'.1, fun x => ((h.2 x).and (h'.2 x)).mono fun k e => by simp only [e]⟩
lemma Conv.sum {ι} (s : Finset ι) {f : ι → ℕ → α → ℝ} {g : ι → α → ℝ} (h : ∀ i, Conv (f i) (g i)) :
    Conv (fun k x => ∑ i ∈ s, f i k x) fun x => ∑ i ∈ s, g i x :=
  ⟨.sum s fun i => (h i).1, fun x => ((eventually_all_finset s).2 fun i _ => (h i).2 x).mono fun _ e => sum_congr rfl e⟩
lemma Conv.comp (h : Conv f g) {u : β → α} (m : Measurable u) : Conv (fun k x => f k (u x)) fun x => g (u x) :=
  ⟨h.1.comp (m.prodMap measurable_id), fun _ => h.2 _⟩
lemma Conv.weighted (h : Conv f g) {μ : Measure α} {W : α → ℝ} (i : Integrable W μ) :
    Tendsto (fun k => ∫ x, W x * f k x ∂μ) atTop (𝓝 (∫ x, W x * g x ∂μ)) := by
  obtain ⟨⟨m, C, b⟩, e⟩ := h
  --> e : ∀ (x : α), ∀ᶠ (k : ℕ) in atTop, f k x = g x;  m : Measurable fun p => f p.2 p.1;  C : ℝ
  --> b : ∀ (x : α × ℕ), |(fun p => f p.2 p.1) x| ≤ C
  refine tendsto_integral_of_dominated_convergence _ (fun k => i.1.mul (m.comp measurable_prodMk_right).aestronglyMeasurable) (i.norm.mul_const C)
    (fun k => .of_forall fun x => ?_) (.of_forall fun x => (tendsto_nhds_of_eventually_eq (e x)).const_mul _)
  --> k : ℕ;  x : α  ⊢ ‖W x * f k x‖ ≤ ‖W x‖ * C
  rw [norm_mul]; /-> ⊢ ‖W x‖ * ‖f k x‖ ≤ ‖W x‖ * C -/ exact mul_le_mul_of_nonneg_left (b (x, k)) (norm_nonneg _)
lemma Conv.int (h : Conv f g) (μ : Measure α) [IsFiniteMeasure μ] : Tendsto (fun k => ∫ x, f k x ∂μ) atTop (𝓝 (∫ x, g x ∂μ)) := by
  simpa using h.weighted (integrable_const (μ := μ) 1)
end

lemma Conv.st {A} {f : ℕ → Ix → Space → ℝ} {χ : Ix → Space → ℝ} (h : ∀ a, Conv (f · a) (χ a)) (C) : Conv (fun k => st (n := n) A (f k) C) (st A χ C) := by
  change Conv (fun k x => HP.st A (f k) C x) fun x => HP.st A χ C x
  induction n generalizing C with
  | zero => simp only [st_zero]; /-> ⊢ Conv (fun k x => C 0) fun x => C 0 -/ exact .const _
  --> H : ∀ (C : Multiset Ix → ℝ), Conv (fun k x => HP.st A (f k) C x) fun x => HP.st A χ C x
  | succ n H => simp only [st_succ]; /-> ⊢ Conv (fun k x => ∑ a ∈ A, (HP.st A (f k) (fun m => C (a ::ₘ m)) fun i => x i.succ) * f k a (x 0)) fun x => ∑ a ∈ A, (HP.st A χ (fun m => C (a ::ₘ m)) fun i => x i.succ) * χ a (x 0) -/ exact .sum _ fun a => ((H _).comp (by fun_prop)).mul ((h a).comp (measurable_pi_apply 0))

def step (u : ℝ) : ℝ := Real.smoothTransition (u - 1)
@[fun_prop] lemma step_smooth {n : ℕ∞} : ContDiff ℝ n step := by unfold step; /-> ⊢ ContDiff ℝ ↑n fun u => (u - 1).smoothTransition -/ fun_prop
lemma step_lo {u : ℝ} (h : u < 1) : step =ᶠ[𝓝 u] fun _ => 0 := (eventually_lt_nhds h).mono fun _ h => Real.smoothTransition.zero_of_nonpos (by linarith)
lemma step_hi {u : ℝ} (h : 2 < u) : step =ᶠ[𝓝 u] fun _ => 1 := (eventually_gt_nhds h).mono fun _ h => Real.smoothTransition.one_of_one_le (by linarith)

def cut (ρ : ℝ → ℝ) (k : ℕ) (r : ℝ) : ℝ := step (k * (r * (1 - r))) * ρ r

lemma cut_conv {ρ q : ℝ → ℝ} (h : ContDiff ℝ 1 ρ) (hq : Continuous q) (e : ∀ r, ρ r = (1 - r) * q r) :
    Conv (cut ρ) ((Set.Ioo 0 1).indicator ρ) ∧ Conv (fun k r => r * deriv (cut ρ k) r) ((Set.Ioo 0 1).indicator fun r => r * deriv ρ r) := by
  have s1 : ContDiff ℝ 1 step := step_smooth
  have key {F f : ℝ → ℝ} {c : ℝ} (hF : Bdd F) (hf : Continuous f) (lo : ∀ u < 1, F u = 0) (hi : ∀ u > 2, F u = c) :
      Conv (fun k r => F (k * (r * (1 - r))) * f r) fun r => c * (Set.Ioo 0 1).indicator f r := by
    have (k : ℕ) (r : ℝ) : F (k * (r * (1 - r))) * f r = F (k * (r * (1 - r))) * (Set.Ioo 0 1).indicator f r := by
      by_cases h : r ∈ Set.Ioo 0 1
      --> h : r ∈ Set.Ioo 0 1
      · rw [Set.indicator_of_mem h]
      --> h : r ∉ Set.Ioo 0 1
      rw [lo _ ((mul_nonpos_of_nonneg_of_nonpos k.cast_nonneg (by contrapose! h; constructor <;> nlinarith)).trans_lt one_pos), zero_mul, zero_mul]
    simp only [this]
    --> ⊢ Conv (fun k r => F (↑k * (r * (1 - r))) * (Set.Ioo 0 1).indicator f r) …
    obtain ⟨C, hC⟩ := (isCompact_Icc (a := (0 : ℝ)) (b := 1)).exists_bound_of_continuousOn hf.continuousOn
    --> C : ℝ;  hC : ∀ x ∈ Set.Icc 0 1, ‖f x‖ ≤ C
    have b : Bdd ((Set.Ioo 0 1).indicator f) := ⟨hf.measurable.indicator measurableSet_Ioo, |C|, fun r => by
      --> r : ℝ  ⊢ |(Set.Ioo 0 1).indicator f r| ≤ |C|
      rw [Set.indicator]; split_ifs with h; /-> h : r ∈ Set.Ioo 0 1  ⊢ |f r| ≤ |C| -/ exacts [(hC r (Set.Ioo_subset_Icc_self h)).trans (le_abs_self _), by simp]⟩
    refine ⟨(hF.comp (by fun_prop)).mul (b.comp measurable_fst), fun r => ?_⟩
    --> r : ℝ  ⊢ ∀ᶠ (k : ℕ) in atTop, … k r = (fun r => c * (Set.Ioo 0 1).indicator f r) r
    by_cases h : r ∈ Set.Ioo 0 1
    --> h : r ∈ Set.Ioo 0 1
    · exact ((tendsto_natCast_atTop_atTop.atTop_mul_const (mul_pos h.1 (sub_pos.2 h.2))).eventually_gt_atTop 2).mono fun k e => by simp only [hi _ e]
    --> h : r ∉ Set.Ioo 0 1
    · simp [Set.indicator_of_notMem h]
  have a {f : ℝ → ℝ} (hf : Continuous f) := key (F := step) ⟨s1.continuous.measurable, 1, fun _ => (abs_of_nonneg (Real.smoothTransition.nonneg _)).trans_le (Real.smoothTransition.le_one _)⟩
    hf (fun _ h => (step_lo h).eq_of_nhds) fun _ h => (step_hi h).eq_of_nhds
  --> a : ∀ {f : ℝ → ℝ}, Continuous f → Conv (fun k r => step (↑k * (r * (1 - r))) * f r) fun r => 1 * (Set.Ioo 0 1).indicator f r
  have lo (u : ℝ) (h : u < 1) : u * deriv step u = 0 := by simp [(step_lo h).deriv_eq]
  have hi (u : ℝ) (h : u > 2) : u * deriv step u = 0 := by simp [(step_hi h).deriv_eq]
  have b := key (F := fun u => u * deriv step u) (.of_cont (continuous_id.mul (s1.continuous_deriv le_rfl)) (.intro (isCompact_Icc (a := 1) (b := 2)) fun u h => by
    --> u : ℝ;  h : u ∉ Set.Icc 1 2  ⊢ u * deriv step u = 0
    rcases not_and_or.1 h with h | h; exacts [lo u (not_le.1 h), hi u (not_le.1 h)])) (f := fun r => (1 - 2 * r) * q r) (by fun_prop) lo hi
  --> b : Conv (fun k r => ↑k * (r * (1 - r)) * deriv step (↑k * (r * (1 - r))) * ((1 - 2 * r) * q r)) fun r => 0 * (Set.Ioo 0 1).indicator (fun r => (1 - 2 * r) * q r) r
  refine ⟨by unfold cut; simpa using a h.continuous, ?_⟩
  --> ⊢ Conv (fun k r => r * deriv (cut ρ k) r) ((Set.Ioo 0 1).indicator fun r => r * deriv ρ r)
  convert (a (f := fun r => r * deriv ρ r) (continuous_id.mul (h.continuous_deriv le_rfl))).add b using 2 with k r
  swap; /-> r : ℝ  ⊢ (Set.Ioo 0 1).indicator (fun r => r * deriv ρ r) r = 1 * (Set.Ioo 0 1).indicator (fun r => r * deriv ρ r) r + 0 * (Set.Ioo 0 1).indicator (fun r => (1 - 2 * r) * q r) r -/ · simp
  --> k : ℕ
  --> ⊢ (fun r => r * deriv (cut ρ k) r) = fun x => step (↑k * (x * (1 - x))) * (x * deriv ρ x) + ↑k * (x * (1 - x)) * deriv step (↑k * (x * (1 - x))) * ((1 - 2 * x) * q x)
  ext r
  --> r : ℝ
  --> ⊢ r * deriv (cut ρ k) r = step (↑k * (r * (1 - r))) * (r * deriv ρ r) + ↑k * (r * (1 - r)) * deriv step (↑k * (r * (1 - r))) * ((1 - 2 * r) * q r)
  have : HasDerivAt (cut ρ k) _ r := (((s1.differentiable one_ne_zero _).hasDerivAt.comp r (((hasDerivAt_id' r).fun_mul ((hasDerivAt_id' r).const_sub 1)).const_mul (k : ℝ))).fun_mul
    (h.differentiable one_ne_zero r).hasDerivAt)
  --> this : HasDerivAt (cut ρ k) (deriv step (↑k * (r * (1 - r))) * (↑k * (1 * (1 - r) + r * -1)) * ρ r + (step ∘ fun y => ↑k * (y * (1 - y))) r * deriv ρ r) r
  rw [this.deriv, e r]; simp only [Function.comp]; /-> ⊢ r * (deriv step (↑k * (r * (1 - r))) * (↑k * (1 * (1 - r) + r * -1)) * ((1 - r) * q r) + step (↑k * (r * (1 - r))) * deriv ρ r) = … -/ ring

def soft (p : ℝ → ℝ) (Q : MP) (x : Space) : ℝ := p ‖x‖ * ev (‖x‖⁻¹ • x) Q

lemma soft_smooth {ρ} (h : ContDiff ℝ (⊤ : ℕ∞) ρ) (k Q) : ContDiff ℝ (⊤ : ℕ∞) (soft (cut ρ k) Q) := by
  refine contDiff_iff_contDiffAt.2 fun x => ?_
  --> x : Space  ⊢ ContDiffAt ℝ (↑⊤) (soft (cut ρ k) Q) x
  by_cases e : x = 0
  --> e : x = 0
  · refine (contDiffAt_const (c := 0)).congr_of_eventuallyEq ?_
    --> ⊢ soft (cut ρ k) Q =ᶠ[𝓝 x] fun x => 0
    exact (ContinuousAt.eventually_lt (f := fun x : Space => k * (‖x‖ * (1 - ‖x‖))) (g := fun _ => 1) (by fun_prop) (by fun_prop) (by simp [e])).mono
      fun y h => by simp only [soft, cut, (step_lo h).eq_of_nhds, zero_mul]
  --> e : ¬x = 0
  have n : ContDiffAt ℝ (⊤ : ℕ∞) (fun x : Space => ‖x‖) x := contDiffAt_norm ℝ e
  have c : ContDiff ℝ (⊤ : ℕ∞) (cut ρ k) := by unfold cut; /-> ⊢ ContDiff ℝ ↑⊤ fun r => step (↑k * (r * (1 - r))) * ρ r -/ fun_prop
  exact (c.contDiffAt.comp x n).mul ((ev_smooth Q).contDiffAt.comp x ((n.inv (by simpa)).smul contDiffAt_id))

lemma soft_out (ρ k Q) {x : Space} (h : ¬In x) : soft (cut ρ k) Q x = 0 := by
  simp only [soft, cut, (step_lo ((mul_nonpos_of_nonneg_of_nonpos k.cast_nonneg (show ‖x‖ * (1 - ‖x‖) ≤ 0 by contrapose! h; constructor <;> nlinarith)).trans_lt one_pos)).eq_of_nhds, zero_mul]

lemma soft_supp (k : ℕ) : ∃ K : Set Space, IsCompact K ∧ K ⊆ Metric.ball 0 1 ∧ ∀ ρ Q, ∀ x ∉ K, soft (cut ρ k) Q x = 0 := by
  have s : {x : Space | 1 ≤ k * (‖x‖ * (1 - ‖x‖))} ⊆ Metric.ball 0 1 := fun x h => mem_ball_zero_iff.2 (by
    --> x : Space;  h : x ∈ {x | 1 ≤ ↑k * (‖x‖ * (1 - ‖x‖))}  ⊢ ‖x‖ < 1
    have := pos_of_mul_pos_right (one_pos.trans_le h.out) k.cast_nonneg; /-> this : 0 < ‖x‖ * (1 - ‖x‖) -/ nlinarith)
  exact ⟨_, Metric.isCompact_of_isClosed_isBounded (isClosed_le continuous_const (by fun_prop)) (Metric.isBounded_ball.subset s), s,
    fun ρ Q x h => by simp only [soft, cut, (step_lo (not_le.1 h)).eq_of_nhds, zero_mul]⟩

lemma soft_der {p Q} (hp : Differentiable ℝ p) {r : ℝ} (hr : 0 < r) (w : Sph) :
    fderiv ℝ (soft p Q) (r • w.1) w = deriv p r * ev w Q ∧ ∀ k, fderiv ℝ (soft p Q) (r • w.1) (gen k w) = p r / r * ev w (rot k Q) := by
  have n : HasFDerivAt (fun x : Space => ‖x‖) _ (r • w.1) := (((hasFDerivAt_id (𝕜 := ℝ) (r • w.1)).norm_sq).sqrt (by simp only [id, norm_sph hr]; positivity)).congr_of_eventuallyEq
    (.of_forall fun x => (Real.sqrt_sq (norm_nonneg x)).symm)
  --> n : HasFDerivAt (fun x => ‖x‖) ((1 / (2 * √(‖id (r • ↑w)‖ ^ 2))) • 2 • (innerSL ℝ) (id (r • ↑w)) ∘SL ContinuousLinearMap.id ℝ Space) (r • ↑w)
  have : HasFDerivAt (soft p Q) _ (r • w.1) := ((hp _).hasDerivAt.comp_hasFDerivAt _ n).fun_mul ((ev_diff Q _).hasFDerivAt.comp _
    (((hasDerivAt_inv ((norm_sph hr w).trans_ne hr.ne')).comp_hasFDerivAt _ n).fun_smul (hasFDerivAt_id (r • w.1))))
  have o (k : Fin 3) : inner ℝ w.1 (gen k w) = 0 := by simp [gen, ee, inner_sub_right, inner_smul_right, EuclideanSpace.inner_single_right, mul_comm]
  rw [this.fderiv]; simp [norm_sph hr, inv_smul_smul₀ hr.ne', hr.le, o, ev_rot]
  --> ⊢ p r * (r⁻¹ * (fderiv ℝ (fun x => (ev x) Q) ↑w) ↑w) + -(p r * ((r ^ 2)⁻¹ * (r⁻¹ * 2⁻¹ * (2 * r)) * (r * (fderiv ℝ (fun x => (ev x) Q) ↑w) ↑w))) + (ev ↑w) Q * (deriv p r * (r⁻¹ * 2⁻¹ * (2 * r))) = deriv p r * (ev ↑w) Q ∧ ∀ (k : Fin 3), p r * (r⁻¹ * (ev ↑w) ((rot k) Q)) = p r / r * (ev ↑w) ((rot k) Q)
  constructor
  --> ⊢ p r * (r⁻¹ * (fderiv ℝ (fun x => (ev x) Q) ↑w) ↑w) + -(p r * ((r ^ 2)⁻¹ * (r⁻¹ * 2⁻¹ * (2 * r)) * (r * (fderiv ℝ (fun x => (ev x) Q) ↑w) ↑w))) + (ev ↑w) Q * (deriv p r * (r⁻¹ * 2⁻¹ * (2 * r))) = deriv p r * (ev ↑w) Q
  · field_simp; /-> ⊢ p r * (fderiv ℝ (fun x => (ev x) Q) ↑w) ↑w * (1 + -1) + r * (ev ↑w) Q * deriv p r = r * (ev ↑w) Q * deriv p r -/ ring
  --> ⊢ ∀ (k : Fin 3), p r * (r⁻¹ * (ev ↑w) ((rot k) Q)) = p r / r * (ev ↑w) ((rot k) Q)
  · intro k; /-> k : Fin 3 -/ ring

lemma soft_kin {p q} (hp : Differentiable ℝ p) (hq : Differentiable ℝ q) {l u k v} (h : ContDiff ℝ 1 (soft p (Yp l u))) (h' : ContDiff ℝ 1 (soft q (Yp k v))) :
    ∫ x, ∑ i, fderiv ℝ (soft p (Yp l u)) x (ee i) * fderiv ℝ (soft q (Yp k v)) x (ee i) ∂mu 0 =
      (∫ r, r * deriv p r * (r * deriv q r) + k * (k + 1) * (p r * q r) ∂u01) * ∫ w, Y l u w * Y k v w ∂σ := by
  have := h.continuous_fderiv one_ne_zero; have := h'.continuous_fderiv one_ne_zero
  --> this✝ : Continuous (fderiv ℝ (soft p (Yp l u)));  this : Continuous (fderiv ℝ (soft q (Yp k v)))
  rw [mu, abs_zero, add_zero, polar_ball ((ContinuousOn.integrableOn_compact (isCompact_closedBall 0 1) (Continuous.continuousOn (by fun_prop))).mono_set Metric.ball_subset_closedBall),
    ← u01_eq, ← integral_mul_const]
  --> ⊢ ∫ (r : ℝ), r ^ 2 * ∫ (w : ↑Sph), ∑ i, (fderiv ℝ (soft p (Yp l u)) (r • ↑w)) (ee i) * (fderiv ℝ (soft q (Yp k v)) (r • ↑w)) (ee i) ∂σ ∂u01 = ∫ (a : ℝ), (a * deriv p a * (a * deriv q a) + ↑k * (↑k + 1) * (p a * q a)) * ∫ (w : ↑Sph), Y l u w * Y k v w ∂σ ∂u01
  refine integral_congr_ae (ae01 fun r hr _ => ?_)
  --> r : ℝ;  hr : 0 < r;  x✝ : r < 1  ⊢ (fun r => …) r = (fun a => …) r
  have e (w : Sph) := grad_split (fderiv ℝ (soft p (Yp l u)) (r • w.1)) (fderiv ℝ (soft q (Yp k v)) (r • w.1)) w
  --> e : ∀ (w : ↑Sph), ∑ k_1, (fderiv ℝ (soft p (Yp l u)) (r • ↑w)) (ee k_1) * (fderiv ℝ (soft q (Yp k v)) (r • ↑w)) (ee k_1) = (fderiv ℝ (soft p (Yp l u)) (r • ↑w)) ↑w * (fderiv ℝ (soft q (Yp k v)) (r • ↑w)) ↑w + ∑ k_1, (fderiv ℝ (soft p (Yp l u)) (r • ↑w)) (gen k_1 ↑w) * (fderiv ℝ (soft q (Yp k v)) (r • ↑w)) (gen k_1 ↑w)
  have s := sph_parts (ev_smooth (Yp l u)) (Yp k v)
  --> s : ∑ k_1, ∫ (w : ↑Sph), (fderiv ℝ (fun x => (ev x) (Yp l u)) ↑w) (gen k_1 ↑w) * (ev ↑w) ((rot k_1) (Yp k v)) ∂σ = ∫ (w : ↑Sph), (ev ↑w) (Yp l u) * (ev ↑w) (lap (Yp k v)) ∂σ
  simp only [ev_rot, Y_eig _ _ _, mul_left_comm (ev _ (Yp l u)), integral_const_mul] at s
  --> s : ∑ x, ∫ (w : ↑Sph), (ev ↑w) ((rot x) (Yp l u)) * (ev ↑w) ((rot x) (Yp k v)) ∂σ = ↑k * (↑k + 1) * ∫ (a : ↑Sph), (ev ↑a) (Yp l u) * (ev ↑a) (Yp k v) ∂σ
  simp only [e, soft_der hp hr, soft_der hq hr, mul_mul_mul_comm _ (ev _ _)]; clin
  --> ⊢ r ^ 2 * (deriv p r * deriv q r * ∫ (a : ↑Sph), (ev ↑a) (Yp l u) * (ev ↑a) (Yp k v) ∂σ + ∑ x, p r / r * (q r / r) * ∫ (a : ↑Sph), (ev ↑a) ((rot x) (Yp l u)) * (ev ↑a) ((rot x) (Yp k v)) ∂σ) = (r * deriv p r * (r * deriv q r) + ↑k * (↑k + 1) * (p r * q r)) * ∫ (w : ↑Sph), Y l u w * Y k v w ∂σ
  rw [← mul_sum, s]; simp only [Y]; /-> ⊢ r ^ 2 * (… + p r / r * (q r / r) * (↑k * (↑k + 1) * ∫ (a : ↑Sph), (ev ↑a) (Yp l u) * (ev ↑a) (Yp k v) ∂σ)) = … * ∫ (w : ↑Sph), (ev ↑w) (Yp l u) * (ev ↑w) (Yp k v) ∂σ -/ field_simp

namespace Basis
variable (B : Basis)
/-- The radial matrix of the hydrogenic Hamiltonian. -/
def h1 (z : ℝ) (s t : ℕ) : ℝ := ∑ i ∈ range B.d, B.c s i * ∑ j ∈ range B.d, B.c t j * ((i * j + B.l t * (B.l t + 1)) / (2 * (i + j + 1)) - z / (i + j + 2))
def h (z : ℝ) (a c : Ix) : ℝ := if B.l a.1 = B.l c.1 ∧ a.2 = c.2 then B.h1 z a.1 c.1 else 0
def V (a b c d : Ix) : ℝ := I2 0 (·⁻¹) fun x y => B.χ a x * B.χ b y * (B.χ c x * B.χ d y)
/-- The pair Hamiltonian whose expectation is the energy per particle, less `e`. -/
def H2 (z κ e : ℝ) (a b c d : Ix) : ℝ := κ * B.V a b c d + (if b = d then B.h z a c - if a = c then e else 0 else 0)
def Q (H : Ix → Ix → Ix → Ix → ℝ) (n : ℕ) (C D : Multiset Ix → ℝ) : ℝ :=
  ∑ a ∈ B.A, ∑ b ∈ B.A, ∑ c ∈ B.A, ∑ d ∈ B.A, H a b c d * seqs B.A n fun m => C (a ::ₘ b ::ₘ m) * D (c ::ₘ d ::ₘ m)
variable {B}

theorem OK.trial (o : B.OK) (edge : ∀ s, B.ρ s 1 = 0) {z L e : ℝ} {C} (H : B.Q (B.H2 z (L * (n + 1) / 2) e) n C C < 0) :
    ∃ φ : St (n + 2), Good φ ∧ ContDiff ℝ (⊤ : ℕ∞) φ ∧ HasCompactSupport φ ∧ tsupport φ ⊆ Metric.ball 0 1 ∧ perParticle 0 z L 0 φ < e * ip (mu 0) φ φ := by
  set f : ℕ → Ix → Space → ℝ := fun k a => soft (cut (B.ρ a.1) k) (Yp (B.l a.1) a.2) with hf
  have sρ (s : ℕ) {n} : ContDiff ℝ n (B.ρ s) := by unfold ρ pf; /-> ⊢ ContDiff ℝ n fun r => ∑ i ∈ range B.d, B.c s i * r ^ i -/ fun_prop
  have sf (k : ℕ) (a : Ix) : ContDiff ℝ (⊤ : ℕ∞) (f k a) := soft_smooth (sρ _) _ _
  have sf1 (k : ℕ) (a : Ix) : ContDiff ℝ 1 (f k a) := (sf k a).of_le (by simp)
  have cρ (s : ℕ) := have ⟨q, h⟩ := (Polynomial.dvd_iff_isRoot (p := pfp B.d (B.c s)) (a := 1)).2 (by simpa [ρ] using edge s)
    show Conv (cut (B.ρ s)) _ ∧ _ from cut_conv (q := fun r => -q.eval r) (sρ s) (by fun_prop) fun r => by rw [ρ, ← pfp_eval, h]; simp; /-> s : ℕ;  q : Polynomial ℝ;  h : pfp B.d (B.c s) = (Polynomial.X - Polynomial.C 1) * q;  r : ℝ  ⊢ (r - 1) * Polynomial.eval r q = -((1 - r) * Polynomial.eval r q) -/ ring
  --> cρ : ∀ (s : ℕ), Conv (cut (B.ρ s)) ((Set.Ioo 0 1).indicator (B.ρ s)) ∧ Conv (fun k r => r * deriv (cut (B.ρ s) k) r) ((Set.Ioo 0 1).indicator fun r => r * deriv (B.ρ s) r)
  have cf (a : Ix) : Conv (f · a) (B.χ a) := by
    convert ((cρ a.1).1.comp (measurable_norm (α := Space))).mul (f' := fun _ x => Y (B.l a.1) a.2 (dir x)) (g' := fun x => Y (B.l a.1) a.2 (dir x))
      ⟨(Bdd.of_cont (Y_cont _ _) (.of_compactSpace _)).comp (by fun_prop), by simp⟩ using 2 with k x
    --> k : ℕ  ⊢ f k a = fun x => cut (B.ρ a.fst) k ‖x‖ * Y (B.l a.fst) a.snd (dir x)
    · ext x; by_cases h : x = 0
      --> x : Space;  h : x = 0  ⊢ f k a x = cut (B.ρ a.fst) k ‖x‖ * Y (B.l a.fst) a.snd (dir x)
      · simp [hf, soft, cut, h, (step_lo one_pos).eq_of_nhds]
      --> x : Space;  h : ¬x = 0  ⊢ f k a x = cut (B.ρ a.fst) k ‖x‖ * Y (B.l a.fst) a.snd (dir x)
      · simp only [hf, soft, Y, dir, if_neg h]
    --> x : Space  ⊢ B.χ a x = (Set.Ioo 0 1).indicator (B.ρ a.fst) ‖x‖ * Y (B.l a.fst) a.snd (dir x)
    · by_cases h : In x
      --> h : In x
      · rw [Set.indicator_of_mem (s := Set.Ioo 0 1) h, χ, orb, if_pos h]
      --> h : ¬In x
      · rw [Set.indicator_of_notMem (s := Set.Ioo 0 1) h, χ, orb, if_neg h, zero_mul]
  have t1 {a} (ha : a ∈ B.A) (c : Ix) : Tendsto (fun k => kin1 z (f k a) (f k c)) atTop (𝓝 (B.h z a c)) := by
    have d (s k : ℕ) : Differentiable ℝ (cut (B.ρ s) k) := ((step_smooth (n := 1)).comp (by fun_prop) |>.mul (sρ s)).differentiable one_ne_zero
    have e (k : ℕ) := soft_kin (d _ k) (d _ k) (sf1 k a) (sf1 k c)
    --> H : B.Q (B.H2 z (L * (↑n + 1) / 2) e✝) n C C < 0
    --> e : ∀ (k : ℕ), ∫ (x : Space), ∑ i, (fderiv ℝ (soft (cut (B.ρ a.fst) k) (Yp (B.l a.fst) a.snd)) x) (ee i) * (fderiv ℝ (soft (cut (B.ρ c.fst) k) (Yp (B.l c.fst) c.snd)) x) (ee i) ∂mu 0 = (∫ (r : ℝ), r * deriv (cut (B.ρ a.fst) k) r * (r * deriv (cut (B.ρ c.fst) k) r) + ↑(B.l c.fst) * (↑(B.l c.fst) + 1) * (cut (B.ρ a.fst) k r * cut (B.ρ c.fst) k r) ∂u01) * ∫ (w : ↑Sph), Y (B.l a.fst) a.snd w * Y (B.l c.fst) c.snd w ∂σ
    convert (((((cρ a.1).2.mul (cρ c.1).2).add ((Conv.const (B.l c.1 * (B.l c.1 + 1))).mul ((cρ a.1).1.mul (cρ c.1).1))).int u01).mul_const
      (∫ w, Y (B.l a.1) a.2 w * Y (B.l c.1) c.2 w ∂σ) |>.const_mul (1 / 2)).sub ((((cf a).mul (cf c)).weighted ((V_bound 0).choose_spec 0).1).const_mul z) using 2 with k
    --> k : ℕ
    --> ⊢ kin1 z (f k a) (f k c) = 1 / 2 * ((∫ (x : ℝ), x * deriv (cut (B.ρ a.fst) k) x * (x * deriv (cut (B.ρ c.fst) k) x) + ↑(B.l c.fst) * (↑(B.l c.fst) + 1) * (cut (B.ρ a.fst) k x * cut (B.ρ c.fst) k x) ∂u01) * ∫ (w : ↑Sph), Y (B.l a.fst) a.snd w * Y (B.l c.fst) c.snd w ∂σ) - z * ∫ (x : Space), ‖x - 0‖⁻¹ * (f k a x * f k c x) ∂mu 0
    · rw [← e]; /-> ⊢ kin1 z (f k a) (f k c) = 1 / 2 * ∫ (x : Space), ∑ i, (fderiv ℝ (soft (cut (B.ρ a.fst) k) (Yp (B.l a.fst) a.snd)) x) (ee i) * (fderiv ℝ (soft (cut (B.ρ c.fst) k) (Yp (B.l c.fst) c.snd)) x) (ee i) ∂mu 0 - … -/ rfl
    --> ⊢ B.h z a c = 1 / 2 * ((∫ (x : ℝ), (Set.Ioo 0 1).indicator (fun r => r * deriv (B.ρ a.fst) r) x * (Set.Ioo 0 1).indicator (fun r => r * deriv (B.ρ c.fst) r) x + ↑(B.l c.fst) * (↑(B.l c.fst) + 1) * ((Set.Ioo 0 1).indicator (B.ρ a.fst) x * (Set.Ioo 0 1).indicator (B.ρ c.fst) x) ∂u01) * ∫ (w : ↑Sph), Y (B.l a.fst) a.snd w * Y (B.l c.fst) c.snd w ∂σ) - z * ∫ (x : Space), ‖x - 0‖⁻¹ * (B.χ a x * B.χ c x) ∂mu 0
    have p : ∫ x, ‖x - 0‖⁻¹ * (B.χ a x * B.χ c x) ∂mu 0 = (∫ r, r * (B.ρ a.1 r * B.ρ c.1 r) ∂u01) * ∫ w, Y (B.l a.1) a.2 w * Y (B.l c.1) c.2 w ∂σ := by
      trans ∫ x, B.χ a x * B.χ c x ∂mw 0
      --> ⊢ ∫ (x : Space), ‖x - 0‖⁻¹ * (B.χ a x * B.χ c x) ∂mu 0 = ∫ (x : Space), B.χ a x * B.χ c x ∂mw 0
      · rw [mw_eq]; /-> ⊢ ∫ (x : Space), ‖x - 0‖⁻¹ * (B.χ a x * B.χ c x) ∂mu 0 = ∫ (x : Space), wt x * (B.χ a x * B.χ c x) ∂mu 0 -/ exact integral_congr_ae (.of_forall fun x => by by_cases h : In x <;> simp [χ, wt, orb, h])
      --> ⊢ ∫ (x : Space), B.χ a x * B.χ c x ∂mw 0 = …
      rw [mw_polar (by bdd), ← integral_mul_const]
      --> ⊢ ∫ (r : ℝ), r * ∫ (w : ↑Sph), B.χ a (r • ↑w) * B.χ c (r • ↑w) ∂σ ∂u01 = ∫ (a_1 : ℝ), a_1 * (B.ρ a.fst a_1 * B.ρ c.fst a_1) * … ∂u01
      exact integral_congr_ae (ae01 fun r a b => by simp only [χ, orb_mul]; simp only [orb_smul ⟨a, b⟩, integral_const_mul]; ring)
    have q (s : ℕ) (r : ℝ) : r * deriv (B.ρ s) r = ∑ i ∈ range B.d, B.c s i * i * r ^ i := by
      unfold ρ pf; rw [(HasDerivAt.fun_sum fun i _ => (hasDerivAt_pow i r).const_mul (B.c s i)).deriv, mul_sum]
      --> ⊢ ∑ i ∈ range B.d, r * (B.c s i * (↑i * r ^ (i - 1))) = ∑ i ∈ range B.d, B.c s i * ↑i * r ^ i
      exact sum_congr rfl fun i _ => by cases i <;> simp; /-> x✝ : n✝ + 1 ∈ range B.d  ⊢ r * (B.c s (n✝ + 1) * ((↑n✝ + 1) * r ^ n✝)) = B.c s (n✝ + 1) * (↑n✝ + 1) * r ^ (n✝ + 1) -/ ring
    rw [p, Y_orth, setIntegral_congr_fun measurableSet_Ioo fun r h => by simp only [Set.indicator_of_mem h]; /-> r : ℝ;  h : r ∈ Set.Ioo 0 1  ⊢ r * deriv (B.ρ a.fst) r * (r * deriv (B.ρ c.fst) r) + ↑(B.l c.fst) * (↑(B.l c.fst) + 1) * (B.ρ a.fst r * B.ρ c.fst r) = ?m.1276 r -/ rfl]
    --> ⊢ B.h z a c = 1 / 2 * ((∫ (x : ℝ) in Set.Ioo 0 1, x * deriv (B.ρ a.fst) x * (x * deriv (B.ρ c.fst) x) + ↑(B.l c.fst) * (↑(B.l c.fst) + 1) * (B.ρ a.fst x * B.ρ c.fst x) ∂volume) * if B.l a.fst = B.l c.fst ∧ a.snd = c.snd ∧ a.snd < 2 * B.l a.fst + 1 then 1 else 0) - z * ((∫ (r : ℝ), r * (B.ρ a.fst r * B.ρ c.fst r) ∂u01) * if B.l a.fst = B.l c.fst ∧ a.snd = c.snd ∧ a.snd < 2 * B.l a.fst + 1 then 1 else 0)
    simp only [q]; simp only [ρ, pf, sum_mul_sum, mul_mul_mul_comm _ (_ ^ _), ← pow_add]
    --> ⊢ B.h z a c = 1 / 2 * ((∫ (x : ℝ) in Set.Ioo 0 1, ∑ x_1 ∈ range B.d, ∑ x_2 ∈ range B.d, B.c a.fst x_1 * ↑x_1 * (B.c c.fst x_2 * ↑x_2) * x ^ (x_1 + x_2) + ↑(B.l c.fst) * (↑(B.l c.fst) + 1) * ∑ x_1 ∈ range B.d, ∑ x_2 ∈ range B.d, B.c a.fst x_1 * B.c c.fst x_2 * x ^ (x_1 + x_2) ∂volume) * …) - z * ((∫ (r : ℝ), r * ∑ x ∈ range B.d, ∑ x_1 ∈ range B.d, B.c a.fst x * B.c c.fst x_1 * r ^ (x + x_1) ∂u01) * …)
    simp only [mul_sum, mul_left_comm _ (B.c _ _ * B.c _ _), ← pow_succ']; clin
    simp only [u01_pow, Basis.h, (mem_A.1 ha).2, and_true]; split_ifs
    swap; /-> h✝ : ¬(B.l a.fst = B.l c.fst ∧ a.snd = c.snd)  ⊢ 0 = 1 / 2 * ((∑ x ∈ range B.d, ∑ x_1 ∈ range B.d, B.c a.fst x * ↑x * (B.c c.fst x_1 * ↑x_1) * (1 / (↑(x + x_1) + 1)) + ∑ x ∈ range B.d, ∑ x_1 ∈ range B.d, B.c a.fst x * B.c c.fst x_1 * (↑(B.l c.fst) * (↑(B.l c.fst) + 1) * (1 / (↑(x + x_1) + 1)))) * 0) - z * ((∑ x ∈ range B.d, ∑ x_1 ∈ range B.d, B.c a.fst x * B.c c.fst x_1 * (1 / (↑(x + x_1 + 1) + 1))) * 0) -/ · simp
    --> h✝ : B.l a.fst = B.l c.fst ∧ a.snd = c.snd
    --> ⊢ B.h1 z a.fst c.fst = 1 / 2 * ((∑ x ∈ range B.d, ∑ x_1 ∈ range B.d, B.c a.fst x * ↑x * (B.c c.fst x_1 * ↑x_1) * (1 / (↑(x + x_1) + 1)) + ∑ x ∈ range B.d, ∑ x_1 ∈ range B.d, B.c a.fst x * B.c c.fst x_1 * (↑(B.l c.fst) * (↑(B.l c.fst) + 1) * (1 / (↑(x + x_1) + 1)))) * 1) - z * ((∑ x ∈ range B.d, ∑ x_1 ∈ range B.d, B.c a.fst x * B.c c.fst x_1 * (1 / (↑(x + x_1 + 1) + 1))) * 1)
    simp only [h1, mul_one, ← sum_add_distrib, mul_sum, ← sum_sub_distrib]
    --> ⊢ ∑ x ∈ range B.d, ∑ i ∈ range B.d, B.c a.fst x * (B.c c.fst i * ((↑x * ↑i + ↑(B.l c.fst) * (↑(B.l c.fst) + 1)) / (2 * (↑x + ↑i + 1)) - z / (↑x + ↑i + 2))) = ∑ x ∈ range B.d, ∑ x_1 ∈ range B.d, (1 / 2 * (… + …) - z * (B.c a.fst x * B.c c.fst x_1 * (1 / (↑(x + x_1 + 1) + 1))))
    exact sum_congr rfl fun i _ => sum_congr rfl fun j _ => by push_cast; field_simp; /-> i : ℕ;  x✝¹ : i ∈ range B.d;  j : ℕ;  x✝ : j ∈ range B.d  ⊢ B.c a.fst i * B.c c.fst j * ((↑i * ↑j + ↑(B.l c.fst) * (↑(B.l c.fst) + 1)) * (↑i + ↑j + 2) - 2 * (↑i + ↑j + 1) * z) * (↑i + ↑j + 1 + 1) = B.c a.fst i * B.c c.fst j * (↑i + ↑j + 2) * ((↑i * ↑j + ↑(B.l c.fst) * (↑(B.l c.fst) + 1)) * (↑i + ↑j + 1 + 1) - 2 * (↑i + ↑j + 1) * z) -/ ring
  have ts (n : ℕ) (C D : Multiset Ix → ℝ) := st_ip (n := n) o.on C D ▸ ((Conv.st (A := B.A) cf C).mul (Conv.st (A := B.A) cf D)).int (pm (mu 0) n)
  --> ts : ∀ (n : ℕ) (C D : Multiset Ix → ℝ), Tendsto (fun k => ∫ (x : Fin n → Space), st B.A (f k) C x * st B.A (f k) D x ∂pm (mu 0) n) atTop (𝓝 (seqs B.A n fun m => C m * D m))
  have t2 (a b c d : Ix) : Tendsto (fun k => I2 0 (·⁻¹) fun x y => f k a x * f k b y * (f k c x * f k d y)) atTop (𝓝 (B.V a b c d)) :=
    have p (a b : Ix) := ((cf a).comp (measurable_fst (β := Space))).mul ((cf b).comp measurable_snd)
    ((p a b).mul (p c d)).weighted (by simpa using kerV.int2 (R := 0) (Bdd.const 1))
  choose K cK sK zK using soft_supp
  --> K : ℕ → Set Space;  cK : ∀ (k : ℕ), IsCompact (K k);  sK : ∀ (k : ℕ), K k ⊆ Metric.ball 0 1
  --> zK : ∀ (k : ℕ) (ρ : ℝ → ℝ) (Q : MP), ∀ x ∉ K k, soft (cut ρ k) Q x = 0
  have T : Tendsto (fun k => perParticle (n := n) 0 z L 0 (st B.A (f k) C) - e * ip (mu 0) (st (n := n + 2) B.A (f k) C) (st B.A (f k) C)) atTop
      (𝓝 (B.Q (B.H2 z (L * (n + 1) / 2) e) n C C)) := by
    simp only [st_energy (sf1 _) fun _ => .intro (cK _) (zK _ _ _), ip]
    convert ((tendsto_finset_sum B.A fun a ha => tendsto_finset_sum B.A fun c _ => (t1 ha c).mul (ts (n + 1) (fun m => C (a ::ₘ m)) fun m => C (c ::ₘ m))).add
      ((tendsto_finset_sum B.A fun a _ => tendsto_finset_sum B.A fun b _ => tendsto_finset_sum B.A fun c _ => tendsto_finset_sum B.A fun d _ =>
        (t2 a b c d).mul (ts n (fun m => C (a ::ₘ b ::ₘ m)) fun m => C (c ::ₘ d ::ₘ m))).const_mul (L * (n + 1) / 2))).sub ((ts (n + 2) C C).const_mul e) using 2
    --> ⊢ B.Q (B.H2 z (L * (↑n + 1) / 2) e) n C C = ((∑ c ∈ B.A, ∑ c_1 ∈ B.A, B.h z c c_1 * seqs B.A (n + 1) fun m => (fun m => C (c ::ₘ m)) m * (fun m => C (c_1 ::ₘ m)) m) + L * (↑n + 1) / 2 * ∑ c ∈ B.A, ∑ c_1 ∈ B.A, ∑ c_2 ∈ B.A, ∑ c_3 ∈ B.A, B.V c c_1 c_2 c_3 * seqs B.A n fun m => (fun m => C (c ::ₘ c_1 ::ₘ m)) m * (fun m => C (c_2 ::ₘ c_3 ::ₘ m)) m) - e * seqs B.A (n + 2) fun m => C m * C m
    simp only [Q, H2, add_mul _ _ (seqs ..), sum_add_distrib, mul_assoc (L * (n + 1) / 2), ← mul_sum]
    rw [add_sub_right_comm, add_comm]; refine add_eq ?_ rfl
    --> ⊢ (∑ x ∈ B.A, ∑ x_1 ∈ B.A, ∑ x_2 ∈ B.A, ∑ x_3 ∈ B.A, (if x_1 = x_3 then B.h z x x_2 - if x = x_2 then e else 0 else 0) * seqs B.A n fun m => C (x ::ₘ x_1 ::ₘ m) * C (x_2 ::ₘ x_3 ::ₘ m)) = (∑ x ∈ B.A, ∑ x_1 ∈ B.A, B.h z x x_1 * seqs B.A (n + 1) fun m => C (x ::ₘ m) * C (x_1 ::ₘ m)) - …
    simp +contextual [seqs, sub_mul, mul_sum]; /-> ⊢ (∑ x ∈ B.A, ∑ x_1 ∈ B.A, ∑ x_2 ∈ B.A, B.h z x x_2 * seqs B.A n fun m => C (x ::ₘ x_1 ::ₘ m) * C (x_2 ::ₘ x_1 ::ₘ m)) = ∑ x ∈ B.A, ∑ x_1 ∈ B.A, ∑ i ∈ B.A, B.h z x x_1 * seqs B.A n fun m => C (x ::ₘ i ::ₘ m) * C (x_1 ::ₘ i ::ₘ m) -/ exact sum_congr rfl fun _ _ => sum_comm
  obtain ⟨k, hk⟩ := (T.eventually (gt_mem_nhds H)).exists
  --> k : ℕ
  --> hk : perParticle 0 z L 0 (st B.A (f k) C) - e * ip (mu 0) (st B.A (f k) C) (st B.A (f k) C) < 0
  have c := isCompact_univ_pi fun _ : Fin (n + 2) => cK k
  --> c : IsCompact (Set.univ.pi fun x => K k)
  have s : tsupport (st (n := n + 2) B.A (f k) C) ⊆ Set.univ.pi fun _ => K k :=
    closure_minimal (fun x h i _ => by_contra fun e => h (st_out C x i fun a => zK _ _ _ _ e)) c.isClosed
  have cs : HasCompactSupport _ := c.of_isClosed_subset (isClosed_tsupport _) s
  --> cs : HasCompactSupport (st B.A (f k) C)
  have sm := st_smooth (n := n + 2) (A := B.A) (sf k) C
  --> sm : ContDiff ℝ (↑⊤) (st B.A (f k) C)
  exact ⟨_, ⟨.of_cont sm.continuous cs, fun m => m.foldl (put B.A (f k)) C 0, rfl⟩, sm, cs,
    s.trans (by rw [ball_pi _ one_pos]; exact Set.pi_mono fun _ _ => sK k), sub_neg.1 hk⟩

theorem OK.upper (o : B.OK) (edge : ∀ s, B.ρ s 1 = 0) {Z L e : ℝ} (hL : 0 < L) {C} (H : B.Q (B.H2 (Z * L) (L * (n + 1) / 2) e) n C C < 0) :
    ∃ ψ, IsState (n + 2) ψ ∧ energy [(Z, !₂[0, 0, 0])] ψ < (n + 2) * e / L ^ 2 := by
  obtain ⟨φ, g, sm, cs, sub, lt⟩ := o.trial edge H
  --> φ : (Fin (n + 2) → Space) → ℝ;  g : Good φ;  sm : ContDiff ℝ (↑⊤) φ;  cs : HasCompactSupport φ
  --> sub : tsupport φ ⊆ Metric.ball 0 1;  lt : perParticle 0 (Z * L) L 0 φ < e * ip (mu 0) φ φ
  obtain ⟨c, hc, K⟩ := energy_scaled n Z hL
  --> c : ℝ;  hc : c > 0
  --> K : ∀ (R ε : ℝ) (ψ φ : (Fin (n + 2) → Space) → ℝ), (φ = fun x => ψ (L • x)) → Good φ → ContDiff ℝ 1 φ → HasCompactSupport φ → tsupport φ ⊆ Metric.ball 0 (1 + |R|) → ∫ (x : Fin (n + 2) → Space), ψ x ^ 2 = c * ip (mu R) φ φ ∧ energy [(Z, !₂[0, 0, 0])] ψ = c / L ^ 2 * ((↑n + 2) * (perParticle R (Z * L) L ε φ - ε * ip (mu R) φ φ))
  set ψ : St (n + 2) := fun x => φ (L⁻¹ • x) with hψ
  obtain ⟨a, b⟩ := K 0 0 ψ φ (by simp [hψ, hL.ne']) g (sm.of_le (by simp)) cs (by simpa using sub)
  --> a : ∫ (x : Fin (n + 2) → Space), ψ x ^ 2 = c * ip (mu 0) φ φ
  --> b : energy [(Z, !₂[0, 0, 0])] ψ = c / L ^ 2 * ((↑n + 2) * (perParticle 0 (Z * L) L 0 φ - 0 * ip (mu 0) φ φ))
  have lt : energy [(Z, !₂[0, 0, 0])] ψ < (n + 2) * e / L ^ 2 * ∫ x, ψ x ^ 2 := by
    rw [a, b, zero_mul, sub_zero]
    --> ⊢ c / L ^ 2 * ((↑n + 2) * perParticle 0 (Z * L) L 0 φ) < (↑n + 2) * e / L ^ 2 * (c * ip (mu 0) φ φ)
    exact (mul_lt_mul_of_pos_left (mul_lt_mul_of_pos_left lt (by positivity)) (by positivity)).trans_eq (by ring)
  have sψ : ContDiff ℝ (⊤ : ℕ∞) ψ := sm.comp (by fun_prop)
  have cψ : HasCompactSupport ψ := cs.comp_smul (inv_ne_zero hL.ne')
  have sy (i j : Fin (n + 2)) (x : Cf (n + 2)) : ψ (x ∘ Equiv.swap i j) = ψ x := by
    obtain ⟨_, G, rfl⟩ := g; exact congrArg G (Equiv.sum_comp (Equiv.swap i j) fun i => ({L⁻¹ • x i} : Multiset Space))
  clear_value ψ
  have pos : 0 < ∫ x, ψ x ^ 2 := by
    obtain ⟨x, hx⟩ : ∃ x, ψ x ≠ 0 := by
      by_contra! h; rw [show ψ = fun _ => 0 from funext h] at lt; /-> lt : (energy [(Z, !₂[0, 0, 0])] fun x => 0) < (↑n + 2) * e / L ^ 2 * ∫ (x : Fin (n + 2) → Space), (fun x => 0) x ^ 2;  h : ∀ (x : Fin (n + 2) → Space), ψ x = 0  ⊢ False -/ simp [energy, kinetic] at lt
    exact (sψ.continuous.fun_pow 2).integral_pos_of_hasCompactSupport_nonneg_nonzero (cψ.comp_left (g := (· ^ 2)) (by simp)) (fun _ => sq_nonneg _) (pow_ne_zero 2 hx)
  obtain ⟨k, hk⟩ : ∃ k : ℝ, k ^ 2 = (∫ x, ψ x ^ 2)⁻¹ := ⟨_, Real.sq_sqrt (inv_pos.2 pos).le⟩
  refine ⟨fun x => k * ψ x, ⟨contDiff_const.mul sψ, cψ.mul_left, fun i j x => by simp only [sy], ?_⟩, ?_⟩
  --> ⊢ ∫ (x : Fin (n + 2) → Space), (fun x => k * ψ x) x ^ 2 = 1
  · simp only [mul_pow, integral_const_mul, hk, inv_mul_cancel₀ pos.ne']
  --> ⊢ (energy [(Z, !₂[0, 0, 0])] fun x => k * ψ x) < (↑n + 2) * e / L ^ 2
  rw [← inv_mul_lt_iff₀' pos, ← hk, energy, ← integral_const_mul] at lt
  --> lt : ∫ (a : Fin (n + 2) → Space), k ^ 2 * (kinetic ψ a + potential [(Z, !₂[0, 0, 0])] a * ψ a ^ 2) < (↑n + 2) * e / L ^ 2
  refine lt_of_eq_of_lt (integral_congr_ae (.of_forall fun x => ?_)) lt
  --> x : Fin (n + 2) → Space
  --> ⊢ (fun x => kinetic (fun x => k * ψ x) x + potential [(Z, !₂[0, 0, 0])] x * (fun x => k * ψ x) x ^ 2) x = k ^ 2 * (kinetic ψ x + potential [(Z, !₂[0, 0, 0])] x * ψ x ^ 2)
  simp only [kinetic, fderiv_const_mul (sψ.differentiable (by simp) x), ContinuousLinearMap.smul_apply, smul_eq_mul, mul_pow, mul_div_assoc, ← mul_sum]; /-> ⊢ k ^ 2 * ∑ i, ∑ i_1, (fderiv ℝ ψ x) (Pi.single i (EuclideanSpace.single i_1 1)) ^ 2 / 2 + potential [(Z, !₂[0, 0, 0])] x * (k ^ 2 * ψ x ^ 2) = k ^ 2 * (∑ i, ∑ k, (fderiv ℝ ψ x) (Pi.single i (EuclideanSpace.single k 1)) ^ 2 / 2 + …) -/ ring

end Basis
end HP
end

/-! # The energy of a sparse list of configurations, with a tail of pair excitations -/
noncomputable section
namespace HP
open Finset
variable {n : ℕ} {A : Finset Ix}

lemma seqs_sum {ι} (s : Finset ι) (F : ι → Multiset Ix → ℝ) : seqs A n (fun m => ∑ i ∈ s, F i m) = ∑ i ∈ s, seqs A n (F i) := by
  induction n generalizing F with
  --> ⊢ (seqs A 0 fun m => ∑ i ∈ s, F i m) = ∑ i ∈ s, seqs A 0 (F i)
  | zero => rfl
  --> H : ∀ (F : ι → Multiset Ix → ℝ), (seqs A n fun m => ∑ i ∈ s, F i m) = ∑ i ∈ s, seqs A n (F i)
  --> ⊢ (seqs A (n + 1) fun m => ∑ i ∈ s, F i m) = ∑ i ∈ s, seqs A (n + 1) (F i)
  | succ n H => simp only [seqs, H]; /-> ⊢ (∑ x ∈ A, ∑ i ∈ s, seqs A n fun m => F i (x ::ₘ m)) = ∑ i ∈ s, ∑ a ∈ A, seqs A n fun m => F i (a ::ₘ m) -/ exact sum_comm
lemma seqs_mul (c : ℝ) (F : Multiset Ix → ℝ) : seqs A n (fun m => c * F m) = c * seqs A n F := by
  induction n generalizing F <;> simp only [seqs, mul_sum, *]
lemma seqs_add (F G : Multiset Ix → ℝ) : seqs A n (fun m => F m + G m) = seqs A n F + seqs A n G := by
  induction n generalizing F G <;> simp only [seqs, sum_add_distrib, *]
@[simp] lemma seqs_zero : seqs A n (fun _ => 0) = 0 := by simpa using seqs_mul (A := A) (n := n) 0 0

def bag (n : ℕ) (f : ℕ → Ix) : Multiset Ix := ∑ p ∈ range n, {f p}
lemma bag_succ (f) : bag (n + 1) f = f n ::ₘ bag n f := by simp [bag, sum_range_succ_comm]
lemma mem_bag {f a} : a ∈ bag n f ↔ ∃ p < n, a = f p := by simp [bag, Multiset.mem_sum]
lemma bag_skip (f) {j} (h : j < n + 1) : bag (n + 1) f = f j ::ₘ bag n fun p => f (if p < j then p else p + 1) := by
  simp only [bag, sum_range, Fin.sum_univ_succAbove _ ⟨j, h⟩, Multiset.singleton_add]; congr! 4 with p
  --> p : Fin n;  a✝ : p ∈ univ  ⊢ ↑(⟨j, h⟩.succAbove p) = if ↑p < j then ↑p else ↑p + 1
  simp only [Fin.succAbove, Fin.lt_def, Fin.val_castSucc]; /-> ⊢ ↑(if ↑p < j then p.castSucc else p.succ) = if ↑p < j then ↑p else ↑p + 1 -/ split_ifs <;> rfl

/-- The number of orderings of a multiset. -/
def mult (A : Finset Ix) (n : ℕ) (r : Multiset Ix) : ℝ := seqs A n fun m => if r = m then 1 else 0
lemma seqs_ite (r) (F : Multiset Ix → ℝ) : seqs A n (fun m => if r = m then F m else 0) = F r * mult A n r := by
  rw [mult, ← seqs_mul]; congr 1; ext m; /-> m : Multiset Ix  ⊢ (if r = m then F m else 0) = F r * if r = m then 1 else 0 -/ split_ifs with h <;> simp [h]

def sym (A : Finset Ix) (r : Multiset Ix) : ℝ := ∏ a ∈ A, ((r.count a).factorial : ℝ)
lemma sym_cons {a} (h : a ∈ A) (r) : sym A (a ::ₘ r) = (r.count a + 1) * sym A r := by
  simp only [sym, ← mul_prod_erase A _ h, ← mul_assoc]
  --> ⊢ ↑(Multiset.count a (a ::ₘ r)).factorial * ∏ a_1 ∈ A.erase a, ↑(Multiset.count a_1 (a ::ₘ r)).factorial = (↑(Multiset.count a r) + 1) * ↑(Multiset.count a r).factorial * ∏ a ∈ A.erase a, ↑(Multiset.count a r).factorial
  exact congrArg₂ _ (by simp [Nat.factorial_succ]) (prod_congr rfl fun b hb => by simp [ne_of_mem_erase hb])

lemma mult_eq {r : Multiset Ix} (h : ∀ a ∈ r, a ∈ A) (c : r.card = n) : mult A n r * sym A r = n.factorial := by
  induction n generalizing r with
  --> c : r.card = 0  ⊢ mult A 0 r * sym A r = ↑(Nat.factorial 0)
  | zero => simp [Multiset.card_eq_zero.1 c, mult, seqs, sym]
  | succ n H =>
    --> H : ∀ {r : Multiset Ix}, (∀ a ∈ r, a ∈ A) → r.card = n → mult A n r * sym A r = ↑n.factorial
    --> c : r.card = n + 1  ⊢ mult A (n + 1) r * sym A r = ↑(n + 1).factorial
    rw [mult, seqs, sum_mul, Nat.factorial_succ, ← c, ← Multiset.sum_count_eq_card h]; push_cast; rw [sum_mul]
    --> ⊢ ∑ i ∈ A, (seqs A n fun m => if r = i ::ₘ m then 1 else 0) * sym A r = ∑ i ∈ A, ↑(Multiset.count i r) * ↑n.factorial
    refine sum_congr rfl fun a ha => ?_
    --> a : Ix;  ha : a ∈ A
    --> ⊢ (seqs A n fun m => if r = a ::ₘ m then 1 else 0) * sym A r = ↑(Multiset.count a r) * ↑n.factorial
    by_cases e : a ∈ r
    --> e : a ∈ r
    · obtain ⟨t, rfl⟩ := Multiset.exists_cons_of_mem e
      --> t : Multiset Ix;  h : ∀ a_1 ∈ a ::ₘ t, a_1 ∈ A;  c : (a ::ₘ t).card = n + 1;  e : a ∈ a ::ₘ t
      --> ⊢ (seqs A n fun m => if a ::ₘ t = a ::ₘ m then 1 else 0) * sym A (a ::ₘ t) = ↑(Multiset.count a (a ::ₘ t)) * ↑n.factorial
      rw [← H (r := t) (fun b hb => h b (by simp [hb])) (by simpa using c), sym_cons ha]; simp [mult]; /-> ⊢ (seqs A n fun m => if t = m then 1 else 0) * ((↑(Multiset.count a t) + 1) * sym A t) = (↑(Multiset.count a t) + 1) * ((seqs A n fun m => if t = m then 1 else 0) * sym A t) -/ ring
    --> e : a ∉ r
    · simp [e, show ∀ m, r ≠ a ::ₘ m from fun m k => e (by simp [k])]

lemma mult_cons {r : Multiset Ix} {a} (ha : a ∈ A) (h : ∀ a ∈ r, a ∈ A) (c : r.card = n) :
    mult A (n + 1) (a ::ₘ r) = mult A n r * ((n + 1) / (r.count a + 1)) := by
  have e := mult_eq (A := A) (r := a ::ₘ r) (n := n + 1) (by simpa [ha] using h) (by simp [c])
  --> e : mult A (n + 1) (a ::ₘ r) * sym A (a ::ₘ r) = ↑(n + 1).factorial
  rw [sym_cons ha, Nat.factorial_succ, Nat.cast_mul, ← mult_eq h c] at e
  --> e : mult A (n + 1) (a ::ₘ r) * ((↑(Multiset.count a r) + 1) * sym A r) = ↑(n + 1) * (mult A n r * sym A r)
  field_simp; apply mul_right_cancel₀ (show sym A r ≠ 0 by unfold sym; positivity); push_cast at e; /-> e : mult A (n + 1) (a ::ₘ r) * ((↑(Multiset.count a r) + 1) * sym A r) = (↑n + 1) * (mult A n r * sym A r)  ⊢ mult A (n + 1) (a ::ₘ r) * (↑(Multiset.count a r) + 1) * sym A r = mult A n r * (↑n + 1) * sym A r -/ linarith

lemma mult_bag {f} (h : ∀ p < n, f p ∈ A) : mult A n (bag n f) = ∏ p ∈ range n, (p + 1 : ℝ) / ((∑ q ∈ range p, if f p = f q then 1 else 0) + 1) := by
  induction n with
  --> h : ∀ p < 0, f p ∈ A
  --> ⊢ mult A 0 (bag 0 f) = ∏ p ∈ range 0, (↑p + 1) / ((∑ q ∈ range p, if f p = f q then 1 else 0) + 1)
  | zero => simp [mult, seqs, bag]
  | succ n H =>
    --> H : (∀ p < n, f p ∈ A) → mult A n (bag n f) = ∏ p ∈ range n, (↑p + 1) / ((∑ q ∈ range p, if f p = f q then 1 else 0) + 1)
    --> h : ∀ p < n + 1, f p ∈ A  ⊢ mult A (n + 1) (bag (n + 1) f) = ∏ p ∈ range (n + 1), …
    rw [bag_succ, mult_cons (h n (by omega)) (fun a e => by obtain ⟨p, _, rfl⟩ := mem_bag.1 e; exact h p (by omega)) (by simp [bag]),
      H fun p _ => h p (by omega), prod_range_succ]
    --> ⊢ (∏ p ∈ range n, …) * ((↑n + 1) / (↑(Multiset.count (f n) (bag n f)) + 1)) = (∏ x ∈ range n, (↑x + 1) / ((∑ q ∈ range x, if f x = f q then 1 else 0) + 1)) * ((↑n + 1) / ((∑ q ∈ range n, if f n = f q then 1 else 0) + 1))
    simp only [bag, Multiset.count_sum', Multiset.count_singleton]; push_cast; /-> ⊢ … * ((↑n + 1) / ((∑ x ∈ range n, if f n = f x then 1 else 0) + 1)) = (∏ p ∈ range n, (↑p + 1) / ((∑ q ∈ range p, if f p = f q then 1 else 0) + 1)) * … -/ rfl

/-- Configurations, and every way to remove a pair from one, grouped by what is left. -/
structure CI where
  NT : ℕ
  NG : ℕ
  conf : ℕ → Multiset Ix
  amp : ℕ → ℝ
  rest : ℕ → Multiset Ix
  len : ℕ → ℕ
  a : ℕ → ℕ → Ix
  b : ℕ → ℕ → Ix
  id : ℕ → ℕ → ℕ

namespace CI
variable (c : CI)
def C (m : Multiset Ix) : ℝ := ∑ t ∈ range c.NT, if c.conf t = m then c.amp t else 0
def u (g i : ℕ) : ℝ := if c.a g i = c.b g i then c.amp (c.id g i) / 2 else c.amp (c.id g i)
structure OK : Prop where
  conf : ∀ s < c.NT, ∀ t < c.NT, c.conf s = c.conf t → s = t
  rest : ∀ s < c.NG, ∀ t < c.NG, c.rest s = c.rest t → s = t
  pair : ∀ g < c.NG, ∀ i < c.len g, ∀ j < c.len g, s(c.a g i, c.b g i) = s(c.a g j, c.b g j) → i = j
  entry : ∀ g < c.NG, ∀ i < c.len g, c.id g i < c.NT ∧ c.conf (c.id g i) = c.a g i ::ₘ c.b g i ::ₘ c.rest g
  all : ∀ t < c.NT, ∀ a b m, c.conf t = a ::ₘ b ::ₘ m → ∃ g < c.NG, ∃ i < c.len g, c.id g i = t ∧ s(c.a g i, c.b g i) = s(a, b)
variable {c}

lemma OK.split (o : c.OK) (a b m) : c.C (a ::ₘ b ::ₘ m) = ∑ g ∈ range c.NG, if c.rest g = m then ∑ i ∈ range (c.len g),
    c.u g i * ((if c.b g i = b ∧ c.a g i = a then 1 else 0) + if c.a g i = b ∧ c.b g i = a then 1 else 0) else 0 := by
  have e (g i : ℕ) : c.u g i * ((if c.b g i = b ∧ c.a g i = a then 1 else 0) + if c.a g i = b ∧ c.b g i = a then 1 else 0) =
      if s(c.a g i, c.b g i) = s(a, b) then c.amp (c.id g i) else 0 := by simp only [u, Sym2.eq_iff]; /-> ⊢ (if c.a g i = c.b g i then c.amp (c.id g i) / 2 else c.amp (c.id g i)) * … = if c.a g i = a ∧ c.b g i = b ∨ c.a g i = b ∧ c.b g i = a then c.amp (c.id g i) else 0 -/ grind
  have k {x y : Ix} (h : s(x, y) = s(a, b)) (m : Multiset Ix) : x ::ₘ y ::ₘ m = a ::ₘ b ::ₘ m := by
    rcases Sym2.eq_iff.1 h with ⟨rfl, rfl⟩ | ⟨rfl, rfl⟩; /-> e : ∀ (g i : ℕ), c.u g i * ((if c.b g i = y ∧ c.a g i = x then 1 else 0) + if c.a g i = y ∧ c.b g i = x then 1 else 0) = if s(c.a g i, c.b g i) = s(x, y) then c.amp (c.id g i) else 0;  h : s(x, y) = s(x, y)  ⊢ x ::ₘ y ::ₘ m = x ::ₘ y ::ₘ m -/ exacts [rfl, Multiset.cons_swap ..]
  simp only [e]
  --> ⊢ c.C (a ::ₘ b ::ₘ m) = ∑ x ∈ range c.NG, if c.rest x = m then ∑ x_1 ∈ range (c.len x), if s(c.a x x_1, c.b x x_1) = s(a, b) then c.amp (c.id x x_1) else 0 else 0
  by_cases h : ∃ t < c.NT, c.conf t = a ::ₘ b ::ₘ m
  --> h : ∃ t < c.NT, c.conf t = a ::ₘ b ::ₘ m
  · obtain ⟨t, ht, h⟩ := h
    --> t : ℕ;  ht : t < c.NT;  h : c.conf t = a ::ₘ b ::ₘ m
    obtain ⟨g, hg, i, hi, rfl, p⟩ := o.all t ht a b m h
    --> g : ℕ;  hg : g < c.NG;  i : ℕ;  hi : i < c.len g;  p : s(c.a g i, c.b g i) = s(a, b)
    --> ht : c.id g i < c.NT;  h : c.conf (c.id g i) = a ::ₘ b ::ₘ m
    have r : c.rest g = m := by have := (o.entry g hg i hi).2; rw [h, k p] at this; /-> this : a ::ₘ b ::ₘ m = a ::ₘ b ::ₘ c.rest g -/ simpa using this.symm
    rw [C, sum_eq_single_of_mem _ (mem_range.2 ht) fun s hs ne => if_neg fun e => ne (o.conf s (mem_range.1 hs) _ ht (e.trans h.symm)),
      sum_eq_single_of_mem g (mem_range.2 hg) fun s hs ne => if_neg fun e => ne (o.rest s (mem_range.1 hs) _ hg (e.trans r.symm)),
      sum_eq_single_of_mem i (mem_range.2 hi) fun s hs ne => if_neg fun e => ne (o.pair g hg s (mem_range.1 hs) _ hi (e.trans p.symm)), if_pos h, if_pos r, if_pos p]
  --> h : ¬∃ t < c.NT, c.conf t = a ::ₘ b ::ₘ m
  · refine (sum_eq_zero fun t ht => if_neg fun e => h ⟨t, mem_range.1 ht, e⟩).trans (sum_eq_zero fun g hg => ite_eq_right_iff.2 fun r => sum_eq_zero fun i hi => if_neg fun p => h ?_).symm
    --> g : ℕ;  hg : g ∈ range c.NG;  r : c.rest g = m;  i : ℕ;  hi : i ∈ range (c.len g)
    --> p : s(c.a g i, c.b g i) = s(a, b)  ⊢ ∃ t < c.NT, c.conf t = a ::ₘ b ::ₘ m
    exact ⟨_, by simpa only [k p, r] using o.entry g (mem_range.1 hg) i (mem_range.1 hi)⟩

def In (c : CI) (A : Finset Ix) : Prop := ∀ t < c.NT, ∀ a ∈ c.conf t, a ∈ A
lemma OK.mem (o : c.OK) (h : c.In A) {g i} (hg : g < c.NG) (hi : i < c.len g) : c.a g i ∈ A ∧ c.b g i ∈ A := by
  obtain ⟨p, q⟩ := o.entry g hg i hi; /-> p : c.id g i < c.NT;  q : c.conf (c.id g i) = c.a g i ::ₘ c.b g i ::ₘ c.rest g -/ exact ⟨h _ p _ (by simp [q]), h _ p _ (by simp [q])⟩

lemma OK.contract (o : c.OK) (h : c.In A) (F : Ix → Ix → ℝ) (m) : ∑ a ∈ A, ∑ b ∈ A, c.C (a ::ₘ b ::ₘ m) * F a b =
    ∑ g ∈ range c.NG, if c.rest g = m then ∑ i ∈ range (c.len g), c.u g i * (F (c.a g i) (c.b g i) + F (c.b g i) (c.a g i)) else 0 := by
  simp only [o.split, sum_mul]; rw [sum_comm_cycle]; refine sum_congr rfl fun g hg => ?_
  --> g : ℕ;  hg : g ∈ range c.NG
  --> ⊢ ∑ x ∈ A, ∑ y ∈ A, (if c.rest g = m then ∑ i ∈ range (c.len g), c.u g i * ((if c.b g i = y ∧ c.a g i = x then 1 else 0) + if c.a g i = y ∧ c.b g i = x then 1 else 0) else 0) * F x y = …
  split_ifs; swap; /-> h✝ : ¬c.rest g = m  ⊢ ∑ x ∈ A, ∑ x_1 ∈ A, 0 * F x x_1 = 0 -/ · simp
  --> h✝ : c.rest g = m
  --> ⊢ ∑ x ∈ A, ∑ x_1 ∈ A, (∑ i ∈ range (c.len g), c.u g i * ((if c.b g i = x_1 ∧ c.a g i = x then 1 else 0) + if c.a g i = x_1 ∧ c.b g i = x then 1 else 0)) * F x x_1 = …
  simp only [sum_mul]; rw [sum_comm_cycle]; refine sum_congr rfl fun i hi => ?_
  --> i : ℕ;  hi : i ∈ range (c.len g)
  --> ⊢ ∑ x ∈ A, ∑ y ∈ A, c.u g i * ((if c.b g i = y ∧ c.a g i = x then 1 else 0) + if c.a g i = y ∧ c.b g i = x then 1 else 0) * F x y = …
  simp only [mul_assoc, ← mul_sum]; refine mul_eq ?_
  --> ⊢ ∑ i_1 ∈ A, ∑ i_2 ∈ A, ((if c.b g i = i_2 ∧ c.a g i = i_1 then 1 else 0) + if c.a g i = i_2 ∧ c.b g i = i_1 then 1 else 0) * F i_1 i_2 = F (c.a g i) (c.b g i) + F (c.b g i) (c.a g i)
  simp [add_mul, sum_add_distrib, ite_and, o.mem h (mem_range.1 hg) (mem_range.1 hi)]

lemma OK.contract' (o : c.OK) (h : c.In A) (F : Ix → Ix → ℝ) {g} (hg : g < c.NG) : ∑ a ∈ A, ∑ b ∈ A, c.C (a ::ₘ b ::ₘ c.rest g) * F a b =
    ∑ i ∈ range (c.len g), c.u g i * (F (c.a g i) (c.b g i) + F (c.b g i) (c.a g i)) := by
  rw [o.contract h, sum_eq_single_of_mem g (mem_range.2 hg) fun s hs ne => if_neg fun e => ne (o.rest s (mem_range.1 hs) _ hg e), if_pos rfl]
end CI

def rep (n : ℕ) : Multiset Ix := .replicate n ⟨0, 0⟩
def dl (n : ℕ) (a : Ix) (m : Multiset Ix) : ℝ := if a ::ₘ a ::ₘ rep (n + 2) = m then 1 else 0

lemma dl_contract {a : Ix} (h : a ≠ ⟨0, 0⟩) (ha : a ∈ A) (h0 : ⟨0, 0⟩ ∈ A) (F : Ix → Ix → ℝ) (m) : ∑ x ∈ A, ∑ y ∈ A, dl n a (x ::ₘ y ::ₘ m) * F x y =
    (if rep (n + 2) = m then F a a else 0) + (if a ::ₘ rep (n + 1) = m then F a ⟨0, 0⟩ + F ⟨0, 0⟩ a else 0) + if a ::ₘ a ::ₘ rep n = m then F ⟨0, 0⟩ ⟨0, 0⟩ else 0 := by
  have z {x : Ix} {m : Multiset Ix} (e : x ≠ a ∧ x ≠ ⟨0, 0⟩) (k : x ∈ m) : dl n a m = 0 := if_neg fun p => by
    --> x : Ix;  e : x ≠ a ∧ x ≠ ⟨0, 0⟩;  k : x ∈ m;  p : a ::ₘ a ::ₘ rep (n + 2) = m  ⊢ False
    rw [← p] at k; /-> k : x ∈ a ::ₘ a ::ₘ rep (n + 2) -/ simp [rep, Multiset.mem_replicate, e] at k
  have r (n : ℕ) : rep (n + 1) = ⟨0, 0⟩ ::ₘ rep n := rfl
  rw [sum_eq_add_of_mem a ⟨0, 0⟩ ha h0 h fun x _ e => sum_eq_zero fun y _ => by rw [z e (by simp), zero_mul],
    sum_eq_add_of_mem a ⟨0, 0⟩ ha h0 h fun x _ e => by rw [z e (by simp), zero_mul], sum_eq_add_of_mem a ⟨0, 0⟩ ha h0 h fun x _ e => by rw [z e (by simp), zero_mul]]
  --> ⊢ dl n a (a ::ₘ a ::ₘ m) * F a a + dl n a (a ::ₘ ⟨0, 0⟩ ::ₘ m) * F a ⟨0, 0⟩ + (dl n a (⟨0, 0⟩ ::ₘ a ::ₘ m) * F ⟨0, 0⟩ a + dl n a (⟨0, 0⟩ ::ₘ ⟨0, 0⟩ ::ₘ m) * F ⟨0, 0⟩ ⟨0, 0⟩) = …
  have e1 : dl n a (a ::ₘ a ::ₘ m) = if rep (n + 2) = m then 1 else 0 := by simp [dl]
  have e2 : dl n a (a ::ₘ ⟨0, 0⟩ ::ₘ m) = if a ::ₘ rep (n + 1) = m then 1 else 0 := by rw [dl, r, Multiset.cons_swap a _ (rep _)]; /-> ⊢ (if a ::ₘ ⟨0, 0⟩ ::ₘ a ::ₘ rep (n + 1) = a ::ₘ ⟨0, 0⟩ ::ₘ m then 1 else 0) = … -/ simp
  have e3 : dl n a (⟨0, 0⟩ ::ₘ ⟨0, 0⟩ ::ₘ m) = if a ::ₘ a ::ₘ rep n = m then 1 else 0 := by simp only [dl, r, Multiset.cons_swap a ⟨0, 0⟩, Multiset.cons_inj_right]
  rw [Multiset.cons_swap ⟨0, 0⟩ a m, e1, e2, e3]; /-> ⊢ (if rep (n + 2) = m then 1 else 0) * F a a + (if a ::ₘ rep (n + 1) = m then 1 else 0) * F a ⟨0, 0⟩ + ((if a ::ₘ rep (n + 1) = m then 1 else 0) * F ⟨0, 0⟩ a + (if a ::ₘ a ::ₘ rep n = m then 1 else 0) * F ⟨0, 0⟩ ⟨0, 0⟩) = … -/ split_ifs <;> ring

def Jk (k p q : ℕ) : ℝ := (1 / (p + k + 3) + 1 / (q + k + 3)) / ((2 * k + 1) * (p + q + 5))

lemma rint_sum (n) (c : ℕ → ℝ) {f : ℕ → ℝ → ℝ} (h : ∀ i, Continuous (f i)) : rint (fun r => ∑ i ∈ range n, c i * f i r) = ∑ i ∈ range n, c i * rint (f i) := by
  simp only [rint, ← u01_eq, mul_sum, mul_left_comm _ (c _)]; /-> ⊢ ∫ (r : ℝ), ∑ x ∈ range n, c x * (r ^ 2 * f x r) ∂u01 = ∑ x ∈ range n, c x * ∫ (r : ℝ), r ^ 2 * f x r ∂u01 -/ clin
lemma rint_pf (n c) {f : ℝ → ℝ} (h : Continuous f) : rint (fun r => pf n c r * f r) = ∑ i ∈ range n, c i * rint fun r => r ^ i * f r := by
  simp only [pf, sum_mul, mul_assoc]; /-> ⊢ (rint fun r => ∑ x ∈ range n, c x * (r ^ x * f r)) = ∑ i ∈ range n, c i * rint fun r => r ^ i * f r -/ exact rint_sum _ _ (by bdd)

lemma rad_eq {d k a b c e} (h : ∀ i < k, conv d d a c i = 0) : rad UV d k a b c e =
    ∑ q ∈ range (d + d), conv d d b e q * ∑ p ∈ range (d + d), conv d d a c p * Jk k p q := by
  simp only [rad, pf_mul]; rw [rint_pf _ _ (by fun_prop)]; refine sum_congr rfl fun q _ => mul_eq ?_
  --> q : ℕ;  x✝ : q ∈ range (d + d)
  --> ⊢ (rint fun r => r ^ q * Vr UV (d + d) (conv d d a c) k r) = ∑ p ∈ range (d + d), conv d d a c p * Jk k p q
  simp only [Vr, mul_sum, mul_left_comm (_ ^ q)]; rw [rint_sum _ _ (by unfold UV; bdd)]; refine sum_congr rfl fun p _ => ?_
  --> p : ℕ;  x✝ : p ∈ range (d + d)
  --> ⊢ (conv d d a c p * rint fun r => r ^ q * UV k p r) = conv d d a c p * Jk k p q
  rcases lt_or_ge p k with e | e
  --> e : p < k
  · simp [h p e]
  --> e : k ≤ p
  obtain ⟨j, rfl⟩ := Nat.exists_eq_add_of_le e
  --> j : ℕ;  x✝ : k + j ∈ range (d + d);  e : k ≤ k + j
  --> ⊢ (conv d d a c (k + j) * rint fun r => r ^ q * UV k (k + j) r) = conv d d a c (k + j) * Jk k (k + j) q
  have (x y r : ℝ) : r ^ 2 * (r ^ q * (x * r ^ k + y * r ^ (k + j + 2))) = x * r ^ (q + k + 2) + y * r ^ (q + k + j + 4) := by ring
  refine mul_eq ?_; simp only [rint, UV, this, int_two, Jk, show k + j + 2 - k = j + 2 by omega]; simp; field_simp; /-> ⊢ ((↑k + ↑j + ↑k + 3) * (↑q + ↑k + ↑j + 4 + 1) + -((2 * ↑k + 1) * (↑q + ↑k + 2 + 1))) * (↑q + ↑k + 3) * (↑k + ↑j + ↑q + 5) = (↑j + 2) * (↑q + ↑k + 2 + 1) * (↑q + ↑k + ↑j + 4 + 1) * (↑q + ↑k + 3 + (↑k + ↑j + ↑k + 3)) -/ ring

lemma conv_sum (d a b) (F : ℕ → ℝ) : ∑ p ∈ range (d + d), conv d d a b p * F p = ∑ i ∈ range d, ∑ j ∈ range d, a i * b j * F (i + j) := by
  simp only [conv, sum_mul, ite_mul, zero_mul]; rw [sum_comm]
  --> ⊢ (∑ y ∈ range d, ∑ x ∈ range (d + d), if y ≤ x ∧ x < y + d then a y * b (x - y) * F x else 0) = …
  exact sum_congr rfl fun i hi => by rw [sum_shift i (by simp at hi; omega)]; /-> i : ℕ;  hi : i ∈ range d  ⊢ ∑ j ∈ range d, a i * b (i + j - i) * F (i + j) = ∑ j ∈ range d, a i * b j * F (i + j) -/ simp

namespace Basis
variable (B : Basis)
def Wk (l l' p : ℕ) : ℝ := ∑ k ∈ range B.K, gam l l' k / ((2 * k + 1) * (p + k + 3))
/-- The repulsion between two pair functions of zero angular momentum. -/
def BF (l l' : ℕ) (g h : ℕ → ℕ → ℝ) : ℝ := ∑ i ∈ range B.d, ∑ i' ∈ range B.d, B.Wk l l' (i + i') *
  ∑ j ∈ range B.d, g i j * ∑ j' ∈ range B.d, h i' j' / (i + j + i' + j' + 5)
def cc (s t i j : ℕ) : ℝ := B.c s i * B.c t j + B.c t i * B.c s j
variable {B}

lemma Q_eq (H C D) : B.Q H n C D = seqs B.A n fun m => ∑ a ∈ B.A, ∑ b ∈ B.A, C (a ::ₘ b ::ₘ m) * ∑ c ∈ B.A, ∑ d ∈ B.A, D (c ::ₘ d ::ₘ m) * H a b c d := by
  simp only [Q, ← seqs_mul, mul_sum, seqs_sum]; congr! 5; /-> x✝³ : Ix;  a✝³ : x✝³ ∈ B.A;  x✝² : Ix;  a✝² : x✝² ∈ B.A;  x✝¹ : Ix;  a✝¹ : x✝¹ ∈ B.A;  x✝ : Ix;  a✝ : x✝ ∈ B.A  ⊢ (fun m => H x✝³ x✝² x✝¹ x✝ * (C (x✝³ ::ₘ x✝² ::ₘ m) * D (x✝¹ ::ₘ x✝ ::ₘ m))) = fun m => C (x✝³ ::ₘ x✝² ::ₘ m) * (D (x✝¹ ::ₘ x✝ ::ₘ m) * H x✝³ x✝² x✝¹ x✝) -/ ring
lemma V_swap (a b c d) : B.V a b c d = B.V b a d c := by rw [V, I2_swap]; /-> ⊢ (I2 0 (fun x => x⁻¹) fun x y => B.χ a y * B.χ b x * (B.χ c y * B.χ d x)) = B.V b a d c -/ exact congrArg _ (by ext; /-> x✝¹ x✝ : Space  ⊢ B.χ a x✝ * B.χ b x✝¹ * (B.χ c x✝ * B.χ d x✝¹) = B.χ b x✝¹ * B.χ a x✝ * (B.χ d x✝¹ * B.χ c x✝) -/ ring)
lemma V_left (a b c d) : B.V a b c d = B.V c b a d := congrArg (I2 0 _) (by ext; /-> x✝¹ x✝ : Space  ⊢ B.χ a x✝¹ * B.χ b x✝ * (B.χ c x✝¹ * B.χ d x✝) = B.χ c x✝¹ * B.χ b x✝ * (B.χ a x✝¹ * B.χ d x✝) -/ ring)
lemma V_right (a b c d) : B.V a b c d = B.V a d c b := congrArg (I2 0 _) (by ext; /-> x✝¹ x✝ : Space  ⊢ B.χ a x✝¹ * B.χ b x✝ * (B.χ c x✝¹ * B.χ d x✝) = B.χ a x✝¹ * B.χ d x✝ * (B.χ c x✝¹ * B.χ b x✝) -/ ring)
lemma h_symm (z a c) : B.h z a c = B.h z c a := by
  simp only [h, eq_comm (a := B.l c.1), eq_comm (a := c.2)]; split_ifs with e; swap; /-> e : ¬(B.l a.fst = B.l c.fst ∧ a.snd = c.snd)  ⊢ 0 = 0 -/ rfl
  --> e : B.l a.fst = B.l c.fst ∧ a.snd = c.snd  ⊢ B.h1 z a.fst c.fst = B.h1 z c.fst a.fst
  simp only [h1, mul_sum, e.1]; /-> ⊢ ∑ x ∈ range B.d, ∑ i ∈ range B.d, B.c a.fst x * (B.c c.fst i * ((↑x * ↑i + ↑(B.l c.fst) * (↑(B.l c.fst) + 1)) / (2 * (↑x + ↑i + 1)) - z / (↑x + ↑i + 2))) = ∑ x ∈ range B.d, ∑ i ∈ range B.d, B.c c.fst x * (B.c a.fst i * ((↑x * ↑i + ↑(B.l c.fst) * (↑(B.l c.fst) + 1)) / (2 * (↑x + ↑i + 1)) - z / (↑x + ↑i + 2))) -/ exact sum_comm.trans (sum_congr rfl fun _ _ => sum_congr rfl fun _ _ => by ring)
lemma H2_symm (z κ e a b c d) : B.H2 z κ e a b c d = B.H2 z κ e c d a b := by
  rw [H2, H2, V_left, V_right, h_symm]; /-> ⊢ (κ * B.V c d a b + if b = d then B.h z c a - if a = c then e else 0 else 0) = κ * B.V c d a b + if d = b then B.h z c a - if c = a then e else 0 else 0 -/ simp only [eq_comm (a := b), eq_comm (a := a)]

lemma Q_add {H : Ix → Ix → Ix → Ix → ℝ} (hH : ∀ a b c d, H a b c d = H c d a b) (C) (s : Finset Ix) (τ : Ix → ℝ) (D : Ix → Multiset Ix → ℝ) :
    B.Q H n (fun m => C m + ∑ a ∈ s, τ a * D a m) (fun m => C m + ∑ a ∈ s, τ a * D a m) =
      B.Q H n C C + ∑ a ∈ s, τ a * (2 * B.Q H n (D a) C + ∑ b ∈ s, τ b * B.Q H n (D a) (D b)) := by
  have l (E) : B.Q H n (fun m => C m + ∑ a ∈ s, τ a * D a m) E = B.Q H n C E + ∑ a ∈ s, τ a * B.Q H n (D a) E := by
    simp only [Q, add_mul, sum_mul, mul_assoc, seqs_add, seqs_sum, seqs_mul, mul_add, sum_add_distrib, mul_sum, sum_comm (t := s)]; simp only [mul_left_comm (τ _)]
  have sy (C D) : B.Q H n C D = B.Q H n D C := by
    have (C D : Multiset Ix → ℝ) : B.Q H n C D = ∑ p ∈ B.A ×ˢ B.A, ∑ q ∈ B.A ×ˢ B.A, H p.1 p.2 q.1 q.2 * seqs B.A n fun m => C (p.1 ::ₘ p.2 ::ₘ m) * D (q.1 ::ₘ q.2 ::ₘ m) := by
      simp only [Q, sum_product]
    rw [this, this, sum_comm]; /-> ⊢ (∑ y ∈ B.A ×ˢ B.A, ∑ x ∈ B.A ×ˢ B.A, H x.1 x.2 y.1 y.2 * seqs B.A n fun m => C (x.1 ::ₘ x.2 ::ₘ m) * D (y.1 ::ₘ y.2 ::ₘ m)) = ∑ p ∈ B.A ×ˢ B.A, ∑ q ∈ B.A ×ˢ B.A, H p.1 p.2 q.1 q.2 * seqs B.A n fun m => D (p.1 ::ₘ p.2 ::ₘ m) * C (q.1 ::ₘ q.2 ::ₘ m) -/ exact sum_congr rfl fun _ _ => sum_congr rfl fun _ _ => by rw [hH]; /-> x✝³ : Ix × Ix;  x✝² : x✝³ ∈ B.A ×ˢ B.A;  x✝¹ : Ix × Ix;  x✝ : x✝¹ ∈ B.A ×ˢ B.A  ⊢ (H x✝³.1 x✝³.2 x✝¹.1 x✝¹.2 * seqs B.A n fun m => C (x✝¹.1 ::ₘ x✝¹.2 ::ₘ m) * D (x✝³.1 ::ₘ x✝³.2 ::ₘ m)) = H x✝³.1 x✝³.2 x✝¹.1 x✝¹.2 * seqs B.A n fun m => D (x✝³.1 ::ₘ x✝³.2 ::ₘ m) * C (x✝¹.1 ::ₘ x✝¹.2 ::ₘ m) -/ simp only [mul_comm (C _)]
  rw [l]; simp only [sy _ (fun m => C m + _), l]
  --> ⊢ B.Q H n C C + ∑ a ∈ s, τ a * B.Q H n (D a) C + ∑ x ∈ s, τ x * (B.Q H n C (D x) + ∑ a ∈ s, τ a * B.Q H n (D a) (D x)) = …
  rw [add_assoc, ← sum_add_distrib]; /-> ⊢ B.Q H n C C + ∑ x ∈ s, (τ x * B.Q H n (D x) C + …) = … -/ exact add_eq rfl (sum_congr rfl fun a _ => by simp only [sy _ (D a)]; /-> a : Ix;  x✝ : a ∈ s  ⊢ τ a * B.Q H n (D a) C + τ a * (B.Q H n (D a) C + ∑ x ∈ s, τ x * B.Q H n (D a) (D x)) = τ a * (2 * B.Q H n (D a) C + ∑ x ∈ s, τ x * B.Q H n (D a) (D x)) -/ ring)

lemma OK.shell_V (o : B.OK) {s c} (hs : s < B.S) (hc : c ∈ B.A) (d : Ix) : ∑ i ∈ B.m s, B.V ⟨s, i⟩ ⟨s, i⟩ c d =
    if B.l c.1 = B.l d.1 ∧ c.2 = d.2 then ∑ k ∈ range B.K, gam (B.l s) (B.l c.1) k * B.radT UV k s s c.1 d.1 else 0 := by
  rw [sum_congr rfl fun i hi => by rw [V, o.four potV (mem_A.2 ⟨hs, mem_range.1 hi⟩) hc], sum_comm]
  --> ⊢ ∑ y ∈ range B.K, ∑ x ∈ B.m s, Ak y (B.l ⟨s, x⟩.fst) ⟨s, x⟩.snd (B.l ⟨s, x⟩.fst) ⟨s, x⟩.snd (B.l c.fst) c.snd (B.l d.fst) d.snd * B.radT UV y ⟨s, x⟩.fst ⟨s, x⟩.fst c.fst d.fst = …
  simp only [← sum_mul, Ak, Ga_sum _ _ _ _ _ _ (mem_A.1 hc).2]; /-> ⊢ ∑ x ∈ range B.K, (if … then gam (B.l s) (B.l c.fst) x else 0) * B.radT UV x s s c.fst d.fst = if B.l c.fst = B.l d.fst ∧ c.snd = d.snd then … else 0 -/ split_ifs <;> simp

lemma OK.shell_BF (o : B.OK) {s c} (hs : s < B.S) (hc : c < B.S) (d) : ∑ k ∈ range B.K, gam (B.l s) (B.l c) k * B.radT UV k s s c d =
    B.BF (B.l s) (B.l c) (fun i j => B.c s i * B.c s j) (B.cc c d) := by
  simp only [BF, Wk, sum_mul]; rw [sum_comm_cycle]; refine sum_congr rfl fun k _ => ?_
  --> k : ℕ;  x✝ : k ∈ range B.K
  --> ⊢ … = ∑ x ∈ range B.d, ∑ y ∈ range B.d, gam (B.l s) (B.l c) k / ((2 * ↑k + 1) * (↑(x + y) + ↑k + 3)) * ∑ x_1 ∈ range B.d, B.c s x * B.c s x_1 * ∑ j' ∈ range B.d, B.cc c d y j' / (↑x + ↑x_1 + ↑y + ↑j' + 5)
  rcases lt_or_ge (B.l s + B.l c) k with e | e
  --> e : B.l s + B.l c < k
  · simp [gam, Ga_zero e]
  --> e : k ≤ B.l s + B.l c
  rw [radT, rad_eq fun i _ => conv_low (o.low s hs) (o.low c hc) i (by omega)]
  --> ⊢ gam (B.l s) (B.l c) k * ∑ q ∈ range (B.d + B.d), conv B.d B.d (B.c s) (B.c d) q * ∑ p ∈ range (B.d + B.d), conv B.d B.d (B.c s) (B.c c) p * Jk k p q = …
  simp only [conv_sum]; simp only [Jk, cc, add_div, mul_sum]
  have (f : ℕ → ℕ → ℕ → ℕ → ℝ) : ∑ i ∈ range B.d, ∑ i' ∈ range B.d, ∑ j ∈ range B.d, ∑ j' ∈ range B.d, f i i' j j' =
    ∑ p ∈ range B.d ×ˢ range B.d, ∑ q ∈ range B.d ×ˢ range B.d, f p.1 p.2 q.1 q.2 := by simp only [sum_product]
  rw [this, this]; simp only [mul_add (B.c _ _ * _), mul_add (gam ..), mul_add (_ / _), sum_add_distrib]
  refine add_eq (sum_comm.trans ?_) ?_ <;> exact sum_congr rfl fun _ _ => sum_congr rfl fun _ _ => by push_cast; field_simp; ring

lemma BF_left (l l' n) (x : ℕ → ℝ) (g : ℕ → ℕ → ℕ → ℝ) (h) : B.BF l l' (fun i j => ∑ s ∈ range n, x s * g s i j) h = ∑ s ∈ range n, x s * B.BF l l' (g s) h := by
  generalize range n = I
  --> I : Finset ℕ  ⊢ B.BF l l' (fun i j => ∑ s ∈ I, x s * g s i j) h = ∑ s ∈ I, x s * B.BF l l' (g s) h
  simp only [BF, sum_mul I, mul_sum I, sum_comm (t := I), mul_assoc, ← mul_sum (range B.d) _ (x _), mul_left_comm (B.Wk ..)]
lemma BF_right (l l' n) (x : ℕ → ℝ) (h : ℕ → ℕ → ℕ → ℝ) (g) : B.BF l l' g (fun i j => ∑ s ∈ range n, x s * h s i j) = ∑ s ∈ range n, x s * B.BF l l' g (h s) := by
  generalize range n = I
  --> I : Finset ℕ  ⊢ (B.BF l l' g fun i j => ∑ s ∈ I, x s * h s i j) = ∑ s ∈ I, x s * B.BF l l' g (h s)
  simp only [BF, sum_div, mul_sum, sum_comm (t := I)]; congr! 5; /-> a✝⁴ : x✝⁴ ∈ I;  a✝³ : x✝³ ∈ range B.d;  a✝² : x✝² ∈ range B.d;  a✝¹ : x✝¹ ∈ range B.d;  a✝ : x✝ ∈ range B.d  ⊢ B.Wk l l' (x✝³ + x✝²) * (g x✝³ x✝¹ * (x x✝⁴ * h x✝⁴ x✝² x✝ / (↑x✝³ + ↑x✝¹ + ↑x✝² + ↑x✝ + 5))) = x x✝⁴ * (B.Wk l l' (x✝³ + x✝²) * (g x✝³ x✝¹ * (h x✝⁴ x✝² x✝ / (↑x✝³ + ↑x✝¹ + ↑x✝² + ↑x✝ + 5)))) -/ ring
lemma BF_add (l l' g) (h k : ℕ → ℕ → ℝ) : B.BF l l' g (fun i j => h i j + k i j) = B.BF l l' g h + B.BF l l' g k := by
  simp only [BF, add_div, sum_add_distrib, mul_add]

def gT (B : Basis) (τ : ℕ → ℝ) (l i j : ℕ) : ℝ := ∑ s ∈ range B.S, (if B.l s = l then τ s else 0) * (B.c s i * B.c s j)
def gS (B : Basis) (c : CI) (τ : ℕ → ℝ) (l i j : ℕ) : ℝ := ∑ s ∈ range B.S, (if B.l s = l then (2 * B.l s + 1) * τ s else 0) * B.cc s s i j +
  ∑ e ∈ range (c.len 0), (if B.l (c.a 0 e).1 = l then if B.l (c.a 0 e).1 = B.l (c.b 0 e).1 ∧ (c.a 0 e).2 = (c.b 0 e).2 then 4 * c.u 0 e else 0 else 0) *
    B.cc (c.a 0 e).1 (c.b 0 e).1 i j
def diagT (B : Basis) (n : ℕ) (z κ e : ℝ) (s : ℕ) : ℝ := (2 * B.l s + 1) * ((n + 3) * (B.h1 z s s - e) + (n + 2) * (n + 3) / 2 * (B.h1 z 0 0 - e) +
  (n + 2) * (n + 1) / 2 * κ * B.radT UV 0 0 0 0 0 + 2 * (n + 2) * κ * (B.radT UV 0 0 s 0 s + B.radT UV (B.l s) s s 0 0))
def Hs (H : Ix → Ix → Ix → Ix → ℝ) (a b c d : Ix) : ℝ := H a b c d + H b a c d + (H a b d c + H b a d c)

theorem OK.trial_energy (o : B.OK) {c : CI} (oc : c.OK) (hc : c.In B.A) (g0 : 0 < c.NG) (r0 : c.rest 0 = rep (n + 2)) {τ : ℕ → ℝ} (τ0 : τ 0 = 0)
    (hτ : ∀ t < c.NT, ∀ a ∈ c.conf t, τ a.1 = 0) {NL} (hL : ∀ s < B.S, B.l s < NL) (z κ e) : ∃ C, B.Q (B.H2 z κ e) (n + 2) C C =
      ∑ g ∈ range c.NG, (∑ i ∈ range (c.len g), c.u g i * ∑ j ∈ range (c.len g), c.u g j * Hs (B.H2 z κ e) (c.a g i) (c.b g i) (c.a g j) (c.b g j)) * mult B.A (n + 2) (c.rest g) +
      (κ * ∑ l ∈ range NL, ∑ l' ∈ range NL, B.BF l l' (B.gT τ l) (B.gS c τ l') + ∑ s ∈ range B.S, τ s ^ 2 * B.diagT n z κ e s) := by
  refine ⟨_, (Q_add (H2_symm z κ e) c.C B.A (fun a => τ a.1) (dl n)).trans (add_eq ?_ ?_)⟩
  --> ⊢ B.Q (B.H2 z κ e) (n + 2) c.C c.C = …
  · rw [Q_eq, funext fun m => oc.contract hc _ m, seqs_sum]
    --> ⊢ (∑ i ∈ range c.NG, seqs B.A (n + 2) fun m => if c.rest i = m then ∑ i_1 ∈ range (c.len i), c.u i i_1 * (∑ c_1 ∈ B.A, ∑ d ∈ B.A, c.C (c_1 ::ₘ d ::ₘ m) * B.H2 z κ e (c.a i i_1) (c.b i i_1) c_1 d + ∑ c_1 ∈ B.A, ∑ d ∈ B.A, c.C (c_1 ::ₘ d ::ₘ m) * B.H2 z κ e (c.b i i_1) (c.a i i_1) c_1 d) else 0) = …
    refine sum_congr rfl fun g hg => ?_
    --> g : ℕ;  hg : g ∈ range c.NG
    --> ⊢ (seqs B.A (n + 2) fun m => if c.rest g = m then ∑ i ∈ range (c.len g), c.u g i * (∑ c_1 ∈ B.A, ∑ d ∈ B.A, c.C (c_1 ::ₘ d ::ₘ m) * B.H2 z κ e (c.a g i) (c.b g i) c_1 d + ∑ c_1 ∈ B.A, ∑ d ∈ B.A, c.C (c_1 ::ₘ d ::ₘ m) * B.H2 z κ e (c.b g i) (c.a g i) c_1 d) else 0) = …
    simp only [seqs_ite, oc.contract' hc _ (mem_range.1 hg), Hs, ← sum_add_distrib, ← mul_add]
  --> ⊢ ∑ a ∈ B.A, τ a.fst * (2 * B.Q (B.H2 z κ e) (n + 2) (dl n a) c.C + ∑ b ∈ B.A, τ b.fst * B.Q (B.H2 z κ e) (n + 2) (dl n a) (dl n b)) = … + …
  have h0 := o.zero_mem
  --> h0 : ⟨0, 0⟩ ∈ B.A
  have mr (n : ℕ) : ∀ a ∈ rep n, a ∈ B.A := fun a h => Multiset.eq_of_mem_replicate h ▸ h0
  have m0 (n : ℕ) : mult B.A n (rep n) = 1 := by
    induction n with
    --> r0 : c.rest 0 = rep (n + 2)  ⊢ mult B.A 0 (rep 0) = 1
    | zero => simp [mult, seqs, rep]
    --> H : mult B.A n (rep n) = 1  ⊢ mult B.A (n + 1) (rep (n + 1)) = 1
    | succ n H => rw [show rep (n + 1) = ⟨0, 0⟩ ::ₘ rep n from rfl, mult_cons h0 (mr n) (by simp [rep]), H]; /-> ⊢ 1 * ((↑n + 1) / (↑(Multiset.count ⟨0, 0⟩ (rep n)) + 1)) = 1 -/ simp [rep, Nat.cast_add_one_ne_zero]
  have ne {a : Ix} (h : τ a.1 ≠ 0) : a ≠ ⟨0, 0⟩ := fun e => h (e ▸ τ0)
  have nm {a : Ix} (h : τ a.1 ≠ 0) (n : ℕ) : (rep n).count a = 0 := Multiset.count_eq_zero.2 fun e => ne h (Multiset.eq_of_mem_replicate e)
  have key (a : Ix) (ha : a ∈ B.A) : τ a.1 * (2 * B.Q (B.H2 z κ e) (n + 2) (dl n a) c.C + ∑ b ∈ B.A, τ b.1 * B.Q (B.H2 z κ e) (n + 2) (dl n a) (dl n b)) =
      κ * (τ a.1 * (∑ b ∈ B.A, τ b.1 * B.V a a b b + ∑ i ∈ range (c.len 0), 4 * c.u 0 i * B.V a a (c.a 0 i) (c.b 0 i))) +
      τ a.1 ^ 2 * ((n + 3) * (B.h1 z a.1 a.1 - e) + (n + 2) * (n + 3) / 2 * (B.h1 z 0 0 - e) + (n + 2) * (n + 1) / 2 * κ * B.V ⟨0, 0⟩ ⟨0, 0⟩ ⟨0, 0⟩ ⟨0, 0⟩ +
        2 * (n + 2) * κ * (B.V ⟨0, 0⟩ a ⟨0, 0⟩ a + B.V a a ⟨0, 0⟩ ⟨0, 0⟩)) := by
    by_cases t : τ a.1 = 0
    --> t : τ a.fst = 0
    · simp [t]
    --> t : ¬τ a.fst = 0
    have m1 (n : ℕ) : mult B.A (n + 1) (a ::ₘ rep n) = n + 1 := by rw [mult_cons ha (mr n) (by simp [rep]), m0, nm t]; /-> ⊢ 1 * ((↑n + 1) / (↑0 + 1)) = ↑n + 1 -/ simp
    have m2 : mult B.A (n + 2) (a ::ₘ a ::ₘ rep n) = (n + 1) * (n + 2) / 2 := by
      rw [mult_cons ha (by simpa [ha] using mr n) (by simp [rep]), m1]; simp [nm t]; /-> ⊢ (↑n + 1) * ((↑n + 1 + 1) / (1 + 1)) = (↑n + 1) * (↑n + 2) / 2 -/ ring
    have cz (x y : Ix) (m : Multiset Ix) : c.C (x ::ₘ y ::ₘ a ::ₘ m) = 0 := sum_eq_zero fun s hs => if_neg fun e => t (hτ s (mem_range.1 hs) a (by simp [e]))
    have q (D : Multiset Ix → ℝ) := Q_eq (B := B) (n := n + 2) (B.H2 z κ e) (dl n a) D
    --> q : ∀ (D : Multiset Ix → ℝ), B.Q (B.H2 z κ e) (n + 2) (dl n a) D = seqs B.A (n + 2) fun m => ∑ a_1 ∈ B.A, ∑ b ∈ B.A, dl n a (a_1 ::ₘ b ::ₘ m) * ∑ c ∈ B.A, ∑ d ∈ B.A, D (c ::ₘ d ::ₘ m) * B.H2 z κ e a_1 b c d
    simp only [dl_contract (ne t) ha h0, seqs_add, seqs_ite, m0, m1, m2] at q
    have q1 : B.Q (B.H2 z κ e) (n + 2) (dl n a) c.C = κ / 2 * ∑ i ∈ range (c.len 0), 4 * c.u 0 i * B.V a a (c.a 0 i) (c.b 0 i) := by
      rw [q, ← r0, oc.contract' hc _ g0]; simp only [cz, zero_mul, sum_const_zero, add_zero, mul_one, mul_sum]
      --> ⊢ ∑ i ∈ range (c.len 0), c.u 0 i * (B.H2 z κ e a a (c.a 0 i) (c.b 0 i) + B.H2 z κ e a a (c.b 0 i) (c.a 0 i)) = ∑ i ∈ range (c.len 0), κ / 2 * (4 * c.u 0 i * B.V a a (c.a 0 i) (c.b 0 i))
      refine sum_congr rfl fun i hi => ?_
      --> i : ℕ;  hi : i ∈ range (c.len 0)
      --> ⊢ c.u 0 i * (B.H2 z κ e a a (c.a 0 i) (c.b 0 i) + B.H2 z κ e a a (c.b 0 i) (c.a 0 i)) = κ / 2 * (4 * c.u 0 i * B.V a a (c.a 0 i) (c.b 0 i))
      obtain ⟨p, r⟩ := oc.entry 0 g0 i (mem_range.1 hi)
      --> p : c.id 0 i < c.NT;  r : c.conf (c.id 0 i) = c.a 0 i ::ₘ c.b 0 i ::ₘ c.rest 0
      rw [H2, H2, if_neg fun e => t (hτ _ p a (by simp [r, e])), if_neg fun e => t (hτ _ p a (by simp [r, e])), V_swap a a (c.b 0 i)]; /-> ⊢ c.u 0 i * (κ * B.V a a (c.a 0 i) (c.b 0 i) + 0 + (κ * B.V a a (c.a 0 i) (c.b 0 i) + 0)) = … -/ ring
    have q2 (b : Ix) (hb : b ∈ B.A) : τ b.1 * B.Q (B.H2 z κ e) (n + 2) (dl n a) (dl n b) = κ * (τ b.1 * B.V a a b b) + if a = b then
        τ a.1 * ((n + 3) * (B.h1 z a.1 a.1 - e) + (n + 2) * (n + 3) / 2 * (B.h1 z 0 0 - e) + (n + 2) * (n + 1) / 2 * κ * B.V ⟨0, 0⟩ ⟨0, 0⟩ ⟨0, 0⟩ ⟨0, 0⟩ +
          2 * (n + 2) * κ * (B.V ⟨0, 0⟩ a ⟨0, 0⟩ a + B.V a a ⟨0, 0⟩ ⟨0, 0⟩)) else 0 := by
      by_cases u : τ b.1 = 0
      --> u : τ b.fst = 0
      · rw [if_neg (by rintro rfl; exact t u)]; /-> ⊢ τ b.fst * B.Q (B.H2 z κ e) (n + 2) (dl n a) (dl n b) = κ * (τ b.fst * B.V a a b b) + 0 -/ simp [u]
      --> u : ¬τ b.fst = 0
      have d {r s : Multiset Ix} (h : r.count a ≠ s.count a ∨ r.count b ≠ s.count b) : (r = s) = False := eq_false (by rintro rfl; /-> r : Multiset Ix;  h : Multiset.count a r ≠ Multiset.count a r ∨ Multiset.count b r ≠ Multiset.count b r  ⊢ False -/ simp at h)
      rw [q]; simp only [dl_contract (ne u) hb h0]
      by_cases k : a = b
      --> k : a = b  ⊢ (long)
      · subst k
        --> hb : a ∈ B.A;  u : ¬τ a.fst = 0
        --> d : ∀ {r s : Multiset Ix}, … ∨ Multiset.count a r ≠ Multiset.count a s → (r = s) = False  ⊢ (long)
        simp (disch := simp [nm t]) only [d, if_false, if_true]
        --> ⊢ τ a.fst * ((B.H2 z κ e a a a a + 0 + 0) * 1 + (0 + (B.H2 z κ e a ⟨0, 0⟩ a ⟨0, 0⟩ + B.H2 z κ e a ⟨0, 0⟩ ⟨0, 0⟩ a) + 0 + (0 + (B.H2 z κ e ⟨0, 0⟩ a a ⟨0, 0⟩ + B.H2 z κ e ⟨0, 0⟩ a ⟨0, 0⟩ a) + 0)) * (↑(n + 1) + 1) + (0 + 0 + B.H2 z κ e ⟨0, 0⟩ ⟨0, 0⟩ ⟨0, 0⟩ ⟨0, 0⟩) * ((↑n + 1) * (↑n + 2) / 2)) = κ * (τ a.fst * B.V a a a a) + …
        simp [H2, ne t, (ne t).symm, h, V_swap a ⟨0, 0⟩, V_left ⟨0, 0⟩ a a]; /-> ⊢ τ a.fst * (κ * B.V a a a a + (B.h1 z a.fst a.fst - e) + (κ * B.V ⟨0, 0⟩ a ⟨0, 0⟩ a + (B.h1 z a.fst a.fst - e) + κ * B.V a a ⟨0, 0⟩ ⟨0, 0⟩ + (κ * B.V a a ⟨0, 0⟩ ⟨0, 0⟩ + (κ * B.V ⟨0, 0⟩ a ⟨0, 0⟩ a + (B.h1 z 0 0 - e)))) * (↑n + 1 + 1) + (κ * B.V ⟨0, 0⟩ ⟨0, 0⟩ ⟨0, 0⟩ ⟨0, 0⟩ + (B.h1 z 0 0 - e)) * ((↑n + 1) * (↑n + 2) / 2)) = … -/ ring
      --> k : ¬a = b  ⊢ (long)
      · simp (disch := simp [nm t, nm u, k, Ne.symm k]) only [d, if_false, if_true]
        --> ⊢ τ b.fst * ((B.H2 z κ e a a b b + 0 + 0) * 1 + (0 + 0 + 0 + (0 + 0 + 0)) * (↑(n + 1) + 1) + (0 + 0 + 0) * ((↑n + 1) * (↑n + 2) / 2)) = …
        simp [H2, k]; /-> ⊢ τ b.fst * (κ * B.V a a b b) = κ * (τ b.fst * B.V a a b b) -/ ring
    rw [q1, sum_congr rfl q2, sum_add_distrib, sum_ite_eq, if_pos ha, ← mul_sum]; ring
  rw [sum_congr rfl key, sum_add_distrib, ← mul_sum]
  --> ⊢ κ * ∑ i ∈ B.A, τ i.fst * (∑ b ∈ B.A, τ b.fst * B.V i i b b + ∑ i_1 ∈ range (c.len 0), 4 * c.u 0 i_1 * B.V i i (c.a 0 i_1) (c.b 0 i_1)) + ∑ x ∈ B.A, τ x.fst ^ 2 * ((↑n + 3) * (B.h1 z x.fst x.fst - e) + (↑n + 2) * (↑n + 3) / 2 * (B.h1 z 0 0 - e) + (↑n + 2) * (↑n + 1) / 2 * κ * B.V ⟨0, 0⟩ ⟨0, 0⟩ ⟨0, 0⟩ ⟨0, 0⟩ + 2 * (↑n + 2) * κ * (B.V ⟨0, 0⟩ x ⟨0, 0⟩ x + B.V x x ⟨0, 0⟩ ⟨0, 0⟩)) = …
  refine add_eq (mul_eq ?_) ?_
  --> ⊢ ∑ i ∈ B.A, τ i.fst * (∑ b ∈ B.A, τ b.fst * B.V i i b b + ∑ i_1 ∈ range (c.len 0), 4 * c.u 0 i_1 * B.V i i (c.a 0 i_1) (c.b 0 i_1)) = ∑ l ∈ range NL, ∑ l' ∈ range NL, B.BF l l' (B.gT τ l) (B.gS c τ l')
  · unfold gT; simp only [BF_left]; rw [sum_comm_cycle]
    --> ⊢ … = ∑ z ∈ range B.S, ∑ x ∈ range NL, ∑ y ∈ range NL, (if B.l z = x then τ z else 0) * B.BF x y (fun i j => B.c z i * B.c z j) (B.gS c τ y)
    refine (sum_sigma _ _ _).trans (sum_congr rfl fun s hs => ?_)
    --> s : ℕ;  hs : s ∈ range B.S
    --> ⊢ ∑ s_1 ∈ B.m s, τ ⟨s, s_1⟩.fst * (∑ b ∈ B.A, τ b.fst * B.V ⟨s, s_1⟩ ⟨s, s_1⟩ b b + ∑ i ∈ range (c.len 0), 4 * c.u 0 i * B.V ⟨s, s_1⟩ ⟨s, s_1⟩ (c.a 0 i) (c.b 0 i)) = ∑ x ∈ range NL, ∑ y ∈ range NL, (if B.l s = x then τ s else 0) * B.BF x y (fun i j => B.c s i * B.c s j) (B.gS c τ y)
    rw [mem_range] at hs
    --> hs : s < B.S
    simp only [← mul_sum]; simp only [ite_mul, zero_mul, sum_ite_eq, mem_range.2 (hL s hs), if_true]; refine mul_eq ?_
    --> ⊢ ∑ i ∈ B.m s, (∑ b ∈ B.A, τ b.fst * B.V ⟨s, i⟩ ⟨s, i⟩ b b + ∑ i_1 ∈ range (c.len 0), 4 * c.u 0 i_1 * B.V ⟨s, i⟩ ⟨s, i⟩ (c.a 0 i_1) (c.b 0 i_1)) = ∑ i ∈ range NL, B.BF (B.l s) i (fun i j => B.c s i * B.c s j) (B.gS c τ i)
    unfold gS; simp only [BF_add, BF_right, sum_add_distrib]
    refine add_eq (sum_comm.trans (((sum_sigma _ _ _).trans (sum_congr rfl fun t ht => ?_)).trans sum_comm)) (sum_comm.trans ((sum_congr rfl fun i hi => ?_).trans sum_comm))
    --> t : ℕ;  ht : t ∈ range B.S
    --> ⊢ ∑ s_1 ∈ B.m t, ∑ x ∈ B.m s, τ ⟨t, s_1⟩.fst * B.V ⟨s, x⟩ ⟨s, x⟩ ⟨t, s_1⟩ ⟨t, s_1⟩ = ∑ y ∈ range NL, (if B.l t = y then (2 * ↑(B.l t) + 1) * τ t else 0) * B.BF (B.l s) y (fun i j => B.c s i * B.c s j) (B.cc t t)
    · rw [mem_range] at ht
      --> ht : t < B.S
      rw [sum_congr rfl fun i hi => by rw [← mul_sum, o.shell_V hs (mem_A.2 ⟨ht, mem_range.1 hi⟩)]]
      --> ⊢ (∑ i ∈ B.m t, τ ⟨t, i⟩.fst * if B.l ⟨t, i⟩.fst = B.l ⟨t, i⟩.fst ∧ ⟨t, i⟩.snd = ⟨t, i⟩.snd then ∑ k ∈ range B.K, gam (B.l s) (B.l ⟨t, i⟩.fst) k * B.radT UV k s s ⟨t, i⟩.fst ⟨t, i⟩.fst else 0) = …
      simp [o.shell_BF hs ht, hL t ht, mul_assoc]
    --> i : ℕ;  hi : i ∈ range (c.len 0)
    --> ⊢ ∑ x ∈ B.m s, 4 * c.u 0 i * B.V ⟨s, x⟩ ⟨s, x⟩ (c.a 0 i) (c.b 0 i) = ∑ y ∈ range NL, (if B.l (c.a 0 i).fst = y then if B.l (c.a 0 i).fst = B.l (c.b 0 i).fst ∧ (c.a 0 i).snd = (c.b 0 i).snd then 4 * c.u 0 i else 0 else 0) * B.BF (B.l s) y (fun i j => B.c s i * B.c s j) (B.cc (c.a 0 i).fst (c.b 0 i).fst)
    · have := (oc.mem hc g0 (mem_range.1 hi)).1
      --> this : c.a 0 i ∈ B.A
      rw [← mul_sum, o.shell_V hs this, o.shell_BF hs (mem_A.1 this).1]; /-> ⊢ (4 * c.u 0 i * if … then B.BF (B.l s) (B.l (c.a 0 i).fst) (fun i j => B.c s i * B.c s j) (B.cc (c.a 0 i).fst (c.b 0 i).fst) else 0) = ∑ y ∈ range NL, (if B.l (c.a 0 i).fst = y then if B.l (c.a 0 i).fst = B.l (c.b 0 i).fst ∧ (c.a 0 i).snd = (c.b 0 i).snd then 4 * c.u 0 i else 0 else 0) * … -/ simp [hL _ (mem_A.1 this).1]
  --> ⊢ ∑ x ∈ B.A, τ x.fst ^ 2 * ((↑n + 3) * (B.h1 z x.fst x.fst - e) + (↑n + 2) * (↑n + 3) / 2 * (B.h1 z 0 0 - e) + (↑n + 2) * (↑n + 1) / 2 * κ * B.V ⟨0, 0⟩ ⟨0, 0⟩ ⟨0, 0⟩ ⟨0, 0⟩ + 2 * (↑n + 2) * κ * (B.V ⟨0, 0⟩ x ⟨0, 0⟩ x + B.V x x ⟨0, 0⟩ ⟨0, 0⟩)) = ∑ s ∈ range B.S, τ s ^ 2 * B.diagT n z κ e s
  · have J (a : Ix) (h : a.2 ∈ B.m a.1) : B.V ⟨0, 0⟩ a ⟨0, 0⟩ a = B.radT UV 0 0 a.1 0 a.1 := by
      rw [V, o.four potV h0 h0, sum_eq_single_of_mem 0 (mem_range.2 o.Kpos) fun k _ e => by simp [Ak, o.l0, Ga_00, e.symm], Ak_zero (by simp) (mem_range.1 h)]; /-> ⊢ (if a.snd = a.snd then if ⟨0, 0⟩.snd = ⟨0, 0⟩.snd then if B.l ⟨0, 0⟩.fst = B.l ⟨0, 0⟩.fst then if B.l a.fst = B.l a.fst then 1 else 0 else 0 else 0 else 0) * B.radT UV 0 ⟨0, 0⟩.fst a.fst ⟨0, 0⟩.fst a.fst = B.radT UV 0 0 a.fst 0 a.fst -/ simp
    refine (sum_sigma _ _ _).trans (sum_congr rfl fun s hs => ?_)
    --> s : ℕ;  hs : s ∈ range B.S
    --> ⊢ ∑ s_1 ∈ B.m s, τ ⟨s, s_1⟩.fst ^ 2 * ((↑n + 3) * (B.h1 z ⟨s, s_1⟩.fst ⟨s, s_1⟩.fst - e) + … + … + 2 * (↑n + 2) * κ * (B.V ⟨0, 0⟩ ⟨s, s_1⟩ ⟨0, 0⟩ ⟨s, s_1⟩ + B.V ⟨s, s_1⟩ ⟨s, s_1⟩ ⟨0, 0⟩ ⟨0, 0⟩)) = τ s ^ 2 * B.diagT n z κ e s
    rw [mem_range] at hs; have := o.lK s hs
    --> hs : s < B.S;  this : 2 * B.l s < B.K
    rw [sum_congr rfl fun i hi => by rw [J ⟨s, i⟩ hi, J ⟨0, 0⟩ (by simp)]]
    --> ⊢ ∑ i ∈ B.m s, τ ⟨s, i⟩.fst ^ 2 * ((↑n + 3) * (B.h1 z ⟨s, i⟩.fst ⟨s, i⟩.fst - e) + … + (↑n + 2) * (↑n + 1) / 2 * κ * B.radT UV 0 0 ⟨0, 0⟩.fst 0 ⟨0, 0⟩.fst + 2 * (↑n + 2) * κ * (B.radT UV 0 0 ⟨s, i⟩.fst 0 ⟨s, i⟩.fst + B.V ⟨s, i⟩ ⟨s, i⟩ ⟨0, 0⟩ ⟨0, 0⟩)) = τ s ^ 2 * B.diagT n z κ e s
    simp only [← mul_sum, sum_add_distrib, o.shell_V hs h0, o.l0]
    --> ⊢ τ s ^ 2 * ((↑n + 3) * ∑ i ∈ B.m s, (B.h1 z s s - e) + (↑n + 2) * (↑n + 3) / 2 * ∑ i ∈ B.m s, (B.h1 z 0 0 - e) + (↑n + 2) * (↑n + 1) / 2 * κ * ∑ i ∈ B.m s, B.radT UV 0 0 0 0 0 + 2 * (↑n + 2) * κ * (∑ x ∈ B.m s, B.radT UV 0 0 s 0 s + if True ∧ True then ∑ x ∈ range B.K, gam (B.l s) 0 x * B.radT UV x s s 0 0 else 0)) = τ s ^ 2 * B.diagT n z κ e s
    rw [sum_eq_single_of_mem (s := range B.K) (B.l s) (mem_range.2 (by omega)) fun k _ e => by simp [gam, Ga_00, e.symm],
      show gam (B.l s) 0 (B.l s) = ∑ _ ∈ B.m s, 1 from sum_congr rfl fun i hi => by simp only [Ga_00, mem_range.1 hi]; /-> i : ℕ;  hi : i ∈ B.m s  ⊢ (∑ x ∈ range (2 * B.l s + 1), (if True ∧ i = x ∧ True then 1 else 0) * if True ∧ i = x ∧ True then 1 else 0) = 1 -/ simp [-mem_range, hi]]
    --> ⊢ τ s ^ 2 * (… + 2 * (↑n + 2) * κ * (∑ x ∈ B.m s, B.radT UV 0 0 s 0 s + if True ∧ True then (∑ x ∈ B.m s, 1) * B.radT UV (B.l s) s s 0 0 else 0)) = τ s ^ 2 * B.diagT n z κ e s
    simp [diagT, -mul_eq_mul_left_iff]; ring

end Basis
end HP
end

/-! # The tables of `numerics.py` are the integrals that they stand for -/
noncomputable section
namespace HP
open Finset

@[simp] lemma short_eq (x b) : Numerics.short x b = x := add_sub_cancel_right x b
@[simp] lemma kd_eq : Numerics.kd = kd := rfl
@[simp] lemma mm_eq : Numerics.mm = mm := rfl
@[simp] lemma idx_eq : Numerics.idx = idx := id rfl
@[simp] lemma sgn_eq : Numerics.sgn = sgn := rfl
@[simp] lemma cw_eq : Numerics.cw = cw := rfl
@[simp] lemma sel_eq (a c k) : Numerics.sel a c k = 1 ↔ Sel a c k := by unfold Numerics.sel; split_ifs with h; /-> h : k ≤ a + c ∧ a ≤ c + k ∧ c ≤ a + k ∧ (a + c + k) % 2 = 0  ⊢ 1 = 1 ↔ Sel a c k -/ exacts [iff_of_true rfl h, iff_of_false (by simp) h]
@[simp] lemma val_eq (a c k) : Numerics.val a c k = 1 ↔ Val a c k := by unfold Numerics.val; split_ifs with h; /-> h : k / 2 ≤ a + c ∧ a ≤ c + k / 2 ∧ c ≤ a + k / 2 ∧ (a + c + k) % 2 = 0  ⊢ 1 = 1 ↔ Val a c k -/ exacts [iff_of_true rfl h, iff_of_false (by simp) h]
@[simp] lemma lam_eq (j) : Numerics.lam j = lam j := by simp [Numerics.lam, lam]

section
open Polynomial
lemma Pc_eq (l j) : Numerics.Pc l j = (P l).coeff j := by
  induction l using Nat.twoStepInduction generalizing j with
  --> ⊢ Numerics.Pc 0 j = (P 0).coeff j
  | zero => rw [Numerics.Pc]; /-> ⊢ (if 0 < 2 then Numerics.kd j 0 else (((2 * ↑0 - 1) * if j = 0 then 0 else Numerics.Pc (0 - 1) (j - 1)) - (↑0 - 1) * Numerics.Pc (0 - 2) j) / ↑0) = (P 0).coeff j -/ simp [P, kd, coeff_one]
  --> ⊢ Numerics.Pc 1 j = (P 1).coeff j
  | one => rw [Numerics.Pc]; /-> ⊢ (if 1 < 2 then Numerics.kd j 1 else (((2 * ↑1 - 1) * if j = 0 then 0 else Numerics.Pc (1 - 1) (j - 1)) - (↑1 - 1) * Numerics.Pc (1 - 2) j) / ↑1) = (P 1).coeff j -/ simp [P, kd, coeff_X, eq_comm]
  | more l a b =>
    --> a : ∀ (j : ℕ), Numerics.Pc l j = (P l).coeff j
    --> b : ∀ (j : ℕ), Numerics.Pc (l + 1) j = (P (l + 1)).coeff j
    --> ⊢ Numerics.Pc (l + 2) j = (P (l + 2)).coeff j
    have := congrArg (coeff · j) (P_rec l)
    --> this : ((↑l + 2) * P (l + 2)).coeff j = ((2 * ↑l + 3) * (X * P (l + 1)) - (↑l + 1) * P l).coeff j
    rw [Numerics.Pc, if_neg (by omega), div_eq_iff (by positivity)]
    --> ⊢ ((2 * ↑(l + 2) - 1) * if j = 0 then 0 else Numerics.Pc (l + 2 - 1) (j - 1)) - (↑(l + 2) - 1) * Numerics.Pc (l + 2 - 2) j = (P (l + 2)).coeff j * ↑(l + 2)
    cases j <;> simp [add_mul, mul_assoc, a, b] at this ⊢ <;> linarith

lemma Qc_eq (l m t) : (Q l m).eval t = ∑ j ∈ range (l + 1), Numerics.Qc l m j * t ^ j := by
  rw [eval_eq_sum_range' (n := l + 1) ((Q_natDegree l m).trans_lt (by omega))]
  --> ⊢ ∑ i ∈ range (l + 1), (Q l m).coeff i * t ^ i = ∑ j ∈ range (l + 1), Numerics.Qc l m j * t ^ j
  simp [Numerics.Qc, Pc_eq, Q, coeff_iterate_derivative, Nat.descFactorial_eq_factorial_mul_choose]

lemma mean_sum (n) (c : ℕ → ℝ) (f : ℕ → ℝ[X]) : ∑ i ∈ range n, c i * mean (f i).eval = mean fun t => ∑ i ∈ range n, c i * (f i).eval t := by
  rw [mean, intervalIntegral.integral_finsetSum fun i _ => Continuous.intervalIntegrable (by fun_prop) _ _]; /-> ⊢ … = (∑ i ∈ range n, ∫ (x : ℝ) in -1..1, c i * eval x (f i)) / 2 -/ simp [mean, sum_div, mul_div_assoc]

lemma Bm_eq (p n) : Numerics.Bm p n = mean (𝕏 ^ n * (1 - 𝕏 ^ 2) ^ p).eval := by
  convert mean_sum (p + 1) (fun i => p.choose i * (-1) ^ i) fun i => 𝕏 ^ (n + 2 * i) using 1
  --> ⊢ Numerics.Bm p n = ∑ i ∈ range (p + 1), ↑(p.choose i) * (-1) ^ i * mean fun x => eval x (X ^ (n + 2 * i))
  · refine sum_congr rfl fun i _ => mul_eq ?_; simp [mean]; field_simp; /-> i : ℕ;  x✝ : i ∈ range (p + 1)  ⊢ 1 + (-1) ^ (n + 2 * i) = 1 - (-1) ^ (n + 2 * i + 1) -/ ring
  --> ⊢ (mean …) = mean fun t => ∑ i ∈ range (p + 1), ↑(p.choose i) * (-1) ^ i * eval t (X ^ (n + 2 * i))
  · congr 1; ext t; simp only [eval_mul, eval_pow, eval_sub, eval_X, eval_one]; rw [sub_eq_neg_add, add_pow, mul_sum]
    --> t : ℝ
    --> ⊢ ∑ i ∈ range (p + 1), t ^ n * ((-t ^ 2) ^ i * 1 ^ (p - i) * ↑(p.choose i)) = ∑ x ∈ range (p + 1), ↑(p.choose x) * (-1) ^ x * t ^ (n + 2 * x)
    exact sum_congr rfl fun i _ => by rw [neg_pow]; /-> i : ℕ;  x✝ : i ∈ range (p + 1)  ⊢ t ^ n * ((-1) ^ i * (t ^ 2) ^ i * 1 ^ (p - i) * ↑(p.choose i)) = ↑(p.choose i) * (-1) ^ i * t ^ (n + 2 * i) -/ ring

lemma mean_Q (l m n) (q : ℝ[X]) : ∑ j ∈ range (l + 1), Numerics.Qc l m j * mean (𝕏 ^ (n + j) * q).eval = mean (𝕏 ^ n * (Q l m * q)).eval := by
  rw [mean_sum]; congr 1; ext t; simp only [eval_mul, eval_pow, eval_X, Qc_eq, sum_mul, mul_sum]; /-> t : ℝ  ⊢ ∑ x ∈ range (l + 1), Numerics.Qc l m x * (t ^ (n + x) * eval t q) = ∑ i ∈ range (l + 1), t ^ n * (Numerics.Qc l m i * t ^ i * eval t q) -/ exact sum_congr rfl fun _ _ => by ring

lemma Zint_eq (a u b v k m p) : Numerics.Zint a u b v k m p = mean (Q a u * Q b v * Q k m * (1 - 𝕏 ^ 2) ^ p).eval := by
  simp only [Numerics.Zint, Numerics.Qm, Bm_eq, mean_Q]; /-> ⊢ (∑ x ∈ range (a + 1), Numerics.Qc a u x * mean fun x_1 => eval x_1 (X ^ x * (Q b v * (Q k m * (1 - X ^ 2) ^ p)))) = … -/ simpa only [zero_add, pow_zero, one_mul, mul_assoc] using mean_Q a u 0 (Q b v * (Q k m * (1 - 𝕏 ^ 2) ^ p))

lemma nrm_eq (l u) : Numerics.nrm l u = nrm l u := by
  unfold Numerics.nrm nrm; split_ifs with h
  --> h : l < Numerics.mm u
  --> ⊢ 0 = (√(cw u * mean fun x => eval x (Q l (mm u) * Q l (mm u) * (1 - X ^ 2) ^ mm u)))⁻¹
  · simp [Q_zero (show l < mm u from h), mean]
  --> h : ¬l < Numerics.mm u
  --> ⊢ 1 / √(Numerics.cw u * Numerics.Zint l (Numerics.mm u) l (Numerics.mm u) 0 0 (Numerics.mm u)) = (√(cw u * mean fun x => eval x (Q l (mm u) * Q l (mm u) * (1 - X ^ 2) ^ mm u)))⁻¹
  · simp [Zint_eq, show Q 0 0 = 1 from rfl]
@[simp] lemma ga_eq (a u b v e k) : Numerics.ga a u b v e k = ga a u b v k e := by simp only [Numerics.ga, ga, short_eq, nrm_eq, Zint_eq]; rfl

lemma gam_sel {q r k} (h : ¬Sel q r k) : gam q r k = 0 := by simp [gam, Ga_sel h]
@[simp] lemma gam_eq (q r k) : Numerics.gam q r k = gam q r k := by
  simp only [Numerics.gam, sel_eq]; split_ifs with h
  swap; /-> h : ¬Sel q r k  ⊢ 0 = gam q r k -/ · rw [gam_sel h]
  --> h : Sel q r k  ⊢ ↑((2 * q + 1) * (2 * k + 1)) * Numerics.Zint q 0 r 0 k 0 0 = gam q r k
  rw [gam, Ga_sum', Y_orth, if_pos (by simp), Zint_eq]; simp only [mean, mul_one, ← mul_div_assoc, ← intervalIntegral.integral_const_mul]
  --> ⊢ (∫ (x : ℝ) in -1..1, ↑((2 * q + 1) * (2 * k + 1)) * eval x (Q q 0 * Q r 0 * Q k 0 * (1 - X ^ 2) ^ 0)) / 2 = (∫ (t : ℝ) in -1..1, (2 * ↑q + 1) * eval t (P q) * ((2 * ↑k + 1) * eval t (P k)) * eval t (P r)) / 2
  congr 2; ext t; simp [Q]; /-> t : ℝ  ⊢ (2 * ↑q + 1) * (2 * ↑k + 1) * (eval t (P q) * eval t (P r) * eval t (P k)) = … -/ ring
end

lemma sparse_sum {n} {i j : ℕ → ℕ} {x : ℕ → ℝ} (y : ℕ → ℝ) (h : ∀ e, ¬i e < n → x e = 0) :
    ∑ M ∈ range n, (∑ e ∈ range 2, if i e = M then x e else 0) * (∑ f ∈ range 2, if j f = M then y f else 0) =
      ∑ e ∈ range 2, ∑ f ∈ range 2, if i e = j f then x e * y f else 0 := by
  simp only [sum_mul_sum]; rw [← sum_comm_cycle]; refine sum_congr rfl fun e _ => sum_congr rfl fun f _ => ?_
  --> e : ℕ;  x✝¹ : e ∈ range 2;  f : ℕ;  x✝ : f ∈ range 2
  --> ⊢ (∑ z ∈ range n, (if i e = z then x e else 0) * if j f = z then y f else 0) = if i e = j f then x e * y f else 0
  simp only [ite_mul, zero_mul, sum_ite_eq, mem_range]; have := h e; /-> this : ¬i e < n → x e = 0  ⊢ (if i e < n then x e * if j f = i e then y f else 0 else 0) = if i e = j f then x e * y f else 0 -/ grind

lemma Ak_eq (k a u b v c p d q) : Ak k a u b v c p d q = ∑ e ∈ range 2, ∑ f ∈ range 2, if idx u p e = idx v q f then ga a u c p k e * ga b v d q k f else 0 := by
  simp only [Ak, Ga_eq]; /-> ⊢ (∑ x ∈ range (2 * k + 1), (∑ e ∈ range 2, if idx u p e = x then ga a u c p k e else 0) * ∑ e ∈ range 2, if idx v q e = x then ga b v d q k e else 0) = … -/ exact sparse_sum _ fun e h => by simp [ga, Q_zero (show k < mm (idx u p e) by unfold mm; omega), mean]

@[simp] lemma ec0_eq (l j i) : Numerics.ec0 l j i = ec0 l j i := by
  induction i with
  --> ⊢ Numerics.ec0 l j 0 = ec0 l j 0
  | zero => rw [Numerics.ec0, ec0]; /-> ⊢ (if 0 < l ∨ l + j < 0 then 0 else if 0 = 0 ∨ l = 0 then 1 else Numerics.ec0 l j (0 - 1) * (Numerics.lam (0 - 1) - Numerics.lam (l + j)) / ((↑0 - ↑l) * ↑(0 + 1 + l))) = if l = 0 then 1 else 0 -/ cases l <;> simp
  | succ i H =>
    --> H : Numerics.ec0 l j i = ec0 l j i  ⊢ Numerics.ec0 l j (i + 1) = ec0 l j (i + 1)
    rw [Numerics.ec0]; split_ifs with h k
    --> h : i + 1 < l ∨ l + j < i + 1  ⊢ 0 = ec0 l j (i + 1)
    · exact (h.elim ec0_lo ec0_hi).symm
    --> h : ¬(i + 1 < l ∨ l + j < i + 1);  k : False ∨ l = i + 1  ⊢ 1 = ec0 l j (i + 1)
    · rw [ec0, if_pos (by tauto)]
    --> h : ¬(i + 1 < l ∨ l + j < i + 1);  k : ¬(False ∨ l = i + 1)
    --> ⊢ Numerics.ec0 l j (i + 1 - 1) * (Numerics.lam (i + 1 - 1) - Numerics.lam (l + j)) / ((↑(i + 1) - ↑l) * ↑(i + 1 + 1 + l)) = ec0 l j (i + 1)
    · rw [ec0, if_neg (by tauto)]; simp [H]; /-> ⊢ ec0 l j i * (lam i - lam (l + j)) / ((↑i + 1 - ↑l) * (↑i + 1 + 1 + ↑l)) = ec0 l j i * (lam i - lam (l + j)) / ((↑i + 1 - ↑l) * (↑i + 2 + ↑l)) -/ ring

lemma pf_int (n c) (a : ℕ) : ∫ r, r ^ a * pf n c r ∂u01 = ∑ i ∈ range n, c i / (i + a + 1) := by
  simp only [pf, mul_sum, mul_left_comm _ (c _), ← pow_add]; clin; /-> ⊢ ∑ x ∈ range n, c x * ∫ (a_1 : ℝ), a_1 ^ (a + x) ∂u01 = ∑ i ∈ range n, c i / (↑i + ↑a + 1) -/ exact sum_congr rfl fun i _ => by rw [u01_pow]; push_cast; /-> i : ℕ;  x✝ : i ∈ range n  ⊢ c i * (1 / (↑a + ↑i + 1)) = c i / (↑i + ↑a + 1) -/ ring

lemma en_eq {l j} (h : l < Numerics.dense ∨ l + j < Numerics.cutoff) : Numerics.en l j = (√(en l j))⁻¹ := by
  rw [Numerics.en, if_pos h, one_div]; congr 2
  --> ⊢ Numerics.ec0 l j (l + j) * ∑ i ∈ range (l + j + 1), Numerics.ec0 l j i / ↑(i + l + j + 2) = en l j
  have o := (Pl.pf (n := l + j) fun i => @ec0_lo l j i).orth le_rfl
  --> o : rm l j (pf (l + j) (ec0 l j)) = 0
  have (r : ℝ) : r * (pf (l + j + 1) (ec0 l j) r * pf (l + j + 1) (ec0 l j) r) =
      √(en l j) * (r * (pf (l + j) (ec0 l j) r * E l j r)) + ec0 l j (l + j) * (r ^ (l + j + 1) * pf (l + j + 1) (ec0 l j) r) := by
    have := Real.sqrt_pos.2 (en_pos l j)
    --> this : 0 < √(en l j)
    simp only [E, pf, ec, div_mul_eq_mul_div _ √_, ← sum_div]; rw [sum_range_succ]; field_simp; /-> ⊢ r * (∑ x ∈ range (l + j), ec0 l j x * r ^ x + ec0 l j (l + j) * r ^ (l + j)) ^ 2 = (∑ x ∈ range (l + j), ec0 l j x * r ^ x + ec0 l j (l + j) * r ^ (l + j)) * (r * ∑ x ∈ range (l + j), ec0 l j x * r ^ x + ec0 l j (l + j) * r ^ (l + j + 1)) -/ ring
  rw [en]; simp only [this]; clin; rw [← rm, o, pf_int]; simp; left; congr! 2; /-> a✝ : x✝ ∈ range (l + j + 1)  ⊢ ↑x✝ + ↑l + ↑j + 2 = ↑x✝ + (↑l + ↑j + 1) + 1 -/ ring

lemma ec_eq {l j} (h : l < Numerics.dense ∨ l + j < Numerics.cutoff) (i) : Numerics.ec l j i = ec l j i := by rw [Numerics.ec, en_eq h, ec0_eq]; /-> ⊢ ec0 l j i * (√(en l j))⁻¹ = ec l j i -/ rfl
lemma mom_eq' {l} (h : l < Numerics.dense) (j a) : Numerics.mom l j a = mom l j a := by
  rw [Numerics.mom, en_eq (.inl h), mom, E, pf_int, sum_mul]; /-> ⊢ ∑ i ∈ range (l + j + 1), Numerics.ec0 l j i / ↑(i + a + 1) * (√(en l j))⁻¹ = ∑ i ∈ range (l + j + 1), ec l j i / (↑i + ↑a + 1) -/ exact sum_congr rfl fun i _ => by simp [ec]; /-> i : ℕ;  x✝ : i ∈ range (l + j + 1)  ⊢ ec0 l j i / (↑i + ↑a + 1) * (√(en l j))⁻¹ = ec0 l j i / √(en l j) / (↑i + ↑a + 1) -/ ring
lemma re_pow (l j a) : re l j (· ^ a) = mom l j (a + 2) := by rw [re, rint, mom, u01_eq]; congr 1; ext; /-> x✝ : ℝ  ⊢ x✝ ^ 2 * (x✝ ^ a * E l j x✝) = x✝ ^ (a + 2) * E l j x✝ -/ ring
lemma re_pf (l j n c) : re l j (pf n c) = ∑ i ∈ range n, c i * mom l j (i + 2) := by rw [re, rint_pf _ _ (E_cont _ _)]; simp only [← re_pow]; /-> ⊢ (∑ i ∈ range n, c i * rint fun r => r ^ i * E l j r) = ∑ x ∈ range n, c x * re l j fun x_1 => x_1 ^ x -/ rfl
lemma rint_pow (a : ℕ) (n c) : rint (fun r => r ^ a * pf n c r) = ∑ i ∈ range n, c i / (a + i + 3) := by
  simp only [rint, ← u01_eq, ← mul_assoc, ← pow_add, pf_int]; congr! 2; push_cast; /-> a✝ : x✝ ∈ range n  ⊢ ↑x✝ + (2 + ↑a) + 1 = ↑a + ↑x✝ + 3 -/ ring

def basis (f : ℕ) : Basis := ⟨Numerics.shells f, Numerics.degree f, Numerics.poles f, Numerics.ell f, Numerics.co f⟩
@[simp] lemma basis_S (f) : (basis f).S = Numerics.shells f := rfl
@[simp] lemma basis_d (f) : (basis f).d = Numerics.degree f := rfl
@[simp] lemma basis_K (f) : (basis f).K = Numerics.poles f := rfl
@[simp] lemma basis_l (f) : (basis f).l = Numerics.ell f := id rfl
@[simp] lemma basis_c (f) : (basis f).c = Numerics.co f := rfl
lemma dens_eq (f s t) : Numerics.dens f s t = conv (Numerics.degree f) (Numerics.degree f) (Numerics.co f s) (Numerics.co f t) := rfl

lemma Lc_zero {f s t} (h : Numerics.ell f s ≠ Numerics.ell f t) : Numerics.Lc f s t = 0 := by rw [Numerics.Lc, Numerics.Lt, if_neg (by tauto)]
lemma gs_eq (f s i) : Numerics.gs f s i = Numerics.rc f s i - ∑ t ∈ range s, Numerics.Lc f s t / Numerics.Lc f t t * Numerics.gs f t i := by
  rw [Numerics.gs]; congr! 2 with t; split_ifs with h; rfl; /-> t : ℕ;  a✝ : t ∈ range s;  h : ¬Numerics.ell f s = Numerics.ell f t  ⊢ 0 = Numerics.Lc f s t / Numerics.Lc f t t * Numerics.gs f t i -/ simp [Lc_zero h]
lemma gs_lin (f s) (w : ℕ → ℝ) : ∑ i ∈ range (Numerics.degree f), Numerics.gs f s i * w i =
    ∑ i ∈ range (Numerics.degree f), Numerics.rc f s i * w i - ∑ t ∈ range s, Numerics.Lc f s t / Numerics.Lc f t t * ∑ i ∈ range (Numerics.degree f), Numerics.gs f t i * w i := by
  simp only [gs_eq f s, sub_mul, sum_sub_distrib, sum_mul, mul_sum, mul_assoc]; /-> ⊢ ∑ x ∈ range (Numerics.degree f), Numerics.rc f s x * w x - ∑ x ∈ range (Numerics.degree f), ∑ x_1 ∈ range s, Numerics.Lc f s x_1 / Numerics.Lc f x_1 x_1 * (Numerics.gs f x_1 x * w x) = … - ∑ x ∈ range s, ∑ i ∈ range (Numerics.degree f), Numerics.Lc f s x / Numerics.Lc f x x * (Numerics.gs f x i * w i) -/ rw [sum_comm]

lemma basis_edge (f s) : (basis f).ρ s 1 = 0 := by
  have : ∑ i ∈ range (Numerics.degree f), Numerics.gs f s i * 1 = 0 := by
    induction s using Nat.strong_induction_on with | _ s H =>
    --> H : ∀ m < s, ∑ i ∈ range (Numerics.degree f), Numerics.gs f m i * 1 = 0
    have t (n : ℕ) : ∑ i ∈ range n, Numerics.rc f s i * 1 = if n = 0 then 0 else Numerics.pre f s (n - 1) := by
      induction n with
      --> ⊢ ∑ i ∈ range 0, Numerics.rc f s i * 1 = if 0 = 0 then 0 else Numerics.pre f s (0 - 1)
      | zero => rfl
      --> H : ∑ i ∈ range n, Numerics.rc f s i * 1 = if n = 0 then 0 else Numerics.pre f s (n - 1)
      --> ⊢ ∑ i ∈ range (n + 1), Numerics.rc f s i * 1 = if n + 1 = 0 then 0 else Numerics.pre f s (n + 1 - 1)
      | succ n H => rw [sum_range_succ, H, Numerics.rc]; /-> ⊢ (if n = 0 then 0 else Numerics.pre f s (n - 1)) + (Numerics.pre f s n - if n = 0 then 0 else Numerics.pre f s (n - 1)) * 1 = … -/ simp
    rw [gs_lin, t, sum_eq_zero fun t h => by rw [H t (mem_range.1 h), mul_zero], Numerics.pre, if_neg (c := _ ∧ _) (by omega)]; /-> ⊢ (if Numerics.degree f = 0 then 0 else 0) - 0 = 0 -/ simp
  simp at this; /-> this : ∑ x ∈ range (Numerics.degree f), Numerics.gs f s x = 0 -/ simp [Basis.ρ, pf, Numerics.co, ← sum_div, this]

lemma basis_ok {f} (h : 0 < Numerics.shells f ∧ Numerics.ell f 0 = 0 ∧ ∀ s < Numerics.shells f, 2 * Numerics.ell f s < Numerics.poles f ∧ 0 < Numerics.Lc f s s) : (basis f).OK := by
  refine ⟨h.1, h.2.1, fun s hs => (h.2.2 s hs).1, fun s _ i hi => ?_, fun s hs t ht e => ?_⟩
  --> s : ℕ;  x✝ : s < (basis f).S;  i : ℕ;  hi : i < (basis f).l s  ⊢ (basis f).c s i = 0
  · suffices ∀ s, i < Numerics.ell f s → Numerics.gs f s i = 0 by simp [Numerics.co, this s hi]
    intro s; induction s using Nat.strong_induction_on with | _ s H =>
    --> x✝ : s✝ < (basis f).S;  hi : i < (basis f).l s✝
    --> H : ∀ m < s, i < Numerics.ell f m → Numerics.gs f m i = 0
    intro hi
    --> hi : i < Numerics.ell f s
    rw [Numerics.gs, sum_eq_zero fun t ht => by split_ifs with e; rw [H t (mem_range.1 ht) (e ▸ hi), mul_zero]; /-> t : ℕ;  ht : t ∈ range s;  e : ¬Numerics.ell f s = Numerics.ell f t  ⊢ 0 = 0 -/ rfl]
    --> ⊢ Numerics.rc f s i - 0 = 0
    simp [Numerics.rc, Numerics.pre, hi.not_ge, show ¬Numerics.ell f s ≤ i - 1 by omega]
  --> s : ℕ;  hs : s < (basis f).S;  t : ℕ;  ht : t < (basis f).S;  e : (basis f).l s = (basis f).l t
  --> ⊢ (rint fun r => (basis f).ρ s r * (basis f).ρ t r) = if s = t then 1 else 0
  set I : (ℕ → ℝ) → (ℕ → ℝ) → ℝ := fun a b => ∑ i ∈ range (Numerics.degree f), a i * ∑ j ∈ range (Numerics.degree f), b j / (i + j + 3) with hI
  have sy (a b : ℕ → ℝ) : I a b = I b a := by simp only [hI, mul_sum]; rw [sum_comm]; congr! 2; /-> a✝¹ : x✝¹ ∈ range (Numerics.degree f);  a✝ : x✝ ∈ range (Numerics.degree f)  ⊢ a x✝ * (b x✝¹ / (↑x✝ + ↑x✝¹ + 3)) = b x✝¹ * (a x✝ / (↑x✝¹ + ↑x✝ + 3)) -/ ring
  have lin (s : ℕ) (b : ℕ → ℝ) : I (Numerics.gs f s) b = I (Numerics.rc f s) b - ∑ t ∈ range s, Numerics.Lc f s t / Numerics.Lc f t t * I (Numerics.gs f t) b := gs_lin ..
  have rv (s : ℕ) (hs : s < Numerics.shells f) (t : ℕ) : t ≤ s → Numerics.ell f s = Numerics.ell f t → I (Numerics.gs f t) (Numerics.rc f s) = Numerics.Lc f s t := by
    induction t using Nat.strong_induction_on with | _ t H =>
    --> H : ∀ m < t, m ≤ s → Numerics.ell f s = Numerics.ell f m → I (Numerics.gs f m) (Numerics.rc f s) = Numerics.Lc f s m
    intro a b; rw [lin]; conv_rhs => rw [Numerics.Lc, Numerics.Lt, if_pos ⟨a, hs, b⟩]
    --> a : t ≤ s;  b : Numerics.ell f s = Numerics.ell f t
    --> ⊢ I (Numerics.rc f t) (Numerics.rc f s) - ∑ t_1 ∈ range t, Numerics.Lc f t t_1 / Numerics.Lc f t_1 t_1 * I (Numerics.gs f t_1) (Numerics.rc f s) = ∑ i ∈ range (Numerics.degree f), Numerics.rc f s i * Numerics.rmom f t i - ∑ u ∈ range t, Numerics.Lt u f t / Numerics.Lt u f u * Numerics.Lt u f s
    refine congrArg₂ _ (by rw [sy]; simp [hI, Numerics.rmom]) (sum_congr rfl fun u hu => ?_)
    --> u : ℕ;  hu : u ∈ range t
    --> ⊢ Numerics.Lc f t u / Numerics.Lc f u u * I (Numerics.gs f u) (Numerics.rc f s) = …
    rw [mem_range] at hu; simp only [← Numerics.Lc.eq_1]
    --> hu : u < t  ⊢ … = Numerics.Lc f t u / Numerics.Lc f u u * Numerics.Lc f s u
    by_cases e : Numerics.ell f t = Numerics.ell f u
    --> e : Numerics.ell f t = Numerics.ell f u
    · rw [H u hu (by omega) (by omega)]
    --> e : ¬Numerics.ell f t = Numerics.ell f u
    · simp [Lc_zero e]
  have vv (s : ℕ) : s < Numerics.shells f → ∀ t ≤ s, Numerics.ell f s = Numerics.ell f t → I (Numerics.gs f s) (Numerics.gs f t) = if s = t then Numerics.Lc f t t else 0 := by
    induction s using Nat.strong_induction_on with | _ s H =>
    --> H : ∀ m < s, m < Numerics.shells f → ∀ t ≤ m, Numerics.ell f m = Numerics.ell f t → I (Numerics.gs f m) (Numerics.gs f t) = if m = t then Numerics.Lc f t t else 0
    intro hs
    --> hs : s < Numerics.shells f
    have lt (t : ℕ) (a : t < s) (b : Numerics.ell f s = Numerics.ell f t) : I (Numerics.gs f s) (Numerics.gs f t) = 0 := by
      rw [lin, sy, rv s hs t a.le b, sum_eq_single_of_mem t (mem_range.2 a) fun u hu ne => ?_, H t a (by omega) t le_rfl rfl, if_pos rfl,
        div_mul_cancel₀ _ (h.2.2 t (by omega)).2.ne', sub_self]
      --> u : ℕ;  hu : u ∈ range s;  ne : u ≠ t
      --> ⊢ Numerics.Lc f s u / Numerics.Lc f u u * I (Numerics.gs f u) (Numerics.gs f t) = 0
      rw [mem_range] at hu
      --> hu : u < s
      by_cases e : Numerics.ell f s = Numerics.ell f u
      swap; /-> e : ¬Numerics.ell f s = Numerics.ell f u -/ · simp [Lc_zero e]
      --> e : Numerics.ell f s = Numerics.ell f u
      rcases le_total t u with k | k
      --> k : t ≤ u
      · simp [H u hu (by omega) t k (by omega), ne]
      --> k : u ≤ t
      · rw [sy]; /-> ⊢ Numerics.Lc f s u / Numerics.Lc f u u * I (Numerics.gs f t) (Numerics.gs f u) = 0 -/ simp [H t a (by omega) u k (by omega), ne.symm]
    intro t a b; split_ifs with e
    swap; /-> ht : t✝ < (basis f).S;  e✝ : (basis f).l s✝ = (basis f).l t✝;  a : t ≤ s;  b : Numerics.ell f s = Numerics.ell f t;  e : ¬s = t  ⊢ I (Numerics.gs f s) (Numerics.gs f t) = 0 -/ · exact lt t (by omega) b
    --> ht : t✝ < (basis f).S;  e✝ : (basis f).l s✝ = (basis f).l t✝;  a : t ≤ s
    --> b : Numerics.ell f s = Numerics.ell f t;  e : s = t
    --> ⊢ I (Numerics.gs f s) (Numerics.gs f t) = Numerics.Lc f t t
    subst e; rw [lin, rv s hs s le_rfl rfl |> (sy _ _).trans, sum_eq_zero fun u hu => ?_, sub_zero]
    --> ht : t < (basis f).S;  e : (basis f).l s✝ = (basis f).l t;  a : s ≤ s
    --> b : Numerics.ell f s = Numerics.ell f s;  u : ℕ;  hu : u ∈ range s
    --> ⊢ Numerics.Lc f s u / Numerics.Lc f u u * I (Numerics.gs f u) (Numerics.gs f s) = 0
    by_cases e : Numerics.ell f s = Numerics.ell f u
    --> e : Numerics.ell f s = Numerics.ell f u
    · rw [sy, lt u (mem_range.1 hu) e, mul_zero]
    --> e : ¬Numerics.ell f s = Numerics.ell f u
    · simp [Lc_zero e]
  have : I (Numerics.gs f s) (Numerics.gs f t) = if s = t then Numerics.Lc f t t else 0 := by
    rcases le_total t s with k | k
    --> k : t ≤ s
    · exact vv s hs t k e
    --> k : s ≤ t
    · rw [sy, vv t ht s k e.symm]; /-> ⊢ (if t = s then Numerics.Lc f s s else 0) = if s = t then Numerics.Lc f t t else 0 -/ grind
  trans I (Numerics.gs f s) (Numerics.gs f t) / (√(Numerics.Lc f s s) * √(Numerics.Lc f t t))
  --> ⊢ … = I (Numerics.gs f s) (Numerics.gs f t) / (√(Numerics.Lc f s s) * √(Numerics.Lc f t t))
  · simp only [Basis.ρ, rint_pf _ _ (pf_cont _ _), rint_pow, hI, basis_c, basis_d, Numerics.co, mul_sum, sum_div]; congr! 2; /-> a✝¹ : x✝¹ ∈ range (Numerics.degree f);  a✝ : x✝ ∈ range (Numerics.degree f)  ⊢ Numerics.gs f s x✝¹ / √(Numerics.Lc f s s) * (Numerics.gs f t x✝ / √(Numerics.Lc f t t) / (↑x✝¹ + ↑x✝ + 3)) = Numerics.gs f s x✝¹ * (Numerics.gs f t x✝ / (↑x✝¹ + ↑x✝ + 3)) / … -/ ring
  --> ⊢ I (Numerics.gs f s) (Numerics.gs f t) / (√(Numerics.Lc f s s) * √(Numerics.Lc f t t)) = if s = t then 1 else 0
  rw [this]; split_ifs with k
  --> k : s = t  ⊢ Numerics.Lc f t t / (√(Numerics.Lc f s s) * √(Numerics.Lc f t t)) = 1
  · rw [k, Real.mul_self_sqrt (h.2.2 t ht).2.le, div_self (h.2.2 t ht).2.ne']
  --> k : ¬s = t  ⊢ 0 / (√(Numerics.Lc f s s) * √(Numerics.Lc f t t)) = 0
  · simp

end HP
end

/-! # The facts imply the lower bound -/
noncomputable section
namespace HP
open Finset Basis

def src : Src := ⟨basis 0, Numerics.zr, Numerics.eps, Numerics.cutoff, Numerics.dense, Numerics.theta, Numerics.kappa, Numerics.TT 0, Numerics.TT 1, Numerics.Gd, Numerics.Phi, Numerics.Hone⟩
def coupling : Coupling := ⟨2 * Numerics.K, fun a u c v b M => ∑ e ∈ range 2, if idx u v e = M then Numerics.Ue a u c v e b else 0, Numerics.xx, Numerics.nb, Numerics.first, Numerics.second⟩
def cluster : Cluster := ⟨src, coupling, Numerics.N - 3, Numerics.radius 0, Numerics.split, Numerics.weight, Numerics.Yb, Numerics.G 0, Numerics.G 1, Numerics.link, Numerics.zero⟩

@[simp] lemma src_eq : src.B = basis 0 ∧ src.z = Numerics.zr ∧ src.ε = Numerics.eps ∧ src.n = Numerics.cutoff ∧ src.nd = Numerics.dense ∧ src.th = Numerics.theta ∧ src.κ = Numerics.kappa ∧
    src.T1 = Numerics.TT 0 ∧ src.T2 = Numerics.TT 1 ∧ src.Gd = Numerics.Gd ∧ src.Phi = Numerics.Phi ∧ src.H = Numerics.Hone := by simp [src]
@[simp] lemma cluster_eq : cluster.D = src ∧ cluster.C = coupling ∧ (cluster.n : ℝ) = Numerics.n3 ∧ cluster.L = Numerics.radius 0 ∧ cluster.s = Numerics.split ∧ cluster.w = Numerics.weight ∧
    cluster.Y = Numerics.Yb ∧ cluster.GG = Numerics.G 0 ∧ cluster.GT = Numerics.G 1 ∧ cluster.link = Numerics.link ∧ cluster.zero = Numerics.zero := by simp [cluster, Numerics.n3]
@[simp] lemma sizes_eq : Numerics.shells 0 = Numerics.S ∧ Numerics.degree 0 = Numerics.D ∧ Numerics.poles 0 = Numerics.K := ⟨rfl, rfl, rfl⟩
@[simp] lemma Lam_eq (j) : Numerics.Lam j = src.Λ j := by simp [Numerics.Lam, Src.Λ]
@[simp] lemma thc_eq : (basis 0).thc Numerics.theta = Numerics.thc := rfl
@[simp] lemma dd_eq : Numerics.dd = src.dd := rfl

lemma UV_eq (l i s) : UV l i s = Numerics.va l i * s ^ l + Numerics.vb l i * s ^ (i + 2) := by
  unfold UV Numerics.va Numerics.vb; split_ifs with h
  --> h : l < i + 2
  --> ⊢ 1 / ((2 * ↑l + 1) * ↑(i + 2 - l)) * s ^ l + -1 / ((↑i + ↑l + 3) * ↑(i + 2 - l)) * s ^ (i + 2) = 1 / ↑((2 * l + 1) * (i + 2 - l)) * s ^ l + -1 / ↑((i + l + 3) * (i + 2 - l)) * s ^ (i + 2)
  · simp
  --> h : ¬l < i + 2
  --> ⊢ 1 / ((2 * ↑l + 1) * ↑(i + 2 - l)) * s ^ l + -1 / ((↑i + ↑l + 3) * ↑(i + 2 - l)) * s ^ (i + 2) = 0 * s ^ l + 0 * s ^ (i + 2)
  · simp [show i + 2 - l = 0 by omega]

lemma Lg_eq (a) : Numerics.Lg a = Lg a := by
  induction a using Nat.strong_induction_on with | _ a H =>
  --> H : ∀ m < a, Numerics.Lg m = Lg m
  rw [Numerics.Lg]; cases a with
  --> H : ∀ m < 0, Numerics.Lg m = Lg m
  --> ⊢ (if 0 = 0 then 2 * Real.log 2 else ((↑0 - 1) * Numerics.Lg (0 - 2) + 2 / ↑0) / ↑(0 + 1)) = Lg 0
  | zero => simp [Lg_zero]
  --> H : ∀ m < a + 1, Numerics.Lg m = Lg m
  --> ⊢ (if a + 1 = 0 then 2 * Real.log 2 else ((↑(a + 1) - 1) * Numerics.Lg (a + 1 - 2) + 2 / ↑(a + 1)) / ↑(a + 1 + 1)) = Lg (a + 1)
  | succ a => rw [if_neg (by omega), H _ (by omega), div_eq_iff (by positivity)]; simp; /-> ⊢ ↑a * Lg (a - 1) + 2 / (↑a + 1) = Lg (a + 1) * (↑a + 1 + 1) -/ linarith [Lg_rec a]

lemma Gv_sum (l j n) (c : ℕ → ℕ → ℝ) (s) : src.Gv l (fun j => pf n (c j) s) j = pf n (fun a => src.Gv l (c · a) j) s := by
  unfold Src.Gv pf; split_ifs
  --> h✝ : j < src.dd l
  --> ⊢ ∑ i ∈ range (src.dd l), src.Gd l j i * (fun j => ∑ i ∈ range n, c j i * s ^ i) i = ∑ x ∈ range n, (fun a => ∑ i ∈ range (src.dd l), src.Gd l j i * (fun x => c x a) i) x * s ^ x
  · simp only [mul_sum, sum_mul, mul_assoc]; /-> ⊢ ∑ x ∈ range (src.dd l), ∑ i ∈ range n, src.Gd l j x * (c x i * s ^ i) = ∑ x ∈ range n, ∑ x_1 ∈ range (src.dd l), src.Gd l j x_1 * (c x_1 x * s ^ x) -/ exact sum_comm
  --> h✝ : ¬j < src.dd l
  --> ⊢ (fun j => ∑ i ∈ range n, c j i * s ^ i) j / src.Λ (min (l + j) src.n) = ∑ x ∈ range n, (fun a => (fun x => c x a) j / src.Λ (min (l + j) src.n)) x * s ^ x
  · simp only [sum_div, div_mul_eq_mul_div]

lemma psd_pull {ι} {n M} (h : Numerics.psd n M) (s : Finset ι) (p : ι → ℕ) : Psd s fun i j => if p i < n ∧ p j < n then M (p i) (p j) else 0 := fun x => by
  --> ⊢ 0 ≤ qf s (fun i j => if p i < n ∧ p j < n then M (p i) (p j) else 0) x
  refine (h fun a => ∑ i ∈ s, if p i = a then x i else 0).trans_eq ?_
  --> ⊢ (∑ i ∈ range n, ∑ j ∈ range n, (∑ i_1 ∈ s, if p i_1 = i then x i_1 else 0) * M i j * ∑ i ∈ s, if p i = j then x i else 0) = …
  simp only [sum_mul]; simp only [mul_sum, sum_comm (s := range n) (t := s)]
  --> ⊢ (∑ x_1 ∈ s, ∑ y ∈ s, ∑ x_2 ∈ range n, ∑ x_3 ∈ range n, (if p x_1 = x_2 then x x_1 else 0) * M x_2 x_3 * if p y = x_3 then x y else 0) = …
  refine sum_congr rfl fun i _ => sum_congr rfl fun j _ => ?_
  --> i : ι;  x✝¹ : i ∈ s;  j : ι;  x✝ : j ∈ s
  --> ⊢ (∑ x_1 ∈ range n, ∑ x_2 ∈ range n, (if p i = x_1 then x i else 0) * M x_1 x_2 * if p j = x_2 then x j else 0) = x i * … i j * x j
  by_cases a : p i < n <;> by_cases b : p j < n <;> simp [a, b]

section
variable (F : Facts)
include F
lemma sizes : Numerics.S ≤ 100 ∧ Numerics.K ≤ 50 ∧ Numerics.K ≤ Numerics.dense ∧ Numerics.dense ≤ Numerics.D ∧ Numerics.D < Numerics.cutoff := F.2.1
lemma basisOK {f} (h : f < 2) : (basis f).OK := basis_ok (F.2.2.2.2.1 f h)

lemma srcOK : src.OK := by
  have sz := sizes F; have o := basisOK F two_pos
  --> sz : Numerics.S ≤ 100 ∧ Numerics.K ≤ 50 ∧ Numerics.K ≤ Numerics.dense ∧ Numerics.dense ≤ Numerics.D ∧ Numerics.D < Numerics.cutoff
  --> o : (basis 0).OK
  obtain ⟨-, -, -, -, -, z, -, p, -⟩ := F
  --> z : 0 ≤ Numerics.zr ∧ Numerics.zr ≤ Numerics.eps ∧ 0 < Numerics.Lam Numerics.dense
  --> p : ∀ l < Numerics.dense, Numerics.psd (Numerics.D + 1 - l + (Numerics.D + 1 - l)) fun i j => Numerics.single l (Numerics.D + 1 - l) i j
  refine ⟨o, by simpa using z, sz.2.2, fun l (hl : l < Numerics.dense) m f => ?_⟩
  --> l : ℕ;  hl : l < Numerics.dense;  m f : ℕ → ℝ
  --> ⊢ 0 ≤ (qf (range (src.B.d + 1 - l)) (fun i j => src.Km l i j - src.CAC l i j) m + 2 * tr (range (src.B.d + 1 - l)) (src.rest l) fun j i => f j * m i) + qf (range (src.B.d + 1 - l)) (src.Gd l) f
  have cl (s i : ℕ) : Numerics.Cl l s i = src.Cl l s i := by
    simp only [Numerics.Cl, Src.Cl, Src.Cm, src_eq, basis_l, ρ, re_pf, mom_eq' hl]; /-> ⊢ (if Numerics.ell 0 s = l then ∑ x ∈ range Numerics.D, Numerics.co 0 s x * mom l i (x + 2) else 0) = if Numerics.ell 0 s = l then ∑ i_1 ∈ range (basis 0).d, (basis 0).c s i_1 * mom (Numerics.ell 0 s) i (i_1 + 2) else 0 -/ split_ifs with e <;> simp [e]
  have km (i j : ℕ) : Numerics.Km l i j = src.Km l i j := by simp [Numerics.Km, Src.Km, extra1, extra2, extra, Numerics.TA, Numerics.TB, mom_eq' hl]
  have ca (i j : ℕ) : Numerics.CAC l i j = src.CAC l i j := by simp [Numerics.CAC, Src.CAC, cl]
  have re (i j : ℕ) : Numerics.rest l i j = src.rest l i j := by simp [Numerics.rest, Src.rest, cl]
  refine (p l hl fun i => if i < Numerics.D + 1 - l then m i else f (i - (Numerics.D + 1 - l))).trans_eq ?_
  --> ⊢ (∑ i ∈ range (Numerics.D + 1 - l + (Numerics.D + 1 - l)), ∑ j ∈ range (Numerics.D + 1 - l + (Numerics.D + 1 - l)), (if i < Numerics.D + 1 - l then m i else f (i - (Numerics.D + 1 - l))) * (fun i j => Numerics.single l (Numerics.D + 1 - l) i j) i j * if j < Numerics.D + 1 - l then m j else f (j - (Numerics.D + 1 - l))) = …
  simp only [src_eq, basis_d, sizes_eq]; generalize Numerics.D + 1 - l = n
  --> n : ℕ
  --> ⊢ (∑ x ∈ range (n + n), ∑ x_1 ∈ range (n + n), (if x < n then m x else f (x - n)) * Numerics.single l n x x_1 * if x_1 < n then m x_1 else f (x_1 - n)) = (qf (range n) … m + 2 * tr (range n) (src.rest l) fun j i => f j * m i) + qf (range n) (Numerics.Gd l) f
  have (i : ℕ) : ¬n + i < n := by omega
  simp only [sum_range_add, Numerics.single, this, if_false, Nat.add_sub_cancel_left, km, ca, re]
  simp +contextual only [← mem_range, if_true, mul_zero, zero_mul, sum_const_zero, add_zero, sum_add_distrib, qf, tr, mul_sum, ← add_assoc]
  exact add_eq (add_eq rfl (sum_congr rfl fun _ _ => sum_congr rfl fun _ _ => by ring)) rfl

lemma couplingOK : coupling.OK (basis 0) := by
  have sz := sizes F
  --> sz : Numerics.S ≤ 100 ∧ Numerics.K ≤ 50 ∧ Numerics.K ≤ Numerics.dense ∧ Numerics.dense ≤ Numerics.D ∧ Numerics.D < Numerics.cutoff
  obtain ⟨-, -, r, o, -, -, -, -, rep, all, -⟩ := F
  --> r : ∀ a < Numerics.L0, ∀ b < Numerics.L0, ∀ c < Numerics.L0, ∀ d < Numerics.L0, ∀ k < Numerics.K, ¬(Numerics.sel a c k = 1 ∧ Numerics.sel b d k = 1) ∨ (∀ L < 2 * Numerics.K, |Numerics.xx k L a b c d| ≤ 100) ∧ ∀ u < 2 * a + 1, ∀ v < 2 * b + 1, ∀ p < 2 * c + 1, ∀ q < 2 * d + 1, |Numerics.defect k a u b v c p d q| ≤ Numerics.tiny
  --> o : ∀ a < Numerics.L0, ∀ c < Numerics.L0, ∀ b < 2 * Numerics.K, ∀ h < 2 * Numerics.K, ¬(Numerics.val a c b = 1 ∧ Numerics.val a c h = 1) ∨ ∀ M < 2 * (b / 2) + 1, ∀ J < 2 * (h / 2) + 1, |Numerics.overlap a c b M h J - if M = J ∧ b = h then 1 else 0| ≤ Numerics.tiny
  --> rep : ∀ b < 2 * Numerics.K, ∀ i < Numerics.nb b, Numerics.first b i < Numerics.S ∧ Numerics.second b i < Numerics.S ∧ Numerics.val (Numerics.ell 0 (Numerics.first b i)) (Numerics.ell 0 (Numerics.second b i)) b = 1
  --> all : ∀ b < 2 * Numerics.K, ∀ s < Numerics.S, ∀ t < Numerics.S, ¬Numerics.val (Numerics.ell 0 s) (Numerics.ell 0 t) b = 1 ∨ s = t ∧ b / 2 % 2 = 1 ∨ (∑ i ∈ range (Numerics.nb b), if Numerics.first b i = s ∧ Numerics.second b i = t ∨ Numerics.second b i = s ∧ Numerics.first b i = t then 1 else 0) = 1
  have L {a : ℕ} (h : 2 * a < (basis 0).K) : a < Numerics.L0 := by simp at h; unfold Numerics.L0; /-> h : 2 * a < Numerics.K  ⊢ a < (Numerics.K + 1) / 2 -/ omega
  refine ⟨by simp [coupling]; omega, fun a u c v b M => ?_, fun a u c v b M h => by simp [coupling, Numerics.Ue, -not_and, h], fun a ha b hb c hc d hd k hk s => ?_,
    fun a ha c hc b hb b' hb' v M hM M' hM' => ?_, fun b hb i hi => by simpa only [val_eq] using! rep b hb i hi, fun b hb s hs t ht => by simpa only [val_eq] using! all b hb s hs t ht⟩
  --> a u c v b M : ℕ  ⊢ coupling.U a u c v b M = sign a c b * coupling.U c v a u b M
  · simp only [coupling, mul_sum]; refine sum_congr rfl fun e _ => ?_
    --> e : ℕ;  x✝ : e ∈ range 2
    --> ⊢ (if idx u v e = M then Numerics.Ue a u c v e b else 0) = sign a c b * if idx v u e = M then Numerics.Ue c v a u e b else 0
    have i : idx v u e = idx u v e := by simp only [idx, add_comm]
    have w : Numerics.val c a b = 1 ↔ Numerics.val a c b = 1 := by simp only [val_eq, Val]; /-> ⊢ b / 2 ≤ c + a ∧ c ≤ a + b / 2 ∧ a ≤ c + b / 2 ∧ (c + a + b) % 2 = 0 ↔ b / 2 ≤ a + c ∧ a ≤ c + b / 2 ∧ c ≤ a + b / 2 ∧ (a + c + b) % 2 = 0 -/ omega
    simp only [Numerics.Ue, idx_eq, i, w, short_eq, Numerics.pm, sign, add_comm c a]; split_ifs <;> ring
  --> a : ℕ;  ha : 2 * a < (basis 0).K;  b : ℕ;  hb : 2 * b < (basis 0).K;  c : ℕ;  hc : 2 * c < (basis 0).K
  --> d : ℕ;  hd : 2 * d < (basis 0).K;  k : ℕ;  hk : k < (basis 0).K;  s : Sel a c k ∧ Sel b d k
  --> ⊢ (∀ L < coupling.NB, |coupling.x k L a b c d| ≤ 100) ∧ ∀ u < 2 * a + 1, ∀ v < 2 * b + 1, ∀ u' < 2 * c + 1, ∀ v' < 2 * d + 1, |Ak k a u b v c u' d v' - ∑ L ∈ range coupling.NB, ∑ M ∈ Ms L, coupling.x k L a b c d * (coupling.U a u b v L M * coupling.U c u' d v' L M)| ≤ 1 / 10 ^ 50
  · obtain ⟨p, q⟩ := (r a (L ha) b (L hb) c (L hc) d (L hd) k hk).resolve_left (by simpa only [sel_eq, not_not])
    --> p : ∀ L < 2 * Numerics.K, |Numerics.xx k L a b c d| ≤ 100
    --> q : ∀ u < 2 * a + 1, ∀ v < 2 * b + 1, ∀ p < 2 * c + 1, ∀ q < 2 * d + 1, |Numerics.defect k a u b v c p d q| ≤ Numerics.tiny
    refine ⟨p, fun u hu v hv u' hu' v' hv' => le_of_eq_of_le (congrArg _ ?_) (q u hu v hv u' hu' v' hv')⟩
    --> u : ℕ;  hu : u < 2 * a + 1;  v : ℕ;  hv : v < 2 * b + 1;  u' : ℕ;  hu' : u' < 2 * c + 1;  v' : ℕ
    --> hv' : v' < 2 * d + 1  ⊢ … = Numerics.defect k a u b v c u' d v'
    simp only [Numerics.defect, sum_sub_distrib, Ak_eq, ga_eq, idx_eq, coupling]; refine congrArg₂ _ rfl ?_
    rw [sum_congr rfl fun L _ => by rw [← mul_sum, sparse_sum _ fun e h => by rw [Numerics.Ue, if_neg fun k => h k.2]]]
    simp only [mul_sum]; rw [← sum_comm_cycle]; refine sum_congr rfl fun e _ => sum_congr rfl fun f _ => ?_
    --> e : ℕ;  x✝¹ : e ∈ range 2;  f : ℕ;  x✝ : f ∈ range 2
    --> ⊢ (∑ z ∈ range (2 * Numerics.K), Numerics.xx k z a b c d * if idx u v e = idx u' v' f then Numerics.Ue a u b v e z * Numerics.Ue c u' d v' f z else 0) = if idx u v e = idx u' v' f then ∑ L ∈ range (2 * Numerics.K), if Numerics.val a b L = 1 ∧ Numerics.val c d L = 1 then Numerics.xx k L a b c d * (Numerics.Ue a u b v e L * Numerics.Ue c u' d v' f L) else 0 else 0
    split_ifs; swap; /-> h✝ : ¬idx u v e = idx u' v' f  ⊢ ∑ x ∈ range (2 * Numerics.K), Numerics.xx k x a b c d * 0 = 0 -/ · simp
    --> h✝ : idx u v e = idx u' v' f
    --> ⊢ ∑ x ∈ range (2 * Numerics.K), Numerics.xx k x a b c d * (Numerics.Ue a u b v e x * Numerics.Ue c u' d v' f x) = …
    refine sum_congr rfl fun L _ => ?_
    --> L : ℕ;  x✝ : L ∈ range (2 * Numerics.K)
    --> ⊢ … = if Numerics.val a b L = 1 ∧ Numerics.val c d L = 1 then Numerics.xx k L a b c d * (Numerics.Ue a u b v e L * Numerics.Ue c u' d v' f L) else 0
    split_ifs with h; /-> h : Numerics.val a b L = 1 ∧ Numerics.val c d L = 1  ⊢ Numerics.xx k L a b c d * (Numerics.Ue a u b v e L * Numerics.Ue c u' d v' f L) = Numerics.xx k L a b c d * (Numerics.Ue a u b v e L * Numerics.Ue c u' d v' f L) -/ rfl
    --> h : ¬(Numerics.val a b L = 1 ∧ Numerics.val c d L = 1)
    --> ⊢ Numerics.xx k L a b c d * (Numerics.Ue a u b v e L * Numerics.Ue c u' d v' f L) = 0
    rcases not_and_or.1 h with h | h <;> simp only [Numerics.Ue, h, false_and, if_false, mul_zero, zero_mul]
  --> a : ℕ;  ha : 2 * a < (basis 0).K;  c : ℕ;  hc : 2 * c < (basis 0).K;  b : ℕ;  hb : b < coupling.NB
  --> b' : ℕ;  hb' : b' < coupling.NB;  v : Val a c b ∧ Val a c b';  M : ℕ;  hM : M < 2 * (b / 2) + 1
  --> M' : ℕ;  hM' : M' < 2 * (b' / 2) + 1
  --> ⊢ |∑ u ∈ range (2 * a + 1), ∑ v ∈ range (2 * c + 1), coupling.U a u c v b M * coupling.U a u c v b' M' - if M = M' ∧ b = b' then 1 else 0| ≤ 1 / 10 ^ 50
  · refine le_of_eq_of_le (congrArg _ (congrArg₂ _ ?_ rfl)) ((o a (L ha) c (L hc) b hb b' hb').resolve_left (by simpa only [val_eq, not_not]) M hM M' hM')
    --> ⊢ … = Numerics.overlap a c b M b' M'
    refine sum_congr rfl fun u _ => sum_congr rfl fun v _ => ?_
    --> u : ℕ;  x✝¹ : u ∈ range (2 * a + 1);  v : ℕ;  x✝ : v ∈ range (2 * c + 1)
    --> ⊢ … = if Numerics.idx u v 0 = M ∨ Numerics.idx u v 1 = M then (∑ e ∈ range 2, if Numerics.idx u v e = M then Numerics.Ue a u c v e b else 0) * ∑ e ∈ range 2, if Numerics.idx u v e = M' then Numerics.Ue a u c v e b' else 0 else 0
    split_ifs with h; /-> h : Numerics.idx u v 0 = M ∨ Numerics.idx u v 1 = M  ⊢ coupling.U a u c v b M * coupling.U a u c v b' M' = (∑ e ∈ range 2, if Numerics.idx u v e = M then Numerics.Ue a u c v e b else 0) * ∑ e ∈ range 2, if Numerics.idx u v e = M' then Numerics.Ue a u c v e b' else 0 -/ rfl
    --> h : ¬(Numerics.idx u v 0 = M ∨ Numerics.idx u v 1 = M)
    --> ⊢ coupling.U a u c v b M * coupling.U a u c v b' M' = 0
    simp at h; /-> h : ¬idx u v 0 = M ∧ ¬idx u v 1 = M -/ simp [coupling, sum_range_succ, h]

omit F in
lemma Ur_eq {l j} (h : l + j < Numerics.cutoff) (s) : src.Ur l j s = pf Numerics.NU (Numerics.Uc l j) s := by
  have t : Numerics.te l j = conv Numerics.D (l + j + 1) Numerics.thc (ec l j) := funext fun k => by
    --> k : ℕ  ⊢ Numerics.te l j k = conv Numerics.D (l + j + 1) Numerics.thc (ec l j) k
    simp only [Numerics.te, if_pos h, en_eq (.inr h), sum_mul, conv, ec, ec0_eq, ite_mul, zero_mul, mul_assoc, div_eq_mul_inv]
  simp only [pf, Numerics.Uc, if_pos h, add_mul, sum_add_distrib, ite_mul, zero_mul]
  --> ⊢ src.Ur l j s = (∑ x ∈ range Numerics.NU, if l = x then (∑ i ∈ range (Numerics.D + (l + j + 1)), Numerics.te l j i * Numerics.va l i) * s ^ x else 0) + ∑ x ∈ range Numerics.NU, if 2 ≤ x ∧ x < 2 + (Numerics.D + (l + j + 1)) then Numerics.te l j (x - 2) * Numerics.vb l (x - 2) * s ^ x else 0
  rw [sum_shift 2 (by unfold Numerics.NU; omega), sum_ite_eq, if_pos (by simp [Numerics.NU]; omega), sum_mul, ← sum_add_distrib]
  --> ⊢ src.Ur l j s = ∑ x ∈ range (Numerics.D + (l + j + 1)), (Numerics.te l j x * Numerics.va l x * s ^ l + Numerics.te l j (2 + x - 2) * Numerics.vb l (2 + x - 2) * s ^ (2 + x))
  rw [Src.Ur, Vr]; refine sum_congr rfl fun i _ => ?_
  --> i : ℕ;  x✝ : i ∈ range (Numerics.D + (l + j + 1))
  --> ⊢ conv src.B.d (l + j + 1) (src.B.thc src.th) (ec l j) i * UV l i s = Numerics.te l j i * Numerics.va l i * s ^ l + Numerics.te l j (2 + i - 2) * Numerics.vb l (2 + i - 2) * s ^ (2 + i)
  simp [UV_eq, t]; /-> ⊢ conv Numerics.D (l + j + 1) Numerics.thc (ec l j) i * (Numerics.va l i * s ^ l + Numerics.vb l i * s ^ (i + 2)) = conv Numerics.D (l + j + 1) Numerics.thc (ec l j) i * Numerics.va l i * s ^ l + conv Numerics.D (l + j + 1) Numerics.thc (ec l j) i * Numerics.vb l i * s ^ (2 + i) -/ ring

lemma Fp_eq {k q r} (hk : k < Numerics.K) (j) : Numerics.Fp 0 k q r j = src.F1 k q r j ∧ Numerics.Fp 1 k q r j = src.F2 k q r j := by
  have sz := sizes F; have m := mom_eq' (l := k) (by omega)
  --> sz : Numerics.S ≤ 100 ∧ Numerics.K ≤ 50 ∧ Numerics.K ≤ Numerics.dense ∧ Numerics.dense ≤ Numerics.D ∧ Numerics.D < Numerics.cutoff
  --> m : ∀ (j a : ℕ), Numerics.mom k j a = mom k j a
  simp only [Numerics.Fp, Src.F1, Src.F2, sel_eq, src_eq, basis_l, short_eq, if_true, one_ne_zero, if_false]; split_ifs; swap; /-> h✝ : ¬Sel (Numerics.ell 0 q) (Numerics.ell 0 r) k  ⊢ 0 = 0 ∧ 0 = 0 -/ · simp
  --> h✝ : Sel (Numerics.ell 0 q) (Numerics.ell 0 r) k  ⊢ (long)
  refine ⟨mul_eq ?_, mul_eq ?_⟩
  --> ⊢ ∑ i ∈ range (Numerics.D + Numerics.D), Numerics.dens 0 q r i * Numerics.mv k j i = re k j fun s => (basis 0).θ Numerics.theta s * Vr UV ((basis 0).d + (basis 0).d) (conv (basis 0).d (basis 0).d ((basis 0).c q) ((basis 0).c r)) k s
  · have t (a : ℕ) : Numerics.mth k j a = ∫ r, r ^ 2 * ((basis 0).θ Numerics.theta r * (r ^ a * E k j r)) ∂u01 := by
      rw [u01_eq, ← rint, θ, rint_pf _ _ (by fun_prop)]; /-> ⊢ Numerics.mth k j a = ∑ i ∈ range (basis 0).d, (basis 0).thc Numerics.theta i * rint fun r => r ^ i * (r ^ a * E k j r) -/ exact sum_congr rfl fun i _ => by simp only [m, ← re_pow, re, pow_add, mul_assoc]; /-> i : ℕ;  x✝ : i ∈ range (basis 0).d  ⊢ (Numerics.thc i * …) = (basis 0).thc Numerics.theta i * rint fun r => r ^ i * (r ^ a * E k j r) -/ rfl
    simp only [re, Vr, mul_sum, sum_mul, mul_left_comm (θ _ _ _), mul_assoc]; rw [rint_sum _ _ (by unfold UV; /-> ⊢ ∀ (i : ℕ), Continuous fun r => (1 / ((2 * ↑k + 1) * ↑(i + 2 - k)) * r ^ k + -1 / ((↑i + ↑k + 3) * ↑(i + 2 - k)) * r ^ (i + 2)) * ((basis 0).θ Numerics.theta r * E k j r) -/ bdd)]
    --> ⊢ … = ∑ i ∈ range ((basis 0).d + (basis 0).d), conv (basis 0).d (basis 0).d ((basis 0).c q) ((basis 0).c r) i * rint fun r => UV k i r * ((basis 0).θ Numerics.theta r * E k j r)
    refine sum_congr rfl fun i _ => mul_eq ?_
    --> i : ℕ;  x✝ : i ∈ range ((basis 0).d + (basis 0).d)
    --> ⊢ Numerics.mv k j i = rint fun r => UV k i r * ((basis 0).θ Numerics.theta r * E k j r)
    simp only [Numerics.mv, t, rint, ← u01_eq, ← integral_const_mul, UV_eq]; rw [← cadd (by fun_prop) (by fun_prop)]; congr 1; ext; /-> x✝ : ℝ  ⊢ Numerics.va k i * (x✝ ^ 2 * ((basis 0).θ Numerics.theta x✝ * (x✝ ^ k * E k j x✝))) + Numerics.vb k i * (x✝ ^ 2 * ((basis 0).θ Numerics.theta x✝ * (x✝ ^ (i + 2) * E k j x✝))) = x✝ ^ 2 * ((Numerics.va k i * x✝ ^ k + Numerics.vb k i * x✝ ^ (i + 2)) * ((basis 0).θ Numerics.theta x✝ * E k j x✝)) -/ ring
  --> ⊢ ∑ i ∈ range (2 * Numerics.D + 3 + Numerics.D), Numerics.sec q r i * Numerics.mom k j (i + 2) = re k j fun s => src.Ut q s * (basis 0).ρ r s
  · have u (s : ℝ) : src.Ut q s = pf (2 * Numerics.D + 3) (Numerics.Ut q) s := by
      simp only [pf, Numerics.Ut, sum_mul]; rw [sum_comm]; refine sum_congr rfl fun j hj => ?_
      --> hj : j ∈ range (Numerics.D + 1 - Numerics.ell 0 q)
      --> ⊢ src.Phi q j * src.Ur (src.B.l q) j s = ∑ x ∈ range (2 * Numerics.D + 3), Numerics.Phi q j * Numerics.Uc (Numerics.ell 0 q) j x * s ^ x
      rw [mem_range] at hj; simp only [src_eq, basis_l, mul_assoc, ← mul_sum]; refine mul_eq ?_
      --> hj : j < Numerics.D + 1 - Numerics.ell 0 q
      --> ⊢ src.Ur (Numerics.ell 0 q) j s = ∑ i ∈ range (2 * Numerics.D + 3), Numerics.Uc (Numerics.ell 0 q) j i * s ^ i
      rw [Ur_eq (by omega)]
      --> ⊢ pf Numerics.NU (Numerics.Uc (Numerics.ell 0 q) j) s = …
      exact sum_cut (by unfold Numerics.NU; omega) fun a ha => by rw [Numerics.Uc, if_pos (by omega), if_neg (by omega), if_neg (by omega)]; /-> a : ℕ;  ha : 2 * Numerics.D + 3 ≤ a  ⊢ (0 + 0) * s ^ a = 0 -/ simp
    simp only [u, ρ, pf_mul, m]; /-> ⊢ ∑ x ∈ …, Numerics.sec q r x * mom k j (x + 2) = re k j fun s => pf (2 * Numerics.D + 3 + (basis 0).d) (conv (2 * Numerics.D + 3) (basis 0).d (Numerics.Ut q) ((basis 0).c r)) s -/ exact (re_pf ..).symm

lemma GF_eq {k} (hk : k < Numerics.K) (q r u v) : Numerics.GF 0 k q r u v = src.GF src.F1 k q r u v ∧ Numerics.GF 1 k q r u v = src.GF src.F k q r u v := by
  simp [Numerics.GF, Numerics.Gt, Numerics.Ft, Fp_eq F hk, Src.GF, Src.Gv, Src.F, Numerics.top, Src.top]

lemma OP_eq (r v) : Numerics.OP 0 r v = (basis 0).sq1 (src.GF src.F1) r v ∧ Numerics.OP 1 r v = src.OP r v := by
  constructor <;> refine sum_congr rfl fun k hk => sum_congr rfl fun q _ => ?_ <;> simp only [sel_eq, GF_eq F (mem_range.1 hk), gam_eq, src_eq, basis_l] <;>
    split_ifs with h <;> first | rfl | rw [gam_sel h, zero_mul]

lemma OQ_eq (r v) : Numerics.OQ r v = src.OQ r v := by
  have sz := sizes F
  --> sz : Numerics.S ≤ 100 ∧ Numerics.K ≤ 50 ∧ Numerics.K ≤ Numerics.dense ∧ Numerics.dense ≤ Numerics.D ∧ Numerics.D < Numerics.cutoff
  have om (s : ℝ) : src.ω s = pf (Numerics.NU + Numerics.NU) Numerics.omega s := by
    simp only [pf, Numerics.omega, sum_mul]; rw [sum_comm]; refine sum_congr rfl fun l _ => ?_
    --> l : ℕ;  x✝ : l ∈ range Numerics.cutoff
    --> ⊢ (2 * ↑l + 1) * ∑ j ∈ range (src.n - l), src.Ur l j s * (src.Gv l (fun x => src.Ur l x s) j - src.Ur l j s / src.Λ src.n) = ∑ x ∈ range (Numerics.NU + Numerics.NU), (↑(2 * l + 1) * ∑ j ∈ range (Numerics.cutoff - l), ∑ i ∈ range Numerics.NU, if i ≤ x ∧ x < i + Numerics.NU then Numerics.Uc l j i * Numerics.GU l j (x - i) else 0) * s ^ x
    simp only [mul_assoc, ← mul_sum]; push_cast; refine mul_eq ?_
    --> ⊢ … = ∑ i ∈ range (Numerics.NU + Numerics.NU), (∑ j ∈ range (Numerics.cutoff - l), ∑ i_1 ∈ range Numerics.NU, if i_1 ≤ i ∧ i < i_1 + Numerics.NU then Numerics.Uc l j i_1 * Numerics.GU l j (i - i_1) else 0) * s ^ i
    simp only [← conv.eq_1, sum_mul]; rw [sum_comm]; refine sum_congr rfl fun j hj => ?_
    --> j : ℕ;  hj : j ∈ range (Numerics.cutoff - l)
    --> ⊢ … = ∑ x ∈ range (Numerics.NU + Numerics.NU), conv Numerics.NU Numerics.NU (Numerics.Uc l j) (Numerics.GU l j) x * s ^ x
    rw [mem_range] at hj
    --> hj : j < Numerics.cutoff - l
    have : src.Gv l (src.Ur l · s) j = src.Gv l (fun j => pf Numerics.NU (Numerics.Uc l j) s) j := by
      unfold Src.Gv; split_ifs
      --> h✝ : j < src.dd l
      --> ⊢ ∑ i ∈ range (src.dd l), src.Gd l j i * (fun x => src.Ur l x s) i = ∑ i ∈ range (src.dd l), src.Gd l j i * … i
      · exact sum_congr rfl fun i hi => mul_eq (Ur_eq (by have := (mem_range.1 hi).trans_le (Src.dd_le l); simp at this; omega) s)
      --> h✝ : ¬j < src.dd l
      --> ⊢ (fun x => src.Ur l x s) j / src.Λ (min (l + j) src.n) = … j / src.Λ (min (l + j) src.n)
      · simp only [Ur_eq (show l + j < _ by omega)]
    rw [← pf, ← pf_mul, this, Gv_sum, Ur_eq (by omega)]; refine mul_eq ?_
    --> ⊢ pf Numerics.NU (fun a => src.Gv l (fun x => Numerics.Uc l x a) j) s - pf Numerics.NU (Numerics.Uc l j) s / src.Λ src.n = pf Numerics.NU (Numerics.GU l j) s
    simp only [pf, sum_div, ← sum_sub_distrib]
    --> ⊢ ∑ x ∈ range Numerics.NU, (src.Gv l (fun x_1 => Numerics.Uc l x_1 x) j * s ^ x - Numerics.Uc l j x * s ^ x / src.Λ src.n) = ∑ i ∈ range Numerics.NU, Numerics.GU l j i * s ^ i
    exact sum_congr rfl fun a _ => by simp only [Numerics.GU, Src.Gv, dd_eq, src_eq, Lam_eq]; ring
  rw [Numerics.OQ, (OP_eq F r v).1]; refine congrArg₂ _ (mul_eq ?_) rfl
  --> ⊢ ∑ j ∈ range (Numerics.D + Numerics.D), Numerics.dens 0 r v j * Numerics.local j = src.Loc r v / src.Λ src.n + rint fun s => src.B.ρ r s * src.B.ρ v s * src.ω s
  simp only [om, ρ, pf_mul _ _ (src.B.c r), rint_pf _ _ (pf_cont _ _), rint_pow, Src.Loc]
  --> ⊢ … = (∑ j ∈ range (src.B.d + src.B.d), conv src.B.d src.B.d (src.B.c r) (src.B.c v) j * ∑ i ∈ range (src.B.d + src.B.d), conv src.B.d src.B.d (src.B.thc src.th) (src.B.thc src.th) i * (Lg (i + 2) + Lg (j + 1)) / (2 * (↑i + ↑j + 5))) / src.Λ src.n + ∑ x ∈ range (src.B.d + src.B.d), conv src.B.d src.B.d (src.B.c r) (src.B.c v) x * ∑ i ∈ range (Numerics.NU + Numerics.NU), Numerics.omega i / (↑x + ↑i + 3)
  rw [sum_div, ← sum_add_distrib]; refine sum_congr rfl fun j _ => ?_
  --> j : ℕ;  x✝ : j ∈ range (src.B.d + src.B.d)
  --> ⊢ … = (… * …) / src.Λ src.n + conv src.B.d src.B.d (src.B.c r) (src.B.c v) j * ∑ i ∈ range (Numerics.NU + Numerics.NU), Numerics.omega i / (↑j + ↑i + 3)
  rw [mul_div_assoc, ← mul_add]; refine mul_eq ?_
  --> ⊢ Numerics.local j = (∑ i ∈ range (src.B.d + src.B.d), …) / src.Λ src.n + …
  simp [Numerics.local, Lg_eq, Numerics.thth, conv]

lemma Tall_eq {k s t u v} (hk : k < Numerics.K) (hs : s < Numerics.S) (ht : t < Numerics.S) (hu : u < Numerics.S) (hv : v < Numerics.S) (h : Coupling.Sel4 (basis 0) k s t u v) :
    Numerics.Tall 2 k s t u v = cluster.TR k s t u v := by
  have sz := sizes F; have o := srcOK F; have m := mom_eq' (l := k) (by omega)
  --> sz : Numerics.S ≤ 100 ∧ Numerics.K ≤ 50 ∧ Numerics.K ≤ Numerics.dense ∧ Numerics.dense ≤ Numerics.D ∧ Numerics.D < Numerics.cutoff
  --> o : src.OK;  m : ∀ (j a : ℕ), Numerics.mom k j a = mom k j a
  rw [Numerics.Tall, if_pos rfl]; refine add_eq ?_ rfl
  --> ⊢ ∑ j ∈ range (Numerics.D + Numerics.D + 1 - k), Numerics.dr 0 k t v j * Numerics.dr 1 k s u j = cluster.D.B.radT UR k s t u v
  have e := (Pl.pf (n := Numerics.D + Numerics.D) (o.dens_low ht hv h.2.1)).shift.expand
  --> e : ∀ (r : ℝ), r * pf (Numerics.D + Numerics.D) (conv src.B.d src.B.d (src.B.c t) (src.B.c v)) r = ∑ i ∈ range (Numerics.D + Numerics.D + 1 - k), (rm k i fun r => r * pf (Numerics.D + Numerics.D) (conv src.B.d src.B.d (src.B.c t) (src.B.c v)) r) * E k i r
  have (r : ℝ) : r ^ 2 * (pf Numerics.D (Numerics.co 0 t) r * pf Numerics.D (Numerics.co 0 v) r * Vr UR (Numerics.D + Numerics.D) (Numerics.dens 0 s u) k r) = ∑ j ∈ range (Numerics.D + Numerics.D + 1 - k),
      re k j (pf (Numerics.D + Numerics.D) (Numerics.dens 0 t v)) * ∑ i ∈ range (Numerics.D + Numerics.D), Numerics.dens 0 s u i * (r * UR k i r * E k j r) := by
    trans r * pf (Numerics.D + Numerics.D) (conv src.B.d src.B.d (src.B.c t) (src.B.c v)) r * (r * Vr UR (Numerics.D + Numerics.D) (Numerics.dens 0 s u) k r)
    --> ⊢ … = r * pf (Numerics.D + Numerics.D) (conv src.B.d src.B.d (src.B.c t) (src.B.c v)) r * (r * Vr UR (Numerics.D + Numerics.D) (Numerics.dens 0 s u) k r)
    · rw [pf_mul]; simp; /-> ⊢ r ^ 2 * (pf (Numerics.D + Numerics.D) (conv Numerics.D Numerics.D (Numerics.co 0 t) (Numerics.co 0 v)) r * …) = r * pf (Numerics.D + Numerics.D) (conv Numerics.D Numerics.D (Numerics.co 0 t) (Numerics.co 0 v)) r * … -/ ring
    --> ⊢ r * pf (Numerics.D + Numerics.D) (conv src.B.d src.B.d (src.B.c t) (src.B.c v)) r * (r * …) = …
    rw [e r, sum_mul]; refine sum_congr rfl fun j _ => ?_
    --> j : ℕ;  x✝ : j ∈ range (Numerics.D + Numerics.D + 1 - k)  ⊢ (rm k j fun r => …) * E k j r * … = …
    rw [← re_eq, mul_assoc]; refine mul_eq ?_; simp only [Vr, mul_sum]; /-> ⊢ ∑ i ∈ range (Numerics.D + Numerics.D), E k j r * (r * (Numerics.dens 0 s u i * UR k i r)) = … -/ exact sum_congr rfl fun _ _ => by ring
  have c := potR.cont
  --> c : ∀ (l i : ℕ), Continuous (UR l i)
  refine Eq.trans ?_ ((integral_congr_ae (.of_forall this)).symm.trans (u01_eq _)); clin
  --> ⊢ … = ∑ x ∈ range (Numerics.D + Numerics.D + 1 - k), re k x (pf (Numerics.D + Numerics.D) (Numerics.dens 0 t v)) * ∑ x_1 ∈ range (Numerics.D + Numerics.D), Numerics.dens 0 s u x_1 * ∫ (a : ℝ), a * UR k x_1 a * E k x a ∂u01
  refine sum_congr rfl fun j _ => ?_
  --> j : ℕ;  x✝ : j ∈ range (Numerics.D + Numerics.D + 1 - k)
  --> ⊢ … = re k j … * ∑ x ∈ range (Numerics.D + Numerics.D), Numerics.dens 0 s u x * ∫ (a : ℝ), a * UR k x a * E k j a ∂u01
  have h1 := (sel_eq (Numerics.ell 0 s) (Numerics.ell 0 u) k).2 h.1; have h2 := (sel_eq (Numerics.ell 0 t) (Numerics.ell 0 v) k).2 h.2
  --> h1 : Numerics.sel (Numerics.ell 0 s) (Numerics.ell 0 u) k = 1
  --> h2 : Numerics.sel (Numerics.ell 0 t) (Numerics.ell 0 v) k = 1
  simp only [Numerics.dr, h1, h2, if_true, short_eq, re_pf, m, one_ne_zero, if_false]; refine mul_eq (sum_congr rfl fun i _ => ?_)
  --> i : ℕ;  x✝ : i ∈ range (Numerics.D + Numerics.D)
  --> ⊢ Numerics.dens 0 s u i * Numerics.momR k j i = Numerics.dens 0 s u i * ∫ (a : ℝ), a * UR k i a * E k j a ∂u01
  rw [Numerics.momR]; split_ifs with e
  --> e : i < k
  --> ⊢ Numerics.dens 0 s u i * 0 = Numerics.dens 0 s u i * ∫ (a : ℝ), a * UR k i a * E k j a ∂u01
  · rw [show Numerics.dens 0 s u i = 0 from o.dens_low hs hu h.1.1 i e]; /-> ⊢ 0 * 0 = 0 * ∫ (a : ℝ), a * UR k i a * E k j a ∂u01 -/ simp
  --> e : ¬i < k
  --> ⊢ Numerics.dens 0 s u i * (1 / ↑((2 * k + 1) * (2 * k + 3) * (i + 2 - k)) * Numerics.mom k j (k + 2 + 1) + -1 / (↑(2 * k + 1) * (2 * ↑k - 1) * ↑(i + 4 - k)) * Numerics.mom k j (k + 1) + -2 / ↑((i + k + 3) * (i + k + 5) * (i + 2 - k) * (i + 4 - k)) * Numerics.mom k j (i + 4 + 1)) = …
  have (x y z r : ℝ) : r * (x * r ^ (k + 2) + y * r ^ k + z * r ^ (i + 4)) * E k j r =
    x * (r ^ (k + 2 + 1) * E k j r) + y * (r ^ (k + 1) * E k j r) + z * (r ^ (i + 4 + 1) * E k j r) := by ring
  simp only [UR, this]; clin; simp only [m, mom]; push_cast; rfl

lemma Hc_eq (i : ℕ) (s u) : Numerics.Hc i s u = cluster.H i s u := by
  simp only [Numerics.Hc, Cluster.H, cluster_eq, Numerics.O2, OP_eq F, OQ_eq F, Numerics.Gone, gam_eq]; rfl

lemma TT_eq {i k : ℕ} (hi : i < 2) (hk : k < Numerics.K) (s t u v) (hs : s < Numerics.S) : Numerics.Tall i k s t u v = cluster.TT i Numerics.level k s t u v := by
  rw [Numerics.Tall, if_neg hi.ne, Hc_eq F]; refine congrArg₂ _ (add_eq ?_ rfl) rfl
  --> ⊢ Numerics.Tc i k s t u v = cluster.T (↑i) k s t u v
  have pp : Numerics.PP s t u v = src.PP k s t u v := by
    have := (basisOK F two_pos).lK s hs
    --> this : 2 * (basis 0).l s < (basis 0).K
    simp [Numerics.PP, Src.PP, Fp_eq F (show Numerics.ell 0 s < Numerics.K by simp at this; /-> this : 2 * Numerics.ell 0 s < Numerics.K -/ omega)]
  have r (a b c e : ℕ → ℝ) : rad UV Numerics.D k a b c e = ∑ q ∈ range (Numerics.D + Numerics.D), conv Numerics.D Numerics.D b e q * ∑ p ∈ range (Numerics.D + Numerics.D), conv Numerics.D Numerics.D a c p * Numerics.vmom k p q := by
    simp only [rad, pf_mul]; rw [rint_pf _ _ (by fun_prop)]; refine sum_congr rfl fun q _ => mul_eq ?_
    --> q : ℕ;  x✝ : q ∈ range (Numerics.D + Numerics.D)
    --> ⊢ (rint fun r => r ^ q * Vr UV (Numerics.D + Numerics.D) (conv Numerics.D Numerics.D a c) k r) = …
    simp only [Vr, mul_sum, mul_left_comm (_ ^ q)]; rw [rint_sum _ _ (by unfold UV; bdd)]; refine sum_congr rfl fun p _ => mul_eq ?_
    --> p : ℕ;  x✝ : p ∈ range (Numerics.D + Numerics.D)
    --> ⊢ (rint fun r => r ^ q * UV k p r) = Numerics.vmom k p q
    have (x y r : ℝ) : r ^ 2 * (r ^ q * (x * r ^ k + y * r ^ (p + 2))) = x * r ^ (q + k + 2) + y * r ^ (q + p + 4) := by ring
    simp only [rint, UV_eq, this, int_two, Numerics.vmom]; simp; /-> ⊢ Numerics.va k p * (↑q + ↑k + 2 + 1)⁻¹ + Numerics.vb k p * (↑q + ↑p + 4 + 1)⁻¹ = Numerics.va k p / (↑q + ↑k + 3) + Numerics.vb k p / (↑q + ↑p + 5) -/ ring
  have vx : Numerics.VX k s t u v = (basis 0).VX Numerics.theta Numerics.weight k s t u v := by
    have c (a b : ℕ → ℝ) (F : ℕ → ℝ) : ∑ q ∈ range (Numerics.D + Numerics.D), conv Numerics.D Numerics.D a b q * F q = ∑ q ∈ range (Numerics.D + Numerics.D), conv Numerics.D Numerics.D b a q * F q := by
      simp only [conv_sum]; rw [sum_comm]; /-> ⊢ ∑ y ∈ range Numerics.D, ∑ x ∈ range Numerics.D, a x * b y * F (x + y) = ∑ i ∈ range Numerics.D, ∑ j ∈ range Numerics.D, b i * a j * F (i + j) -/ exact sum_congr rfl fun i _ => sum_congr rfl fun j _ => by rw [add_comm, mul_comm (a j)]
    simp only [VX, basis_d, sizes_eq, r]; rw [c ((basis 0).c t) ((basis 0).thc _)]; rfl
  rw [Numerics.Tc, pp, vx]; refine congrArg₂ _ rfl ?_
  --> ⊢ (if i = 0 then 0 else ↑i * ((Numerics.n3 + 2) * (Numerics.n3 + 1) * (Numerics.GF 1 k u s t v + Numerics.G 1 k u s t v - 1 / Numerics.split * if t = v ∧ k = 0 then Numerics.O2 s u else 0))) = ↑i * ((↑cluster.n + 2) * (↑cluster.n + 1) * (sq2 (cluster.D.GF cluster.D.F) k s t u v + sq2 cluster.GT k s t u v - 1 / cluster.s * spread cluster.D.O2 k s t u v))
  by_cases h : i = 0
  --> h : i = 0
  · simp [h]
  --> h : ¬i = 0
  simp only [if_neg h, GF_eq F hk, Numerics.O2, OP_eq F, OQ_eq F]; /-> ⊢ ↑i * (… * (src.GF src.F k u s t v + Numerics.G 1 k u s t v - 1 / Numerics.split * if t = v ∧ k = 0 then src.OP s u + 1 / 4 * src.OQ s u else 0)) = … -/ rfl

omit F in
lemma wg_eq : Numerics.wg = coupling.wg (basis 0) := rfl

lemma blk_eq {i b p q} (hb : b < 2 * Numerics.K) (hp : p < Numerics.nb b) (hq : q < Numerics.nb b) {T : ℕ → ℕ → ℕ → ℕ → ℝ}
    (h : ∀ s < Numerics.S, ∀ t < Numerics.S, ∀ u < Numerics.S, ∀ v < Numerics.S, Numerics.Tk i b s t u v = T s t u v) : Numerics.blk i b p q = coupling.blk (basis 0) T b p q := by
  have a : Numerics.first b p < Numerics.S ∧ Numerics.second b p < Numerics.S ∧ _ := (couplingOK F).rep b hb p hp
  --> a : Numerics.first b p < Numerics.S ∧ Numerics.second b p < Numerics.S ∧ Val ((basis 0).l (coupling.s b p)) ((basis 0).l (coupling.t b p)) b
  have c : Numerics.first b q < Numerics.S ∧ Numerics.second b q < Numerics.S ∧ _ := (couplingOK F).rep b hb q hq
  --> c : Numerics.first b q < Numerics.S ∧ Numerics.second b q < Numerics.S ∧ Val ((basis 0).l (coupling.s b q)) ((basis 0).l (coupling.t b q)) b
  simp only [Numerics.blk, Numerics.half, short_eq, h, a, c]; rfl

theorem lower_claim : Claim Numerics.lower := by
  have sz := sizes F
  --> sz : Numerics.S ≤ 100 ∧ Numerics.K ≤ 50 ∧ Numerics.K ≤ Numerics.dense ∧ Numerics.dense ≤ Numerics.D ∧ Numerics.D < Numerics.cutoff
  obtain ⟨pos, -, -, -, -, -, th, -, -, -, gm, bd, f0, f1, f2, lo, -⟩ := id F
  --> pos : 0 < Numerics.radius 0 ∧ 0 < Numerics.radius 1 ∧ 0 < Numerics.split ∧ 4 ≤ Numerics.N
  --> th : ∀ s < Numerics.S, Numerics.theta s = 0 ∨ Numerics.ell 0 s = 0
  --> gm : ∀ w < 2, ∀ k < Numerics.K, Numerics.psd (Numerics.gn w k) fun i j => Numerics.GM w k i j
  --> bd : ∀ i < 3, ∀ s < Numerics.S, ∀ t < Numerics.S, ∀ u < Numerics.S, ∀ v < Numerics.S, ∀ k < Numerics.K, ¬(Numerics.sel (Numerics.ell 0 s) (Numerics.ell 0 u) k = 1 ∧ Numerics.sel (Numerics.ell 0 t) (Numerics.ell 0 v) k = 1) ∨ |Numerics.Tall i k s t u v| ≤ Numerics.huge
  --> f0 : ∀ i < 2, 0 ≤ -(↑i * Numerics.zero + Numerics.level)
  --> f1 : ∀ i < 2, Numerics.psd Numerics.S fun s u => if Numerics.ell 0 s = Numerics.ell 0 u then Numerics.Hc i s u + 2 * -(↑i * Numerics.zero + Numerics.level) * Numerics.kd s u else 0
  --> f2 : ∀ i < 2, ∀ b < 2 * Numerics.K, Numerics.psd (Numerics.nb b) fun p q => Numerics.radius 0 * (Numerics.n3 + 2) / 2 * Numerics.Wb b p q + Numerics.blk i b p q
  --> lo : Numerics.lower ≤ (Numerics.n3 + 3) * (Numerics.level - Numerics.eps) / Numerics.radius 0 ^ 2
  have bd {i : ℕ} (hi : i < 3) : Coupling.Bounded (basis 0) (Numerics.Tall i) := fun s hs t ht u hu v hv k hk e =>
    (bd i hi s hs t ht u hu v hv k hk).resolve_left (by simp only [sel_eq, not_not]; /-> i : ℕ;  hi : i < 3;  s : ℕ;  hs : s < (basis 0).S;  t : ℕ;  ht : t < (basis 0).S;  u : ℕ;  hu : u < (basis 0).S;  v : ℕ;  hv : v < (basis 0).S;  k : ℕ;  hk : k < (basis 0).K;  e : Coupling.Sel4 (basis 0) k s t u v  ⊢ Sel (Numerics.ell 0 s) (Numerics.ell 0 u) k ∧ Sel (Numerics.ell 0 t) (Numerics.ell 0 v) k -/ exact e)
  have o : cluster.OK := ⟨srcOK F, couplingOK F, ⟨pos.1, pos.2.2.1⟩, fun _ => rfl, th,
    fun s hs t ht u hu v hv k hk e => Tall_eq F hk hs ht hu hv e ▸ bd (by omega) s hs t ht u hu v hv k hk e,
    fun k hk => psd_pull (gm 0 (by omega) k hk) _ fun i : ℕ × ℕ => Numerics.gp 0 k i.1 i.2, fun k hk => by
      --> k : ℕ;  hk : k < cluster.D.B.K
      --> ⊢ Psd (range cluster.D.B.S ×ˢ range (cluster.D.B.S + 1)) fun i j => cluster.GT k i.1 i.2 j.1 j.2 + cluster.D.B.heads cluster.GG k i.1 i.2 j.1 j.2
      convert psd_pull (gm 1 (by omega) k hk) _ fun i : ℕ × ℕ => Numerics.gp 1 k i.1 i.2 using 3 with i j
      --> i j : ℕ × ℕ
      --> ⊢ … = if Numerics.gp 1 k i.1 i.2 < Numerics.gn 1 k ∧ Numerics.gp 1 k j.1 j.2 < Numerics.gn 1 k then Numerics.GM 1 k (Numerics.gp 1 k i.1 i.2) (Numerics.gp 1 k j.1 j.2) else 0
      exact sub_add_cancel _ _⟩
  have above (i : ℕ) (hi : i < 2) : cluster.Above Numerics.level i := by
    refine ⟨f0 i hi, by have := f1 i hi; simp only [Hc_eq F] at this; /-> this : Numerics.psd Numerics.S fun s u => if Numerics.ell 0 s = Numerics.ell 0 u then cluster.H (↑i) s u + 2 * -(↑i * Numerics.zero + Numerics.level) * Numerics.kd s u else 0  ⊢ cluster.D.B.Pos fun s u => cluster.H (↑i) s u + 2 * -(↑i * cluster.zero + Numerics.level) * kd s u -/ exact this,
      fun s hs t ht u hu v hv k hk e => TT_eq F hi hk s t u v hs ▸ bd (by omega) s hs t ht u hu v hv k hk e, fun b hb x => (f2 i hi b hb x).trans_eq ?_⟩
    --> b : ℕ;  hb : b < cluster.C.NB;  x : ℕ → ℝ
    --> ⊢ ∑ i_1 ∈ range (Numerics.nb b), ∑ j ∈ range (Numerics.nb b), x i_1 * (fun p q => Numerics.radius 0 * (Numerics.n3 + 2) / 2 * Numerics.Wb b p q + Numerics.blk i b p q) i_1 j * x j = qf (range (cluster.C.nb b)) (fun p q => cluster.L * (↑cluster.n + 2) / 2 * cluster.W b p q + cluster.C.blk cluster.D.B (cluster.C.Tk cluster.D.B (cluster.TT (↑i) Numerics.level) b) b p q) x
    refine sum_congr rfl fun p hp => sum_congr rfl fun q hq => congrArg (_ * · * _) (add_eq (mul_eq ?_) ?_) <;> rw [mem_range] at hp hq
    --> p : ℕ;  hp : p < cluster.C.nb b;  q : ℕ;  hq : q < cluster.C.nb b
    --> ⊢ Numerics.Wb b p q = cluster.W b p q
    · rw [Numerics.Wb, if_pos ⟨hp, hq⟩]; refine sum_congr rfl fun a ha => mul_eq ?_
      --> a : ℕ;  ha : a ∈ range (Numerics.nb b)
      --> ⊢ Numerics.RY b q a = 2 * cluster.C.far cluster.D.B cluster.D.th cluster.w b a q - ∑ b_1 ∈ range (cluster.C.nb b), cluster.C.blk cluster.D.B (fun s t u v => cluster.C.Tk cluster.D.B cluster.TR b s t u v + if t = v ∧ s = u then η else 0) b a b_1 * cluster.Y b b_1 q
      rw [mem_range] at ha
      --> ha : a < Numerics.nb b
      rw [Numerics.RY, if_pos ⟨ha, hq⟩, short_eq]; refine congrArg₂ _ rfl (sum_congr rfl fun c hc => congrArg (· * _) ?_)
      --> c : ℕ;  hc : c ∈ range (cluster.C.nb b)  ⊢ Numerics.Rb b a c = cluster.C.blk cluster.D.B … b a c
      rw [Numerics.Rb, if_pos ⟨ha, mem_range.1 hc⟩]
      --> ⊢ Numerics.blk 2 b a c = …
      refine blk_eq F hb ha (mem_range.1 hc) fun s hs t ht u hu v hv => ?_
      --> s : ℕ;  hs : s < Numerics.S;  t : ℕ;  ht : t < Numerics.S;  u : ℕ;  hu : u < Numerics.S;  v : ℕ
      --> hv : v < Numerics.S
      --> ⊢ Numerics.Tk 2 b s t u v = cluster.C.Tk cluster.D.B cluster.TR b s t u v + if t = v ∧ s = u then η else 0
      refine add_eq (sum_congr rfl fun k hk => ?_) (if_congr (by simp) rfl rfl)
      --> k : ℕ;  hk : k ∈ range cluster.D.B.K
      --> ⊢ (if Numerics.sel (Numerics.ell 0 s) (Numerics.ell 0 u) k = 1 ∧ Numerics.sel (Numerics.ell 0 t) (Numerics.ell 0 v) k = 1 then Numerics.xx k b (Numerics.ell 0 s) (Numerics.ell 0 t) (Numerics.ell 0 u) (Numerics.ell 0 v) * Numerics.Tall 2 k s t u v else 0) = if Coupling.Sel4 cluster.D.B k s t u v then cluster.C.x k b (cluster.D.B.l s) (cluster.D.B.l t) (cluster.D.B.l u) (cluster.D.B.l v) * cluster.TR k s t u v else 0
      exact if_ctx_congr (by simp only [sel_eq]; rfl) (fun e => mul_eq (Tall_eq F (mem_range.1 hk) hs ht hu hv e)) fun _ => rfl
    --> p : ℕ;  hp : p < cluster.C.nb b;  q : ℕ;  hq : q < cluster.C.nb b  ⊢ Numerics.blk i b p q = …
    · refine blk_eq F hb hp hq fun s hs t ht u hu v hv => ?_
      --> s : ℕ;  hs : s < Numerics.S;  t : ℕ;  ht : t < Numerics.S;  u : ℕ;  hu : u < Numerics.S;  v : ℕ
      --> hv : v < Numerics.S
      --> ⊢ Numerics.Tk i b s t u v = cluster.C.Tk cluster.D.B (cluster.TT (↑i) Numerics.level) b s t u v
      rw [Numerics.Tk, if_neg (by omega), add_zero]; refine sum_congr rfl fun k hk => ?_
      --> k : ℕ;  hk : k ∈ range cluster.D.B.K  ⊢ (long)
      exact if_congr (by simp only [sel_eq]; rfl) (mul_eq (TT_eq F hi (mem_range.1 hk) s t u v hs)) rfl
  intro ψ h
  --> ψ : (Fin bosons → Space) → ℝ;  h : IsState bosons ψ  ⊢ Numerics.lower ≤ energy [(Z, !₂[0, 0, 0])] ψ
  exact lo.trans (o.lower (by simpa using above 0 (by omega)) (by simpa using above 1 (by omega))
    (show Numerics.zr = Z * Numerics.radius 0 by unfold Numerics.zr Numerics.charge Z; norm_num) ψ h)
end

end HP
end

/-! # The facts imply the upper bound -/
noncomputable section
namespace HP
open Finset Basis

def orbital (a : ℕ) : Ix := ⟨a / 64, a % 64⟩
@[simp] lemma orbital_inj {a b} : orbital a = orbital b ↔ a = b := by simp [orbital]; /-> ⊢ a / 64 = b / 64 ∧ a % 64 = b % 64 ↔ a = b -/ omega

def ci : CI := ⟨Numerics.NT, Numerics.NG, fun t => bag Numerics.N fun p => orbital (Numerics.conf p t), Numerics.amp, fun g => bag (Numerics.N - 2) fun p => orbital (Numerics.left (Numerics.start g) p), Numerics.count,
  fun g i => orbital (Numerics.pa (Numerics.start g + i)), fun g i => orbital (Numerics.pb (Numerics.start g + i)), fun g i => Numerics.entry (Numerics.start g + i)⟩

lemma inj_of_steps {n} {f : ℕ → ℕ} (h : ∀ i < n - 1, f i < f (i + 1)) {i j} (hi : i < n) (hj : j < n) (e : f i = f j) : i = j := by
  have {i j : ℕ} (a : i < j) : j < n → f i < f j := by
    induction j, a using Nat.le_induction with
    --> ⊢ i.succ < n → f i < f i.succ
    | base => exact fun _ => h i (by omega)
    --> hj : j✝¹ < n;  e : f i✝ = f j✝¹;  hmn✝ : i.succ ≤ j;  H : j < n → f i < f j
    --> ⊢ j + 1 < n → f i < f (j + 1)
    | succ j _ H => exact fun _ => (H (by omega)).trans (h j (by omega))
  have := @this i j; /-> this : i < j → j < n → f i < f j -/ grind

lemma bag_cons {n f a m} (h : bag (n + 1) f = a ::ₘ m) : ∃ j < n + 1, a = f j ∧ (bag n fun p => f (Numerics.skip j p)) = m := by
  obtain ⟨j, hj, rfl⟩ := mem_bag.1 (h ▸ Multiset.mem_cons_self a m)
  --> j : ℕ;  hj : j < n + 1;  h : bag (n + 1) f = f j ::ₘ m
  --> ⊢ ∃ j_1 < n + 1, f j = f j_1 ∧ (bag n fun p => f (Numerics.skip j_1 p)) = m
  exact ⟨j, hj, rfl, (Multiset.cons_inj_right _).1 ((bag_skip f hj).symm.trans h)⟩

lemma ciOK (F : Facts) : ci.OK := by
  obtain ⟨pos, -, -, -, -, -, -, -, -, -, -, -, -, -, -, -, keys, pairs, ent, all, -⟩ := F
  --> pos : 0 < Numerics.radius 0 ∧ 0 < Numerics.radius 1 ∧ 0 < Numerics.split ∧ 4 ≤ Numerics.N
  --> keys : (∀ t < Numerics.NT - 1, Numerics.keyT t < Numerics.keyT (t + 1)) ∧ ∀ g < Numerics.NG - 1, Numerics.keyG g < Numerics.keyG (g + 1)
  --> pairs : ∀ g < Numerics.NG, 0 < Numerics.count g ∧ ∀ i < Numerics.count g - 1, Numerics.keyP (Numerics.pa (Numerics.start g + i)) (Numerics.pb (Numerics.start g + i)) < Numerics.keyP (Numerics.pa (Numerics.start g + (i + 1))) (Numerics.pb (Numerics.start g + (i + 1)))
  --> ent : ∀ g < Numerics.NG, ∀ i < Numerics.count g, Numerics.entry (Numerics.start g + i) < Numerics.NT ∧ Numerics.cut 0 (Numerics.start g + i) < Numerics.N ∧ Numerics.cut 1 (Numerics.start g + i) < Numerics.N - 1 ∧ ∀ p < Numerics.N - 2, Numerics.left (Numerics.start g + i) p = Numerics.left (Numerics.start g) p
  --> all : ∀ t < Numerics.NT, ∀ i < Numerics.N, ∀ j < Numerics.N - 1, Numerics.listed t (Numerics.conf i t) (Numerics.conf (Numerics.skip i j) t) = 1
  obtain ⟨n, hn⟩ : ∃ n, Numerics.N = n + 1 + 1 := ⟨Numerics.N - 2, by omega⟩
  have key {n} {f g : ℕ → ℕ} (h : (bag n fun p => orbital (f p)) = bag n fun p => orbital (g p)) : ∑ p ∈ range n, Numerics.code (f p) = ∑ p ∈ range n, Numerics.code (g p) := by
    have (f : ℕ → ℕ) : ∑ p ∈ range n, Numerics.code (f p) = ((bag n fun p => orbital (f p)).map fun a => Numerics.code (64 * a.1 + a.2)).sum := by
      rw [bag, ← Multiset.coe_mapAddMonoidHom, map_sum]; /-> ⊢ ∑ p ∈ range n, Numerics.code (f p) = (∑ x ∈ range n, (Multiset.mapAddMonoidHom fun a => Numerics.code (64 * a.fst + a.snd)) {orbital (f x)}).sum -/ simp [Multiset.sum_sum, orbital, Nat.div_add_mod]
    rw [this, h, this]
  refine ⟨fun s hs t ht e => inj_of_steps keys.1 hs ht (key e), fun s hs t ht e => inj_of_steps keys.2 hs ht (key e),
    fun g hg i hi j hj e => inj_of_steps (f := fun i => Numerics.keyP (Numerics.pa (Numerics.start g + i)) (Numerics.pb (Numerics.start g + i))) (pairs g hg).2 hi hj ?_, fun g hg i hi => ?_, fun t ht a b m e => ?_⟩
  --> g : ℕ;  hg : g < ci.NG;  i : ℕ;  hi : i < ci.len g;  j : ℕ;  hj : j < ci.len g
  --> e : s(ci.a g i, ci.b g i) = s(ci.a g j, ci.b g j)
  --> ⊢ Numerics.keyP (Numerics.pa (Numerics.start g + i)) (Numerics.pb (Numerics.start g + i)) = Numerics.keyP (Numerics.pa (Numerics.start g + j)) (Numerics.pb (Numerics.start g + j))
  · simp only [ci, Sym2.eq_iff, orbital_inj] at e; simp only [Numerics.keyP]; omega
  --> g : ℕ;  hg : g < ci.NG;  i : ℕ;  hi : i < ci.len g
  --> ⊢ ci.id g i < ci.NT ∧ ci.conf (ci.id g i) = ci.a g i ::ₘ ci.b g i ::ₘ ci.rest g
  · obtain ⟨a, b, c, d⟩ := ent g hg i hi
    --> a : Numerics.entry (Numerics.start g + i) < Numerics.NT
    --> b : Numerics.cut 0 (Numerics.start g + i) < Numerics.N
    --> c : Numerics.cut 1 (Numerics.start g + i) < Numerics.N - 1
    --> d : ∀ p < Numerics.N - 2, Numerics.left (Numerics.start g + i) p = Numerics.left (Numerics.start g) p
    refine ⟨a, ?_⟩; simp only [ci]; rw [hn] at b c d ⊢
    --> b : Numerics.cut 0 (Numerics.start g + i) < n + 1 + 1
    --> c : Numerics.cut 1 (Numerics.start g + i) < n + 1 + 1 - 1
    --> d : ∀ p < n + 1 + 1 - 2, Numerics.left (Numerics.start g + i) p = Numerics.left (Numerics.start g) p
    --> ⊢ (bag (n + 1 + 1) fun p => orbital (Numerics.conf p (Numerics.entry (Numerics.start g + i)))) = orbital (Numerics.pa (Numerics.start g + i)) ::ₘ orbital (Numerics.pb (Numerics.start g + i)) ::ₘ bag (n + 1 + 1 - 2) fun p => orbital (Numerics.left (Numerics.start g) p)
    rw [bag_skip _ b, bag_skip _ c]; congr 2
    --> ⊢ (bag n fun p => orbital (Numerics.conf (if (if p < Numerics.cut 1 (Numerics.start g + i) then p else p + 1) < Numerics.cut 0 (Numerics.start g + i) then if p < Numerics.cut 1 (Numerics.start g + i) then p else p + 1 else (if p < Numerics.cut 1 (Numerics.start g + i) then p else p + 1) + 1) …)) = …
    exact sum_congr rfl fun p hp => by simp only [← d p (mem_range.1 hp)]; /-> p : ℕ;  hp : p ∈ range (n + 1 + 1 - 2)  ⊢ {…} = {orbital (Numerics.left (Numerics.start g + i) p)} -/ rfl
  --> t : ℕ;  ht : t < ci.NT;  a b : Ix;  m : Multiset Ix;  e : ci.conf t = a ::ₘ b ::ₘ m
  --> ⊢ ∃ g < ci.NG, ∃ i < ci.len g, ci.id g i = t ∧ s(ci.a g i, ci.b g i) = s(a, b)
  · simp only [ci, hn] at e all
    --> e : (bag (n + 1 + 1) fun p => orbital (Numerics.conf p t)) = a ::ₘ b ::ₘ m
    --> all : ∀ t < Numerics.NT, ∀ i < n + 1 + 1, ∀ j < n + 1 + 1 - 1, …
    obtain ⟨i, hi, rfl, e'⟩ := bag_cons e
    --> i : ℕ;  hi : i < n + 1 + 1
    --> e' : (bag (n + 1) fun p => orbital (Numerics.conf (Numerics.skip i p) t)) = b ::ₘ m
    --> e : (bag (n + 1 + 1) fun p => orbital (Numerics.conf p t)) = orbital (Numerics.conf i t) ::ₘ b ::ₘ m
    --> ⊢ ∃ g < ci.NG, ∃ i_1 < ci.len g, ci.id g i_1 = t ∧ s(ci.a g i_1, ci.b g i_1) = s(orbital (Numerics.conf i t), b)
    obtain ⟨j, hj, rfl, -⟩ := bag_cons e'
    --> j : ℕ;  hj : j < n + 1;  e' : … = orbital (Numerics.conf (Numerics.skip i j) t) ::ₘ m
    --> e : … = orbital (Numerics.conf i t) ::ₘ orbital (Numerics.conf (Numerics.skip i j) t) ::ₘ m
    --> ⊢ ∃ g < ci.NG, ∃ i_1 < ci.len g, ci.id g i_1 = t ∧ s(ci.a g i_1, ci.b g i_1) = s(orbital (Numerics.conf i t), orbital (Numerics.conf (Numerics.skip i j) t))
    have := all t ht i hi j hj
    --> this : Numerics.listed t (Numerics.conf i t) (Numerics.conf (Numerics.skip i j) t) = 1
    simp only [Numerics.listed] at this; split_ifs at this with h
    --> this : 1 = 1
    exact ⟨_, h.1, _, h.2.1, h.2.2.1, by simpa only [ci, Sym2.eq_iff, orbital_inj] using h.2.2.2⟩

lemma sum_symm (n) (u : ℕ → ℝ) {H : ℕ → ℕ → ℝ} (h : ∀ i j, H i j = H j i) : ∑ i ∈ range n, u i * ∑ j ∈ range n, u j * H i j =
    ∑ i ∈ range n, u i * (2 * ∑ j ∈ range i, u j * H i j + u i * H i i) := by
  induction n with
  | zero => rfl
  | succ n I => simp only [sum_range_succ _ n, ← I]; simp only [mul_add, sum_add_distrib, mul_left_comm _ (u n), ← mul_sum, h _ n]; ring

lemma radI_eq (s u t v j) : Numerics.radI s u t v j = Numerics.radD s u t v j := ite_eq_right_iff.2 fun h => by simp only [Numerics.radP, h]

section
variable (o : (basis 1).OK)
include o
lemma radU_eq {k s u} (hs : s < (basis 1).S) (hu : u < (basis 1).S) (h : k ≤ Numerics.ell 1 s + Numerics.ell 1 u) (t v) : Numerics.radU k s t u v = (basis 1).radT UV k s t u v := by
  rw [radT, rad_eq fun i hi => conv_low (o.low s hs) (o.low u hu) i (hi.trans_le h)]
  --> ⊢ Numerics.radU k s t u v = ∑ q ∈ range ((basis 1).d + (basis 1).d), conv (basis 1).d (basis 1).d ((basis 1).c t) ((basis 1).c v) q * ∑ p ∈ range ((basis 1).d + (basis 1).d), conv (basis 1).d (basis 1).d ((basis 1).c s) ((basis 1).c u) p * Jk k p q
  refine sum_congr rfl fun q _ => mul_eq (sum_congr rfl fun p _ => ?_)
  --> q : ℕ;  x✝¹ : q ∈ range ((basis 1).d + (basis 1).d);  p : ℕ
  --> x✝ : p ∈ range ((basis 1).d + (basis 1).d)  ⊢ Numerics.coulomb (Numerics.dens 1 s u p) k p q = …
  simp only [Numerics.coulomb, Jk, dens_eq, basis_c, basis_d]; push_cast; field_simp; /-> ⊢ conv (Numerics.degree 1) (Numerics.degree 1) (Numerics.co 1 s) (Numerics.co 1 u) p * (↑p + ↑q + 2 * ↑k + 6) = conv (Numerics.degree 1) (Numerics.degree 1) (Numerics.co 1 s) (Numerics.co 1 u) p * (↑q + ↑k + 3 + (↑p + ↑k + 3)) -/ ring

lemma VI_eq {a c} (ha : orbital a ∈ (basis 1).A) (hc : orbital c ∈ (basis 1).A) (b d) : Numerics.VI a b c d = (basis 1).V (orbital a) (orbital b) (orbital c) (orbital d) := by
  rw [V, o.four potV ha hc, ← sum_filter_of_ne (p := fun k => Sel (Numerics.ell 1 (a / 64)) (Numerics.ell 1 (c / 64)) k ∧ Sel (Numerics.ell 1 (b / 64)) (Numerics.ell 1 (d / 64)) k)
    fun k _ h => by_contra fun e => h (by rcases not_and_or.1 e with e | e <;> simp [Ak, orbital, Ga_sel e])]
  simp only [Ak_eq, sum_mul, orbital]; rw [← sum_comm_cycle]
  refine sum_congr rfl fun e _ => sum_congr rfl fun f _ => ?_
  --> e : ℕ;  x✝¹ : e ∈ range 2;  f : ℕ;  x✝ : f ∈ range 2  ⊢ (long)
  simp only [idx_eq]; split_ifs; swap; /-> h✝ : ¬idx (a % 64) (c % 64) e = idx (b % 64) (d % 64) f  ⊢ 0 = ∑ x ∈ range (basis 1).K with Sel (Numerics.ell 1 (a / 64)) (Numerics.ell 1 (c / 64)) x ∧ Sel (Numerics.ell 1 (b / 64)) (Numerics.ell 1 (d / 64)) x, 0 * (basis 1).radT UV x (a / 64) (b / 64) (c / 64) (d / 64) -/ · simp
  --> h✝ : idx (a % 64) (c % 64) e = idx (b % 64) (d % 64) f  ⊢ (long)
  have hs : a / 64 < _ := (mem_A.1 ha).1; have hu : c / 64 < _ := (mem_A.1 hc).1
  --> hs : a / 64 < (basis 1).S;  hu : c / 64 < (basis 1).S  ⊢ (long)
  generalize a / 64 = s at *; generalize b / 64 = t; generalize c / 64 = u at *; generalize d / 64 = v
  --> s : ℕ;  hs : s < (basis 1).S;  t u : ℕ;  hu : u < (basis 1).S;  v : ℕ
  --> ⊢ Numerics.multipoles s (a % 64) t (b % 64) u (c % 64) v (d % 64) e f = ∑ x ∈ range (basis 1).K with Sel (Numerics.ell 1 s) (Numerics.ell 1 u) x ∧ Sel (Numerics.ell 1 t) (Numerics.ell 1 v) x, ga ((basis 1).l s) (a % 64) ((basis 1).l u) (c % 64) x e * ga ((basis 1).l t) (b % 64) ((basis 1).l v) (d % 64) x f * (basis 1).radT UV x s t u v
  have k1 := o.lK s hs; have k2 := o.lK u hu
  --> k1 : 2 * (basis 1).l s < (basis 1).K;  k2 : 2 * (basis 1).l u < (basis 1).K
  simp only [Numerics.multipoles, Numerics.gaI, short_eq, ga_eq, basis_l] at k1 k2 ⊢
  --> k1 : 2 * Numerics.ell 1 s < (basis 1).K;  k2 : 2 * Numerics.ell 1 u < (basis 1).K  ⊢ (long)
  have r {k : ℕ} (h : Sel (Numerics.ell 1 s) (Numerics.ell 1 u) k ∧ Sel (Numerics.ell 1 t) (Numerics.ell 1 v) k) : Numerics.radI (min s u) (max s u) (min t v) (max t v) (k / 2) = (basis 1).radT UV k s t u v := by
    have w {s u t v : ℕ} (hs : s < (basis 1).S) (hu : u < (basis 1).S) (p : s ≤ u) (q : t ≤ v) (h : Sel (Numerics.ell 1 s) (Numerics.ell 1 u) k ∧ Sel (Numerics.ell 1 t) (Numerics.ell 1 v) k) :
        Numerics.radI s u t v (k / 2) = (basis 1).radT UV k s t u v := by
      have : Numerics.pole s u (k / 2) = k := by have := h.1.2.2.2; unfold Numerics.pole; /-> this : (Numerics.ell 1 s + Numerics.ell 1 u + k) % 2 = 0  ⊢ 2 * (k / 2) + (Numerics.ell 1 s + Numerics.ell 1 u) % 2 = k -/ omega
      rw [← radU_eq o hs hu h.1.1]; simp only [radI_eq, Numerics.radD, Numerics.potI, this, p, q, (sel_eq ..).2 h.1, (sel_eq ..).2 h.2, and_self, if_true, short_eq]; /-> ⊢ ∑ x ∈ range (Numerics.DU + Numerics.DU), Numerics.dens 1 t v x * Numerics.potential k s u x = Numerics.radU k s t u v -/ rfl
    have s1 (s t u v : ℕ) : (basis 1).radT UV k s t u v = (basis 1).radT UV k u t s v := by
      simp only [radT, rad, Vr, conv_sum]; congr! 3; rw [sum_comm]
      --> x✝ : ℝ
      --> ⊢ ∑ y ∈ range (basis 1).d, ∑ x ∈ range (basis 1).d, (basis 1).c s x * (basis 1).c u y * UV k (x + y) x✝ = ∑ i ∈ range (basis 1).d, ∑ j ∈ range (basis 1).d, (basis 1).c u i * (basis 1).c s j * UV k (i + j) x✝
      exact sum_congr rfl fun i _ => sum_congr rfl fun j _ => by rw [add_comm j]; /-> i : ℕ;  x✝¹ : i ∈ range (basis 1).d;  j : ℕ;  x✝ : j ∈ range (basis 1).d  ⊢ (basis 1).c s j * (basis 1).c u i * UV k (i + j) x✝² = (basis 1).c u i * (basis 1).c s j * UV k (i + j) x✝² -/ ring
    have s2 (s t u v : ℕ) : (basis 1).radT UV k s t u v = (basis 1).radT UV k s v u t := congrArg rint (by ext; ring)
    rcases le_total s u with p | p <;> rcases le_total t v with q | q <;>
      simp only [min_eq_left, min_eq_right, max_eq_left, max_eq_right, p, q] <;> rw [w (by assumption) (by assumption) p q (by unfold Sel at h ⊢; omega)]
    --> p : s ≤ u;  q : v ≤ t  ⊢ (basis 1).radT UV k s v u t = (basis 1).radT UV k s t u v
    exacts [s2 .., s1 .., (s1 ..).trans (s2 ..)]
  generalize Numerics.ell 1 s = A at *; generalize Numerics.ell 1 t = B at *; generalize Numerics.ell 1 u = C at *; generalize Numerics.ell 1 v = E at *
  --> A : ℕ;  k1 : 2 * A < (basis 1).K;  B C : ℕ;  k2 : 2 * C < (basis 1).K;  E : ℕ
  --> r : ∀ {k : ℕ}, Sel A C k ∧ Sel B E k → …  ⊢ (long)
  generalize hl : max (A - C + (C - A)) (B - E + (E - B)) = lo
  --> lo : ℕ;  hl : max (A - C + (C - A)) (B - E + (E - B)) = lo
  --> ⊢ ∑ x ∈ range (if (A + B + C + E) % 2 = 0 then (min (A + C) (B + E) + 2 - lo) / 2 else 0), ga A (a % 64) C (c % 64) (lo + 2 * x) e * ga B (b % 64) E (d % 64) (lo + 2 * x) f * Numerics.radI (min s u) (max s u) (min t v) (max t v) ((lo + 2 * x) / 2) = ∑ x ∈ range (basis 1).K with Sel A C x ∧ Sel B E x, ga A (a % 64) C (c % 64) x e * ga B (b % 64) E (d % 64) x f * (basis 1).radT UV x s t u v
  have m (j : ℕ) : j ∈ range (if (A + B + C + E) % 2 = 0 then (min (A + C) (B + E) + 2 - lo) / 2 else 0) ↔ Sel A C (lo + 2 * j) ∧ Sel B E (lo + 2 * j) := by
    rw [mem_range]; unfold Sel; /-> ⊢ (j < if (A + B + C + E) % 2 = 0 then (min (A + C) (B + E) + 2 - lo) / 2 else 0) ↔ (lo + 2 * j ≤ A + C ∧ A ≤ C + (lo + 2 * j) ∧ C ≤ A + (lo + 2 * j) ∧ (A + C + (lo + 2 * j)) % 2 = 0) ∧ lo + 2 * j ≤ B + E ∧ B ≤ E + (lo + 2 * j) ∧ E ≤ B + (lo + 2 * j) ∧ (B + E + (lo + 2 * j)) % 2 = 0 -/ split_ifs <;> omega
  refine sum_of_injOn (fun j => lo + 2 * j) (fun _ _ _ _ h => by simpa using h) (fun j hj => ?_) (fun k h hk => ?_) fun j hj => by rw [r ((m j).1 hj)]
  --> j : ℕ;  hj : j ∈ ↑(range (if (A + B + C + E) % 2 = 0 then (min (A + C) (B + E) + 2 - lo) / 2 else 0))
  --> ⊢ (fun j => lo + 2 * j) j ∈ ↑({x ∈ range (basis 1).K | Sel A C x ∧ Sel B E x})
  · have := ((m j).1 hj).1.1; /-> this : lo + 2 * j ≤ A + C -/ exact mem_filter.2 ⟨mem_range.2 (by beta_reduce; omega), (m j).1 hj⟩
  --> k : ℕ;  h : k ∈ {x ∈ range (basis 1).K | Sel A C x ∧ Sel B E x}
  --> hk : k ∉ (fun j => lo + 2 * j) '' ↑(range (if (A + B + C + E) % 2 = 0 then (min (A + C) (B + E) + 2 - lo) / 2 else 0))
  --> ⊢ ga A (a % 64) C (c % 64) k e * ga B (b % 64) E (d % 64) k f * (basis 1).radT UV k s t u v = 0
  have h := (mem_filter.1 h).2
  --> h : Sel A C k ∧ Sel B E k
  obtain ⟨j, rfl⟩ : ∃ j, k = lo + 2 * j := ⟨(k - lo) / 2, by unfold Sel at h; /-> h : (k ≤ A + C ∧ A ≤ C + k ∧ C ≤ A + k ∧ (A + C + k) % 2 = 0) ∧ k ≤ B + E ∧ B ≤ E + k ∧ E ≤ B + k ∧ (B + E + k) % 2 = 0  ⊢ k = lo + 2 * ((k - lo) / 2) -/ omega⟩
  --> ⊢ ga A (a % 64) C (c % 64) (lo + 2 * j) e * ga B (b % 64) E (d % 64) (lo + 2 * j) f * (basis 1).radT UV (lo + 2 * j) s t u v = 0
  exact (hk ⟨j, (m j).2 h, rfl⟩).elim
end

theorem upper_claim (F : Facts) : ¬Claim Numerics.upper := by
  have o := basis_ok (F.2.2.2.2.1 1 (by omega)); have oc := ciOK F
  --> o : (basis 1).OK;  oc : ci.OK
  obtain ⟨pos, -, -, -, -, -, -, -, -, -, -, -, -, -, -, -, -, pairs, ent, -, mem, ⟨g0, τ0, r0, hL⟩, neg, -⟩ := F
  --> pos : 0 < Numerics.radius 0 ∧ 0 < Numerics.radius 1 ∧ 0 < Numerics.split ∧ 4 ≤ Numerics.N
  --> pairs : ∀ g < Numerics.NG, 0 < Numerics.count g ∧ ∀ i < Numerics.count g - 1, Numerics.keyP (Numerics.pa (Numerics.start g + i)) (Numerics.pb (Numerics.start g + i)) < Numerics.keyP (Numerics.pa (Numerics.start g + (i + 1))) (Numerics.pb (Numerics.start g + (i + 1)))
  --> ent : ∀ g < Numerics.NG, ∀ i < Numerics.count g, Numerics.entry (Numerics.start g + i) < Numerics.NT ∧ Numerics.cut 0 (Numerics.start g + i) < Numerics.N ∧ Numerics.cut 1 (Numerics.start g + i) < Numerics.N - 1 ∧ ∀ p < Numerics.N - 2, Numerics.left (Numerics.start g + i) p = Numerics.left (Numerics.start g) p
  --> mem : ∀ t < Numerics.NT, ∀ p < Numerics.N, Numerics.conf p t / 64 < Numerics.SU ∧ Numerics.conf p t % 64 < 2 * Numerics.ell 1 (Numerics.conf p t / 64) + 1 ∧ Numerics.tau (Numerics.conf p t / 64) = 0
  --> g0 : 0 < Numerics.NG;  τ0 : Numerics.tau 0 = 0
  --> r0 : ∀ p < Numerics.N - 2, Numerics.left (Numerics.start 0) p = 0
  --> hL : ∀ s < Numerics.SU, Numerics.ell 1 s < Numerics.NL
  --> neg : ∑ g ∈ range Numerics.NG, Numerics.group g + (Numerics.ku * ∑ l ∈ range Numerics.NL, ∑ m ∈ range Numerics.NL, Numerics.BF l m + ∑ s ∈ range Numerics.SU, Numerics.tau s ^ 2 * Numerics.diag s) < 0
  obtain ⟨n, hn⟩ : ∃ n, Numerics.N = n + 2 + 2 := ⟨Numerics.N - 4, by omega⟩
  have both : ∀ t < ci.NT, ∀ a ∈ ci.conf t, a ∈ (basis 1).A ∧ Numerics.tau a.1 = 0 := fun t ht a h => by
    --> t : ℕ;  ht : t < ci.NT;  a : Ix;  h : a ∈ ci.conf t  ⊢ a ∈ (basis 1).A ∧ Numerics.tau a.fst = 0
    obtain ⟨p, hp, rfl⟩ := mem_bag.1 h; obtain ⟨a, b, c⟩ := mem t ht p hp; /-> p : ℕ;  hp : p < Numerics.N;  h : orbital (Numerics.conf p t) ∈ ci.conf t;  a : Numerics.conf p t / 64 < Numerics.SU;  b : Numerics.conf p t % 64 < 2 * Numerics.ell 1 (Numerics.conf p t / 64) + 1;  c : Numerics.tau (Numerics.conf p t / 64) = 0  ⊢ orbital (Numerics.conf p t) ∈ (basis 1).A ∧ Numerics.tau (orbital (Numerics.conf p t)).fst = 0 -/ exact ⟨mem_A.2 ⟨a, b⟩, c⟩
  have hc : ci.In (basis 1).A := fun t ht a h => (both t ht a h).1
  obtain ⟨C, hC⟩ := o.trial_energy (n := n) oc hc g0 (Multiset.eq_replicate.2 ⟨by simp [ci, bag, hn], fun a h => by
    --> a : Ix;  h : a ∈ ci.rest 0  ⊢ a = ⟨0, 0⟩
    obtain ⟨p, hp, rfl⟩ := mem_bag.1 h; rw [r0 p hp]; rfl⟩) τ0 (fun t ht a h => (both t ht a h).2) hL Numerics.zu Numerics.ku Numerics.eu
  --> C : Multiset Ix → ℝ
  have h1 (s t : ℕ) : Numerics.h1 s t = (basis 1).h1 Numerics.zu s t := by simp [Numerics.h1, Basis.h1, Numerics.DU]
  have lt := (hC.trans (add_eq (sum_congr rfl fun g hg => congrArg₂ _ ?_ ?_) (add_eq (mul_eq (sum_congr rfl fun l _ => sum_congr rfl fun l' _ => ?_))
    (sum_congr rfl fun s hs => mul_eq ?_)))).trans_lt neg
  --> lt : (basis 1).Q ((basis 1).H2 Numerics.zu Numerics.ku Numerics.eu) (n + 2) C C < 0
  · rw [show Numerics.zu = Z * Numerics.radius 1 by unfold Numerics.zu Numerics.charge Z; norm_num, show Numerics.ku = Numerics.radius 1 * ((n + 2 : ℕ) + 1) / 2 by rw [Numerics.ku, hn]; push_cast; ring] at lt
    --> lt : (basis 1).Q ((basis 1).H2 (Z * Numerics.radius 1) (Numerics.radius 1 * (↑(n + 2) + 1) / 2) Numerics.eu) (n + 2) C C < 0
    obtain ⟨ψ, s, e⟩ := o.upper (basis_edge 1) pos.2.1 lt
    --> ψ : (Fin (n + 2 + 2) → Space) → ℝ;  s : IsState (n + 2 + 2) ψ
    --> e : energy [(Z, !₂[0, 0, 0])] ψ < (↑(n + 2) + 2) * Numerics.eu / Numerics.radius 1 ^ 2
    intro h
    --> h : Claim Numerics.upper  ⊢ False
    have h : ∀ ψ, IsState Numerics.N ψ → Numerics.upper ≤ energy [(Z, !₂[0, 0, 0])] ψ := h
    rw [hn] at h; have := pos.2.1
    --> h : ∀ (ψ : (Fin (n + 2 + 2) → Space) → ℝ), IsState (n + 2 + 2) ψ → Numerics.upper ≤ energy [(Z, !₂[0, 0, 0])] ψ
    --> this : 0 < Numerics.radius 1
    exact (h ψ s).not_gt (e.trans_eq (by rw [Numerics.eu, hn]; push_cast; /-> ⊢ (↑n + 2 + 2) * (Numerics.upper * Numerics.radius 1 ^ 2 / (↑n + 2 + 2)) / Numerics.radius 1 ^ 2 = Numerics.upper -/ field_simp))
  --> g : ℕ;  hg : g ∈ range ci.NG
  --> ⊢ ∑ i ∈ range (ci.len g), ci.u g i * ∑ j ∈ range (ci.len g), ci.u g j * Hs ((basis 1).H2 Numerics.zu Numerics.ku Numerics.eu) (ci.a g i) (ci.b g i) (ci.a g j) (ci.b g j) = ∑ i ∈ range (Numerics.count g), Numerics.row (Numerics.start g) i
  · rw [mem_range] at hg
    --> hg : g < ci.NG
    have one (a b c d : ℕ) : (basis 1).H2 Numerics.zu Numerics.ku Numerics.eu (orbital a) (orbital b) (orbital c) (orbital d) =
        Numerics.ku * (basis 1).V (orbital a) (orbital b) (orbital c) (orbital d) + Numerics.oneI a b c d := by
      simp only [H2, orbital_inj, Numerics.oneI, Numerics.hI, h1, Basis.h]; simp only [orbital, basis_l, ← ite_and, and_comm]
    have H {i j : ℕ} (hi : i < ci.len g) (hj : j < ci.len g) : Hs ((basis 1).H2 Numerics.zu Numerics.ku Numerics.eu) (ci.a g i) (ci.b g i) (ci.a g j) (ci.b g j) =
        Numerics.HI (Numerics.pa (Numerics.start g + i)) (Numerics.pb (Numerics.start g + i)) (Numerics.pa (Numerics.start g + j)) (Numerics.pb (Numerics.start g + j)) := by
      have p := oc.mem hc hg hi; have q := oc.mem hc hg hj
      --> p : ci.a g i ∈ (basis 1).A ∧ ci.b g i ∈ (basis 1).A
      --> q : ci.a g j ∈ (basis 1).A ∧ ci.b g j ∈ (basis 1).A
      simp only [ci] at p q ⊢
      --> p : orbital (Numerics.pa (Numerics.start g + i)) ∈ (basis 1).A ∧ orbital (Numerics.pb (Numerics.start g + i)) ∈ (basis 1).A
      --> q : orbital (Numerics.pa (Numerics.start g + j)) ∈ (basis 1).A ∧ orbital (Numerics.pb (Numerics.start g + j)) ∈ (basis 1).A
      --> ⊢ Hs … (orbital …) (orbital …) (orbital …) (orbital …) = Numerics.HI (Numerics.pa (Numerics.start g + i)) (Numerics.pb (Numerics.start g + i)) (Numerics.pa (Numerics.start g + j)) (Numerics.pb (Numerics.start g + j))
      generalize Numerics.pa (Numerics.start g + i) = a, Numerics.pb (Numerics.start g + i) = b, Numerics.pa (Numerics.start g + j) = c, Numerics.pb (Numerics.start g + j) = d at *
      --> a b c d : ℕ;  p : orbital a ∈ (basis 1).A ∧ orbital b ∈ (basis 1).A
      --> q : orbital c ∈ (basis 1).A ∧ orbital d ∈ (basis 1).A
      --> ⊢ Hs … (orbital a) (orbital b) (orbital c) (orbital d) = Numerics.HI a b c d
      rw [Numerics.HI, ite_eq_left_iff.2 fun h => by simp only [not_or] at h; simp [Numerics.oneI, h], VI_eq o p.1 q.1, VI_eq o p.2 q.1, Numerics.ku2]
      --> ⊢ … = 2 * Numerics.ku * ((basis 1).V (orbital a) (orbital b) (orbital c) (orbital d) + (basis 1).V (orbital b) (orbital a) (orbital c) (orbital d)) + (Numerics.oneI a b c d + Numerics.oneI b a c d + (Numerics.oneI a b d c + Numerics.oneI b a d c))
      simp only [Hs, one]; rw [V_swap (orbital a) (orbital b) (orbital d), V_swap (orbital b) (orbital a) (orbital d)]; ring
    rw [sum_symm _ _ fun i j => by simp only [Hs]; rw [H2_symm _ _ _ (ci.a g i), H2_symm _ _ _ (ci.b g i), H2_symm _ _ _ (ci.a g i), H2_symm _ _ _ (ci.b g i)]; /-> i j : ℕ  ⊢ (long) -/ ring]
    --> ⊢ ∑ i ∈ range (ci.len g), ci.u g i * (2 * ∑ j ∈ range i, … + ci.u g i * Hs ((basis 1).H2 Numerics.zu Numerics.ku Numerics.eu) (ci.a g i) (ci.b g i) (ci.a g i) (ci.b g i)) = …
    refine sum_congr rfl fun i hi => ?_
    --> i : ℕ;  hi : i ∈ range (Numerics.count g)  ⊢ … = Numerics.row (Numerics.start g) i
    rw [mem_range] at hi
    --> hi : i < Numerics.count g
    exact mul_eq (add_eq (mul_eq (sum_congr rfl fun j hj => mul_eq (H hi ((mem_range.1 hj).trans hi)))) (mul_eq (H hi hi))) |>.trans (by simp only [Numerics.row, Numerics.uu, CI.u, ci, orbital_inj])
  --> g : ℕ;  hg : g ∈ range ci.NG
  --> ⊢ mult (basis 1).A (n + 2) (ci.rest g) = ∏ p ∈ range (Numerics.N - 2), ↑(p + 1) / ↑((∑ q ∈ range p, if Numerics.left (Numerics.start g) p = Numerics.left (Numerics.start g) q then 1 else 0) + 1)
  · rw [mem_range] at hg
    --> hg : g < ci.NG
    obtain ⟨p, q⟩ := oc.entry g hg 0 (pairs g hg).1
    --> p : ci.id g 0 < ci.NT;  q : ci.conf (ci.id g 0) = ci.a g 0 ::ₘ ci.b g 0 ::ₘ ci.rest g
    rw [show n + 2 = Numerics.N - 2 by omega]
    --> ⊢ mult (basis 1).A (Numerics.N - 2) (ci.rest g) = …
    refine (mult_bag fun i hi => hc _ p _ (by rw [q]; exact Multiset.mem_cons_of_mem (Multiset.mem_cons_of_mem (mem_bag.2 ⟨i, hi, rfl⟩)))).trans ?_
    --> ⊢ ∏ p ∈ range (Numerics.N - 2), (↑p + 1) / ((∑ q ∈ range p, if orbital (Numerics.left (Numerics.start g) p) = orbital (Numerics.left (Numerics.start g) q) then 1 else 0) + 1) = …
    simp only [orbital_inj]; push_cast; /-> ⊢ ∏ x ∈ range (Numerics.N - 2), (↑x + 1) / ((∑ x_1 ∈ range x, if Numerics.left (Numerics.start g) x = Numerics.left (Numerics.start g) x_1 then 1 else 0) + 1) = ∏ x ∈ range (Numerics.N - 2), (↑x + 1) / ((∑ x_1 ∈ range x, if Numerics.left (Numerics.start g) x = Numerics.left (Numerics.start g) x_1 then 1 else 0) + 1) -/ rfl
  --> l : ℕ;  x✝¹ : l ∈ range Numerics.NL;  l' : ℕ;  x✝ : l' ∈ range Numerics.NL
  --> ⊢ (basis 1).BF l l' ((basis 1).gT Numerics.tau l) ((basis 1).gS ci Numerics.tau l') = Numerics.BF l l'
  · have a : Numerics.gT = (basis 1).gT Numerics.tau := by ext l i j; /-> x✝¹ : l✝ ∈ range Numerics.NL;  i j : ℕ  ⊢ Numerics.gT l i j = (basis 1).gT Numerics.tau l i j -/ simp [Numerics.gT, gT, Numerics.SU]
    have b : Numerics.gS = (basis 1).gS ci Numerics.tau := by
      ext l i j; refine add_eq (by simp [Numerics.cc, cc, Numerics.SU]) (sum_congr rfl fun e _ => ?_)
      --> x✝² : l✝ ∈ range Numerics.NL;  i j e : ℕ;  x✝ : e ∈ range (ci.len 0)
      --> ⊢ Numerics.inner l i j (Numerics.start 0 + e) = (if (basis 1).l (ci.a 0 e).fst = l then if (basis 1).l (ci.a 0 e).fst = (basis 1).l (ci.b 0 e).fst ∧ (ci.a 0 e).snd = (ci.b 0 e).snd then 4 * ci.u 0 e else 0 else 0) * (basis 1).cc (ci.a 0 e).fst (ci.b 0 e).fst i j
      simp only [CI.u, ci, orbital_inj, ite_mul _ _ 0, zero_mul]; simp only [orbital, basis_l, Numerics.inner, Numerics.uu, Numerics.cc, cc, basis_c]
      split_ifs <;> ring
    simp [Numerics.BF, BF, Numerics.hS, Numerics.Wk, Wk, a, b, Numerics.DU]
  --> s : ℕ;  hs : s ∈ range (basis 1).S
  --> ⊢ (basis 1).diagT n Numerics.zu Numerics.ku Numerics.eu s = Numerics.diag s
  · rw [mem_range] at hs
    --> hs : s < (basis 1).S
    simp [diagT, Numerics.diag, Numerics.hI, h1, Numerics.self0, Numerics.n4, hn, radU_eq o o.pos o.pos (Nat.zero_le _), radU_eq o hs o.pos (Nat.le_add_right _ _)]

end HP
end

theorem main : Facts → Claim (-60.82170205) ∧ ¬Claim (-60.82107718) :=
  fun h => ⟨HP.lower_claim h, HP.upper_claim h⟩
```
